# Speed of a random walk in a random environment: bounds proved in Lean

## Problem

Each site of the square lattice is independently of one of two kinds, with equal probability, and keeps its kind for ever. From a site of the first kind, a walker steps east, west, north or south with probabilities 0.7, 0.1, 0.1 and 0.1. From a site of the second kind, the probabilities are 0.1, 0.3, 0.5 and 0.1. Let X(n) be how far east of its start the walker is after n steps. The number is the eastward speed: the limit of E[X(n)]/n, where the mean is over both the sites and the walk.

## Result

The exact value is between 0.19186095902981 and 0.19186095903663. The gap is 3.6e-11 of its size. This result is probabilistic: some of the numerical facts use random numbers, and the proof shows that the chance of a false bound passing is at most 10⁻⁹.

## The claim in Lean 4

```lean
import Mathlib

namespace Problem

noncomputable section

abbrev Site := ℤ × ℤ

def box (n : ℕ) : Finset Site := Finset.Icc (-(n : ℤ)) n ×ˢ Finset.Icc (-(n : ℤ)) n

def step : Fin 4 → Site := ![(1, 0), (-1, 0), (0, 1), (0, -1)]

/-- The probabilities of the steps from `x`, where `A` is the set of sites of the first kind. -/
def chance (A : Finset Site) (x : Site) : Fin 4 → ℝ :=
  if x ∈ A then ![7 / 10, 1 / 10, 1 / 10, 1 / 10] else ![1 / 10, 3 / 10, 5 / 10, 1 / 10]

/-- `east A n x` is the expected first coordinate after `n` steps from `x`. -/
def east (A : Finset Site) : ℕ → Site → ℝ
  | 0, x => x.1
  | n + 1, x => ∑ d, chance A x d * east A n (x + step d)

/-- A walk of `n` steps from the origin stays in `box n`. -/
def meanEast (n : ℕ) : ℝ := (∑ A ∈ (box n).powerset, east A n 0) / 2 ^ (box n).card

end

end Problem

noncomputable def value : ℝ :=
  Filter.limsup (fun n : ℕ => Problem.meanEast n / (n : ℝ)) Filter.atTop

def Lower (b : ℝ) : Prop := b ≤ value

def Upper (b : ℝ) : Prop := value ≤ b
```

## Numerical facts

The proof assumes some finite numerical facts, as the proposition `Facts`, with their definitions in the namespace `Numerics`. They were checked in ball arithmetic by a generated program, which isn't shown.

Some assertions are random. `Passes d` says that those hold for a draw `d` of independent uniform numbers, whose law is `Chance.law`. Of them, `Facts` says only that they hold with probability above 10⁻⁹.

## Proof

These are the proof's source modules, each compiled separately. Generated modules, and some other modules and declarations, are left out, often including the final theorem. Some of these lemmas weren't needed in the end, and some belong to baselines or tests with numerical facts of their own. Only the facts behind the result above were checked. Comments that start with `-->` or `/->` are Lean's own output: what is new in the first goal and its hypotheses before the next tactic, apart from very long entries. In them, … is a subterm that hasn't changed since that goal or hypothesis was last shown.

```lean
section -- Base.Chain
/-! The annealed walk as a Markov chain on what the walker knows, and its exponential mixing.

Sites are revealed when they are left. Both kinds raise the level `x + y` with probability at least 0.6, which couples
any two states of knowledge. -/

namespace Base
open Problem Finset Filter Topology
noncomputable section

/-- The step probabilities. `true` is the first kind. -/
def prob (b : Bool) : Fin 4 → ℝ :=
  if b then ![7 / 10, 1 / 10, 1 / 10, 1 / 10] else ![1 / 10, 3 / 10, 5 / 10, 1 / 10]

/-- The mean eastward step. -/
def drift (b : Bool) : ℝ := if b then 3 / 5 else -1 / 5

theorem sum_prob_true (f : Fin 4 → ℝ) :
    ∑ d, prob true d * f d = 7 / 10 * f 0 + 1 / 10 * f 1 + 1 / 10 * f 2 + 1 / 10 * f 3 := by
  simp [Fin.sum_univ_four, prob]

theorem sum_prob_false (f : Fin 4 → ℝ) :
    ∑ d, prob false d * f d = 1 / 10 * f 0 + 3 / 10 * f 1 + 5 / 10 * f 2 + 1 / 10 * f 3 := by
  simp [Fin.sum_univ_four, prob]

theorem prob_pos (b : Bool) (d : Fin 4) : 0 < prob b d := by
  cases b <;> fin_cases d <;> simp [prob]

theorem sum_prob (b : Bool) : ∑ d, prob b d = 1 := by
  cases b <;> simp [Fin.sum_univ_four, prob] <;> norm_num

/-- What is known of each site, in coordinates centred on the walker. -/
abbrev Known := Site → Option Bool

def blank : Known := fun _ => none

/-- The probability of a kind, given what is known. -/
def wt : Option Bool → Bool → ℝ
  | none, _ => 1 / 2
  | some c, b => if c = b then 1 else 0

def move (s : Known) (b : Bool) (d : Fin 4) : Known :=
  fun y => if step d + y = 0 then some b else s (step d + y)

/-- The transition operator. -/
def T (f : Known → ℝ) (s : Known) : ℝ := ∑ b, wt (s 0) b * ∑ d, prob b d * f (move s b d)

def localDrift (s : Known) : ℝ := ∑ b, wt (s 0) b * drift b

/-- The mean eastward step at time `n`. -/
def meanDrift (n : ℕ) : ℝ := T^[n] localDrift blank

theorem sum_wt (o : Option Bool) : ∑ b, wt o b = 1 := by
  rcases o with _ | _ | _ <;> simp [wt]

theorem wt_le {f : Bool → ℝ} {c : ℝ} (o : Option Bool) (h : ∀ b, f b ≤ c) : ∑ b, wt o b * f b ≤ c := by
  rcases o with _ | _ | _ <;> simp [wt] <;> linarith [h true, h false]

theorem wt_sub_le {f g : Bool → ℝ} {c : ℝ} (o o' : Option Bool) (h : ∀ b b', f b - g b' ≤ c) :
    ∑ b, wt o b * f b - ∑ b, wt o' b * g b ≤ c := by
  rcases o with _ | _ | _ <;> rcases o' with _ | _ | _ <;> simp [wt] <;>
    linarith [h true true, h true false, h false true, h false false]

/-- Nothing is known from level `k` up. -/
def Fresh (k : ℕ) (s : Known) : Prop := ∀ y : Site, k ≤ y.1 + y.2 → s y = none

/-- The states agree above level `-j`. For `j = 0` this says nothing. -/
def Agree (j : ℕ) (s s' : Known) : Prop := j ≠ 0 → ∀ y : Site, -j < y.1 + y.2 → s y = s' y

theorem level_step (d : Fin 4) : -1 ≤ (step d).1 + (step d).2 := by revert d; /-> ⊢ ∀ (d : Fin 4), -1 ≤ (step d).1 + (step d).2 -/ decide

theorem Fresh.move {k k' : ℕ} {s : Known} (h : Fresh k s) (b : Bool) (d : Fin 4)
    (hk : max (k : ℤ) 1 ≤ k' + ((step d).1 + (step d).2)) : Fresh k' (move s b d) := by
  intro y hy
  --> y : Site;  hy : ↑k' ≤ y.1 + y.2  ⊢ Base.move s b d y = none
  rw [Base.move, if_neg (by simp only [Prod.ext_iff, Prod.fst_add, Prod.snd_add, Prod.fst_zero, Prod.snd_zero]; /-> ⊢ ¬((step d).1 + y.1 = 0 ∧ (step d).2 + y.2 = 0) -/ omega)]
  --> ⊢ s (step d + y) = none
  exact h _ (by simp only [Prod.fst_add, Prod.snd_add]; /-> ⊢ ↑k ≤ (step d).1 + y.1 + ((step d).2 + y.2) -/ omega)

theorem Agree.move {j j' : ℕ} {s s' : Known} (h : Agree (j + 1) s s') (b : Bool) (d : Fin 4)
    (hj : j' ≤ j + 1 + ((step d).1 + (step d).2)) : Agree j' (move s b d) (move s' b d) := by
  intro _ y hy
  --> a✝ : j' ≠ 0;  y : Site;  hy : -↑j' < y.1 + y.2  ⊢ Base.move s b d y = Base.move s' b d y
  simp only [Base.move, h (by omega) (step d + y) (by simp only [Prod.fst_add, Prod.snd_add]; /-> ⊢ -↑(j + 1) < (step d).1 + y.1 + ((step d).2 + y.2) -/ omega)]

theorem agree_zero (s s' : Known) : Agree 0 s s' := fun h => absurd rfl h

/-- A weighted bound on the oscillation of `f`, which `T` contracts. -/
def Osc (f : Known → ℝ) (C : ℝ) : Prop :=
  ∀ k j s s', Fresh k s → Fresh k s' → Agree j s s' → f s - f s' ≤ C * 1.017 ^ k * 0.8136 ^ j

theorem Osc.nonneg {f : Known → ℝ} {C : ℝ} (h : Osc f C) : 0 ≤ C := by
  simpa using h 0 0 blank blank (fun _ _ => rfl) (fun _ _ => rfl) (agree_zero _ _)

theorem Osc.together {f : Known → ℝ} {C : ℝ} (h : Osc f C) {k j : ℕ} {s s' : Known} (hs : Fresh k s)
    (hs' : Fresh k s') (ha : Agree (j + 1) s s') :
    T f s - T f s' ≤ 0.997 * C * 1.017 ^ k * 0.8136 ^ (j + 1) := by
  have hC := h.nonneg
  --> hC : 0 ≤ C
  rw [T, T, ha (by omega) 0 (by simp only [Prod.fst_zero, Prod.snd_zero]; omega), ← sum_sub_distrib]
  --> ⊢ ∑ x, (wt (s' 0) x * ∑ d, prob x d * f (move s x d) - wt (s' 0) x * ∑ d, prob x d * f (move s' x d)) ≤ …
  simp only [← mul_sub]
  --> ⊢ ∑ x, wt (s' 0) x * (∑ d, prob x d * f (move s x d) - ∑ d, prob x d * f (move s' x d)) ≤ …
  refine wt_le _ fun b => ?_
  --> b : Bool
  --> ⊢ ∑ d, prob b d * f (move s b d) - ∑ d, prob b d * f (move s' b d) ≤ 0.997 * C * 1.017 ^ k * 0.8136 ^ (j + 1)
  have up (d) (hd : (step d).1 + (step d).2 = 1) := h (k - 1) (j + 2) _ _
    (hs.move b d (by omega)) (hs'.move b d (by omega)) (ha.move b d (by omega))
  --> up : ∀ (d : Fin 4), (step d).1 + (step d).2 = 1 → f (move s b d) - f (move s' b d) ≤ C * 1.017 ^ (k - 1) * 0.8136 ^ (j + 2)
  have down (d) := have hd := level_step d; h (k - 1 + 2) j _ _
    (hs.move b d (by omega)) (hs'.move b d (by omega)) (ha.move b d (by omega))
  --> down : ∀ (d : Fin 4), f (move s b d) - f (move s' b d) ≤ C * 1.017 ^ (k - 1 + 2) * 0.8136 ^ j
  have pos : 0 ≤ C * 1.017 ^ (k - 1) * 0.8136 ^ j := by positivity
  have le : C * 1.017 ^ (k - 1) * 0.8136 ^ j ≤ C * 1.017 ^ k * 0.8136 ^ j := by gcongr <;> norm_num
  simp only [pow_succ] at up down ⊢
  --> up : ∀ (d : Fin 4), (step d).1 + (step d).2 = 1 → f (move s b d) - f (move s' b d) ≤ C * 1.017 ^ (k - 1) * (0.8136 ^ j * 0.8136 * 0.8136)
  --> down : ∀ (d : Fin 4), f (move s b d) - f (move s' b d) ≤ C * (1.017 ^ (k - 1) * 1.017 * 1.017) * 0.8136 ^ j
  --> ⊢ … ≤ 0.997 * C * 1.017 ^ k * (0.8136 ^ j * 0.8136)
  generalize (1.017 : ℝ) ^ (k - 1) = x, (1.017 : ℝ) ^ k = y, (0.8136 : ℝ) ^ j = z at *
  --> x y z : ℝ;  pos : 0 ≤ C * x * z;  le : C * x * z ≤ C * y * z
  --> up : ∀ (d : Fin 4), (step d).1 + (step d).2 = 1 → f (move s b d) - f (move s' b d) ≤ C * x * (z * 0.8136 * 0.8136)
  --> down : ∀ (d : Fin 4), f (move s b d) - f (move s' b d) ≤ C * (x * 1.017 * 1.017) * z
  --> ⊢ ∑ d, prob b d * f (move s b d) - ∑ d, prob b d * f (move s' b d) ≤ 0.997 * C * y * (z * 0.8136)
  cases b <;> simp only [sum_prob_true, sum_prob_false] <;> linarith [up 0 rfl, up 2 rfl, down 1, down 3]

theorem Osc.apart {f : Known → ℝ} {C : ℝ} (h : Osc f C) {k : ℕ} {s s' : Known} (hs : Fresh (k + 1) s)
    (hs' : Fresh (k + 1) s') : T f s - T f s' ≤ 0.997 * C * 1.017 ^ (k + 1) := by
  have hC := h.nonneg
  --> hC : 0 ≤ C
  refine wt_sub_le _ _ fun b b' => ?_
  --> b b' : Bool
  --> ⊢ ∑ d, prob b d * f (move s b d) - ∑ d, prob b' d * f (move s' b' d) ≤ 0.997 * C * 1.017 ^ (k + 1)
  have up (d e) (hd : (step d).1 + (step d).2 = 1) (he : (step e).1 + (step e).2 = 1) := h k 0 _ _
    (hs.move b d (by omega)) (hs'.move b' e (by omega)) (agree_zero _ _)
  --> up : ∀ (d e : Fin 4), (step d).1 + (step d).2 = 1 → (step e).1 + (step e).2 = 1 → f (move s b d) - f (move s' b' e) ≤ C * 1.017 ^ k * 0.8136 ^ 0
  have down (d e) := have hd := level_step d; have he := level_step e; h (k + 2) 0 _ _
    (hs.move b d (by omega)) (hs'.move b' e (by omega)) (agree_zero _ _)
  --> down : ∀ (d e : Fin 4), f (move s b d) - f (move s' b' e) ≤ C * 1.017 ^ (k + 2) * 0.8136 ^ 0
  have pos : 0 ≤ C * 1.017 ^ k := by positivity
  simp only [pow_succ, pow_zero] at up down ⊢
  --> up : ∀ (d e : Fin 4), (step d).1 + (step d).2 = 1 → (step e).1 + (step e).2 = 1 → f (move s b d) - f (move s' b' e) ≤ C * 1.017 ^ k * 1
  --> down : ∀ (d e : Fin 4), f (move s b d) - f (move s' b' e) ≤ C * (1.017 ^ k * 1.017 * 1.017) * 1
  --> ⊢ ∑ d, prob b d * f (move s b d) - ∑ d, prob b' d * f (move s' b' d) ≤ 0.997 * C * (1.017 ^ k * 1.017)
  generalize (1.017 : ℝ) ^ k = x at *
  --> x : ℝ;  pos : 0 ≤ C * x
  --> up : ∀ (d e : Fin 4), (step d).1 + (step d).2 = 1 → (step e).1 + (step e).2 = 1 → f (move s b d) - f (move s' b' e) ≤ C * x * 1
  --> down : ∀ (d e : Fin 4), f (move s b d) - f (move s' b' e) ≤ C * (x * 1.017 * 1.017) * 1
  --> ⊢ ∑ d, prob b d * f (move s b d) - ∑ d, prob b' d * f (move s' b' d) ≤ 0.997 * C * (x * 1.017)
  cases b <;> cases b' <;> simp only [sum_prob_true, sum_prob_false] <;>
    linarith [up 0 0 rfl rfl, up 0 2 rfl rfl, up 2 0 rfl rfl, up 2 2 rfl rfl, down 1 1, down 3 3, down 0 1, down 1 0]

theorem Osc.next {f : Known → ℝ} {C : ℝ} (h : Osc f C) : Osc (T f) (0.997 * C) := by
  rintro k (_ | j) s s' hs hs' ha
  --> k : ℕ;  s s' : Known;  hs : Fresh k s;  hs' : Fresh k s';  ha : Agree 0 s s'
  --> ⊢ T f s - T f s' ≤ 0.997 * C * 1.017 ^ k * 0.8136 ^ 0
  · rcases k with _ | k
    --> hs : Fresh 0 s;  hs' : Fresh 0 s'  ⊢ T f s - T f s' ≤ 0.997 * C * 1.017 ^ 0 * 0.8136 ^ 0
    · have := h.together (j := 0) hs hs' fun _ y hy => by rw [hs y (by omega), hs' y (by omega)]
      --> this : T f s - T f s' ≤ 0.997 * C * 1.017 ^ 0 * 0.8136 ^ (0 + 1)
      linarith [h.nonneg]
    --> hs : Fresh (k + 1) s;  hs' : Fresh (k + 1) s'
    --> ⊢ T f s - T f s' ≤ 0.997 * C * 1.017 ^ (k + 1) * 0.8136 ^ 0
    · simpa using h.apart hs hs'
  --> k j : ℕ;  s s' : Known;  hs : Fresh k s;  hs' : Fresh k s';  ha : Agree (j + 1) s s'
  --> ⊢ T f s - T f s' ≤ 0.997 * C * 1.017 ^ k * 0.8136 ^ (j + 1)
  · exact h.together hs hs' ha

theorem Osc.iterate {f : Known → ℝ} {C : ℝ} (h : Osc f C) (n : ℕ) : Osc (T^[n] f) (0.997 ^ n * C) := by
  induction n with
  --> ⊢ Osc (T^[0] f) (0.997 ^ 0 * C)
  | zero => simpa
  --> ih : Osc (T^[n] f) (0.997 ^ n * C)  ⊢ Osc (T^[n + 1] f) (0.997 ^ (n + 1) * C)
  | succ n ih => rw [Function.iterate_succ_apply', pow_succ', mul_assoc]; /-> ⊢ Osc (T (T^[n] f)) (0.997 * (0.997 ^ n * C)) -/ exact ih.next

/-- The walker is never far below its highest level. -/
theorem Osc.lyapunov {f : Known → ℝ} {C : ℝ} (h : Osc f C) (n : ℕ) {k : ℕ} {s : Known} (hs : Fresh k s) :
    |T^[n] f s - f blank| ≤ C * (13 + 0.98 ^ n * (1.25 ^ k - 13)) := by
  have hC := h.nonneg
  --> hC : 0 ≤ C
  induction n generalizing k s with
  | zero =>
    --> ⊢ |T^[0] f s - f blank| ≤ C * (13 + 0.98 ^ 0 * (1.25 ^ k - 13))
    refine (abs_sub_le_iff.2 ⟨h k 0 s blank hs (fun _ _ => rfl) (agree_zero _ _),
      h k 0 blank s (fun _ _ => rfl) hs (agree_zero _ _)⟩).trans ?_
    --> ⊢ C * 1.017 ^ k * 0.8136 ^ 0 ≤ C * (13 + 0.98 ^ 0 * (1.25 ^ k - 13))
    simp only [pow_zero, mul_one, one_mul, add_sub_cancel]
    --> ⊢ C * 1.017 ^ k ≤ C * 1.25 ^ k
    gcongr; /-> ⊢ 1.017 ≤ 1.25 -/ norm_num
  | succ n ih =>
    --> ih : ∀ {k : ℕ} {s : Known}, Fresh k s → |T^[n] f s - f blank| ≤ C * (13 + 0.98 ^ n * (1.25 ^ k - 13))
    --> ⊢ |T^[n + 1] f s - f blank| ≤ C * (13 + 0.98 ^ (n + 1) * (1.25 ^ k - 13))
    have key (b) : |∑ d, prob b d * T^[n] f (move s b d) - f blank| ≤ C * (13 + 0.98 ^ (n + 1) * (1.25 ^ k - 13)) := by
      have up (d) (hd : (step d).1 + (step d).2 = 1) := abs_le.1 (ih (k := k - 1) (hs.move b d (by omega)))
      --> up : ∀ (d : Fin 4), (step d).1 + (step d).2 = 1 → -(C * (13 + 0.98 ^ n * (1.25 ^ (k - 1) - 13))) ≤ T^[n] f (move s b d) - f blank ∧ T^[n] f (move s b d) - f blank ≤ C * (13 + 0.98 ^ n * (1.25 ^ (k - 1) - 13))
      have down (d) := have hd := level_step d; abs_le.1 (ih (k := k - 1 + 2) (hs.move b d (by omega)))
      --> down : ∀ (d : Fin 4), -(C * (13 + 0.98 ^ n * (1.25 ^ (k - 1 + 2) - 13))) ≤ T^[n] f (move s b d) - f blank ∧ T^[n] f (move s b d) - f blank ≤ C * (13 + 0.98 ^ n * (1.25 ^ (k - 1 + 2) - 13))
      have pos : 0 ≤ C * 0.98 ^ n := by positivity
      clear ih
      cases k <;> cases b <;>
        simp only [sum_prob_true, sum_prob_false, pow_succ, pow_zero, Nat.zero_sub, Nat.add_sub_cancel, abs_le]
          at up down ⊢ <;> generalize (0.98 : ℝ) ^ n = x at * <;>
        exact ⟨by linarith [(up 0 rfl).1, (up 2 rfl).1, (down 0).1, (down 1).1, (down 3).1],
          by linarith [(up 0 rfl).2, (up 2 rfl).2, (down 0).2, (down 1).2, (down 3).2]⟩
    rw [Function.iterate_succ_apply', T]
    --> ⊢ |∑ b, wt (s 0) b * ∑ d, prob b d * T^[n] f (move s b d) - f blank| ≤ …
    have h1 := abs_le.1 (key true)
    --> h1 : -(C * (13 + 0.98 ^ (n + 1) * (1.25 ^ k - 13))) ≤ ∑ d, prob true d * T^[n] f (move s true d) - f blank ∧ ∑ d, prob true d * T^[n] f (move s true d) - f blank ≤ C * (13 + 0.98 ^ (n + 1) * (1.25 ^ k - 13))
    have h2 := abs_le.1 (key false)
    --> h2 : -(C * (13 + 0.98 ^ (n + 1) * (1.25 ^ k - 13))) ≤ ∑ d, prob false d * T^[n] f (move s false d) - f blank ∧ ∑ d, prob false d * T^[n] f (move s false d) - f blank ≤ C * (13 + 0.98 ^ (n + 1) * (1.25 ^ k - 13))
    rw [abs_le]
    --> ⊢ -(C * …) ≤ ∑ b, wt (s 0) b * ∑ d, prob b d * T^[n] f (move s b d) - f blank ∧ ∑ b, wt (s 0) b * ∑ d, prob b d * T^[n] f (move s b d) - f blank ≤ C * (13 + 0.98 ^ (n + 1) * (1.25 ^ k - 13))
    rcases s 0 with _ | _ | _ <;> simp only [Fintype.sum_bool, wt, reduceCtorEq, ↓reduceIte] <;> constructor <;> linarith

/-- The mean of any quasi-local function of the state converges exponentially fast. -/
theorem Osc.exists_limit {f : Known → ℝ} {C : ℝ} (h : Osc f C) :
    ∃ v, Tendsto (T^[·] f blank) atTop (𝓝 v) ∧ ∀ n, |T^[n] f blank - v| ≤ 13 * C * 0.997 ^ n := by
  have key (n m : ℕ) (hm : n ≤ m) : dist (T^[n] f blank) (T^[m] f blank) ≤ 13 * C * 0.997 ^ n := by
    obtain ⟨m, rfl⟩ := Nat.exists_eq_add_of_le' hm
    --> hm : n ≤ m + n  ⊢ dist (T^[n] f blank) (T^[m + n] f blank) ≤ 13 * C * 0.997 ^ n
    rw [dist_comm, Function.iterate_add_apply]
    --> ⊢ dist (T^[m] (T^[n] f) blank) (T^[n] f blank) ≤ 13 * C * 0.997 ^ n
    refine ((h.iterate n).lyapunov m (k := 0) fun _ _ => rfl).trans ?_
    --> ⊢ 0.997 ^ n * C * (13 + 0.98 ^ m * (1.25 ^ 0 - 13)) ≤ 13 * C * 0.997 ^ n
    have hC := h.nonneg
    --> hC : 0 ≤ C
    linarith [show 0 ≤ 0.997 ^ n * C * 0.98 ^ m by positivity]
  obtain ⟨v, hv⟩ := cauchySeq_tendsto_of_complete <| cauchySeq_of_le_tendsto_0' _ key <| by
    --> ⊢ Tendsto (fun n => 13 * C * 0.997 ^ n) atTop (𝓝 0)
    simpa using (tendsto_pow_atTop_nhds_zero_of_lt_one (r := (0.997 : ℝ)) (by norm_num) (by norm_num)).const_mul (13 * C)
  --> v : ℝ;  hv : Tendsto (fun n => T^[n] f blank) atTop (𝓝 v)
  exact ⟨v, hv, fun n => le_of_tendsto (tendsto_const_nhds.dist hv) (eventually_atTop.2 ⟨n, key n⟩)⟩

theorem osc_localDrift : Osc localDrift 0.8 := by
  rintro k (_ | j) s s' - - ha
  --> k : ℕ;  s s' : Known;  ha : Agree 0 s s'
  --> ⊢ localDrift s - localDrift s' ≤ 0.8 * 1.017 ^ k * 0.8136 ^ 0
  · refine wt_sub_le _ _ fun b b' => ?_
    --> b b' : Bool  ⊢ drift b - drift b' ≤ 0.8 * 1.017 ^ k * 0.8136 ^ 0
    have : (1 : ℝ) ≤ 1.017 ^ k := one_le_pow₀ (by norm_num)
    unfold drift; /-> ⊢ ((if b = true then 3 / 5 else -1 / 5) - if b' = true then 3 / 5 else -1 / 5) ≤ 0.8 * 1.017 ^ k * 0.8136 ^ 0 -/ split_ifs <;> linarith
  --> k j : ℕ;  s s' : Known;  ha : Agree (j + 1) s s'
  --> ⊢ localDrift s - localDrift s' ≤ 0.8 * 1.017 ^ k * 0.8136 ^ (j + 1)
  · rw [localDrift, ha (by omega) 0 (by simp only [Prod.fst_zero, Prod.snd_zero]; omega), localDrift, sub_self]
    --> ⊢ 0 ≤ 0.8 * 1.017 ^ k * 0.8136 ^ (j + 1)
    positivity

end
end Base
end

section -- Base.Limit
/-! The speed exists, and is approximated by discounted sums on `ℤ²` and on its finite quotients. -/

namespace Base
open Problem Finset Filter Topology
open scoped BigOperators
noncomputable section

variable {G : Type*}

section Average
variable [DecidableEq G]

/-- The mean of `f` over the kinds of the sites in `S`, given the knowledge `q`. -/
def avg (S : Finset G) (q : G → Option Bool) (f : (G → Bool) → ℝ) : ℝ :=
  ∑ A ∈ S.powerset, (∏ z ∈ S, wt (q z) (z ∈ A)) * f (· ∈ A)

theorem avg_const (S : Finset G) (q : G → Option Bool) (c : ℝ) : avg S q (fun _ => c) = c := by
  have h := prod_add (fun z => wt (q z) true) (fun z => wt (q z) false) S
  --> h : ∏ i ∈ S, (wt (q i) true + wt (q i) false) = ∑ t ∈ S.powerset, (∏ i ∈ t, wt (q i) true) * ∏ i ∈ S \ t, wt (q i) false
  simp only [← Fintype.sum_bool, sum_wt, prod_const_one] at h
  --> h : 1 = ∑ t ∈ S.powerset, (∏ i ∈ t, wt (q i) true) * ∏ i ∈ S \ t, wt (q i) false
  rw [avg, ← sum_mul]
  --> ⊢ (∑ i ∈ S.powerset, ∏ z ∈ S, wt (q z) (decide (z ∈ i))) * c = c
  convert one_mul c
  --> ⊢ ∑ i ∈ S.powerset, ∏ z ∈ S, wt (q z) (decide (z ∈ i)) = 1
  refine (sum_congr rfl fun A hA => ?_).trans h.symm
  --> A : Finset G;  hA : A ∈ S.powerset
  --> ⊢ ∏ z ∈ S, wt (q z) (decide (z ∈ A)) = (∏ i ∈ A, wt (q i) true) * ∏ i ∈ S \ A, wt (q i) false
  rw [← prod_sdiff (mem_powerset.1 hA), mul_comm]
  --> ⊢ (∏ x ∈ A, wt (q x) (decide (x ∈ A))) * ∏ x ∈ S \ A, wt (q x) (decide (x ∈ A)) = …
  congr 1 <;> exact prod_congr rfl (by simp +contextual)

theorem avg_sum {ι : Type*} (S : Finset G) (q : G → Option Bool) (I : Finset ι) (c : ι → ℝ)
    (f : ι → (G → Bool) → ℝ) : avg S q (fun ω => ∑ i ∈ I, c i * f i ω) = ∑ i ∈ I, c i * avg S q (f i) := by
  simp only [avg, mul_sum]
  --> ⊢ ∑ x ∈ S.powerset, ∑ i ∈ I, (∏ z ∈ S, wt (q z) (decide (z ∈ x))) * (c i * f i fun x_1 => decide (x_1 ∈ x)) = ∑ i ∈ I, ∑ i_1 ∈ S.powerset, c i * ((∏ z ∈ S, wt (q z) (decide (z ∈ i_1))) * f i fun x => decide (x ∈ i_1))
  rw [sum_comm]
  --> ⊢ ∑ y ∈ I, ∑ x ∈ S.powerset, … * (c y * f y fun x_1 => decide (x_1 ∈ x)) = …
  simp only [mul_left_comm]

theorem avg_reveal {S : Finset G} (q : G → Option Bool) {x : G} (hx : x ∈ S) (f : Bool → (G → Bool) → ℝ) :
    avg S q (fun ω => f (ω x) ω) = ∑ b, wt (q x) b * avg S (Function.update q x (some b)) (f b) := by
  simp only [avg, mul_sum]
  --> ⊢ (∑ x_1 ∈ S.powerset, (∏ z ∈ S, wt (q z) (decide (z ∈ x_1))) * f (decide (x ∈ x_1)) fun x => decide (x ∈ x_1)) = ∑ b, ∑ i ∈ S.powerset, wt (q x) b * ((∏ z ∈ S, wt (Function.update q x (some b) z) (decide (z ∈ i))) * f b fun x => decide (x ∈ i))
  rw [sum_comm]
  --> ⊢ … = ∑ y ∈ S.powerset, ∑ x_1, wt (q x) x_1 * ((∏ z ∈ S, wt (Function.update q x (some x_1) z) (decide (z ∈ y))) * f x_1 fun x => decide (x ∈ y))
  refine sum_congr rfl fun A _ => ?_
  --> A : Finset G;  x✝ : A ∈ S.powerset
  --> ⊢ ((∏ z ∈ S, wt (q z) (decide (z ∈ A))) * f (decide (x ∈ A)) fun x => decide (x ∈ A)) = ∑ x_1, wt (q x) x_1 * ((∏ z ∈ S, wt (Function.update q x (some x_1) z) (decide (z ∈ A))) * f x_1 fun x => decide (x ∈ A))
  have e (b) : ∏ z ∈ S.erase x, wt (Function.update q x (some b) z) (z ∈ A) = ∏ z ∈ S.erase x, wt (q z) (z ∈ A) :=
    prod_congr rfl (by simp +contextual)
  simp only [← mul_prod_erase S _ hx, e, Function.update_self, wt.eq_2]
  --> ⊢ ((wt (q x) (decide (x ∈ A)) * ∏ z ∈ S.erase x, wt (q z) (decide (z ∈ A))) * …) = ∑ x_1, wt (q x) x_1 * (((if x_1 = decide (x ∈ A) then 1 else 0) * ∏ z ∈ S.erase x, wt (q z) (decide (z ∈ A))) * f x_1 fun x => decide (x ∈ A))
  by_cases h : x ∈ A <;> simp [h, mul_assoc]

theorem avg_none (S : Finset G) (f : (G → Bool) → ℝ) :
    avg S (fun _ => none) f = (∑ A ∈ S.powerset, f (· ∈ A)) / 2 ^ S.card := by
  simp [avg, wt, ← mul_sum, div_eq_inv_mul]

theorem avg_univ [Fintype G] (f : (G → Bool) → ℝ) : avg univ (fun _ => none) f = 𝔼 ω, f ω := by
  rw [avg_none, expect_eq_sum_div_card]
  --> ⊢ (∑ A ∈ univ.powerset, f fun x => decide (x ∈ A)) / 2 ^ #univ = (∑ i, f i) / ↑(#univ)
  congr 1
  --> ⊢ (∑ A ∈ univ.powerset, f fun x => decide (x ∈ A)) = ∑ i, f i
  · exact sum_nbij' (fun A z => z ∈ A) (fun ω => univ.filter (ω ·)) (by simp) (by simp) (by simp) (by simp) (by simp)
  --> ⊢ 2 ^ #univ = ↑(#univ)
  · simp

end Average

section Quotient
variable [AddCommGroup G]

/-- The quenched transition operator on a quotient `π` of `ℤ²`. -/
def P (π : Site →+ G) (ω : G → Bool) (f : G → ℝ) (x : G) : ℝ := ∑ d, prob (ω x) d * f (x + π (step d))

def len (y : Site) : ℕ := y.1.natAbs + y.2.natAbs

/-- Every period is longer than `n`. -/
def Wide (π : Site →+ G) (n : ℕ) : Prop := ∀ y, len y ≤ n → π y = 0 → y = 0

theorem Wide.mono {π : Site →+ G} {n m : ℕ} (h : Wide π n) (hm : m ≤ n) : Wide π m :=
  fun y hy => h y (hy.trans hm)

theorem len_step_add (d : Fin 4) (y : Site) : len (step d + y) ≤ len y + 1 := by
  fin_cases d <;> simp [len, step] <;> omega

theorem avg_iterate [DecidableEq G] {π : Site →+ G} {S : Finset G} {n : ℕ} (hπ : Wide π n) {q : G → Option Bool}
    {s : Known} {x : G} (h : ∀ y, len y ≤ n → x + π y ∈ S ∧ q (x + π y) = s y) :
    avg S q (fun ω => (P π ω)^[n] (drift ∘ ω) x) = T^[n] localDrift s := by
  induction n generalizing q s x with
  | zero =>
    --> hπ : Wide π 0;  h : ∀ (y : Site), len y ≤ 0 → x + π y ∈ S ∧ q (x + π y) = s y
    --> ⊢ (avg S q fun ω => (P π ω)^[0] (drift ∘ ω) x) = T^[0] localDrift s
    obtain ⟨hx, hq⟩ : x ∈ S ∧ q x = s 0 := by simpa using h 0 le_rfl
    simpa [avg_const, hq, localDrift] using avg_reveal q hx fun b _ => drift b
  | succ n ih =>
    --> ih : Wide π n → ∀ {q : G → Option Bool} {s : Known} {x : G}, (∀ (y : Site), len y ≤ n → x + π y ∈ S ∧ q (x + π y) = s y) → (avg S q fun ω => (P π ω)^[n] (drift ∘ ω) x) = T^[n] localDrift s
    --> hπ : Wide π (n + 1);  h : ∀ (y : Site), len y ≤ n + 1 → x + π y ∈ S ∧ q (x + π y) = s y
    --> ⊢ (avg S q fun ω => (P π ω)^[n + 1] (drift ∘ ω) x) = T^[n + 1] localDrift s
    obtain ⟨hx, hq⟩ : x ∈ S ∧ q x = s 0 := by simpa using h 0 (Nat.zero_le _)
    simp only [Function.iterate_succ_apply']
    --> ⊢ (avg S q fun ω => P π ω ((P π ω)^[n] (drift ∘ ω)) x) = T (T^[n] localDrift) s
    refine (avg_reveal q hx fun b ω => ∑ d, prob b d * (P π ω)^[n] (drift ∘ ω) (x + π (step d))).trans ?_
    --> ⊢ (∑ b, wt (q x) b * avg S (Function.update q x (some b)) fun ω => ∑ d, prob b d * (P π ω)^[n] (drift ∘ ω) (x + π (step d))) = T (T^[n] localDrift) s
    simp only [avg_sum, hq]
    --> ⊢ (∑ x_1, wt (s 0) x_1 * ∑ i, prob x_1 i * avg S (Function.update q x (some x_1)) fun ω => (P π ω)^[n] (drift ∘ ω) (x + π (step i))) = T (T^[n] localDrift) s
    rw [T]
    --> ⊢ … = ∑ b, wt (s 0) b * ∑ d, prob b d * T^[n] localDrift (move s b d)
    congr! 4 with b - d
    --> b : Bool;  d : Fin 4;  a✝ : d ∈ univ
    --> ⊢ (avg S (Function.update q x (some b)) fun ω => (P π ω)^[n] (drift ∘ ω) (x + π (step d))) = T^[n] localDrift (move s b d)
    refine ih (hπ.mono n.le_succ) fun y hy => ?_
    --> y : Site;  hy : len y ≤ n
    --> ⊢ x + π (step d) + π y ∈ S ∧ Function.update q x (some b) (x + π (step d) + π y) = move s b d y
    have hl : len (step d + y) ≤ n + 1 := (len_step_add d y).trans (by omega)
    rw [add_assoc, ← map_add, move]
    --> ⊢ x + π (step d + y) ∈ S ∧ Function.update q x (some b) (x + π (step d + y)) = if step d + y = 0 then some b else s (step d + y)
    refine ⟨(h _ hl).1, ?_⟩
    --> ⊢ Function.update q x (some b) (x + π (step d + y)) = if step d + y = 0 then some b else s (step d + y)
    split_ifs with e
    --> e : step d + y = 0  ⊢ Function.update q x (some b) (x + π (step d + y)) = some b
    · simp [e]
    --> e : ¬step d + y = 0  ⊢ Function.update q x (some b) (x + π (step d + y)) = s (step d + y)
    · rw [Function.update_of_ne fun e' => e (hπ _ hl (add_eq_left.1 e')), (h _ hl).2]

theorem P_add (π : Site →+ G) (ω : G → Bool) (f g : G → ℝ) (a c : ℝ) (n : ℕ) :
    (P π ω)^[n] (fun x => a * f x + c * g x) = fun x => a * (P π ω)^[n] f x + c * (P π ω)^[n] g x := by
  induction n with
  --> ⊢ ((P π ω)^[0] fun x => a * f x + c * g x) = fun x => a * (P π ω)^[0] f x + c * (P π ω)^[0] g x
  | zero => rfl
  --> ih : ((P π ω)^[n] fun x => a * f x + c * g x) = fun x => a * (P π ω)^[n] f x + c * (P π ω)^[n] g x
  --> ⊢ ((P π ω)^[n + 1] fun x => a * f x + c * g x) = fun x => a * (P π ω)^[n + 1] f x + c * (P π ω)^[n + 1] g x
  | succ n ih => ext x; simp only [Function.iterate_succ_apply', ih, P, Fin.sum_univ_four]; /-> x : G  ⊢ (long) -/ ring

theorem P_mem (π : Site →+ G) (ω : G → Bool) {f : G → ℝ} {c r : ℝ} (h : ∀ x, |f x - c| ≤ r) (n : ℕ) (x : G) :
    |(P π ω)^[n] f x - c| ≤ r := by
  induction n generalizing x with
  --> ⊢ |(P π ω)^[0] f x - c| ≤ r
  | zero => exact h x
  | succ n ih =>
    --> ih : ∀ (x : G), |(P π ω)^[n] f x - c| ≤ r  ⊢ |(P π ω)^[n + 1] f x - c| ≤ r
    rw [Function.iterate_succ_apply']
    --> ⊢ |P π ω ((P π ω)^[n] f) x - c| ≤ r
    exact (convex_closedBall c r).sum_mem (fun d _ => (prob_pos _ d).le) (sum_prob _) fun d _ => ih _

end Quotient

theorem east_succ (A : Finset Site) (n : ℕ) (x : Site) :
    east A (n + 1) x = east A n x + (P (.id _) (· ∈ A))^[n] (drift ∘ (· ∈ A)) x := by
  have e (x) : chance A x = prob (x ∈ A) := by simp [chance, prob]
  induction n generalizing x with
  --> ⊢ east A (0 + 1) x = east A 0 x + …^[0] (drift ∘ fun x => decide (x ∈ A)) x
  | zero => by_cases h : x ∈ A <;> simp [east, e, h, sum_prob_true, sum_prob_false, step, drift] <;> ring
  | succ n ih =>
    --> ih : ∀ (x : Site), east A (n + 1) x = east A n x + (P (AddMonoidHom.id Site) fun x => decide (x ∈ A))^[n] (drift ∘ fun x => decide (x ∈ A)) x
    --> ⊢ east A (n + 1 + 1) x = east A (n + 1) x + …^[n + 1] (drift ∘ fun x => decide (x ∈ A)) x
    rw [east.eq_2 A x (n + 1), east.eq_2 A x n, Function.iterate_succ_apply', P]
    --> ⊢ ∑ d, chance A x d * east A (n + 1) (x + step d) = ∑ d, chance A x d * east A n (x + step d) + ∑ d, prob (decide (x ∈ A)) d * …^[n] (drift ∘ fun x => decide (x ∈ A)) (x + (AddMonoidHom.id Site) (step d))
    simp only [ih, e, mul_add, sum_add_distrib, AddMonoidHom.id_apply]

/-- The mean eastward step at time `n` on `ℤ²`, averaging over any large enough set of sites. -/
theorem powerset_eq_meanDrift {S : Finset Site} {n : ℕ} {x : Site} (h : ∀ y, len y ≤ n → x + y ∈ S) :
    (∑ A ∈ S.powerset, (P (.id _) (· ∈ A))^[n] (drift ∘ (· ∈ A)) x) / 2 ^ S.card = meanDrift n :=
  (avg_none S fun ω => (P (.id _) ω)^[n] (drift ∘ ω) x).symm.trans <|
    avg_iterate (fun _ _ => id) fun y hy => ⟨h y hy, rfl⟩

theorem meanEast_eq_sum (n : ℕ) : meanEast n = ∑ t ∈ range n, meanDrift t := by
  have e (A) : east A n 0 = ∑ t ∈ range n, (P (.id _) (· ∈ A))^[t] (drift ∘ (· ∈ A)) 0 := by
    induction n with
    --> ⊢ east A 0 0 = ∑ t ∈ range 0, …
    | zero => simp [east]
    --> ih : east A n 0 = ∑ t ∈ range n, (P (AddMonoidHom.id Site) fun x => decide (x ∈ A))^[t] (drift ∘ fun x => decide (x ∈ A)) 0
    --> ⊢ east A (n + 1) 0 = ∑ t ∈ range (n + 1), …
    | succ n ih => rw [east_succ, ih, sum_range_succ]
  --> e : ∀ (A : Finset Site), east A n 0 = ∑ t ∈ range n, (P (AddMonoidHom.id Site) fun x => decide (x ∈ A))^[t] (drift ∘ fun x => decide (x ∈ A)) 0
  simp only [meanEast, e]
  --> ⊢ (∑ x ∈ (Problem.box n).powerset, ∑ t ∈ range n, (P (AddMonoidHom.id Site) fun x_1 => decide (x_1 ∈ x))^[t] (drift ∘ fun x_1 => decide (x_1 ∈ x)) 0) / 2 ^ #(Problem.box n) = ∑ t ∈ range n, meanDrift t
  rw [sum_comm, sum_div]
  --> ⊢ ∑ i ∈ range n, (∑ x ∈ (Problem.box n).powerset, …^[i] … 0) / 2 ^ #(Problem.box n) = ∑ t ∈ range n, meanDrift t
  refine sum_congr rfl fun t ht => powerset_eq_meanDrift fun y hy => ?_
  --> t : ℕ;  ht : t ∈ range n;  y : Site;  hy : len y ≤ t  ⊢ 0 + y ∈ Problem.box n
  simp only [zero_add, Problem.box, mem_product, mem_Icc, len, mem_range] at *
  --> hy : y.1.natAbs + y.2.natAbs ≤ t;  ht : t < n  ⊢ (-↑n ≤ y.1 ∧ y.1 ≤ ↑n) ∧ -↑n ≤ y.2 ∧ y.2 ≤ ↑n
  omega

theorem meanDrift_limit : Tendsto meanDrift atTop (𝓝 value) ∧ ∀ n, |meanDrift n - value| ≤ 10.4 * 0.997 ^ n := by
  obtain ⟨v, hv, h⟩ := osc_localDrift.exists_limit
  --> v : ℝ;  hv : Tendsto (fun x => T^[x] localDrift blank) atTop (𝓝 v)
  --> h : ∀ (n : ℕ), |T^[n] localDrift blank - v| ≤ 13 * 0.8 * 0.997 ^ n
  obtain rfl : value = v := by
    simpa only [value, meanEast_eq_sum, meanDrift, div_eq_inv_mul] using hv.cesaro.limsup_eq
  exact ⟨hv, fun n => (h n).trans_eq (by norm_num)⟩

theorem tendsto_meanDrift : Tendsto meanDrift atTop (𝓝 value) := meanDrift_limit.1

theorem abs_meanDrift_sub (n : ℕ) : |meanDrift n - value| ≤ 10.4 * 0.997 ^ n := meanDrift_limit.2 n

theorem tendsto_meanEast : Tendsto (fun n : ℕ => meanEast n / n) atTop (𝓝 value) := by
  simpa only [meanEast_eq_sum, div_eq_inv_mul] using tendsto_meanDrift.cesaro

/-- Any bounded weighting of the times from `m` on. -/
theorem abs_sum_meanDrift_sub {w : ℕ → ℝ} (hw : ∀ t, |w t| ≤ 1) (m n : ℕ) :
    |∑ t ∈ range n, w t * meanDrift (m + t) - (∑ t ∈ range n, w t) * value| ≤ 3500 * 0.997 ^ m := by
  rw [sum_mul, ← sum_sub_distrib]
  --> ⊢ |∑ x ∈ range n, (w x * meanDrift (m + x) - w x * value)| ≤ 3500 * 0.997 ^ m
  refine (abs_sum_le_sum_abs _ _).trans <|
    (sum_le_sum (g := fun t => 3500 * (0.997 : ℝ) ^ (m + t) - 3500 * 0.997 ^ (m + (t + 1))) fun t _ => ?_).trans ?_
  --> t : ℕ;  x✝ : t ∈ range n
  --> ⊢ |w t * meanDrift (m + t) - w t * value| ≤ 3500 * 0.997 ^ (m + t) - 3500 * 0.997 ^ (m + (t + 1))
  · rw [← mul_sub, abs_mul, ← add_assoc, pow_succ]
    --> ⊢ |w t| * |meanDrift (m + t) - value| ≤ 3500 * 0.997 ^ (m + t) - 3500 * (0.997 ^ (m + t) * 0.997)
    refine (mul_le_mul (hw t) (abs_meanDrift_sub _) (abs_nonneg _) zero_le_one).trans ?_
    --> ⊢ 1 * (10.4 * 0.997 ^ (m + t)) ≤ 3500 * 0.997 ^ (m + t) - 3500 * (0.997 ^ (m + t) * 0.997)
    linarith [show (0 : ℝ) ≤ 0.997 ^ (m + t) by positivity]
  --> ⊢ ∑ i ∈ range n, (3500 * 0.997 ^ (m + i) - 3500 * 0.997 ^ (m + (i + 1))) ≤ 3500 * 0.997 ^ m
  · rw [sum_range_sub' fun t => 3500 * (0.997 : ℝ) ^ (m + t)]
    --> ⊢ 3500 * 0.997 ^ (m + 0) - 3500 * 0.997 ^ (m + n) ≤ 3500 * 0.997 ^ m
    exact sub_le_self _ (by positivity)

theorem abs_meanEast_sub (n : ℕ) : |meanEast n - n * value| ≤ 3500 := by
  simpa [meanEast_eq_sum] using abs_sum_meanDrift_sub (w := fun _ => 1) (by simp) 0 n

theorem abs_drift_sub (b : Bool) : |drift b - 0.2| ≤ 0.4 := by cases b <;> norm_num [drift, abs_le]

theorem abs_iterate_localDrift (n : ℕ) (s : Known) : |T^[n] localDrift s - 0.2| ≤ 0.4 := by
  have pos (o b) : 0 ≤ wt o b := by cases o <;> simp only [wt] <;> positivity
  have hc := convex_closedBall (0.2 : ℝ) 0.4
  --> hc : Convex ℝ (Metric.closedBall 0.2 0.4)
  induction n generalizing s with
  --> ⊢ |T^[0] localDrift s - 0.2| ≤ 0.4
  | zero => exact hc.sum_mem (fun b _ => pos _ b) (sum_wt _) fun b _ => abs_drift_sub b
  | succ n ih =>
    --> ih : ∀ (s : Known), |T^[n] localDrift s - 0.2| ≤ 0.4  ⊢ |T^[n + 1] localDrift s - 0.2| ≤ 0.4
    rw [Function.iterate_succ_apply']
    --> ⊢ |T (T^[n] localDrift) s - 0.2| ≤ 0.4
    exact hc.sum_mem (fun b _ => pos _ b) (sum_wt _) fun b _ =>
      hc.sum_mem (fun d _ => (prob_pos _ d).le) (sum_prob _) fun d _ => ih _

theorem abs_value_sub : |value - 0.2| ≤ 0.4 :=
  le_of_tendsto' (tendsto_meanDrift.sub_const _).abs fun n => abs_iterate_localDrift n _

/-- A discounted sum, cut off after `n` steps with any possible speed `r` for the rest. -/
theorem abel_partial {η r : ℝ} (h0 : 0 ≤ η) (h1 : η ≤ 1) (hr : |r - 0.2| ≤ 0.4) (n : ℕ) :
    |η * ∑ t ∈ range n, (1 - η) ^ t * meanDrift t + (1 - η) ^ n * r - value| ≤ 3500 * η + (1 - η) ^ n := by
  have pos (t : ℕ) : 0 ≤ (1 - η) ^ t := pow_nonneg (by linarith) t
  have h := abs_sum_meanDrift_sub (w := ((1 - η) ^ ·))
    (fun t => (abs_of_nonneg (pos t)).trans_le (pow_le_one₀ (by linarith) (by linarith))) 0 n
  --> h : |∑ t ∈ range n, (1 - η) ^ t * meanDrift (0 + t) - (∑ t ∈ range n, (1 - η) ^ t) * value| ≤ 3500 * 0.997 ^ 0
  have g := congrArg (· * value) (mul_neg_geom_sum (1 - η) n)
  --> g : ((1 - (1 - η)) * ∑ i ∈ range n, (1 - η) ^ i) * value = (1 - (1 - η) ^ n) * value
  have hv := abs_value_sub
  --> hv : |value - 0.2| ≤ 0.4
  simp only [zero_add, pow_zero, abs_le] at *
  --> hr : -0.4 ≤ r - 0.2 ∧ r - 0.2 ≤ 0.4
  --> h : -(3500 * 1) ≤ ∑ x ∈ range n, (1 - η) ^ x * meanDrift x - … ∧ ∑ x ∈ range n, (1 - η) ^ x * meanDrift x - (∑ t ∈ range n, (1 - η) ^ t) * value ≤ 3500 * 1
  --> hv : -0.4 ≤ value - 0.2 ∧ value - 0.2 ≤ 0.4
  --> ⊢ -(3500 * η + (1 - η) ^ n) ≤ … ∧ η * ∑ t ∈ range n, (1 - η) ^ t * meanDrift t + (1 - η) ^ n * r - value ≤ 3500 * η + (1 - η) ^ n
  constructor
  --> ⊢ -(3500 * η + (1 - η) ^ n) ≤ η * ∑ t ∈ range n, (1 - η) ^ t * meanDrift t + (1 - η) ^ n * r - value
  · linarith [mul_le_mul_of_nonneg_left h.1 h0, mul_nonneg (pos n) (show 0 ≤ r - value + 1 by linarith)]
  --> ⊢ η * ∑ t ∈ range n, (1 - η) ^ t * meanDrift t + (1 - η) ^ n * r - value ≤ 3500 * η + (1 - η) ^ n
  · linarith [mul_le_mul_of_nonneg_left h.2 h0, mul_nonneg (pos n) (show 0 ≤ value - r + 1 by linarith)]

/-- The Abel form on `ℤ²`. -/
theorem abel {η : ℝ} (h0 : 0 < η) (h1 : η ≤ 1) : |η * ∑' t, (1 - η) ^ t * meanDrift t - value| ≤ 3500 * η := by
  have hg := summable_geometric_of_lt_one (r := 1 - η) (by linarith) (by linarith)
  --> hg : Summable fun n => (1 - η) ^ n
  have hs : Summable fun t => (1 - η) ^ t * meanDrift t :=
    hg.norm.mul_tendsto_const (Nat.cofinite_eq_atTop ▸ tendsto_meanDrift)
  simpa using le_of_tendsto_of_tendsto'
    (((hs.tendsto_sum_tsum_nat.const_mul η).add (hg.tendsto_atTop_zero.mul_const value)).sub_const value).abs
    (hg.tendsto_atTop_zero.const_add (3500 * η)) (abel_partial h0.le h1 abs_value_sub)

theorem tendsto_abel : Tendsto (fun η : ℝ => η * ∑' t, (1 - η) ^ t * meanDrift t) (𝓝[>] 0) (𝓝 value) := by
  refine Metric.tendsto_nhds.2 fun ε hε => ?_
  --> ε : ℝ;  hε : ε > 0
  --> ⊢ ∀ᶠ (x : ℝ) in 𝓝[>] 0, dist (x * ∑' (t : ℕ), (1 - x) ^ t * meanDrift t) value < ε
  filter_upwards [Ioo_mem_nhdsGT zero_lt_one, Ioo_mem_nhdsGT (show 0 < ε / 3500 by positivity)] with η h h'
  --> η : ℝ;  h : η ∈ Set.Ioo 0 1;  h' : η ∈ Set.Ioo 0 (ε / 3500)
  --> ⊢ dist (η * ∑' (t : ℕ), (1 - η) ^ t * meanDrift t) value < ε
  exact (abel h.1 h.2.le).trans_lt (by linarith [h'.2])

section Finite
variable [AddCommGroup G] [Fintype G] {π : Site →+ G} {n : ℕ} {η : ℝ}

/-- The maximum principle. -/
theorem abs_discounted_sub {ω : G → Bool} {f h : G → ℝ} {c r : ℝ} (h0 : 0 < η) (h1 : η ≤ 1)
    (hh : ∀ x, h x = f x + (1 - η) * P π ω h x) (hf : ∀ x, |f x - c| ≤ r) (x : G) : |η * h x - c| ≤ r := by
  obtain ⟨z, hz⟩ := Finite.exists_max fun x => |η * h x - c|
  --> z : G;  hz : ∀ (x : G), |η * h x - c| ≤ |η * h z - c|
  have hp := mul_le_mul_of_nonneg_left (P_mem π ω hz 1 z) (sub_nonneg.2 h1)
  --> hp : (1 - η) * |(P π ω)^[1] (fun x => η * h x) z - c| ≤ (1 - η) * |η * h z - c|
  have e : η * h z - c = η * (f z - c) + (1 - η) * ((P π ω)^[1] (fun x => η * h x) z - c) := by
    rw [hh z]; simp only [Function.iterate_one, P, Fin.sum_univ_four]; /-> ⊢ η * (f z + (1 - η) * (prob (ω z) 0 * h (z + π (step 0)) + prob (ω z) 1 * h (z + π (step 1)) + prob (ω z) 2 * h (z + π (step 2)) + prob (ω z) 3 * h (z + π (step 3)))) - c = η * (f z - c) + (1 - η) * (prob (ω z) 0 * (η * h (z + π (step 0))) + prob (ω z) 1 * (η * h (z + π (step 1))) + prob (ω z) 2 * (η * h (z + π (step 2))) + prob (ω z) 3 * (η * h (z + π (step 3))) - c) -/ ring
  have := (congrArg abs e).trans_le (abs_add_le _ _)
  --> this : |η * h z - c| ≤ |η * (f z - c)| + |(1 - η) * ((P π ω)^[1] (fun x => η * h x) z - c)|
  rw [abs_mul, abs_mul, abs_of_pos h0, abs_of_nonneg (sub_nonneg.2 h1)] at this
  --> this : |η * h z - c| ≤ η * |f z - c| + (1 - η) * |(P π ω)^[1] (fun x => η * h x) z - c|
  exact (hz x).trans ((le_of_mul_le_mul_left (by linarith) h0).trans (hf z))

theorem existsUnique_discounted (π : Site →+ G) (ω : G → Bool) (f : G → ℝ) (h0 : 0 < η) (h1 : η ≤ 1) :
    ∃! h : G → ℝ, ∀ x, h x = f x + (1 - η) * P π ω h x := by
  let L : (G → ℝ) →ₗ[ℝ] G → ℝ :=
    { toFun h x := h x - (1 - η) * P π ω h x
      map_add' _ _ := by ext; simp [P, Fin.sum_univ_four]; /-> x✝ : G  ⊢ (long) -/ ring
      map_smul' _ _ := by ext; simp [P, Fin.sum_univ_four]; ring }
  have e (h f) : L h = f ↔ ∀ x, h x = f x + (1 - η) * P π ω h x := by simp [L, funext_iff, sub_eq_iff_eq_add]
  have inj : Function.Injective L := (injective_iff_map_eq_zero L).2 fun h hh => funext fun x => by
    --> h : G → ℝ;  hh : L h = 0;  x : G  ⊢ h x = 0 x
    simpa [h0.ne', -abs_mul] using abs_discounted_sub (c := 0) (r := 0) h0 h1 ((e _ _).1 hh) (by simp) x
  simpa only [e] using Function.Bijective.existsUnique ⟨inj, L.surjective_of_injective inj⟩ f

variable [DecidableEq G]

/-- Until the walk can wind round, a finite quotient is the same as `ℤ²`. -/
theorem expect_eq_meanDrift (hπ : Wide π n) (x : G) : 𝔼 ω : G → Bool, (P π ω)^[n] (drift ∘ ω) x = meanDrift n :=
  (avg_univ _).symm.trans <| avg_iterate hπ fun _ _ => ⟨mem_univ _, rfl⟩

/-- The Abel form on a finite quotient: `h ω` is the discounted sum of the local drift. -/
theorem abel_quotient (hπ : Wide π n) (h0 : 0 < η) (h1 : η ≤ 1) {h : (G → Bool) → G → ℝ}
    (hh : ∀ ω x, h ω x = drift (ω x) + (1 - η) * P π ω (h ω) x) (x : G) :
    |η * 𝔼 ω, h ω x - value| ≤ 3500 * η + (1 - η) ^ n := by
  have e (ω) (m : ℕ) : η * h ω x = η * ∑ t ∈ range m, (1 - η) ^ t * (P π ω)^[t] (drift ∘ ω) x +
      (1 - η) ^ m * (P π ω)^[m] (fun x => η * h ω x) x := by
    induction m with
    --> ⊢ η * h ω x = η * ∑ t ∈ range 0, … + (1 - η) ^ 0 * (P π ω)^[0] (fun x => η * h ω x) x
    | zero => simp
    | succ m ih =>
      --> ih : η * h ω x = η * ∑ t ∈ range m, (1 - η) ^ t * (P π ω)^[t] (drift ∘ ω) x + (1 - η) ^ m * (P π ω)^[m] (fun x => η * h ω x) x
      --> ⊢ η * h ω x = η * ∑ t ∈ range (m + 1), … + (1 - η) ^ (m + 1) * (P π ω)^[m + 1] (fun x => η * h ω x) x
      have : (fun x => η * h ω x) = fun x => η * (drift ∘ ω) x + (1 - η) * P π ω (fun x => η * h ω x) x := by
        ext z; rw [hh ω z]; simp only [Function.comp, P, Fin.sum_univ_four]; /-> z : G  ⊢ η * (drift (ω z) + (1 - η) * (prob (ω z) 0 * h ω (z + π (step 0)) + prob (ω z) 1 * h ω (z + π (step 1)) + prob (ω z) 2 * h ω (z + π (step 2)) + prob (ω z) 3 * h ω (z + π (step 3)))) = η * drift (ω z) + (1 - η) * (prob (ω z) 0 * (η * h ω (z + π (step 0))) + prob (ω z) 1 * (η * h ω (z + π (step 1))) + prob (ω z) 2 * (η * h ω (z + π (step 2))) + prob (ω z) 3 * (η * h ω (z + π (step 3)))) -/ ring
      rw [this, P_add] at ih
      --> ih : η * h ω x = … + (1 - η) ^ m * (fun x => η * (P π ω)^[m] (drift ∘ ω) x + (1 - η) * (P π ω)^[m] (P π ω fun x => η * h ω x) x) x
      rw [ih, sum_range_succ, Function.iterate_succ_apply]; /-> ⊢ η * ∑ t ∈ range m, … + (1 - η) ^ m * (fun x => η * (P π ω)^[m] (drift ∘ ω) x + (1 - η) * (P π ω)^[m] (P π ω fun x => η * h ω x) x) x = η * (∑ x_1 ∈ range m, (1 - η) ^ x_1 * (P π ω)^[x_1] (drift ∘ ω) x + (1 - η) ^ m * (P π ω)^[m] (drift ∘ ω) x) + (1 - η) ^ (m + 1) * (P π ω)^[m] (P π ω fun x => η * h ω x) x -/ ring
  convert abel_partial (r := 𝔼 ω, (P π ω)^[n] (fun x => η * h ω x) x) h0.le h1 ?_ n using 3
  --> ⊢ η * 𝔼 ω, h ω x = η * ∑ t ∈ range n, (1 - η) ^ t * meanDrift t + (1 - η) ^ n * 𝔼 ω, (P π ω)^[n] (fun x => η * h ω x) x
  · rw [mul_expect, expect_congr rfl fun ω _ => e ω n]
    --> ⊢ 𝔼 i, (η * ∑ t ∈ range n, (1 - η) ^ t * (P π i)^[t] (drift ∘ i) x + (1 - η) ^ n * (P π i)^[n] (fun x => η * h i x) x) = …
    simp only [expect_add_distrib, ← mul_expect, expect_sum_comm]
    --> ⊢ η * ∑ x_1 ∈ range n, (1 - η) ^ x_1 * 𝔼 i, (P π i)^[x_1] (drift ∘ i) x + (1 - η) ^ n * 𝔼 i, (P π i)^[n] (fun x => η * h i x) x = … + (1 - η) ^ n * 𝔼 i, (P π i)^[n] (fun x => η * h i x) x
    congr! 4 with t ht
    --> t : ℕ;  ht : t ∈ range n  ⊢ 𝔼 i, (P π i)^[t] (drift ∘ i) x = meanDrift t
    exact expect_eq_meanDrift (hπ.mono (mem_range.1 ht).le) x
  --> ⊢ |𝔼 ω, (P π ω)^[n] (fun x => η * h ω x) x - 0.2| ≤ 0.4
  · rw [← Fintype.expect_const (ι := G → Bool) (0.2 : ℝ), ← expect_sub_distrib]
    --> ⊢ |𝔼 i, ((P π i)^[n] (fun x => η * h i x) x - 0.2)| ≤ 0.4
    exact (abs_expect_le _ _).trans <| expect_le univ_nonempty fun ω _ =>
      P_mem π ω (abs_discounted_sub h0 h1 (hh ω) fun _ => abs_drift_sub _) n x

end Finite

/-- The rectangular torus. -/
def torus (L M : ℕ) : Site →+ ZMod L × ZMod M := (Int.castAddHom _).prodMap (Int.castAddHom _)

theorem wide_torus {L M n : ℕ} (hL : n < L) (hM : n < M) : Wide (torus L M) n := by
  intro y hy h
  --> y : Site;  hy : len y ≤ n;  h : (torus L M) y = 0  ⊢ y = 0
  have key {K : ℕ} {a : ℤ} (ha : a.natAbs < K) (h : (a : ZMod K) = 0) : a = 0 :=
    Int.eq_zero_of_dvd_of_natAbs_lt_natAbs ((ZMod.intCast_zmod_eq_zero_iff_dvd _ _).1 h) ha
  rw [len] at hy
  --> hy : y.1.natAbs + y.2.natAbs ≤ n
  exact Prod.ext (key (by omega) (congrArg Prod.fst h)) (key (by omega) (congrArg Prod.snd h))

/-- To locate `value`, it is enough to locate numbers like those of `abel_quotient`, for some small `η` and then large `n`. -/
theorem value_mem_of_abel {K : Set ℝ} (hK : IsClosed K)
    (h : ∃ᶠ η in 𝓝[>] (0 : ℝ), ∃ᶠ n : ℕ in atTop, ∃ a ∈ K, |a - value| ≤ 3500 * η + (1 - η) ^ n) : value ∈ K := by
  refine (Metric.mem_of_closed' hK).2 fun ε hε => ?_
  --> ε : ℝ;  hε : ε > 0  ⊢ ∃ b ∈ K, dist value b < ε
  obtain ⟨η, hη, ⟨h0, h1⟩, -, h2⟩ := (h.and_eventually
    (inter_mem (Ioo_mem_nhdsGT zero_lt_one) (Ioo_mem_nhdsGT (show 0 < ε / 7000 by positivity)))).exists
  --> η : ℝ;  hη : ∃ᶠ (n : ℕ) in atTop, ∃ a ∈ K, |a - value| ≤ 3500 * η + (1 - η) ^ n;  h0 : 0 < η
  --> h1 : η < 1;  h2 : η < ε / 7000
  obtain ⟨n, ⟨a, ha, hn⟩, h3⟩ := (hη.and_eventually <|
    (tendsto_pow_atTop_nhds_zero_of_lt_one (r := 1 - η) (by linarith) (by linarith)).eventually_lt_const (half_pos hε)).exists
  --> n : ℕ;  h3 : (1 - η) ^ n < ε / 2;  a : ℝ;  ha : a ∈ K;  hn : |a - value| ≤ 3500 * η + (1 - η) ^ n
  exact ⟨a, ha, by rw [dist_comm, Real.dist_eq]; /-> ⊢ |a - value| < ε -/ linarith⟩

end
end Base
end

section -- Apriori.Walsh
/-! Polynomials in the kinds `ξ y = ±1` of the sites, seen from the walker, and their weighted norms. -/

namespace Walsh
open Problem Finsupp
open scoped Pointwise symmDiff
noncomputable section

/-- `single a c` is the monomial `c * ∏ y ∈ a, ξ y`. -/
abbrev Poly := Finset Site →₀ ℝ

abbrev Kernel := Site →₀ ℝ

section Conv
variable {α : Type*} [AddAction Site α] (k l : Kernel) (f : α →₀ ℝ) (y : Site) (a : α) (c : ℝ)

def shift : Module.End ℝ (α →₀ ℝ) := lmapDomain ℝ ℝ (y +ᵥ ·)

/-- On polynomials, `conv k f` is `∑ y, k y * (f seen from y)`. On kernels it is convolution. -/
def conv : Kernel →ₗ[ℝ] Module.End ℝ (α →₀ ℝ) := linearCombination ℝ shift

@[simp] theorem shift_single : shift y (single a c) = single (y +ᵥ a) c := mapDomain_single

@[simp] theorem shift_apply : shift y f a = f (-y +ᵥ a) := by
  simpa [shift] using mapDomain_apply (AddAction.injective y) f (-y +ᵥ a)

@[simp] theorem conv_single : conv (single y c) f = c • shift y f := by simp [conv]

theorem conv_eq_sum : conv k f = ∑ y ∈ k.support, k y • shift y f := by
  simp [conv, linearCombination_apply, Finsupp.sum]

theorem conv_apply : conv k f a = ∑ y ∈ k.support, k y * f (-y +ᵥ a) := by simp [conv_eq_sum]

theorem conv_shift : conv k (shift y f) = shift y (conv k f) := by
  ext; /-> a✝ : α  ⊢ ((conv k) ((shift y) f)) a✝ = ((shift y) ((conv k) f)) a✝ -/ simp [conv_apply, vadd_vadd, add_comm]

theorem conv_comm : conv k (conv l f) = conv l (conv k f) := by simp [conv_eq_sum l, conv_shift]

theorem conv_conv : conv (conv k l) f = conv k (conv l f) := by
  have (y : Site) : conv (shift y l) f = shift y (conv l f) := by
    induction l using induction_linear with
    --> ⊢ (conv ((shift y) 0)) f = (shift y) ((conv 0) f)
    | zero => simp
    --> f✝ g✝ : Site →₀ ℝ;  h : (conv ((shift y) f✝)) f = (shift y) ((conv f✝) f)
    --> h' : (conv ((shift y) g✝)) f = (shift y) ((conv g✝) f)
    --> ⊢ (conv ((shift y) (f✝ + g✝))) f = (shift y) ((conv (f✝ + g✝)) f)
    | add _ _ h h' => simp [h, h']
    --> b✝ : ℝ  ⊢ (conv ((shift y) fun₀ | a✝ => b✝)) f = (shift y) ((conv fun₀ | a✝ => b✝) f)
    | single => ext; /-> a✝ : α  ⊢ ((conv ((shift y) fun₀ | a✝¹ => b✝)) f) a✝ = ((shift y) ((conv fun₀ | a✝¹ => b✝) f)) a✝ -/ simp [vadd_vadd]
  simp [conv_eq_sum k, this]

end Conv

variable (k : Kernel) (f g : Poly) (y : Site) (a b : Finset Site) (c : ℝ)

/-- The constant polynomial. -/
def one : Poly := single ∅ 1

/-- Multiplication by `ξ 0`. -/
def xi : Module.End ℝ Poly := lmapDomain ℝ ℝ (· ∆ {0})

@[simp] theorem xi_single : xi (single a c) = single (a ∆ {0}) c := mapDomain_single

@[simp] theorem xi_apply : xi f a = f (a ∆ {0}) := by
  simpa [xi] using mapDomain_apply (symmDiff_left_injective {0}) f (a ∆ {0})

@[simp] theorem xi_xi : xi (xi f) = f := by ext; /-> a✝ : Finset Site  ⊢ (xi (xi f)) a✝ = f a✝ -/ simp

/-- One minus the mean step distribution. -/
def L0 : Kernel := single 0 1 - single (1, 0) 0.4 - single (-1, 0) 0.2 - single (0, 1) 0.3 - single (0, -1) 0.1

/-- One minus the transition operator is `L0 - ξ Δ`. -/
def Δ : Kernel := single (1, 0) 0.3 - single (-1, 0) 0.1 - single (0, 1) 0.2

@[simp] theorem conv_L0_one : conv L0 one = 0 := by
  simp only [L0, one, map_sub, LinearMap.sub_apply, conv_single, shift_single, Finset.vadd_finset_empty]; /-> ⊢ (((((1 • fun₀ | ∅ => 1) - 0.4 • fun₀ | ∅ => 1) - 0.2 • fun₀ | ∅ => 1) - 0.3 • fun₀ | ∅ => 1) - 0.1 • fun₀ | ∅ => 1) = 0 -/ module

@[simp] theorem conv_Δ_one : conv Δ one = 0 := by
  simp only [Δ, one, map_sub, LinearMap.sub_apply, conv_single, shift_single, Finset.vadd_finset_empty]; /-> ⊢ (((0.3 • fun₀ | ∅ => 1) - 0.1 • fun₀ | ∅ => 1) - 0.2 • fun₀ | ∅ => 1) = 0 -/ module

@[simp] theorem conv_L0_empty : conv L0 f ∅ = 0 := by simp [L0]; /-> ⊢ f ∅ - 0.4 * f ∅ - 0.2 * f ∅ - 0.3 * f ∅ - 0.1 * f ∅ = 0 -/ ring

@[simp] theorem conv_Δ_empty : conv Δ f ∅ = 0 := by simp [Δ]; /-> ⊢ 0.3 * f ∅ - 0.1 * f ∅ - 0.2 * f ∅ = 0 -/ ring

/-! ### Bilinear forms -/

/-- The mean of `f (-ω) * g ω`. -/
def pair : Poly →ₗ[ℝ] Poly →ₗ[ℝ] ℝ := linearCombination ℝ fun a => lapply (-a)

def dot (w : Finset Site → ℝ) : Poly →ₗ[ℝ] Poly →ₗ[ℝ] ℝ := linearCombination ℝ fun a => w a • lapply a

variable (w : Finset Site → ℝ)

@[simp] theorem pair_single : pair (single a c) g = c * g (-a) := by simp [pair]

@[simp] theorem dot_single : dot w (single a c) g = c * (w a * g a) := by simp [dot]

@[simp] theorem pair_one : pair one g = g ∅ := by simp [one]

theorem hasSum_mul : HasSum (fun a => f a * w a) (∑ a ∈ f.support, f a * w a) :=
  hasSum_sum_of_ne_finset_zero (by simp +contextual)

theorem hasSum_pair : HasSum (fun a => f a * g (-a)) (pair f g) := by
  simpa [pair, linearCombination_apply, Finsupp.sum] using hasSum_mul f _

theorem hasSum_dot : HasSum (fun a => f a * (w a * g a)) (dot w f g) := by
  simpa [dot, linearCombination_apply, Finsupp.sum] using hasSum_mul f _

theorem hasSum_dot_self : HasSum (fun a => w a * f a ^ 2) (dot w f f) :=
  (hasSum_dot f f w).congr_fun fun _ => by ring

section
variable {w c}

theorem _root_.HasSum.mirror (h : HasSum w c) : HasSum (fun a => w (-a)) c := (Equiv.neg _).hasSum_iff.2 h

theorem _root_.HasSum.toggle (h : HasSum w c) : HasSum (fun a => w (a ∆ b)) c :=
  (symmDiff_left_involutive b).toPerm.hasSum_iff.2 h

theorem _root_.HasSum.translate (h : HasSum w c) : HasSum (fun a => w (y +ᵥ a)) c :=
  (AddAction.toPerm y).hasSum_iff.2 h

end

theorem pair_comm : pair f g = pair g f :=
  (hasSum_pair f g).mirror.unique (by simpa [mul_comm] using hasSum_pair g f)

theorem dot_comm : dot w f g = dot w g f :=
  (hasSum_dot f g w).unique ((hasSum_dot g f w).congr_fun fun _ => by ring)

theorem neg_vadd : -(y +ᵥ a) = -y +ᵥ -a := by ext; /-> ⊢ a✝ ∈ -(y +ᵥ a) ↔ a✝ ∈ -y +ᵥ -a -/ simp [← Finset.neg_vadd_mem_iff, add_comm]

theorem neg_symmDiff : -(a ∆ b) = (-a) ∆ (-b) := by ext; /-> a✝ : Site  ⊢ a✝ ∈ -a ∆ b ↔ a✝ ∈ (-a) ∆ (-b) -/ simp [Finset.mem_symmDiff]

theorem pair_xi : pair (xi f) g = pair f (xi g) :=
  ((hasSum_pair _ _).toggle {0}).unique (by simpa [neg_symmDiff] using hasSum_pair f (xi g))

theorem pair_shift : pair (shift y f) g = pair f (shift y g) :=
  ((hasSum_pair _ _).translate y).unique (by simpa [↓neg_vadd] using hasSum_pair f (shift y g))

theorem pair_conv : pair (conv k f) g = pair f (conv k g) := by simp [conv_eq_sum, pair_shift]

/-! ### Norms -/

/-- The weight `w` multiplies the squares. -/
def wnorm : Seminorm ℝ Poly :=
  (normSeminorm ℝ (lp (fun _ : Finset Site => ℝ) 2)).comp (linearCombination ℝ fun a => lp.single 2 a √(w a))

variable {w} {w' : Finset Site → ℝ}

theorem wnorm_sq (hw : ∀ a, 0 < w a) : wnorm w f ^ 2 = dot w f f := by
  refine (real_inner_self_eq_norm_sq _).symm.trans ((lp.hasSum_inner _ _).unique ?_)
  --> ⊢ HasSum (fun i => inner ℝ (↑((linearCombination ℝ fun a => lp.single 2 a √(w a)) f) i) (↑((linearCombination ℝ fun a => lp.single 2 a √(w a)) f) i)) (((dot w) f) f)
  refine (hasSum_dot_self f w).congr_fun fun a => ?_
  --> a : Finset Site  ⊢ inner ℝ (… a) (… a) = w a * f a ^ 2
  simp only [linearCombination_apply, Finsupp.sum, lp.coeFn_sum, lp.coeFn_smul]
  --> ⊢ inner ℝ ((∑ i ∈ f.support, f i • ↑(lp.single 2 i √(w i))) a) ((∑ i ∈ f.support, f i • ↑(lp.single 2 i √(w i))) a) = w a * f a ^ 2
  by_cases h : f a = 0 <;> simp [Pi.single_apply, h, mul_pow, (hw a).le, mul_comm]

theorem wnorm_le {f g : Poly} {c : ℝ} (hw : ∀ a, 0 < w a) (hw' : ∀ a, 0 < w' a) (hc : 0 ≤ c)
    (e : Equiv.Perm (Finset Site)) (h : ∀ a, w (e a) * f (e a) ^ 2 ≤ c ^ 2 * w' a * g a ^ 2) :
    wnorm w f ≤ c * wnorm w' g := by
  refine le_of_sq_le_sq ?_ (by positivity)
  --> ⊢ (wnorm w) f ^ 2 ≤ (c * (wnorm w') g) ^ 2
  rw [mul_pow, wnorm_sq _ hw, wnorm_sq _ hw']
  --> ⊢ ((dot w) f) f ≤ c ^ 2 * ((dot w') g) g
  exact hasSum_le (by simpa [mul_assoc] using h) (e.hasSum_iff.2 (hasSum_dot_self _ _)) ((hasSum_dot_self _ _).mul_left _)

theorem abs_pair_le (hw : ∀ a, 0 < w a) (hw' : ∀ a, 0 < w' a) (h : ∀ a, w a * w' (-a) = 1) :
    |pair f g| ≤ wnorm w f * wnorm w' g := by
  refine abs_le_of_sq_le_sq ?_ (by positivity)
  --> ⊢ (pair f) g ^ 2 ≤ ((wnorm w) f * (wnorm w') g) ^ 2
  rw [mul_pow, wnorm_sq _ hw, wnorm_sq _ hw']
  --> ⊢ (pair f) g ^ 2 ≤ ((dot w) f) f * ((dot w') g) g
  have (x : ℝ) : 0 ≤ dot w f f * (x * x) + 2 * pair f g * x + dot w' g g := by
    refine ((((hasSum_dot_self f w).mul_right _).add (((hasSum_pair f g).mul_left 2).mul_right x)).add
      (hasSum_dot_self g w').mirror).nonneg fun a => ?_
    --> a : Finset Site  ⊢ 0 ≤ w a * f a ^ 2 * (x * x) + 2 * (f a * g (-a)) * x + w' (-a) * g (-a) ^ 2
    linear_combination mul_nonneg (hw' (-a)).le (sq_nonneg (w a * f a * x + g (-a))) +
      (w a * f a ^ 2 * x ^ 2 + 2 * f a * g (-a) * x) * h a
  have := discrim_le_zero this
  --> this : discrim (((dot w) f) f) (2 * (pair f) g) (((dot w') g) g) ≤ 0
  rw [discrim] at this
  --> this : (2 * (pair f) g) ^ 2 - 4 * ((dot w) f) f * ((dot w') g) g ≤ 0
  linarith

/-! ### Weights -/

def lev : ℤ := y.1 + 2 * y.2

@[simp] theorem lev_zero : lev 0 = 0 := rfl

@[simp] theorem lev_add (z : Site) : lev (y + z) = lev y + lev z := by simp [lev]; /-> ⊢ y.1 + z.1 + 2 * (y.2 + z.2) = y.1 + 2 * y.2 + (z.1 + 2 * z.2) -/ ring

@[simp] theorem lev_neg : lev (-y) = -lev y := by simp [lev]; /-> ⊢ -y.1 + -(2 * y.2) = -(2 * y.2) + -y.1 -/ ring

variable (l : ℤ)

/-- How far `a` reaches below the level `l`. -/
def behind (l : ℤ) (a : Finset Site) : ℕ := a.sup fun y => (l - lev y).toNat

/-- How far `a` reaches above the level `l`. -/
def ahead (l : ℤ) (a : Finset Site) : ℕ := a.sup fun y => (lev y - l).toNat

@[simp] theorem behind_empty : behind l ∅ = 0 := rfl

@[simp] theorem ahead_empty : ahead l ∅ = 0 := rfl

@[simp] theorem behind_singleton : behind l {y} = (l - lev y).toNat := Finset.sup_singleton

@[simp] theorem ahead_singleton : ahead l {y} = (lev y - l).toNat := Finset.sup_singleton

theorem behind_union : behind l (a ∪ b) = max (behind l a) (behind l b) := Finset.sup_union

theorem ahead_union : ahead l (a ∪ b) = max (ahead l a) (ahead l b) := Finset.sup_union

@[simp] theorem behind_neg : behind l (-a) = ahead (-l) a := by
  simp [behind, ahead, add_comm]

@[simp] theorem ahead_neg : ahead l (-a) = behind (-l) a := by simpa using (behind_neg (-a) (-l)).symm

theorem behind_vadd : behind l (y +ᵥ a) = behind (l - lev y) a := by
  simp [behind, Finset.vadd_finset_def, -Finset.image_add_left, -Finset.image_add_right, Function.comp_def, sub_sub]

theorem ahead_vadd : ahead l (y +ᵥ a) = ahead (l - lev y) a := by
  simp [ahead, Finset.vadd_finset_def, -Finset.image_add_left, -Finset.image_add_right, Function.comp_def, sub_sub_eq_add_sub, add_comm]

@[simp] theorem behind_toggle : behind 0 (a ∆ {0}) = behind 0 a := by
  have : a ∆ {0} ∪ {0} = a ∪ {0} := by ext; simp [Finset.mem_symmDiff]; /-> a✝ : Site  ⊢ a✝ = 0 ∨ a✝ ∈ a ∧ ¬a✝ = 0 ∨ a✝ = 0 ∧ a✝ ∉ a ↔ a✝ = 0 ∨ a✝ ∈ a -/ tauto
  simpa [↓behind_union] using congrArg (behind 0) this

@[simp] theorem ahead_toggle : ahead 0 (a ∆ {0}) = ahead 0 a := by
  rw [← neg_zero (G := ℤ), ← behind_neg, neg_symmDiff]; /-> ⊢ behind 0 ((-a) ∆ (-{0})) = ahead (-0) a -/ simp

theorem exists_hull {a : Finset Site} (h : a ≠ ∅) :
    ∃ lo hi : ℤ, lo ≤ hi ∧ ∀ l, behind l a = (l - lo).toNat ∧ ahead l a = (hi - l).toNat := by
  obtain ⟨y, hy, lo⟩ := a.exists_min_image lev (Finset.nonempty_of_ne_empty h)
  --> y : Site;  hy : y ∈ a;  lo : ∀ x' ∈ a, lev y ≤ lev x'
  obtain ⟨z, hz, hi⟩ := a.exists_max_image lev ⟨y, hy⟩
  --> z : Site;  hz : z ∈ a;  hi : ∀ x' ∈ a, lev x' ≤ lev z
  refine ⟨_, _, lo z hz, fun l => ⟨le_antisymm ?_ (Finset.le_sup_of_le hy le_rfl), le_antisymm ?_ (Finset.le_sup_of_le hz le_rfl)⟩⟩ <;>
    exact Finset.sup_le fun x hx => by have := lo x hx; have := hi x hx; omega

/-- The square of `1.25 ^ (behind - ahead)`. -/
def weight : ℝ := 1.5625 ^ (behind 0 a - ahead 0 a : ℤ)

theorem weight_pos : 0 < weight a := by unfold weight; /-> ⊢ 0 < 1.5625 ^ (↑(behind 0 a) - ↑(ahead 0 a)) -/ positivity

@[simp] theorem weight_empty : weight ∅ = 1 := by simp [weight]

@[simp] theorem weight_toggle : weight (a ∆ {0}) = weight a := by simp [weight]

@[simp] theorem weight_neg : weight (-a) = (weight a)⁻¹ := by simp [weight, ← zpow_neg]

/-- The norm of `shift y` on polynomials with no constant term. -/
def gain : ℝ := 1.25 ^ ((-lev y).toNat - lev y)

theorem gain_pos : 0 < gain y := by unfold gain; /-> ⊢ 0 < 1.25 ^ (↑(-lev y).toNat - lev y) -/ positivity

theorem weight_vadd_le {a : Finset Site} (h : a ≠ ∅) : weight (y +ᵥ a) ≤ gain y ^ 2 * weight a := by
  obtain ⟨lo, hi, h, e⟩ := exists_hull h
  --> lo hi : ℤ;  h : lo ≤ hi;  e : ∀ (l : ℤ), behind l a = (l - lo).toNat ∧ ahead l a = (hi - l).toNat
  rw [gain, sq, ← mul_zpow, show (1.25 * 1.25 : ℝ) = 1.5625 by norm_num, weight, weight, ← zpow_add₀ (by norm_num)]
  --> ⊢ 1.5625 ^ (↑(behind 0 (y +ᵥ a)) - ↑(ahead 0 (y +ᵥ a))) ≤ 1.5625 ^ (↑(-lev y).toNat - lev y + (↑(behind 0 a) - ↑(ahead 0 a)))
  refine zpow_le_zpow_right₀ (by norm_num) ?_
  --> ⊢ ↑(behind 0 (y +ᵥ a)) - ↑(ahead 0 (y +ᵥ a)) ≤ ↑(-lev y).toNat - lev y + (↑(behind 0 a) - ↑(ahead 0 a))
  simp only [behind_vadd, ahead_vadd, e]
  --> ⊢ ↑(0 - lev y - lo).toNat - ↑(hi - (0 - lev y)).toNat ≤ ↑(-lev y).toNat - lev y + (↑(0 - lo).toNat - ↑(hi - 0).toNat)
  omega

theorem wnorm_xi_le : wnorm weight (xi f) ≤ wnorm weight f := by
  simpa using wnorm_le (f := xi f) weight_pos weight_pos zero_le_one (symmDiff_left_involutive {0}).toPerm (g := f) (by simp)

/-- Bounds the norm of `conv k`. -/
def knorm : ℝ := k.sum fun y c => |c| * gain y

theorem wnorm_conv_le {f : Poly} (h : f ∅ = 0) : wnorm weight (conv k f) ≤ knorm k * wnorm weight f := by
  rw [conv_eq_sum, knorm, Finsupp.sum_mul]
  --> ⊢ (wnorm weight) (∑ y ∈ k.support, k y • (shift y) f) ≤ sum k fun a c => |c| * gain a * (wnorm weight) f
  refine (Finset.le_sum_of_subadditive _ (map_zero _).le (map_add_le_add _) _ _).trans (Finset.sum_le_sum fun y _ => ?_)
  --> y : Site;  x✝ : y ∈ k.support
  --> ⊢ (wnorm weight) (k y • (shift y) f) ≤ (fun a c => |c| * gain a * (wnorm weight) f) y (k y)
  simp only [map_smul_eq_mul, mul_assoc]
  --> ⊢ ‖k y‖ * (wnorm weight) ((shift y) f) ≤ |k y| * (gain y * (wnorm weight) f)
  refine mul_le_mul_of_nonneg_left (wnorm_le weight_pos weight_pos (gain_pos y).le (AddAction.toPerm y) fun a => ?_) (abs_nonneg _)
  --> a : Finset Site
  --> ⊢ weight ((AddAction.toPerm y) a) * ((shift y) f) ((AddAction.toPerm y) a) ^ 2 ≤ gain y ^ 2 * weight a * f a ^ 2
  by_cases ha : a = ∅
  --> ha : a = ∅
  · simp [ha, h]
  --> ha : ¬a = ∅
  · simpa using mul_le_mul_of_nonneg_right (weight_vadd_le y ha) (sq_nonneg (f a))

end
end Walsh
end

section -- Apriori.Corrector
/-! The expected kind after `n` steps is a polynomial of bounded weighted norm, whose mean gives the speed. -/

namespace Walsh
open Problem Finset Filter Topology
open scoped Pointwise symmDiff
noncomputable section

variable (ω : Site → Bool) (x y : Site) (f g : Poly) (a b : Finset Site)

def spin (b : Bool) : ℝ := if b then 1 else -1

/-- The value of a polynomial in the environment `ω`, seen from `x`. -/
def eval : Poly →ₗ[ℝ] ℝ := Finsupp.linearCombination ℝ fun a => ∏ y ∈ a, spin (ω (x + y))

@[simp] theorem eval_single (c : ℝ) : eval ω x (.single a c) = c * ∏ y ∈ a, spin (ω (x + y)) := by simp [eval]

theorem prod_spin_mul : (∏ y ∈ a, spin (ω y)) * ∏ y ∈ b, spin (ω y) = ∏ y ∈ a ∆ b, spin (ω y) := by
  have (b : Bool) : spin b * spin b = 1 := by cases b <;> simp [spin]
  rw [← prod_union_inter, ← prod_sdiff (inter_subset_union (s := a) (t := b)), mul_assoc, ← prod_mul_distrib]
  --> ⊢ (∏ x ∈ (a ∪ b) \ (a ∩ b), spin (ω x)) * ∏ x ∈ a ∩ b, spin (ω x) * spin (ω x) = ∏ y ∈ a ∆ b, spin (ω y)
  simp [this, symmDiff_eq_sup_sdiff_inf]

theorem eval_shift : eval ω x (shift y f) = eval ω (x + y) f := by
  induction f using Finsupp.induction_linear <;> simp [*, vadd_finset_def, -image_add_left, add_assoc]

theorem eval_xi : eval ω x (xi f) = eval ω x f * spin (ω x) := by
  induction f using Finsupp.induction_linear <;> simp [*, add_mul, ← prod_spin_mul fun y => ω (x + y), mul_assoc]

/-- The transition operator. -/
def next : Module.End ℝ Poly := 1 - conv L0 + xi * conv Δ

def future (n : ℕ) : Poly := next^[n] (xi one)

theorem future_succ (n : ℕ) : future (n + 1) = next (future n) := Function.iterate_succ_apply' ..

theorem eval_future_zero : eval ω x (future 0) = spin (ω x) := (eval_xi ω x one).trans (by simp [one])

theorem eval_next : eval ω x (next f) = ∑ d, Base.prob (ω x) d * eval ω (x + step d) f := by
  cases h : ω x <;> simp [Base.sum_prob_true, Base.sum_prob_false, next, L0, Δ, eval_xi, eval_shift, step, spin, h] <;> ring

theorem parseval : ∀ᶠ S : Finset Site in atTop,
    ∑ A ∈ S.powerset, eval (· ∈ A) 0 f * eval (· ∈ A) 0 g = 2 ^ #S * dot 1 f g := by
  induction f using Finsupp.induction_linear with
  --> ⊢ ∀ᶠ (S : Finset Site) in atTop, ∑ A ∈ S.powerset, (eval (fun x => decide (x ∈ A)) 0) 0 * … = 2 ^ #S * ((dot 1) 0) g
  | zero => simp
  --> f✝ g✝ : Finset Site →₀ ℝ
  --> h : ∀ᶠ (S : Finset Site) in atTop, ∑ A ∈ S.powerset, (eval (fun x => decide (x ∈ A)) 0) f✝ * (eval (fun x => decide (x ∈ A)) 0) g = 2 ^ #S * ((dot 1) f✝) g
  --> h' : ∀ᶠ (S : Finset Site) in atTop, ∑ A ∈ S.powerset, (eval (fun x => decide (x ∈ A)) 0) g✝ * (eval (fun x => decide (x ∈ A)) 0) g = 2 ^ #S * ((dot 1) g✝) g
  --> ⊢ ∀ᶠ (S : Finset Site) in atTop, ∑ A ∈ S.powerset, (eval (fun x => decide (x ∈ A)) 0) (f✝ + g✝) * … = 2 ^ #S * ((dot 1) (f✝ + g✝)) g
  | add _ _ h h' => filter_upwards [h, h'] with S h h'; /-> S : Finset Site;  h : ∑ A ∈ S.powerset, (eval (fun x => decide (x ∈ A)) 0) f✝ * (eval (fun x => decide (x ∈ A)) 0) g = 2 ^ #S * ((dot 1) f✝) g;  h' : ∑ A ∈ S.powerset, (eval (fun x => decide (x ∈ A)) 0) g✝ * (eval (fun x => decide (x ∈ A)) 0) g = 2 ^ #S * ((dot 1) g✝) g -/ simp [add_mul, mul_add, sum_add_distrib, h, h']
  | single a c =>
  --> a : Finset Site;  c : ℝ
  --> ⊢ ∀ᶠ (S : Finset Site) in atTop, ∑ A ∈ S.powerset, ((eval (fun x => decide (x ∈ A)) 0) fun₀ | a => c) * … = 2 ^ #S * ((dot 1) fun₀ | a => c) g
  induction g using Finsupp.induction_linear with
  --> ⊢ ∀ᶠ (S : Finset Site) in atTop, ∑ A ∈ S.powerset, … * (eval (fun x => decide (x ∈ A)) 0) 0 = 2 ^ #S * ((dot 1) fun₀ | a => c) 0
  | zero => simp
  --> f✝ g✝ : Finset Site →₀ ℝ
  --> h : ∀ᶠ (S : Finset Site) in atTop, ∑ A ∈ S.powerset, ((eval (fun x => decide (x ∈ A)) 0) fun₀ | a => c) * (eval (fun x => decide (x ∈ A)) 0) f✝ = 2 ^ #S * ((dot 1) fun₀ | a => c) f✝
  --> h' : ∀ᶠ (S : Finset Site) in atTop, ∑ A ∈ S.powerset, ((eval (fun x => decide (x ∈ A)) 0) fun₀ | a => c) * (eval (fun x => decide (x ∈ A)) 0) g✝ = 2 ^ #S * ((dot 1) fun₀ | a => c) g✝
  --> ⊢ ∀ᶠ (S : Finset Site) in atTop, ∑ A ∈ S.powerset, … * (eval (fun x => decide (x ∈ A)) 0) (f✝ + g✝) = 2 ^ #S * ((dot 1) fun₀ | a => c) (f✝ + g✝)
  | add _ _ h h' => filter_upwards [h, h'] with S h h'; /-> S : Finset Site;  h : ∑ A ∈ S.powerset, ((eval (fun x => decide (x ∈ A)) 0) fun₀ | a => c) * (eval (fun x => decide (x ∈ A)) 0) f✝ = 2 ^ #S * ((dot 1) fun₀ | a => c) f✝;  h' : ∑ A ∈ S.powerset, ((eval (fun x => decide (x ∈ A)) 0) fun₀ | a => c) * (eval (fun x => decide (x ∈ A)) 0) g✝ = 2 ^ #S * ((dot 1) fun₀ | a => c) g✝ -/ simp only [map_add, mul_add, sum_add_distrib, h, h']
  | single b d =>
  --> b : Finset Site;  d : ℝ
  --> ⊢ ∀ᶠ (S : Finset Site) in atTop, (∑ A ∈ S.powerset, … * (eval (fun x => decide (x ∈ A)) 0) fun₀ | b => d) = 2 ^ #S * ((dot 1) fun₀ | a => c) fun₀ | b => d
  filter_upwards [eventually_ge_atTop (a ∆ b)] with S hS
  --> S : Finset Site;  hS : a ∆ b ⊆ S
  simp only [eval_single, zero_add, mul_mul_mul_comm c, ← mul_sum, prod_spin_mul fun y => y ∈ (_ : Finset Site)]
  --> ⊢ c * d * ∑ i ∈ S.powerset, ∏ x ∈ a ∆ b, spin (decide (x ∈ i)) = 2 ^ #S * ((dot 1) fun₀ | a => c) fun₀ | b => d
  by_cases h : a = b
  --> h : a = b
  · simp [h, mul_comm]
  --> h : ¬a = b
  obtain ⟨y, hy⟩ := symmDiff_nonempty.2 h
  --> y : Site;  hy : y ∈ a ∆ b
  rw [← insert_erase (hS hy), sum_powerset_insert (notMem_erase _ _), ← sum_add_distrib, sum_eq_zero fun A hA => ?_]
  --> ⊢ c * d * 0 = 2 ^ #(insert y (S.erase y)) * ((dot 1) fun₀ | a => c) fun₀ | b => d
  · simp [h]
  --> A : Finset Site;  hA : A ∈ (S.erase y).powerset
  --> ⊢ ∏ x ∈ a ∆ b, spin (decide (x ∈ A)) + ∏ x ∈ a ∆ b, spin (decide (x ∈ insert y A)) = 0
  have : y ∉ A := fun h => notMem_erase _ _ (mem_powerset.1 hA h)
  rw [← mul_prod_erase _ _ hy, ← mul_prod_erase _ _ hy,
    prod_congr (f := fun z => spin (z ∈ insert y A)) (g := fun z => spin (z ∈ A)) rfl (by simp +contextual)]
  --> ⊢ spin (decide (y ∈ A)) * ∏ x ∈ (a ∆ b).erase y, spin (decide (x ∈ A)) + spin (decide (y ∈ insert y A)) * ∏ z ∈ (a ∆ b).erase y, spin (decide (z ∈ A)) = 0
  simp [spin, this]

theorem dot_le_of_eval {f : Poly} {c : ℝ} (h : ∀ ω, |eval ω 0 f| ≤ c) : dot 1 f f ≤ c ^ 2 := by
  obtain ⟨S, hS⟩ := (parseval f f).exists
  --> S : Finset Site
  --> hS : ∑ A ∈ S.powerset, (eval (fun x => decide (x ∈ A)) 0) f * (eval (fun x => decide (x ∈ A)) 0) f = 2 ^ #S * ((dot 1) f) f
  simpa using hS.ge.trans (sum_le_card_nsmul _ _ (c ^ 2) fun A _ => by
    --> A : Finset Site;  x✝ : A ∈ S.powerset
    --> ⊢ (eval (fun x => decide (x ∈ A)) 0) f * (eval (fun x => decide (x ∈ A)) 0) f ≤ c ^ 2
    simpa [sq] using pow_le_pow_left₀ (abs_nonneg _) (h (· ∈ A)) 2)

theorem meanDrift_eq_future (n : ℕ) : Base.meanDrift n = 0.2 + 0.4 * future n ∅ := by
  have e (ω x) : (Base.P (.id _) ω)^[n] (Base.drift ∘ ω) x = 0.2 + 0.4 * eval ω x (future n) := by
    induction n generalizing x with
    --> ⊢ (Base.P (AddMonoidHom.id Site) ω)^[0] (Base.drift ∘ ω) x = 0.2 + 0.4 * (eval ω x) (future 0)
    | zero => cases h : ω x <;> norm_num [eval_future_zero, Base.drift, spin, h]
    | succ n ih =>
      --> ih : ∀ (x : Site), (Base.P (AddMonoidHom.id Site) ω)^[n] (Base.drift ∘ ω) x = 0.2 + 0.4 * (eval ω x) (future n)
      --> ⊢ (Base.P (AddMonoidHom.id Site) ω)^[n + 1] (Base.drift ∘ ω) x = 0.2 + 0.4 * (eval ω x) (future (n + 1))
      simp only [Function.iterate_succ_apply', Base.P, AddMonoidHom.id_apply, ih, future_succ, eval_next]
      --> ⊢ ∑ x_1, Base.prob (ω x) x_1 * (0.2 + 0.4 * (eval ω (x + step x_1)) (future n)) = 0.2 + 0.4 * ∑ d, Base.prob (ω x) d * (eval ω (x + step d)) (future n)
      cases ω x <;> simp only [Base.sum_prob_true, Base.sum_prob_false] <;> ring
  --> e : ∀ (ω : Site → Bool) (x : Site), (Base.P (AddMonoidHom.id Site) ω)^[n] (Base.drift ∘ ω) x = 0.2 + 0.4 * (eval ω x) (future n)
  obtain ⟨S, h, hS⟩ := ((parseval one (future n)).and (eventually_ge_atTop (Problem.box n))).exists
  --> S : Finset Site
  --> h : ∑ A ∈ S.powerset, (eval (fun x => decide (x ∈ A)) 0) one * (eval (fun x => decide (x ∈ A)) 0) (future n) = 2 ^ #S * ((dot 1) one) (future n)
  --> hS : Problem.box n ⊆ S
  simp [one] at h
  --> h : ∑ x ∈ S.powerset, (eval (fun x_1 => decide (x_1 ∈ x)) 0) (future n) = 2 ^ #S * (future n) ∅
  rw [← Base.powerset_eq_meanDrift (x := 0) fun y hy => hS ?_]
  --> ⊢ (∑ A ∈ S.powerset, (Base.P (AddMonoidHom.id Site) fun x => decide (x ∈ A))^[n] (Base.drift ∘ fun x => decide (x ∈ A)) 0) / 2 ^ #S = 0.2 + 0.4 * (future n) ∅
  · simp [e, sum_add_distrib, ← mul_sum, h]; /-> ⊢ (2 ^ #S * 0.2 + 0.4 * (2 ^ #S * (future n) ∅)) / 2 ^ #S = 0.2 + 0.4 * (future n) ∅ -/ field_simp
  --> y : Site;  hy : Base.len y ≤ n  ⊢ 0 + y ∈ Problem.box n
  · simp only [zero_add, Problem.box, mem_product, mem_Icc, Base.len] at hy ⊢; /-> hy : y.1.natAbs + y.2.natAbs ≤ n  ⊢ (-↑n ≤ y.1 ∧ y.1 ≤ ↑n) ∧ -↑n ≤ y.2 ∧ y.2 ≤ ↑n -/ omega

theorem abs_eval_future (n : ℕ) : |eval ω x (future n)| ≤ 1 := by
  induction n generalizing x with
  --> ⊢ |(eval ω x) (future 0)| ≤ 1
  | zero => rw [eval_future_zero]; /-> ⊢ |spin (ω x)| ≤ 1 -/ cases ω x <;> simp [spin]
  | succ n ih =>
    --> ih : ∀ (x : Site), |(eval ω x) (future n)| ≤ 1  ⊢ |(eval ω x) (future (n + 1))| ≤ 1
    simpa [future_succ, eval_next, Base.P] using Base.P_mem (.id _) ω (f := (eval ω · (future n))) (c := 0) (r := 1) (by simp [ih]) 1 x

/-- Sites far behind have little influence, because `0.64 ^ lev` is superharmonic. -/
theorem influence {ω ω' : Site → Bool} {l : ℤ} (h : ∀ y, 0 < lev y + l → ω' y = ω y) (n : ℕ) (x : Site) :
    |eval ω x (future n) - eval ω' x (future n)| ≤ 2 * 0.64 ^ (lev x + l) := by
  induction n using Nat.strong_induction_on generalizing x with | _ n ih
  --> ih : ∀ m < n, ∀ (x : Site), |(eval ω x) (future m) - (eval ω' x) (future m)| ≤ 2 * 0.64 ^ (lev x + l)
  rcases le_or_gt (lev x + l) 0 with hx | hx
  --> hx : lev x + l ≤ 0
  · linarith [abs_sub (eval ω x (future n)) (eval ω' x (future n)), abs_eval_future ω x n, abs_eval_future ω' x n,
      one_le_zpow_of_nonpos₀ (a := (0.64 : ℝ)) (by norm_num) (by norm_num) hx]
  --> hx : 0 < lev x + l
  have pos : (0 : ℝ) ≤ 0.64 ^ (lev x + l) := by positivity
  rcases n with _ | n
  --> ih : ∀ m < 0, ∀ (x : Site), |(eval ω x) (future m) - (eval ω' x) (future m)| ≤ 2 * 0.64 ^ (lev x + l)
  --> ⊢ |(eval ω x) (future 0) - (eval ω' x) (future 0)| ≤ 2 * 0.64 ^ (lev x + l)
  · simp [eval_future_zero, h x hx, pos]
  --> ih : ∀ m < n + 1, ∀ (x : Site), |(eval ω x) (future m) - (eval ω' x) (future m)| ≤ 2 * 0.64 ^ (lev x + l)
  --> ⊢ |(eval ω x) (future (n + 1)) - (eval ω' x) (future (n + 1))| ≤ 2 * 0.64 ^ (lev x + l)
  simp only [future_succ, eval_next, h x hx, ← sum_sub_distrib, ← mul_sub]
  --> ⊢ |∑ x_1, Base.prob (ω x) x_1 * ((eval ω (x + step x_1)) (future n) - (eval ω' (x + step x_1)) (future n))| ≤ 2 * 0.64 ^ (lev x + l)
  refine (abs_sum_le_sum_abs _ _).trans <|
    (sum_le_sum (g := fun d => Base.prob (ω x) d * (2 * 0.64 ^ (lev x + l + lev (step d)))) fun d _ => ?_).trans ?_
  --> d : Fin 4;  x✝ : d ∈ univ
  --> ⊢ |Base.prob (ω x) d * ((eval ω (x + step d)) (future n) - (eval ω' (x + step d)) (future n))| ≤ Base.prob (ω x) d * (2 * 0.64 ^ (lev x + l + lev (step d)))
  · simpa [abs_of_pos, Base.prob_pos, add_right_comm] using ih n (by omega) (x + step d)
  --> ⊢ ∑ i, Base.prob (ω x) i * (2 * 0.64 ^ (lev x + l + lev (step i))) ≤ 2 * 0.64 ^ (lev x + l)
  simp only [zpow_add₀ (show (0.64 : ℝ) ≠ 0 by norm_num) (lev x + l)]
  --> ⊢ ∑ x_1, Base.prob (ω x) x_1 * (2 * (0.64 ^ (lev x + l) * 0.64 ^ lev (step x_1))) ≤ 2 * 0.64 ^ (lev x + l)
  generalize (0.64 : ℝ) ^ (lev x + l) = c at pos
  --> c : ℝ;  pos : 0 ≤ c  ⊢ ∑ x_1, Base.prob (ω x) x_1 * (2 * (c * 0.64 ^ lev (step x_1))) ≤ 2 * c
  cases ω x <;> simp [Base.sum_prob_true, Base.sum_prob_false, step, lev] <;> norm_num <;> linarith

theorem exists_near (n l : ℕ) : ∃ g : Poly, (∀ a, l ≤ behind 0 a → g a = future n a) ∧ dot 1 g g ≤ (2 * 0.64 ^ l) ^ 2 := by
  rcases l.eq_zero_or_pos with rfl | hl
  --> ⊢ ∃ g, (∀ (a : Finset Site), 0 ≤ behind 0 a → g a = (future n) a) ∧ ((dot 1) g) g ≤ (2 * 0.64 ^ 0) ^ 2
  · exact ⟨_, fun _ _ => rfl, dot_le_of_eval fun ω => (abs_eval_future ω 0 n).trans (by simp)⟩
  --> hl : l > 0
  refine ⟨future n - (future n).mapDomain (filter fun y => 0 < lev y + l), fun a ha => ?_, dot_le_of_eval fun ω => ?_⟩
  --> a : Finset Site;  ha : l ≤ behind 0 a
  --> ⊢ (future n - Finsupp.mapDomain (filter fun y => 0 < lev y + ↑l) (future n)) a = (future n) a
  · rw [Finsupp.sub_apply, Finsupp.mapDomain_of_notMem_range, sub_zero]
    --> ⊢ a ∉ Set.range (filter fun y => 0 < lev y + ↑l)
    rintro ⟨b, rfl⟩
    --> b : Finset Site;  ha : l ≤ behind 0 ({y ∈ b | 0 < lev y + ↑l})  ⊢ False
    obtain ⟨y, hy, h⟩ := (Finset.le_sup_iff hl).1 ha
    --> y : Site;  hy : y ∈ {y ∈ b | 0 < lev y + ↑l};  h : l ≤ (0 - lev y).toNat
    have := (mem_filter.1 hy).2
    --> this : 0 < lev y + ↑l
    omega
  --> ω : Site → Bool
  --> ⊢ |(eval ω 0) (future n - Finsupp.mapDomain (filter fun y => 0 < lev y + ↑l) (future n))| ≤ 2 * 0.64 ^ l
  have e (f : Poly) : eval ω 0 (f.mapDomain (filter fun y => 0 < lev y + l)) =
      eval (fun y => if 0 < lev y + l then ω y else true) 0 f := by
    simp only [eval, Finsupp.linearCombination_mapDomain, Function.comp_def, prod_filter, apply_ite spin, zero_add]; /-> ⊢ (Finsupp.linearCombination ℝ fun x => ∏ a ∈ x, if 0 < lev a + ↑l then spin (ω a) else 1) f = (Finsupp.linearCombination ℝ fun a => ∏ x ∈ a, if 0 < lev x + ↑l then spin (ω x) else spin true) f -/ rfl
  rw [map_sub, e]
  --> ⊢ |(eval ω 0) (future n) - (eval (fun y => if 0 < lev y + ↑l then ω y else true) 0) (future n)| ≤ 2 * 0.64 ^ l
  exact (influence (fun y hy => if_pos hy) n 0).trans (by simp)

theorem wnorm_future (n : ℕ) : wnorm weight (future n) ≤ 4 := by
  choose g hg hd using exists_near n
  --> g : ℕ → Poly;  hg : ∀ (l : ℕ) (a : Finset Site), l ≤ behind 0 a → (g l) a = (future n) a
  --> hd : ∀ (l : ℕ), ((dot 1) (g l)) (g l) ≤ (2 * 0.64 ^ l) ^ 2
  obtain ⟨M, hM⟩ := ((future n).support.image (behind 0)).exists_nat_subset_range
  --> M : ℕ;  hM : image (behind 0) (future n).support ⊆ range M
  refine le_of_sq_le_sq ?_ (by simp)
  --> ⊢ (wnorm weight) (future n) ^ 2 ≤ 4 ^ 2
  rw [wnorm_sq _ weight_pos]
  --> ⊢ ((dot weight) (future n)) (future n) ≤ 4 ^ 2
  calc _ ≤ ∑ l ∈ range M, 1.5625 ^ l * dot 1 (g l) (g l) := by
        refine hasSum_le (fun a => ?_) (hasSum_dot_self _ _) (hasSum_sum fun l _ => (hasSum_dot_self _ _).mul_left _)
        --> a : Finset Site  ⊢ weight a * (future n) a ^ 2 ≤ ∑ i ∈ range M, 1.5625 ^ i * (1 a * (g i) a ^ 2)
        simp only [Pi.one_apply, one_mul]
        --> ⊢ weight a * (future n) a ^ 2 ≤ ∑ x ∈ range M, 1.5625 ^ x * (g x) a ^ 2
        by_cases h : future n a = 0
        --> h : (future n) a = 0
        · simp [h]; /-> ⊢ 0 ≤ ∑ x ∈ range M, 1.5625 ^ x * (g x) a ^ 2 -/ positivity
        --> h : ¬(future n) a = 0
        refine le_trans ?_ (single_le_sum (fun _ _ => by positivity) (hM (mem_image_of_mem _ (Finsupp.mem_support_iff.2 h))))
        --> ⊢ weight a * (future n) a ^ 2 ≤ 1.5625 ^ behind 0 a * (g (behind 0 a)) a ^ 2
        rw [hg _ a le_rfl, weight, ← zpow_natCast 1.5625]
        --> ⊢ 1.5625 ^ (↑(behind 0 a) - ↑(ahead 0 a)) * (future n) a ^ 2 ≤ 1.5625 ^ ↑(behind 0 a) * (future n) a ^ 2
        gcongr <;> norm_num
    _ ≤ 4 * ∑ l ∈ Ico 0 M, 0.64 ^ l := by
        rw [← range_eq_Ico, mul_sum]
        --> ⊢ ∑ l ∈ range M, 1.5625 ^ l * ((dot 1) (g l)) (g l) ≤ ∑ i ∈ range M, 4 * 0.64 ^ i
        refine sum_le_sum fun l _ => ?_
        --> l : ℕ;  x✝ : l ∈ range M  ⊢ 1.5625 ^ l * ((dot 1) (g l)) (g l) ≤ 4 * 0.64 ^ l
        have : (1.5625 : ℝ) ^ l * 0.64 ^ l = 1 := by rw [← mul_pow]; /-> ⊢ (1.5625 * 0.64) ^ l = 1 -/ norm_num
        linear_combination 1.5625 ^ l * hd l + 4 * 0.64 ^ l * this
    _ ≤ _ := by grw [geom_sum_Ico_le_of_lt_one] <;> norm_num

end
end Walsh
end

section -- Apriori.Main
/-! The variational formula for the speed: its error is at most the squared norm of the residual. -/

namespace Walsh
open Problem Finset Filter Topology
open scoped Pointwise symmDiff
noncomputable section

/-- The a priori estimate, with the multiplier `n`. -/
structure Coercive (n : Finset Site → ℝ) : Prop where
  lower (a) : 1 / 16 ≤ n a
  upper (a) : n a ≤ 16
  le (u t s : Poly) (τ : ℝ) : u ∅ = 0 → t = conv L0 u + τ • one → s = conv Δ u - xi t →
    dot (fun a => weight a / n (-a)) t t + dot weight u u / 10 ^ 8 ≤ dot (n * weight) s s

/-- `g` is `Δ L0⁻¹ t`. -/
def Exact (t g : Poly) : Prop := ∃ (u : Poly) (τ : ℝ), u ∅ = 0 ∧ t = conv L0 u + τ • one ∧ g = conv Δ u

variable {n : Finset Site → ℝ} {t g t' g' : Poly}

theorem Exact.sub (h : Exact t g) (h' : Exact t' g') : Exact (t - t') (g - g') := by
  obtain ⟨u, τ, h, rfl, rfl⟩ := h
  --> u : Poly;  τ : ℝ;  h : u ∅ = 0  ⊢ Exact ((conv L0) u + τ • one - t') ((conv Δ) u - g')
  obtain ⟨u', τ', h', rfl, rfl⟩ := h'
  --> u' : Poly;  τ' : ℝ;  h' : u' ∅ = 0
  --> ⊢ Exact ((conv L0) u + τ • one - ((conv L0) u' + τ' • one)) ((conv Δ) u - (conv Δ) u')
  exact ⟨u - u', τ - τ', by simp [*], by rw [map_sub]; module, by simp⟩

theorem Exact.symm (h : Exact t g) (h' : Exact t' g') : pair t g' = pair t' g := by
  obtain ⟨u, τ, h, rfl, rfl⟩ := h
  --> u : Poly;  τ : ℝ;  h : u ∅ = 0  ⊢ (pair ((conv L0) u + τ • one)) g' = (pair t') ((conv Δ) u)
  obtain ⟨u', τ', h', rfl, rfl⟩ := h'
  --> u' : Poly;  τ' : ℝ;  h' : u' ∅ = 0
  --> ⊢ (pair ((conv L0) u + τ • one)) ((conv Δ) u') = (pair ((conv L0) u' + τ' • one)) ((conv Δ) u)
  simp [pair_comm (conv L0 u'), pair_conv _ u, conv_comm L0 Δ]

namespace Coercive
variable (H : Coercive n) (f : Poly)
include H

local notation "primal" => wnorm (n * weight)
local notation "dual" => wnorm fun a => weight a / n (-a)

theorem pos (a) : 0 < n a := by linarith [H.lower a]

theorem primal_pos (a) : 0 < (n * weight) a := mul_pos (H.pos a) (weight_pos a)

theorem dual_pos (a) : 0 < weight a / n (-a) := div_pos (weight_pos a) (H.pos _)

theorem primal_le : primal f ≤ 4 * wnorm weight f :=
  wnorm_le H.primal_pos weight_pos (by simp) 1 fun a => by
    --> ⊢ (n * weight) (1 a) * f (1 a) ^ 2 ≤ 4 ^ 2 * weight a * f a ^ 2
    have := weight_pos a
    --> this : 0 < weight a
    dsimp; gcongr; /-> ⊢ n a ≤ 4 ^ 2 -/ linarith [H.upper a]

theorem dual_le : dual f ≤ 4 * wnorm weight f :=
  wnorm_le H.dual_pos weight_pos (by simp) 1 fun a => by
    --> ⊢ weight (1 a) / n (-1 a) * f (1 a) ^ 2 ≤ 4 ^ 2 * weight a * f a ^ 2
    dsimp; gcongr; rw [div_le_iff₀ (H.pos _)]; /-> ⊢ weight a ≤ 4 ^ 2 * weight a * n (-a) -/ nlinarith [H.lower (-a), weight_pos a]

theorem le_dual : wnorm weight f ≤ 4 * dual f :=
  wnorm_le weight_pos H.dual_pos (by simp) 1 fun a => by
    --> ⊢ weight (1 a) * f (1 a) ^ 2 ≤ 4 ^ 2 * (weight a / n (-a)) * f a ^ 2
    dsimp; gcongr; rw [mul_div, le_div_iff₀ (H.pos _)]; /-> ⊢ weight a * n (-a) ≤ 4 ^ 2 * weight a -/ nlinarith [H.upper (-a), weight_pos a]

theorem pair_le (g : Poly) : |pair f g| ≤ dual f * primal g :=
  abs_pair_le f g H.dual_pos H.primal_pos fun a => by
    --> ⊢ weight a / n (-a) * (n * weight) (-a) = 1
    have := weight_pos a; have := H.pos (-a)
    --> this✝ : 0 < weight a;  this : 0 < n (-a)
    simp; /-> ⊢ weight a / n (-a) * (n (-a) * (weight a)⁻¹) = 1 -/ field_simp

theorem stable (h : Exact t g) : dual t ≤ primal (g - xi t) := by
  obtain ⟨u, τ, hu, ht, rfl⟩ := h
  --> u : Poly;  τ : ℝ;  hu : u ∅ = 0;  ht : t = (conv L0) u + τ • one
  --> ⊢ dual t ≤ primal ((conv Δ) u - xi t)
  have := H.le u t _ τ hu ht rfl
  --> this : ((dot fun a => weight a / n (-a)) t) t + ((dot weight) u) u / 10 ^ 8 ≤ ((dot (n * weight)) ((conv Δ) u - xi t)) ((conv Δ) u - xi t)
  rw [← wnorm_sq _ H.dual_pos, ← wnorm_sq _ H.primal_pos, ← wnorm_sq _ weight_pos] at this
  --> this : dual t ^ 2 + (wnorm weight) u ^ 2 / 10 ^ 8 ≤ primal ((conv Δ) u - xi t) ^ 2
  exact le_of_sq_le_sq (by linarith [sq_nonneg (wnorm weight u)]) (by positivity)

theorem poisson : wnorm weight (f - f ∅ • one) ≤ 40000 * wnorm weight (f - next f) := by
  have := H.le (f - f ∅ • one) _ (xi (next f - f)) 0 (by simp [one]) rfl (by simp [next]; /-> ⊢ xi f - xi ((conv L0) f) + (conv Δ) f - xi f = (conv Δ) f - xi ((conv L0) f) -/ abel)
  --> this : ((dot fun a => weight a / n (-a)) ((conv L0) (f - f ∅ • one) + 0 • one)) ((conv L0) (f - f ∅ • one) + 0 • one) + ((dot weight) (f - f ∅ • one)) (f - f ∅ • one) / 10 ^ 8 ≤ ((dot (n * weight)) (xi (next f - f))) (xi (next f - f))
  rw [← wnorm_sq _ H.dual_pos, ← wnorm_sq _ H.primal_pos, ← wnorm_sq _ weight_pos] at this
  --> this : dual … ^ 2 + (wnorm weight) (f - f ∅ • one) ^ 2 / 10 ^ 8 ≤ primal (xi (next f - f)) ^ 2
  grw [H.primal_le, wnorm_xi_le, ← sq_nonneg (dual _), map_sub_rev _ (next f)] at this
  --> this : 0 + (wnorm weight) (f - f ∅ • one) ^ 2 / 10 ^ 8 ≤ (4 * (wnorm weight) (f - next f)) ^ 2
  exact le_of_sq_le_sq (by linarith) (by positivity)

/-- Cesàro means give approximate solutions. -/
theorem exists_approx {m : ℕ} (hm : m ≠ 0) :
    ∃ t g, Exact t g ∧ meanEast m / m = 0.2 + 0.4 * t ∅ ∧ primal (one + g - xi t) ≤ 1280000 / m := by
  have tele (k) : (1 - next) (∑ j ∈ range k, future j) = xi one - future k := by
    simpa [← future_succ, show xi one = future 0 from rfl] using sum_range_sub' future k
  set f := ∑ k ∈ range m, future k with hf
  obtain ⟨u, hu⟩ : ∃ u, (1 - next) u = xi one - (m : ℝ)⁻¹ • f :=
    ⟨(m : ℝ)⁻¹ • ∑ k ∈ range m, ∑ j ∈ range k, future j, by
      --> ⊢ (1 - next) ((↑m)⁻¹ • ∑ k ∈ range m, ∑ j ∈ range k, future j) = xi one - (↑m)⁻¹ • f
      rw [map_smul, map_sum]; simp only [tele]; /-> ⊢ (↑m)⁻¹ • ∑ x ∈ range m, (xi one - future x) = xi one - (↑m)⁻¹ • f -/ simp [smul_sub, ← Nat.cast_smul_eq_nsmul ℝ, hm, hf]⟩
  refine ⟨conv L0 u + (f ∅ / m) • one, conv Δ u, ⟨u - u ∅ • one, f ∅ / m, by simp [one], by simp⟩, ?_, ?_⟩
  --> ⊢ meanEast m / ↑m = 0.2 + 0.4 * ((conv L0) u + (f ∅ / ↑m) • one) ∅
  · simp [Base.meanEast_eq_sum, meanDrift_eq_future, sum_add_distrib, ← mul_sum, hf, one]; /-> ⊢ (↑m * 0.2 + 0.4 * ∑ i ∈ range m, (future i) ∅) / ↑m = 0.2 + 0.4 * ((∑ c ∈ range m, (future c) ∅) / ↑m) -/ field_simp
  --> ⊢ primal (one + (conv Δ) u - xi ((conv L0) u + (f ∅ / ↑m) • one)) ≤ 1280000 / ↑m
  have e : one + conv Δ u - xi (conv L0 u + (f ∅ / m) • one) = (m : ℝ)⁻¹ • xi (f - f ∅ • one) := by
    have := congrArg xi hu
    --> this : xi ((1 - next) u) = xi (xi one - (↑m)⁻¹ • f)
    simp [next] at this ⊢
    --> this : xi u - (xi u - xi ((conv L0) u) + (conv Δ) u) = one - (↑m)⁻¹ • xi f
    --> ⊢ one + (conv Δ) u - (xi ((conv L0) u) + (f ∅ / ↑m) • xi one) = (↑m)⁻¹ • (xi f - f ∅ • xi one)
    linear_combination (norm := module) -this
  grw [e, map_smul_eq_mul, H.primal_le, wnorm_xi_le, H.poisson, show f - next f = future 0 - future m from tele m,
    map_sub_le_add, wnorm_future, wnorm_future]
  --> ⊢ ‖(↑m)⁻¹‖ * (4 * (40000 * (4 + 4))) ≤ 1280000 / ↑m
  norm_num [inv_mul_eq_div]

theorem exact_bound (h : Exact t g) :
    |value - 0.2 - 0.4 * (2 * t ∅ + pair t (g - xi t))| ≤ 0.4 * primal (one + g - xi t) ^ 2 := by
  set s := one + g - xi t with hs
  --> ⊢ |value - 0.2 - 0.4 * (2 * t ∅ + (pair t) (g - xi t))| ≤ 0.4 * primal s ^ 2
  refine (le_of_tendsto_of_tendsto ((Base.tendsto_meanEast.sub_const _).sub_const _).abs
    (((tendsto_const_div_atTop_nhds_zero_nat 1280000).const_mul (0.4 * (primal s + dual t))).const_add
      (0.4 * primal s ^ 2)) ?_).trans (by simp)
  --> ⊢ (fun x => |meanEast x / ↑x - 0.2 - …|) ≤ᶠ[atTop] fun x => 0.4 * primal s ^ 2 + 0.4 * (primal s + dual t) * (1280000 / ↑x)
  filter_upwards [eventually_ne_atTop 0] with m hm
  --> m : ℕ;  hm : m ≠ 0
  --> ⊢ |meanEast m / ↑m - 0.2 - …| ≤ 0.4 * primal s ^ 2 + 0.4 * (primal s + dual t) * (1280000 / ↑m)
  obtain ⟨t', g', h', e, hs'⟩ := H.exists_approx hm
  --> t' g' : Poly;  h' : Exact t' g';  e : meanEast m / ↑m = 0.2 + 0.4 * t' ∅
  --> hs' : primal (one + g' - xi t') ≤ 1280000 / ↑m
  have a := H.pair_le (t' - t) s
  --> a : |(pair (t' - t)) s| ≤ dual (t' - t) * primal s
  have b := H.pair_le t (one + g' - xi t')
  --> b : |(pair t) (one + g' - xi t')| ≤ dual t * primal (one + g' - xi t')
  grw [H.stable (h'.sub h), show g' - g - xi (t' - t) = one + g' - xi t' - s by rw [hs, map_sub]; /-> ⊢ g' - g - (xi t' - xi t) = one + g' - xi t' - (one + g - xi t) -/ abel,
    map_sub_le_add _ _ s, hs'] at a
  --> a : |(pair (t' - t)) s| ≤ (1280000 / ↑m + primal s) * primal s
  grw [hs'] at b
  --> b : |(pair t) (one + g' - xi t')| ≤ dual t * (1280000 / ↑m)
  generalize primal s = S at a ⊢
  --> S : ℝ;  a : |(pair (t' - t)) s| ≤ (1280000 / ↑m + S) * S
  --> ⊢ … ≤ 0.4 * S ^ 2 + 0.4 * (S + dual t) * (1280000 / ↑m)
  simp only [abs_le, hs, map_sub, map_add, LinearMap.sub_apply, pair_comm _ one, pair_one, h.symm h', ← pair_xi t t',
    pair_comm (xi t)] at a b ⊢
  --> a : -((1280000 / ↑m + S) * S) ≤ t' ∅ - t ∅ + ((pair t') g - (pair t) g) - ((pair t') (xi t) - (pair t) (xi t)) ∧ t' ∅ - t ∅ + ((pair t') g - (pair t) g) - ((pair t') (xi t) - (pair t) (xi t)) ≤ (1280000 / ↑m + S) * S
  --> b : -(dual t * (1280000 / ↑m)) ≤ t ∅ + (pair t') g - (pair t') (xi t) ∧ t ∅ + (pair t') g - (pair t') (xi t) ≤ dual t * (1280000 / ↑m)
  --> ⊢ -(0.4 * S ^ 2 + 0.4 * (S + dual t) * (1280000 / ↑m)) ≤ meanEast m / ↑m - 0.2 - 0.4 * (2 * t ∅ + ((pair t) g - (pair t) (xi t))) ∧ meanEast m / ↑m - 0.2 - 0.4 * (2 * t ∅ + ((pair t) g - (pair t) (xi t))) ≤ …
  constructor <;> linarith

end Coercive

def resid (γ : Kernel) (t : Poly) : Poly := one + conv γ t - xi t

def action (γ : Kernel) (t : Poly) : ℝ := 2 * t ∅ + pair t (conv γ t - xi t)

theorem action_add (γ : Kernel) (t d : Poly) : action γ (t + d) = action γ t + pair d (resid γ t + resid γ (t + d)) := by
  simp only [action, resid, map_add, map_sub, LinearMap.add_apply, Finsupp.add_apply, ← pair_conv γ t d, ← pair_xi t d,
    pair_comm (conv γ t), pair_comm (xi t), pair_comm _ one, pair_one]
  --> ⊢ 2 * (t ∅ + d ∅) + ((pair t) ((conv γ) t) + (pair d) ((conv γ) t) + ((pair d) ((conv γ) t) + (pair d) ((conv γ) d)) - ((pair t) (xi t) + (pair d) (xi t) + ((pair d) (xi t) + (pair d) (xi d)))) = 2 * t ∅ + ((pair t) ((conv γ) t) - (pair t) (xi t)) + (d ∅ + (pair d) ((conv γ) t) - (pair d) (xi t) + (d ∅ + ((pair d) ((conv γ) t) + (pair d) ((conv γ) d)) - ((pair d) (xi t) + (pair d) (xi d))))
  ring

/-- `G` is the mean-field Green function, up to `η`. The trial polynomial `t` is arbitrary. -/
theorem Coercive.bound (H : Coercive n) {G : Kernel} {η : ℝ} (hG : knorm (.single 0 1 - conv L0 G) ≤ η) (hη : η ≤ 1e-3)
    (t : Poly) : let s := resid (conv Δ G) t
    |value - 0.2 - 0.4 * action (conv Δ G) t| ≤ (0.4 + 200 * η) * dot (n * weight) s s + 200 * η := by
  intro s
  --> s : Poly
  --> ⊢ |value - 0.2 - 0.4 * action ((conv Δ) G) t| ≤ (0.4 + 200 * η) * ((dot (n * weight)) s) s + 200 * η
  have h0 : (t - t ∅ • one) ∅ = 0 := by simp [one]
  have η0 : 0 ≤ η := (sum_nonneg fun y _ => mul_nonneg (abs_nonneg _) (gain_pos y).le).trans hG
  have h1 : wnorm weight one ≤ 1 := le_of_sq_le_sq (by simp [wnorm_sq _ weight_pos, one]) zero_le_one
  have hQ : wnorm weight (t - t ∅ • one) ≤ 1 * wnorm weight t :=
    wnorm_le weight_pos weight_pos zero_le_one 1 fun a => by by_cases h : a = ∅ <;> simp [one, h, sq_nonneg]
  obtain ⟨e, e0, he, h⟩ : ∃ e : Poly, e ∅ = 0 ∧ wnorm weight e ≤ η * wnorm weight t ∧ Exact (t - e) (conv (conv Δ G) t) :=
    ⟨conv (.single 0 1 - conv L0 G) (t - t ∅ • one), by simp only [conv_apply, vadd_finset_empty, h0]; /-> ⊢ ∑ x ∈ ((fun₀ | 0 => 1) - (conv L0) G).support, ((fun₀ | 0 => 1) - (conv L0) G) x * 0 = 0 -/ simp,
      by grw [wnorm_conv_le _ h0, hG, hQ, one_mul], conv G (t - t ∅ • one), t ∅,
      by simp only [conv_apply, vadd_finset_empty, h0]; /-> ⊢ ∑ x ∈ G.support, G x * 0 = 0 -/ simp,
      by ext; simp [conv_conv]; ring, by simp [conv_conv, conv_comm Δ G]⟩
  have hx := (H.primal_le (xi e)).trans (mul_le_mul_of_nonneg_left (wnorm_xi_le e) (by simp))
  --> hx : (wnorm (n * weight)) (xi e) ≤ 4 * (wnorm weight) e
  have hs : wnorm (n * weight) (one + conv (conv Δ G) t - xi (t - e)) ≤ wnorm (n * weight) s + 4 * wnorm weight e := by
    grw [map_sub xi, ← sub_add, map_add_le_add, hx]; /-> ⊢ (wnorm (n * weight)) (one + (conv ((conv Δ) G)) t - xi t) + 4 * (wnorm weight) e ≤ … -/ rfl
  have ht := H.stable h
  --> ht : (wnorm fun a => weight a / n (-a)) (t - e) ≤ (wnorm (n * weight)) ((conv ((conv Δ) G)) t - xi (t - e))
  grw [show ∀ f g : Poly, f - xi g = one + f - xi g - one by intros; abel, map_sub_le_add _ _ one, hs, H.primal_le one, h1] at ht
  --> ht : (wnorm fun a => weight a / n (-a)) (t - e) ≤ (wnorm (n * weight)) s + 4 * (wnorm weight) e + 4 * 1
  grw [le_map_add_map_sub (wnorm weight) t e, H.le_dual (t - e), ht] at he
  --> he : (wnorm weight) e ≤ η * ((wnorm weight) e + 4 * ((wnorm (n * weight)) s + 4 * (wnorm weight) e + 4 * 1))
  have a := H.exact_bound h
  --> a : |value - 0.2 - 0.4 * (2 * (t - e) ∅ + (pair (t - e)) ((conv ((conv Δ) G)) t - xi (t - e)))| ≤ 0.4 * (wnorm (n * weight)) (one + (conv ((conv Δ) G)) t - xi (t - e)) ^ 2
  have b := H.pair_le e s
  --> b : |(pair e) s| ≤ (wnorm fun a => weight a / n (-a)) e * (wnorm (n * weight)) s
  have c := H.pair_le (t - e) (xi e)
  --> c : |(pair (t - e)) (xi e)| ≤ (wnorm fun a => weight a / n (-a)) (t - e) * (wnorm (n * weight)) (xi e)
  grw [hs] at a
  --> a : … ≤ 0.4 * ((wnorm (n * weight)) s + 4 * (wnorm weight) e) ^ 2
  grw [H.dual_le] at b
  --> b : |(pair e) s| ≤ 4 * (wnorm weight) e * (wnorm (n * weight)) s
  grw [ht, hx] at c
  --> c : |(pair (t - e)) (xi e)| ≤ ((wnorm (n * weight)) s + 4 * (wnorm weight) e + 4 * 1) * (4 * (wnorm weight) e)
  rw [← wnorm_sq _ H.primal_pos]
  --> ⊢ |value - 0.2 - 0.4 * action ((conv Δ) G) t| ≤ (0.4 + 200 * η) * (wnorm (n * weight)) s ^ 2 + 200 * η
  have S0 := apply_nonneg (wnorm (n * weight)) s
  --> S0 : 0 ≤ (wnorm (n * weight)) s
  have E0 := apply_nonneg (wnorm weight) e
  --> E0 : 0 ≤ (wnorm weight) e
  generalize wnorm (n * weight) s = S at *
  --> S : ℝ;  he : (wnorm weight) e ≤ η * ((wnorm weight) e + 4 * (S + 4 * (wnorm weight) e + 4 * 1))
  --> hs : (wnorm (n * weight)) (one + (conv ((conv Δ) G)) t - xi (t - e)) ≤ S + 4 * (wnorm weight) e
  --> ht : (wnorm fun a => weight a / n (-a)) (t - e) ≤ S + 4 * (wnorm weight) e + 4 * 1
  --> a : … ≤ 0.4 * (S + 4 * (wnorm weight) e) ^ 2;  b : |(pair e) s| ≤ 4 * (wnorm weight) e * S
  --> c : |(pair (t - e)) (xi e)| ≤ (S + 4 * (wnorm weight) e + 4 * 1) * (4 * (wnorm weight) e);  S0 : 0 ≤ S
  --> ⊢ |value - 0.2 - 0.4 * action ((conv Δ) G) t| ≤ (0.4 + 200 * η) * S ^ 2 + 200 * η
  generalize wnorm weight e = E at *
  --> E : ℝ;  hx : (wnorm (n * weight)) (xi e) ≤ 4 * E;  E0 : 0 ≤ E
  --> he : E ≤ η * (E + 4 * (S + 4 * E + 4 * 1))
  --> hs : (wnorm (n * weight)) (one + (conv ((conv Δ) G)) t - xi (t - e)) ≤ S + 4 * E
  --> ht : (wnorm fun a => weight a / n (-a)) (t - e) ≤ S + 4 * E + 4 * 1;  a : … ≤ 0.4 * (S + 4 * E) ^ 2
  --> b : |(pair e) s| ≤ 4 * E * S;  c : |(pair (t - e)) (xi e)| ≤ (S + 4 * E + 4 * 1) * (4 * E)
  have hE : E ≤ 4.1 * η * (S + 4) := by linarith [mul_le_mul_of_nonneg_left hη E0]
  have hE' : E ≤ (S + 4) / 200 := by linarith [mul_le_mul_of_nonneg_left hη S0]
  simp only [abs_le, s, resid, action, map_sub, map_add, LinearMap.sub_apply, Finsupp.sub_apply, pair_comm _ one, pair_one, e0] at a b c ⊢
  --> a : -(0.4 * (S + 4 * E) ^ 2) ≤ value - 0.2 - 0.4 * (2 * (t ∅ - 0) + ((pair t) ((conv ((conv Δ) G)) t) - (pair e) ((conv ((conv Δ) G)) t) - ((pair t) (xi t) - (pair e) (xi t) - ((pair t) (xi e) - (pair e) (xi e))))) ∧ value - 0.2 - 0.4 * (2 * (t ∅ - 0) + ((pair t) ((conv ((conv Δ) G)) t) - (pair e) ((conv ((conv Δ) G)) t) - ((pair t) (xi t) - (pair e) (xi t) - ((pair t) (xi e) - (pair e) (xi e))))) ≤ 0.4 * (S + 4 * E) ^ 2
  --> b : -(4 * E * S) ≤ 0 + (pair e) ((conv ((conv Δ) G)) t) - (pair e) (xi t) ∧ 0 + (pair e) ((conv ((conv Δ) G)) t) - (pair e) (xi t) ≤ 4 * E * S
  --> c : -((S + 4 * E + 4 * 1) * (4 * E)) ≤ (pair t) (xi e) - (pair e) (xi e) ∧ (pair t) (xi e) - (pair e) (xi e) ≤ (S + 4 * E + 4 * 1) * (4 * E)
  --> ⊢ -((0.4 + 200 * η) * S ^ 2 + 200 * η) ≤ value - 0.2 - 0.4 * (2 * t ∅ + ((pair t) ((conv ((conv Δ) G)) t) - (pair t) (xi t))) ∧ value - 0.2 - 0.4 * (2 * t ∅ + ((pair t) ((conv ((conv Δ) G)) t) - (pair t) (xi t))) ≤ (0.4 + 200 * η) * S ^ 2 + 200 * η
  constructor <;> linarith [mul_le_mul_of_nonneg_left hE S0, mul_le_mul_of_nonneg_left hE' E0,
    mul_nonneg η0 (sq_nonneg (S - 1)), mul_nonneg η0 (sq_nonneg S)]

end
end Walsh
end

section -- Apriori.Window
/-! The a priori estimate, from matrix inequalities on a window of six sites. See Num.py for the numbering. -/

namespace Walsh.Window
open Problem Finset Numerics
open scoped Pointwise symmDiff
noncomputable section

def Positive : Prop := ∀ n < 16, n / 4 + n % 4 = 1 ∨ n / 4 + n % 4 = 2 ∨ psd 512 fun i j => lmiEntry (n / 4) (n % 4) i j

/-- The cells are the points 0 to 7, and the window is the points 3 to 8. -/
def point (c : ℕ) : Site := [(-1, 0), (0, -1), (1, 1), 0, (1, 0), (0, 1), (2, 0), (1, -1)].getD c (2, -1)
def window : Finset Site := (range 6).image fun j => point (j + 3)
def own (t : ℕ) : Finset Site := (range 3).image fun r => point (lmiSite t r + 3)
def digit (a : Finset Site) (j : ℕ) : ℕ := if point (j + 3) ∈ a then 1 else 0
def mask (a : Finset Site) : ℕ := ∑ j ∈ range 6, digit a j * 2 ^ j

def coef (t : ℕ) (a : Finset Site) (r : ℕ) (b : Finset Site) (s : ℕ) : ℝ := if a \ own t = b \ own t then
  lmiForm t (behind 2 (a \ own t)) (ahead (-1) (a \ own t)) (lmiKey t (mask a)) r (lmiKey t (mask b)) s else 0

variable (u : Poly) (a b : Finset Site) {t j : ℕ}

def form (t : ℕ) : ℝ := ∑ r ∈ range (lmiSize t), ∑ s ∈ range (lmiSize t),
  ∑ a ∈ u.support, ∑ b ∈ u.support, u a * coef t (point (lmiCell t r) +ᵥ a) r (point (lmiCell t s) +ᵥ b) s * u b

/-! ### The sum of the seven forms is nonnegative -/

theorem term_spec : ∀ t < 7, own t ⊆ window ∧ (∀ r < 3, lmiSite t r < 6) ∧ (∀ r < lmiSize t, lmiCell t r < 8) ∧
    (∀ j < 6, lmiFree t j = 1 - digit (own t) j) ∧ lmiDigit 2010201 t ⊔ lmiDigit 1102010 t + lmiDigit 1221122 t ≤ 3 := by
  decide +kernel

theorem slot_spec : ∀ t < 7, ∀ c < 8, ∀ r ∈ range (lmiSize t), lmiCell t r = c ↔ lmiSlot t c = r := by decide +kernel

theorem mask_spec : mask a < 64 ∧ ∀ j < 6, mask a / 2 ^ j % 2 = digit a j := by
  have (j : ℕ) : digit a j ≤ 1 := by grind [digit]
  have := And.intro (this 0) <| And.intro (this 1) <| And.intro (this 2) <| And.intro (this 3) <| And.intro (this 4) (this 5)
  --> this : digit a 0 ≤ 1 ∧ digit a 1 ≤ 1 ∧ digit a 2 ≤ 1 ∧ digit a 3 ≤ 1 ∧ digit a 4 ≤ 1 ∧ digit a 5 ≤ 1
  simp only [mask, sum_range_succ, sum_range_zero]
  --> ⊢ 0 + digit a 0 * 2 ^ 0 + digit a 1 * 2 ^ 1 + digit a 2 * 2 ^ 2 + digit a 3 * 2 ^ 3 + digit a 4 * 2 ^ 4 + digit a 5 * 2 ^ 5 < 64 ∧ ∀ j < 6, (0 + digit a 0 * 2 ^ 0 + digit a 1 * 2 ^ 1 + digit a 2 * 2 ^ 2 + digit a 3 * 2 ^ 3 + digit a 4 * 2 ^ 4 + digit a 5 * 2 ^ 5) / 2 ^ j % 2 = digit a j
  exact ⟨by omega, fun j h => by interval_cases j <;> omega⟩

theorem eq_iff_mask : a = b ↔ a \ window = b \ window ∧ mask a = mask b := by
  refine ⟨by grind, fun h => ext fun y => ?_⟩
  --> h : a \ window = b \ window ∧ mask a = mask b;  y : Site  ⊢ y ∈ a ↔ y ∈ b
  by_cases hy : y ∈ window
  --> hy : y ∈ window
  · obtain ⟨j, hj, rfl⟩ := mem_image.1 hy
    --> j : ℕ;  hj : j ∈ range 6;  hy : point (j + 3) ∈ window  ⊢ point (j + 3) ∈ a ↔ point (j + 3) ∈ b
    have := ((mask_spec a).2 j (by grind)).symm.trans (h.2 ▸ (mask_spec b).2 j (by grind))
    --> this : digit a j = digit b j
    grind [digit]
  --> hy : y ∉ window
  · simpa [hy] using Finset.ext_iff.1 h.1 y

theorem rest_mask (h : t < 7) : lmiRest t (mask a) = mask (a \ own t) := sum_congr rfl fun j hj => by
  --> ⊢ mask a / 2 ^ j % 2 * lmiFree t j * 2 ^ j = digit (a \ own t) j * 2 ^ j
  rw [(mask_spec a).2 j (by grind), (term_spec t h).2.2.2.1 j (by grind)]; /-> ⊢ digit a j * (1 - digit (own t) j) * 2 ^ j = digit (a \ own t) j * 2 ^ j -/ grind [digit]

theorem key_mask (h : t < 7) : lmiKey t (mask a) = ∑ r ∈ range 3, digit a (lmiSite t r) * 2 ^ r :=
  sum_congr rfl fun r hr => by rw [(mask_spec a).2 _ ((term_spec t h).2.1 r (by grind))]

theorem reach_mask {d : ℕ} {f : Site → ℕ} (h : ∀ j < 6, lmiDigit d j = f (point (j + 3)) ∧ lmiDigit d j ≤ 3) :
    a.sup f = (a \ window).sup f ⊔ lmiReach d (mask a) 6 ∧ lmiReach d (mask a) 6 ≤ 3 := by
  have (n) (hn : n ≤ 6) : lmiReach d (mask a) n = (a ∩ (range n).image fun j => point (j + 3)).sup f ∧ lmiReach d (mask a) n ≤ 3 := by
    induction n with
    --> hn : 0 ≤ 6
    --> ⊢ lmiReach d (mask a) 0 = (a ∩ image (fun j => point (j + 3)) (range 0)).sup f ∧ lmiReach d (mask a) 0 ≤ 3
    | zero => rw [lmiReach]; /-> ⊢ (if 0 = 0 then 0 else max (mask a / 2 ^ (0 - 1) % 2 * lmiDigit d (0 - 1)) (lmiReach d (mask a) (0 - 1))) = … ∧ (if 0 = 0 then 0 else max (mask a / 2 ^ (0 - 1) % 2 * lmiDigit d (0 - 1)) (lmiReach d (mask a) (0 - 1))) ≤ 3 -/ simp
    | succ n ih =>
      --> ih : n ≤ 6 → lmiReach d (mask a) n = (a ∩ image (fun j => point (j + 3)) (range n)).sup f ∧ lmiReach d (mask a) n ≤ 3
      --> hn : n + 1 ≤ 6
      --> ⊢ lmiReach d (mask a) (n + 1) = (a ∩ image (fun j => point (j + 3)) (range (n + 1))).sup f ∧ lmiReach d (mask a) (n + 1) ≤ 3
      rw [lmiReach]
      --> ⊢ (if n + 1 = 0 then 0 else max (mask a / 2 ^ (n + 1 - 1) % 2 * lmiDigit d (n + 1 - 1)) (lmiReach d (mask a) (n + 1 - 1))) = … ∧ (if n + 1 = 0 then 0 else max (mask a / 2 ^ (n + 1 - 1) % 2 * lmiDigit d (n + 1 - 1)) (lmiReach d (mask a) (n + 1 - 1))) ≤ 3
      by_cases e : point (n + 3) ∈ a <;>
        simp [(mask_spec a).2 n hn, digit, e, range_add_one, ← (ih (by omega)).1, (ih (by omega)).2, ← (h n hn).1, (h n hn).2]
  exact (this 6 le_rfl).imp_left fun e => by rw [e, ← sup_union, window, sdiff_union_inter]

theorem lmiForm_clip {x y : ℕ} (h : t < 7) (hx : x ≤ 3) (hy : y ≤ 3) (p q k r l s : ℕ) : lmiForm t (p ⊔ x) (q ⊔ y) k r l s =
    1.5625 ^ (p - 3) / 1.5625 ^ (q - 3) * lmiForm t (p ⊓ 3 ⊔ x) (q ⊓ 3 ⊔ y) k r l s := by
  have le := (term_spec t h).2.2.2.2
  --> le : max (lmiDigit 2010201 t) (lmiDigit 1102010 t) + lmiDigit 1221122 t ≤ 3
  simp only [lmiForm]
  generalize lmiDigit 2010201 t = i, lmiDigit 1102010 t = j, lmiDigit 1221122 t = c at le ⊢
  --> i j c : ℕ;  le : max i j + c ≤ 3  ⊢ (long)
  have (p) {x} (i) (_ : x ≤ 3) (_ : i + c ≤ 3) :
      (p ⊔ x - i) ⊓ c = (p ⊓ 3 ⊔ x - i) ⊓ c ∧ p ⊔ x - i = p - 3 + (p ⊓ 3 ⊔ x - i) := by omega
  have a := this p i hx (by omega)
  --> a : min (max p x - i) c = min (max (min p 3) x - i) c ∧ max p x - i = p - 3 + (max (min p 3) x - i)
  --> ⊢ (long)
  have b := this q j hy (by omega)
  --> b : min (max q y - j) c = min (max (min q 3) y - j) c ∧ max q y - j = q - 3 + (max (min q 3) y - j)
  --> ⊢ (long)
  rw [a.1, b.1, a.2, b.2, show 1 - (p ⊓ 3 ⊔ x + q ⊓ 3 ⊔ y) = 1 - (p ⊔ x + q ⊔ y) by clear a b; omega]
  ring

def block (o : Finset Site) (i j : ℕ) : ℝ :=
  1.5625 ^ (behind 2 o - 3) / 1.5625 ^ (ahead (-1) o - 3) * lmiEntry (behind 2 o ⊓ 3) (ahead (-1) o ⊓ 3) i j

theorem three_le (h : a ≠ ∅) : 3 ≤ behind 2 a + ahead (-1) a := by
  obtain ⟨lo, hi, h, e⟩ := exists_hull h
  --> lo hi : ℤ;  h : lo ≤ hi;  e : ∀ (l : ℤ), behind l a = (l - lo).toNat ∧ ahead l a = (hi - l).toNat
  simp only [e]; /-> ⊢ 3 ≤ (2 - lo).toNat + (hi - -1).toNat -/ omega

theorem psd_block (H : Positive) : psd 512 (block a) := fun x => by
  have : behind 2 a + ahead (-1) a = 0 ∨ _ := (eq_or_ne a ∅).imp (by simp +contextual) (three_le a)
  --> this : behind 2 a + ahead (-1) a = 0 ∨ 3 ≤ behind 2 a + ahead (-1) a
  simp only [block, mul_left_comm (x _), mul_assoc (_ / _ : ℝ), ← mul_sum]
  --> ⊢ 0 ≤ 1.5625 ^ (behind 2 a - 3) / 1.5625 ^ (ahead (-1) a - 3) * ∑ i ∈ range 512, ∑ i_1 ∈ range 512, x i * lmiEntry (min (behind 2 a) 3) (min (ahead (-1) a) 3) i i_1 * x i_1
  have h (p q) (h : p < 4 ∧ q < 4 ∧ p + q ≠ 1 ∧ p + q ≠ 2) : psd 512 fun i j => lmiEntry p q i j := by
    simpa only [show (4 * p + q) / 4 = p ∧ (4 * p + q) % 4 = q by omega, h, false_or] using H (4 * p + q) (by omega)
  exact mul_nonneg (by positivity) (h _ _ (by omega) x)

theorem block_eq {c d : ℕ} (hc : c < 8) (hd : d < 8) :
    (if a \ window = b \ window then block (a \ window) (8 * mask a + c) (8 * mask b + d) else 0) =
    ∑ t ∈ range 7, ∑ r ∈ range (lmiSize t), ∑ s ∈ range (lmiSize t), if lmiCell t r = c ∧ lmiCell t s = d then coef t a r b s else 0 := by
  have {c} (h : c < 8) (m) : (8 * m + c) / 8 = m ∧ (8 * m + c) % 8 = c := by omega
  rw [← boole_mul, block, lmiEntry, mul_sum, mul_sum]
  refine sum_congr rfl fun t ht => ?_
  --> t : ℕ;  ht : t ∈ range 7  ⊢ (long)
  rw [mem_range] at ht
  --> ht : t < 7  ⊢ (long)
  have e (a : Finset Site) : (a \ own t) \ window = a \ window := by have := (term_spec t ht).1; /-> this : own t ⊆ window -/ grind
  obtain ⟨p : behind 2 _ = behind 2 _ ⊔ _, hp⟩ := reach_mask (d := 230012) (f := fun y => (2 - lev y).toNat) (a \ own t) (by decide)
  --> p : behind 2 (a \ own t) = max (behind 2 ((a \ own t) \ window)) (lmiReach 230012 (mask (a \ own t)) 6)
  --> hp : lmiReach 230012 (mask (a \ own t)) 6 ≤ 3  ⊢ (long)
  obtain ⟨q : ahead _ _ = ahead _ _ ⊔ _, hq⟩ := reach_mask (d := 103321) (f := fun y => (lev y - -1).toNat) (a \ own t) (by decide)
  --> q : ahead (-1) (a \ own t) = max (ahead (-1) ((a \ own t) \ window)) (lmiReach 103321 (mask (a \ own t)) 6)
  --> hq : lmiReach 103321 (mask (a \ own t)) 6 ≤ 3  ⊢ (long)
  simp +contextual only [slot_spec t ht c hc, slot_spec t ht d hd, ite_and, sum_ite_irrel, sum_const_zero, sum_ite_eq]
  simp only [coef, eq_iff_mask (a \ own t), p, q, e, lmiForm_clip ht hp hq (behind _ _), this hc, this hd, rest_mask _ ht]
  by_cases a \ window = b \ window <;> by_cases mask (a \ own t) = mask (b \ own t) <;> simp [*]

theorem psd_glue {ι κ : Type} [DecidableEq κ] {n} {M : κ → ℕ → ℕ → ℝ} (h : ∀ k, psd n (M k)) (s : Finset ι) (o : ι → κ) (e : ι → ℕ)
    (c : ι → ℝ) (he : ∀ i ∈ s, e i < n) : 0 ≤ ∑ i ∈ s, ∑ j ∈ s, c i * (if o i = o j then M (o i) (e i) (e j) else 0) * c j := by
  refine (sum_nonneg fun k (_ : k ∈ s.image o) => h k fun m => ∑ i ∈ s, if o i = k then if e i = m then c i else 0 else 0).trans_eq ?_
  --> ⊢ (∑ i ∈ image o s, ∑ i_1 ∈ range n, ∑ j ∈ range n, (∑ i_2 ∈ s, if o i_2 = i then if e i_2 = i_1 then c i_2 else 0 else 0) * M i i_1 j * ∑ i_2 ∈ s, if o i_2 = i then if e i_2 = j then c i_2 else 0 else 0) = …
  simp only [sum_mul]
  --> ⊢ (∑ x ∈ image o s, ∑ x_1 ∈ range n, ∑ x_2 ∈ range n, ∑ i ∈ s, (if o i = x then if e i = x_1 then c i else 0 else 0) * M x x_1 x_2 * ∑ i ∈ s, if o i = x then if e i = x_2 then c i else 0 else 0) = …
  simp only [mul_sum, sum_comm (s := range n) (t := s), sum_comm (s := s.image o)]
  --> ⊢ (∑ x ∈ s, ∑ x_1 ∈ s, ∑ x_2 ∈ range n, ∑ y ∈ range n, ∑ x_3 ∈ image o s, (if o x = x_3 then if e x = x_2 then c x else 0 else 0) * M x_3 x_2 y * if o x_1 = x_3 then if e x_1 = y then c x_1 else 0 else 0) = …
  refine sum_congr rfl fun i hi => sum_congr rfl fun j hj => ?_
  --> i : ι;  hi : i ∈ s;  j : ι;  hj : j ∈ s
  --> ⊢ (∑ x ∈ range n, ∑ y ∈ range n, ∑ x_1 ∈ image o s, (if o i = x_1 then if e i = x then c i else 0 else 0) * M x_1 x y * if o j = x_1 then if e j = y then c j else 0 else 0) = …
  simp [mem_image_of_mem o hj, he, hi, hj]
  --> ⊢ (if o i = o j then c i * M (o j) (e i) (e j) * c j else 0) = if o i = o j then c i * M (o i) (e i) (e j) * c j else 0
  split <;> simp [*]

theorem sum_form_nonneg (H : Positive) : 0 ≤ ∑ t ∈ range 7, form u t := by
  refine (psd_glue (psd_block · H) (range 8 ×ˢ u.support) (fun i => (point i.1 +ᵥ i.2) \ window)
    (fun i => 8 * mask (point i.1 +ᵥ i.2) + i.1) (u ·.2) fun i h => by have := (mask_spec (point i.1 +ᵥ i.2)).1; grind).trans_eq ?_
  --> ⊢ ∑ i ∈ range 8 ×ˢ u.support, ∑ j ∈ range 8 ×ˢ u.support, (u i.2 * if (point i.1 +ᵥ i.2) \ window = (point j.1 +ᵥ j.2) \ window then block ((point i.1 +ᵥ i.2) \ window) (8 * mask (point i.1 +ᵥ i.2) + i.1) (8 * mask (point j.1 +ᵥ j.2) + j.1) else 0) * u j.2 = ∑ t ∈ range 7, form u t
  rw [sum_congr rfl fun i hi => sum_congr rfl fun j hj => by rw [block_eq _ _ (by grind) (by grind)]]
  --> ⊢ ∑ i ∈ range 8 ×ˢ u.support, ∑ j ∈ range 8 ×ˢ u.support, (u i.2 * ∑ t ∈ range 7, ∑ r ∈ range (lmiSize t), ∑ s ∈ range (lmiSize t), if lmiCell t r = i.1 ∧ lmiCell t s = j.1 then coef t (point i.1 +ᵥ i.2) r (point j.1 +ᵥ j.2) s else 0) * u j.2 = ∑ t ∈ range 7, form u t
  simp only [mul_sum, sum_mul, sum_comm (s := range 8 ×ˢ u.support) (t := range _)]
  --> ⊢ ∑ x ∈ range 7, ∑ x_1 ∈ range (lmiSize x), ∑ y ∈ range (lmiSize x), ∑ x_2 ∈ range 8 ×ˢ u.support, ∑ x_3 ∈ range 8 ×ˢ u.support, (u x_2.2 * if lmiCell x x_1 = x_2.1 ∧ lmiCell x y = x_3.1 then coef x (point x_2.1 +ᵥ x_2.2) x_1 (point x_3.1 +ᵥ x_3.2) y else 0) * u x_3.2 = ∑ t ∈ range 7, form u t
  refine sum_congr rfl fun t ht => sum_congr rfl fun r hr => sum_congr rfl fun s hs => ?_
  --> t : ℕ;  ht : t ∈ range 7;  r : ℕ;  hr : r ∈ range (lmiSize t);  s : ℕ;  hs : s ∈ range (lmiSize t)
  --> ⊢ ∑ x ∈ range 8 ×ˢ u.support, ∑ x_1 ∈ range 8 ×ˢ u.support, (u x.2 * if lmiCell t r = x.1 ∧ lmiCell t s = x_1.1 then coef t (point x.1 +ᵥ x.2) r (point x_1.1 +ᵥ x_1.2) s else 0) * u x_1.2 = ∑ a ∈ u.support, ∑ b ∈ u.support, u a * coef t (point (lmiCell t r) +ᵥ a) r (point (lmiCell t s) +ᵥ b) s * u b
  rw [mem_range] at *
  --> ht : t < 7;  hr : r < lmiSize t;  hs : s < lmiSize t
  simp [sum_product, ite_and, (term_spec t ht).2.2.1, hr, hs]

/-! ### The storage forms cancel -/

theorem hull_sub (l : ℤ) (k : ℕ) : behind l a - k = behind (l - k) a ∧ ahead l a - k = ahead (l + k) a := by
  obtain rfl | h := eq_or_ne a ∅
  --> ⊢ behind l ∅ - k = behind (l - ↑k) ∅ ∧ ahead l ∅ - k = ahead (l + ↑k) ∅
  · simp
  --> h : a ≠ ∅
  · obtain ⟨lo, hi, h, e⟩ := exists_hull h
    --> lo hi : ℤ;  h : lo ≤ hi;  e : ∀ (l : ℤ), behind l a = (l - lo).toNat ∧ ahead l a = (hi - l).toNat
    simp only [e]; /-> ⊢ (l - lo).toNat - k = (l - ↑k - lo).toNat ∧ (hi - l).toNat - k = (hi - (l + ↑k)).toNat -/ omega

theorem form_succ {y : Site} (h : t = 0 ∧ y = (1, 0) ∨ t = 2 ∧ y = (0, 1) ∨ t = 4 ∧ y = (-1, 1)) : form u (t + 1) = -form u t := by
  obtain ⟨o, n, k, c⟩ : own (t + 1) = y +ᵥ own t ∧ lmiSize (t + 1) = lmiSize t ∧
      (∀ r < 3, point (lmiSite (t + 1) r + 3) = y +ᵥ point (lmiSite t r + 3)) ∧
      ∀ r ∈ range (lmiSize t), point (lmiCell (t + 1) r) = y + point (lmiCell t r) := by
    obtain ⟨rfl, rfl⟩ | ⟨rfl, rfl⟩ | ⟨rfl, rfl⟩ := h <;> decide +kernel
  have (a : Finset Site) : lmiKey (t + 1) (mask (y +ᵥ a)) = lmiKey t (mask a) := by
    simp (disch := omega) only [key_mask, sum_range_succ, sum_range_zero, digit, k, vadd_mem_vadd_finset_iff]
  have (a b : Finset Site) (r s) : coef (t + 1) (y +ᵥ a) r (y +ᵥ b) s = -coef t a r b s := by
    simp only [coef, o, this, ← vadd_finset_sdiff, vadd_left_cancel_iff, lmiForm, hull_sub, behind_vadd, ahead_vadd]
    obtain ⟨rfl, rfl⟩ | ⟨rfl, rfl⟩ | ⟨rfl, rfl⟩ := h <;> norm_num [lmiDigit, lev, neg_ite]
  simp only [form, n, ← sum_neg_distrib]
  --> ⊢ ∑ x ∈ range (lmiSize t), ∑ x_1 ∈ range (lmiSize t), ∑ a ∈ u.support, ∑ b ∈ u.support, u a * coef (t + 1) (point (lmiCell (t + 1) x) +ᵥ a) x (point (lmiCell (t + 1) x_1) +ᵥ b) x_1 * u b = ∑ x ∈ range (lmiSize t), ∑ x_1 ∈ range (lmiSize t), ∑ x_2 ∈ u.support, ∑ x_3 ∈ u.support, -(u x_2 * coef t (point (lmiCell t x) +ᵥ x_2) x (point (lmiCell t x_1) +ᵥ x_3) x_1 * u x_3)
  exact sum_congr rfl fun r hr => sum_congr rfl fun s hs => by simp [c r hr, c s hs, add_vadd, this]

/-! ### The remaining form is the estimate -/

theorem coef_six (r s : ℕ) : coef 6 a r b s = weight a * (
    (if b = a then (4.479 - if a = {0} then 4.72 else 0) * lmiD r * lmiD s + (4.479 - 1 / 4.479) * lmiL r * lmiL s +
      ((if a = ∅ then 10000 else 0) - 1e-8) * 0 ^ r * 0 ^ s else 0) - if b = a ∆ {0} then 2 * 4.479 * lmiD r * lmiL s else 0) := by
  have k (a) : lmiKey 6 (mask a) = if 0 ∈ a then 7 else 0 := by
    simp [key_mask, lmiSite, lmiDigit, digit, point]; /-> ⊢ (if 0 ∈ a then ∑ x ∈ range 3, 2 ^ x else 0) = if 0 ∈ a then 7 else 0 -/ rfl
  have e (a) : 1 - (behind 2 a + ahead (-1) a) = if a = ∅ then 1 else 0 := by
    have := three_le a; /-> this : a ≠ ∅ → 3 ≤ behind 2 a + ahead (-1) a -/ split <;> [simp [*]; grind]
  have : a \ {0} = b \ {0} ↔ b = a ∨ b = a ∆ {0} := by simp only [Finset.ext_iff, mem_symmDiff, mem_sdiff, mem_singleton]; /-> ⊢ (∀ (a_1 : Site), a_1 ∈ a ∧ ¬a_1 = 0 ↔ a_1 ∈ b ∧ ¬a_1 = 0) ↔ (∀ (a_1 : Site), a_1 ∈ b ↔ a_1 ∈ a) ∨ ∀ (a_1 : Site), a_1 ∈ b ↔ a_1 ∈ a ∧ ¬a_1 = 0 ∨ a_1 = 0 ∧ a_1 ∉ a -/ grind
  have w : weight a = weight (a \ {0}) := by
    by_cases h : 0 ∈ a
    --> h : 0 ∈ a
    · rw [← symmDiff_of_ge (by simpa), weight_toggle]
    --> h : 0 ∉ a
    · rw [sdiff_eq_left.2 (by simpa)]
  have n : a ∆ {0} ≠ a := by simp
  simp only [coef, show own 6 = {0} by decide, this, k, lmiForm, e, hull_sub, w]
  rw [weight, zpow_sub₀ (by norm_num)]
  by_cases h : 0 ∈ a
  --> h : 0 ∈ a  ⊢ (long)
  on_goal 1 => have z : a ≠ ∅ := by grind
  on_goal 2 => have z : a ≠ {0} := by grind
  all_goals
    obtain e | e | e : b = a ∨ b = a ∆ {0} ∨ b ≠ a ∧ b ≠ a ∆ {0} := by tauto
    all_goals simp [e, h, z, n, n.symm, lmiDigit, lmiEstimate, mem_symmDiff]

theorem form_six : form u 6 = dot (fun a => weight a * (4.479 - if a = {0} then 4.72 else 0)) (conv Δ u) (conv Δ u) +
    (4.479 - 1 / 4.479) * dot weight (conv L0 u) (conv L0 u) + dot (fun a => weight a * ((if a = ∅ then 10000 else 0) - 1e-8)) u u -
    2 * 4.479 * dot weight (conv Δ u) (xi (conv L0 u)) := by
  let v (f : ℕ → ℝ) : Poly := ∑ r ∈ range (lmiSize 6), ∑ a ∈ u.support, .single (point (lmiCell 6 r) +ᵥ a) (f r * u a)
  have (f : ℕ → ℝ) : v f = ∑ r ∈ range 5, f r • shift (point (lmiCell 6 r)) u := sum_congr rfl fun r _ => by
    --> f : ℕ → ℝ;  r : ℕ;  x✝ : r ∈ range 5
    --> ⊢ (∑ a ∈ u.support, fun₀ | point (lmiCell 6 r) +ᵥ a => f r * u a) = f r • (shift (point (lmiCell 6 r))) u
    simp [shift, Finsupp.mapDomain, Finsupp.sum, smul_sum]
  obtain ⟨d, l, i⟩ : conv Δ u = v lmiD ∧ conv L0 u = v lmiL ∧ u = v (0 ^ ·) := by
    simp [this, sum_range_succ, lmiCell, lmiDigit, point, lmiD, lmiL, Δ, L0, Finsupp.ext_iff]
    constructor <;> intro <;> ring
  rw [d, l, show ∀ w, dot w u u = dot w (v (0 ^ ·)) (v (0 ^ ·)) by simp [← i]]
  --> ⊢ form u 6 = (… (v lmiD)) (v lmiD) + (4.479 - 1 / 4.479) * ((dot weight) (v lmiL)) (v lmiL) + (… (v fun x => 0 ^ x)) (v fun x => 0 ^ x) - 2 * 4.479 * ((dot weight) (v lmiD)) (xi (v lmiL))
  simp only [v, map_sum (dot _), LinearMap.sum_apply, dot_single, xi_apply]
  simp only [Finsupp.coe_finsetSum, Finset.sum_apply, mul_sum, ← sum_add_distrib, ← sum_sub_distrib, Finsupp.single_apply]
  refine sum_congr rfl fun r _ => sum_comm.trans <| sum_congr rfl fun a _ => sum_congr rfl fun s _ => sum_congr rfl fun b _ => ?_
  --> r : ℕ;  x✝³ : r ∈ range (lmiSize 6);  a : Finset Site;  x✝² : a ∈ u.support;  s : ℕ
  --> x✝¹ : s ∈ range (lmiSize 6);  b : Finset Site;  x✝ : b ∈ u.support  ⊢ (long)
  rw [coef_six]; split_ifs <;> ring

theorem coercive (H : Positive) : Coercive fun _ => 4.479 := by
  refine ⟨by norm_num, by norm_num, fun u t s τ hu ht hs => ?_⟩
  --> u t s : Poly;  τ : ℝ;  hu : u ∅ = 0;  ht : t = (conv L0) u + τ • one;  hs : s = (conv Δ) u - xi t
  --> ⊢ ((dot fun a => weight a / 4.479) t) t + ((dot weight) u) u / 10 ^ 8 ≤ ((dot ((fun x => 4.479) * weight)) s) s
  have pos := sum_form_nonneg u H
  --> pos : 0 ≤ ∑ t ∈ range 7, form u t
  simp [sum_range_succ, form_succ u (.inl ⟨rfl, rfl⟩), form_succ u (.inr (.inl ⟨rfl, rfl⟩)), form_succ u (.inr (.inr ⟨rfl, rfl⟩))] at pos
  --> pos : 0 ≤ form u 6
  have six := (congrArg (HasSum _ ·) (form_six u)).mpr <|
    (((hasSum_dot ..).add ((hasSum_dot ..).mul_left _)).add (hasSum_dot ..)).sub ((hasSum_dot ..).mul_left _)
  -- The constant `τ` couples the terms `∅` and `{0}`.
  --> six : HasSum (fun b => ((conv Δ) u) b * (weight b * (4.479 - if b = {0} then 4.72 else 0) * ((conv Δ) u) b) + (4.479 - 1 / 4.479) * (((conv L0) u) b * (weight b * ((conv L0) u) b)) + u b * (weight b * ((if b = ∅ then 10000 else 0) - 1e-8) * u b) - 2 * 4.479 * (((conv Δ) u) b * (weight b * (xi ((conv L0) u)) b))) (form u 6)
  let d := conv Δ u {0}
  have move (a : Finset Site) := hasSum_ite_eq a (4.479 * ((d - τ) ^ 2 - d ^ 2) + 4.72 * d ^ 2)
  --> move : ∀ (a : Finset Site), HasSum (fun b' => if b' = a then 4.479 * ((d - τ) ^ 2 - d ^ 2) + 4.72 * d ^ 2 else 0) (4.479 * ((d - τ) ^ 2 - d ^ 2) + 4.72 * d ^ 2)
  have L := (hasSum_dot_self (conv L0 u) weight).mul_left 4.479
  --> L : HasSum (fun i => 4.479 * (weight i * ((conv L0) u) i ^ 2)) (4.479 * ((dot weight) ((conv L0) u)) ((conv L0) u))
  suffices h : _ by
    --> h : ?m.238
    linarith [hasSum_le h ((((six.add (hasSum_dot_self t fun a => weight a / 4.479)).add
      ((hasSum_dot_self u weight).div_const (10 ^ 8))).add (move {0})).add (L.toggle {0}))
      (((hasSum_dot_self s ((fun _ => 4.479) * weight)).add (move ∅)).add L)]
  intro a
  --> a : Finset Site  ⊢ (long)
  have e : (∅ : Finset Site) ∆ {0} = {0} := bot_symmDiff _
  obtain h | h | h : a = ∅ ∨ a = {0} ∨ a ≠ ∅ ∧ a ≠ {0} := by clear * -; tauto
  all_goals simp [hs, ht, one, hu, e, h, show weight {0} = 1 by simp [weight]]
  --> ⊢ 4.479⁻¹ * τ ^ 2 + 4.479 * ((conv L0) u) {0} ^ 2 ≤ 4.479 * ((conv L0) u) {0} ^ 2 + (4.479 * ((d - τ) ^ 2 - d ^ 2) + 4.72 * d ^ 2)
  · linarith [sq_nonneg ((4.479 - 1 / 4.479) * τ - 4.479 * d), sq_nonneg d]
  --> h : a = {0}
  --> ⊢ ((conv Δ) u) {0} * ((4.479 - 4.72) * ((conv Δ) u) {0}) + (4.479 - 4.479⁻¹) * (((conv L0) u) {0} * ((conv L0) u) {0}) + -(u {0} * (1e-8 * u {0})) + 4.479⁻¹ * ((conv L0) u) {0} ^ 2 + u {0} ^ 2 / 10 ^ 8 + (4.479 * ((d - τ) ^ 2 - d ^ 2) + 4.72 * d ^ 2) ≤ 4.479 * (((conv Δ) u) {0} - τ) ^ 2 + 4.479 * ((conv L0) u) {0} ^ 2
  all_goals linear_combination

end
end Walsh.Window
end

section -- Apriori.Green
/-! The tabulated Green function, and the final form of the variational formula. -/

namespace Walsh
open Problem Finset Numerics
open scoped Pointwise
noncomputable section

/-- `f i j` is the value of `k` at `(i - 128, j - 128)`, and `k` vanishes outside the table. -/
structure Tabulated (k : Kernel) (f : ℕ → ℕ → ℝ) : Prop where
  apply (y : Site) : k y = f (y.1 + 128).toNat (y.2 + 128).toNat
  outside (i j : ℕ) : ¬ (0 < i ⊓ j ∧ i ⊔ j < 256) → f i j = 0

theorem Tabulated.sum_eq {k f} (h : Tabulated k f) {M : Type*} [AddCommMonoid M] (g : Site → ℝ → M) (hg : ∀ y, g y 0 = 0) :
    ∑ y ∈ k.support, g y (k y) = ∑ i ∈ range 256, ∑ j ∈ range 256, g (i - 128, j - 128) (f i j) := by
  have (y) (hy : y ∈ k.support) := not_imp_comm.1 (h.outside _ _) (h.apply y ▸ Finsupp.mem_support_iff.1 hy)
  --> this : ∀ y ∈ k.support, 0 < min (y.1 + 128).toNat (y.2 + 128).toNat ∧ max (y.1 + 128).toNat (y.2 + 128).toNat < 256
  rw [← sum_product', sum_subset (s₂ := (range 256 ×ˢ range 256).image fun p : ℕ × ℕ => ((p.1 - 128, p.2 - 128) : Site))
    (fun y hy => mem_image.2 ⟨((y.1 + 128).toNat, (y.2 + 128).toNat), by have := this y hy; simp [Prod.ext_iff]; /-> y : ℤ × ℤ;  hy : y ∈ k.support;  this : 0 < min (y.1 + 128).toNat (y.2 + 128).toNat ∧ max (y.1 + 128).toNat (y.2 + 128).toNat < 256  ⊢ (y.1 + 128 < 256 ∧ y.2 + 128 < 256) ∧ max (y.1 + 128) 0 - 128 = y.1 ∧ max (y.2 + 128) 0 - 128 = y.2 -/ omega⟩)
    (by simp +contextual [hg]), sum_image (by simp +contextual [Set.InjOn])]
  --> ⊢ ∑ x ∈ range 256 ×ˢ range 256, g (↑x.1 - 128, ↑x.2 - 128) (k (↑x.1 - 128, ↑x.2 - 128)) = ∑ x ∈ range 256 ×ˢ range 256, g (↑x.1 - 128, ↑x.2 - 128) (f x.1 x.2)
  simp [h.apply]

theorem green_outside {i j : ℕ} (h : ¬ (1 < i ⊓ j ∧ i ⊔ j < 255)) : green i j = 0 := if_neg h

irreducible_def Green : Kernel := .ofSupportFinite (fun y => green (y.1 + 128).toNat (y.2 + 128).toNat) <|
  (Set.finite_Icc (-128, -128) (128, 128)).subset fun y h => by
    --> ⊢ y ∈ Set.Icc (-128, -128) (128, 128)
    have := not_imp_comm.1 (@green_outside (y.1 + 128).toNat (y.2 + 128).toNat) h
    --> this : 1 < min (y.1 + 128).toNat (y.2 + 128).toNat ∧ max (y.1 + 128).toNat (y.2 + 128).toNat < 255
    simp only [Set.mem_Icc, Prod.le_def]; /-> ⊢ (-128 ≤ y.1 ∧ -128 ≤ y.2) ∧ y.1 ≤ 128 ∧ y.2 ≤ 128 -/ omega

theorem Green_apply (y : Site) : Green y = green (y.1 + 128).toNat (y.2 + 128).toNat := by rw [Green]; /-> ⊢ (Finsupp.ofSupportFinite (fun y => …) definition._proof_1✝) y = green (y.1 + 128).toNat (y.2 + 128).toNat -/ rfl

/-- Truncated subtraction does no harm, because rows and columns 0 and 1 vanish. -/
theorem green_shift (x : ℤ) (j : ℕ) : (-1 + x + 128).toNat = (x + 128).toNat - 1 ∧
    green (1 + x + 128).toNat j = green ((x + 128).toNat + 1) j ∧ green j (1 + x + 128).toNat = green j ((x + 128).toNat + 1) := by
  refine ⟨by omega, ?_⟩
  --> ⊢ green (1 + x + 128).toNat j = green ((x + 128).toNat + 1) j ∧ green j (1 + x + 128).toNat = green j ((x + 128).toNat + 1)
  by_cases h : (1 + x + 128).toNat = (x + 128).toNat + 1 <;> simp (disch := omega) [h, green_outside]

/-- `Δ L0⁻¹`, to 17 digits. -/
def Γ : Kernel := conv Δ Green

theorem Γ_tabulated : Tabulated Γ gam where
  apply y := by simp [Γ, Δ, gam, ↓Green_apply, green_shift, (green_shift _ 0).1]
  outside i j h := by simp (disch := omega) [gam, green_outside]

@[simp] theorem conv_Γ_empty (t : Poly) : conv Γ t ∅ = 0 := by rw [Γ, conv_conv, conv_Δ_empty]

theorem conv_Γ_apply (t : Poly) (a : Finset Site) :
    conv Γ t a = ∑ i ∈ range 256, ∑ j ∈ range 256, gam i j * t (-((i - 128, j - 128) : Site) +ᵥ a) :=
  (conv_apply ..).trans (Γ_tabulated.sum_eq (fun y c => c * t (-y +ᵥ a)) (by simp))

theorem defect_tabulated : Tabulated (.single 0 1 - conv L0 Green) greenDefect where
  apply y := by
    --> ⊢ ((fun₀ | 0 => 1) - (conv L0) Green) y = greenDefect (y.1 + 128).toNat (y.2 + 128).toNat
    have (x : ℤ) : (x + 128).toNat = 128 ↔ 0 = x := by omega
    simp [L0, greenDefect, ↓Green_apply, Finsupp.single_apply, Prod.ext_iff, green_shift, (green_shift _ 0).1, this]
  outside i j h := by simp (disch := omega) [greenDefect, green_outside]; /-> ⊢ i = 128 → ¬j = 128 -/ omega

/-- The two assertions of Num.py. -/
structure Checked : Prop where
  positive : Window.Positive
  defect : ∑ i ∈ range 256, ∑ j ∈ range 256, |greenDefect i j| * (1.25 ^ (384 - (i + 2 * j) + 384) / 1.25 ^ (i + 2 * j)) ≤ 5e-18

theorem Checked.knorm_le (H : Checked) : knorm (.single 0 1 - conv L0 Green) ≤ 5e-18 := by
  refine H.defect.trans_eq' ?_
  --> ⊢ ∑ i ∈ range 256, ∑ j ∈ range 256, |greenDefect i j| * (1.25 ^ (384 - (i + 2 * j) + 384) / 1.25 ^ (i + 2 * j)) = …
  rw [knorm, Finsupp.sum, defect_tabulated.sum_eq (fun y c => |c| * gain y) (by simp)]
  --> ⊢ … = ∑ i ∈ range 256, ∑ j ∈ range 256, |greenDefect i j| * gain (↑i - 128, ↑j - 128)
  refine sum_congr rfl fun i _ => sum_congr rfl fun j _ => ?_
  --> i : ℕ;  x✝¹ : i ∈ range 256;  j : ℕ;  x✝ : j ∈ range 256
  --> ⊢ |greenDefect i j| * (1.25 ^ (384 - (i + 2 * j) + 384) / 1.25 ^ (i + 2 * j)) = |greenDefect i j| * gain (↑i - 128, ↑j - 128)
  rw [← zpow_natCast_sub_natCast₀ (by norm_num), gain, lev]
  --> ⊢ |greenDefect i j| * 1.25 ^ (↑(384 - (i + 2 * j) + 384) - ↑(i + 2 * j)) = |greenDefect i j| * 1.25 ^ (↑(-((↑i - 128, ↑j - 128).1 + 2 * (↑i - 128, ↑j - 128).2)).toNat - ((↑i - 128, ↑j - 128).1 + 2 * (↑i - 128, ↑j - 128).2))
  congr 2; /-> ⊢ ↑(384 - (i + 2 * j) + 384) - ↑(i + 2 * j) = … - … -/ omega

/-- The variational formula. The trial polynomial `t` is arbitrary. -/
theorem speed_bound (H : Checked) {K : ℝ} (hK : 4.48 ≤ K) (t : Poly) :
    |value - 0.2 - 0.4 * action Γ t| ≤ 0.4 * (K * dot weight (resid Γ t) (resid Γ t)) + 1e-15 := by
  refine ((Window.coercive H.positive).bound H.knorm_le (by norm_num) t).trans ?_
  --> ⊢ (0.4 + 200 * 5e-18) * ((dot ((fun x => 4.479) * weight)) (resid ((conv Δ) Green) t)) (resid ((conv Δ) Green) t) + 200 * 5e-18 ≤ …
  rw [(hasSum_dot_self _ ((fun _ => 4.479) * weight)).unique (((hasSum_dot_self _ weight).mul_left 4.479).congr_fun fun _ => mul_assoc ..),
    ← Γ, ← wnorm_sq _ weight_pos]
  --> ⊢ (0.4 + 200 * 5e-18) * (4.479 * (wnorm weight) (resid Γ t) ^ 2) + 200 * 5e-18 ≤ 0.4 * (K * (wnorm weight) (resid Γ t) ^ 2) + 1e-15
  nlinarith [sq_nonneg (wnorm weight (resid Γ t))]

end
end Walsh
end

section -- TT.Fair
/-! A betting calculus that follows the structure of a randomised program, with no measurability side conditions.

`K` is the randomness that a piece of the program may use: `2 * j` stands for `randint d j _`, and `2 * i + 1` for `part d i`.
A trial is a `Bet`: leaves by `Bet.const`, choices by `Bet.randint`. It becomes `Fair`, which adds up, and `Fair.test` concludes. -/

namespace TT
open Chance MeasureTheory ProbabilityTheory Finset Real
noncomputable section

def source : List ℕ × ℕ → ℕ
  | ([], j) => 2 * j
  | (i :: _, _) => 2 * i + 1

def Uses (K : Set ℕ) (G : Draw → ℝ) : Prop := Measurable[cylinderEvents (source ⁻¹' K)] G

/-- `F` lies below a nonnegative function of the randomness `K` whose mean is at most `c`. -/
def MeanLe (K : Set ℕ) (F : Draw → ℝ) (c : ℝ) : Prop :=
  ∃ G, Uses K G ∧ Integrable G law ∧ (∀ d, 0 ≤ G d ∧ F d ≤ G d) ∧ ∫ d, G d ∂law ≤ c

/-- `f` is the loss of one trial whose score has mean at least `μ`. -/
def Bet (K : Set ℕ) (f : Draw → ℝ) (μ : ℝ) : Prop := MeanLe K (fun d => exp (-f d)) (1 - μ)

/-- `f` is the total loss of independent trials whose scores have total mean at least `μ`. -/
def Fair (K : Set ℕ) (f : Draw → ℝ) (μ : ℝ) : Prop := MeanLe K (fun d => exp (-f d)) (exp (-μ))

variable {K L : Set ℕ} {f g : Draw → ℝ} {a b : ℝ} {i j M : ℕ}

theorem Uses.mono (h : Uses K f) (s : K ⊆ L) : Uses L f :=
  Measurable.mono h (cylinderEvents_mono (Set.preimage_mono s)) le_rfl

theorem Uses.measurable (h : Uses K f) : Measurable f := Measurable.mono h cylinderEvents_le_pi le_rfl

theorem Uses.indep (hf : Uses K f) (hg : Uses L g) (h : Disjoint K L) : IndepFun f g law :=
  indep_of_indep_of_le (indep_iSup_of_disjoint (fun k => (measurable_pi_apply k).comap_le)
    (iIndepFun_infinitePi (X := … (left out)
    (h.preimage source)) hf.comap_le hg.comap_le

namespace MeanLe

theorem mono (h : MeanLe K f a) (s : K ⊆ L) (e : ∀ d, g d ≤ f d) (c : a ≤ b) : MeanLe L g b :=
  let ⟨G, u, n, p, m⟩ := h
  ⟨G, u.mono s, n, fun d => ⟨(p d).1, (e d).trans (p d).2⟩, m.trans c⟩

theorem const (h : 0 ≤ a) : MeanLe K (fun _ => a) a :=
  ⟨_, measurable_const, integrable_const a, fun _ => ⟨h, le_rfl⟩, by simp⟩

theorem sum {F : ℕ → Draw → ℝ} {c : ℕ → ℝ} (h : ∀ k < M, MeanLe K (F k) (c k)) :
    MeanLe K (fun d => ∑ k ∈ range M, F k d) (∑ k ∈ range M, c k) := by
  induction M with
  --> h : ∀ k < 0, MeanLe K (F k) (c k)  ⊢ MeanLe K (fun d => ∑ k ∈ range 0, F k d) (∑ k ∈ range 0, c k)
  | zero => exact const le_rfl
  | succ M ih =>
    --> ih : (∀ k < M, MeanLe K (F k) (c k)) → MeanLe K (fun d => ∑ k ∈ range M, F k d) (∑ k ∈ range M, c k)
    --> h : ∀ k < M + 1, MeanLe K (F k) (c k)
    --> ⊢ MeanLe K (fun d => ∑ k ∈ range (M + 1), F k d) (∑ k ∈ range (M + 1), c k)
    obtain ⟨G, u, n, p, m⟩ := ih fun k hk => h k (by omega)
    --> G : Draw → ℝ;  u : Uses K G;  n : Integrable G law
    --> p : ∀ (d : Draw), 0 ≤ G d ∧ (fun d => ∑ k ∈ range M, F k d) d ≤ G d
    --> m : ∫ (d : Draw), G d ∂law ≤ ∑ k ∈ range M, c k
    obtain ⟨G', u', n', p', m'⟩ := h M (by omega)
    --> G' : Draw → ℝ;  u' : Uses K G';  n' : Integrable G' law;  p' : ∀ (d : Draw), 0 ≤ G' d ∧ F M d ≤ G' d
    --> m' : ∫ (d : Draw), G' d ∂law ≤ c M
    simp only [sum_range_succ]
    --> ⊢ MeanLe K (fun d => ∑ k ∈ range M, F k d + F M d) (∑ k ∈ range M, c k + c M)
    exact ⟨_, Measurable.add u u', n.add n', fun d => ⟨add_nonneg (p d).1 (p' d).1, add_le_add (p d).2 (p' d).2⟩,
      (integral_add n n').trans_le (add_le_add m m')⟩

theorem mul (hf : MeanLe K f a) (hg : MeanLe L g b) (h : Disjoint K L) (g0 : ∀ d, 0 ≤ g d) :
    MeanLe (K ∪ L) (fun d => f d * g d) (a * b) := by
  obtain ⟨G, u, n, p, m⟩ := hf
  --> G : Draw → ℝ;  u : Uses K G;  n : Integrable G law;  p : ∀ (d : Draw), 0 ≤ G d ∧ f d ≤ G d
  --> m : ∫ (d : Draw), G d ∂law ≤ a
  obtain ⟨G', u', n', p', m'⟩ := hg
  --> G' : Draw → ℝ;  u' : Uses L G';  n' : Integrable G' law;  p' : ∀ (d : Draw), 0 ≤ G' d ∧ g d ≤ G' d
  --> m' : ∫ (d : Draw), G' d ∂law ≤ b
  have I := u.indep u' h
  --> I : G ⟂ᵢ[law] G'
  exact ⟨G * G', Measurable.mul (u.mono Set.subset_union_left) (u'.mono Set.subset_union_right), I.integrable_mul n n',
    fun d => ⟨mul_nonneg (p d).1 (p' d).1, mul_le_mul (p d).2 (p' d).2 (g0 d) (p d).1⟩,
    (I.integral_mul_eq_mul_integral n.1 n'.1).trans_le
      (mul_le_mul m m' (integral_nonneg fun d => (p' d).1) ((integral_nonneg fun d => (p d).1).trans m))⟩

theorem part (h : MeanLe K f a) (hi : 2 * i + 1 ∈ L) : MeanLe L (fun d => f (part d i)) a := by
  obtain ⟨G, u, n, p, m⟩ := h
  --> G : Draw → ℝ;  u : Uses K G;  n : Integrable G law;  p : ∀ (d : Draw), 0 ≤ G d ∧ f d ≤ G d
  --> m : ∫ (d : Draw), G d ∂law ≤ a
  refine ⟨fun d => G (Chance.part d i), ?_, (law_part i).integrable_comp_of_integrable n, fun _ => p _, ?_⟩
  --> ⊢ Uses L fun d => G (Chance.part d i)
  · exact u.measurable.comp (@measurable_pi_lambda _ _ _ (cylinderEvents _) _ _ fun k => measurable_cylinderEvent_apply (i := (i :: k.1, k.2)) hi)
  --> ⊢ ∫ (d : Draw), (fun d => G (Chance.part d i)) d ∂law ≤ a
  · rwa [← (law_part i).map_eq, integral_map (measurable_part i).aemeasurable u.measurable.aestronglyMeasurable] at m

theorem indicator (h : i < M) : MeanLe {2 * j} (fun d => if randint d j M = i then 1 else 0) (1 / M) := by
  have m : Measurable fun x : unitInterval => if ⌊(M : ℝ) * x⌋₊ % M = i then (1 : ℝ) else 0 :=
    (measurable_from_nat (f := … (left out)
  have u : Uses {2 * j} fun d => if randint d j M = i then 1 else 0 :=
    m.comp (measurable_cylinderEvent_apply (X := fun _ => unitInterval) (Δ := source ⁻¹' {2 * j}) (i := ([], j)) rfl)
  refine ⟨_, u, .of_bound u.measurable.aestronglyMeasurable 1 (.of_forall fun d => by split <;> simp),
    fun d => ⟨by positivity, le_rfl⟩, le_of_eq ?_⟩
  --> ⊢ ∫ (d : Draw), if randint d j M = i then 1 else 0 ∂law = 1 / ↑M
  have ms : MeasurableSet {d | randint d j M = i} := measurable_randint j M (measurableSet_singleton i)
  rw [← law_randint j h, ← integral_indicator_one ms]
  --> ⊢ … = ∫ (x : Draw), {d | randint d j M = i}.indicator 1 x ∂law
  simp only [Set.indicator_apply]; /-> ⊢ … = ∫ (x : Draw), if x ∈ {d | randint d j M = i} then 1 x else 0 ∂law -/ rfl

theorem randint {F : ℕ → Draw → ℝ} {c : ℕ → ℝ} (h : ∀ k < M, MeanLe (K \ {2 * j}) (F k) (c k)) (hj : 2 * j ∈ K) (hM : 0 < M) :
    MeanLe K (fun d => F (randint d j M) d) ((∑ k ∈ range M, c k) / M) :=
  (sum fun k hk => (h k hk).mul (indicator hk) Set.disjoint_sdiff_left fun d => by positivity).mono (by grind)
    (fun d => by simp [randint_lt d j hM]) (by rw [← sum_mul, mul_one_div])

end MeanLe

/-- An upper bound on `-log (1 - X)` for every `X ≤ Y`. -/
def loss (Y : ℝ) : ℝ := Y + Y ^ 2 / (2 * (1 - max Y 0))

theorem exp_neg_loss (h : a < 1) : exp (-loss a) ≤ 1 - a := by
  have p := sub_pos.2 h
  --> p : 0 < 1 - a
  rw [← le_log_iff_exp_le p, loss]
  --> ⊢ -(a + a ^ 2 / (2 * (1 - max a 0))) ≤ log (1 - a)
  rcases le_total a 0 with s | s
  --> s : a ≤ 0
  · refine le_trans ?_ (le_log_one_add_of_nonneg (neg_nonneg.2 s))
    --> ⊢ -(a + a ^ 2 / (2 * (1 - max a 0))) ≤ 2 * -a / (-a + 2)
    rw [max_eq_right s, le_div_iff₀ (by linarith)]
    --> ⊢ -(a + a ^ 2 / (2 * (1 - 0))) * (-a + 2) ≤ 2 * -a
    nlinarith [mul_nonpos_of_nonneg_of_nonpos (sq_nonneg a) s]
  --> s : 0 ≤ a
  · refine le_trans (le_of_eq ?_) (sinh_le_self_iff.2 (log_nonpos p.le (by linarith)))
    --> ⊢ -(a + a ^ 2 / (2 * (1 - max a 0))) = sinh (log (1 - a))
    rw [max_eq_left s, sinh_log p]
    --> ⊢ -(a + a ^ 2 / (2 * (1 - a))) = (1 - a - (1 - a)⁻¹) / 2
    field_simp
    --> ⊢ -(a * (2 * (1 - a) + a)) = (1 - a) ^ 2 - 1
    ring

namespace Bet

theorem mono (h : Bet K f a) (s : K ⊆ L) (e : ∀ d, f d ≤ g d) (c : b ≤ a) : Bet L g b :=
  MeanLe.mono h s (by simpa) (by linarith)

theorem of_le (h : exp (-b) ≤ 1 - a) (e : ∀ d, b ≤ f d) : Bet K f a :=
  (MeanLe.const (exp_nonneg _)).mono le_rfl (by simpa) h

theorem const (h : a ≤ b) (h1 : b < 1) (e : ∀ d, loss b ≤ f d) : Bet K f a :=
  of_le ((exp_neg_loss h1).trans (by linarith)) e

theorem zero (h : a ≤ 0) (e : ∀ d, 0 ≤ f d) : Bet K f a := of_le (by simpa) e

theorem three (h : a ≤ 0.95) (e : ∀ d, 3 ≤ f d) : Bet K f a := by
  refine of_le ?_ e
  --> ⊢ rexp (-3) ≤ 1 - a
  have := pow_le_pow_left₀ (exp_nonneg _) exp_neg_one_lt_d9.le 3
  --> this : rexp (-1) ^ 3 ≤ 0.3678794412 ^ 3
  norm_num [← exp_nat_mul] at this
  --> this : rexp (-3) ≤ 777922943429039491665502227 / 15625000000000000000000000000
  linarith

theorem part (h : Bet K f a) (hi : 2 * i + 1 ∈ L) : Bet L (fun d => f (part d i)) a := MeanLe.part h hi

theorem randint {F : ℕ → Draw → ℝ} {c : ℕ → ℝ} (h : ∀ k < M, Bet (K \ {2 * j}) (F k) (c k)) (hj : 2 * j ∈ K) (hM : 0 < M) :
    Bet K (fun d => F (randint d j M) d) ((∑ k ∈ range M, c k) / M) :=
  (MeanLe.randint h hj hM).mono le_rfl (fun _ => le_rfl) (by simp [sub_div, hM.ne'])

/-- Continuing with probability `i / M`. -/
theorem roulette (h : Bet (K \ {2 * j}) f a) (hj : 2 * j ∈ K) (hi : i ≤ M) (hM : 0 < M) :
    Bet K (fun d => if Chance.randint d j M < i then f d else 0) (i * a / M) := by
  refine (randint (F := fun k d => if k < i then f d else 0) (c := fun k => if k < i then a else 0) (fun k _ => ?_) hj hM).mono
    le_rfl (fun _ => le_rfl) ?_
  --> k : ℕ;  x✝ : k < M  ⊢ Bet (K \ {2 * j}) (fun d => if k < i then f d else 0) (if k < i then a else 0)
  · split_ifs
    --> h✝ : k < i  ⊢ Bet (K \ {2 * j}) (fun d => f d) a
    exacts [h, zero le_rfl fun _ => le_rfl]
  --> ⊢ ↑i * a / ↑M ≤ (∑ k ∈ range M, if k < i then a else 0) / ↑M
  · simp [← sum_filter, show {k ∈ range M | k < i} = range i by grind]

theorem fair (h : Bet K f a) : Fair K f a := MeanLe.mono h le_rfl (fun _ => le_rfl) (one_sub_le_exp_neg a)

end Bet

namespace Fair

theorem mono (h : Fair K f a) (s : K ⊆ L) (e : ∀ d, f d ≤ g d) (c : b ≤ a) : Fair L g b :=
  MeanLe.mono h s (by simpa) (by simpa)

/-- An exactly computed part of the sum can go into the same total. -/
theorem const (e : ∀ d, a ≤ f d) : Fair K f a := mono (MeanLe.const (exp_nonneg _)) le_rfl e le_rfl

theorem part (h : Fair K f a) (hi : 2 * i + 1 ∈ L) : Fair L (fun d => f (part d i)) a := MeanLe.part h hi

theorem add (hf : Fair K f a) (hg : Fair L g b) (h : Disjoint K L) : Fair (K ∪ L) (fun d => f d + g d) (a + b) := by
  simpa only [Fair, neg_add, exp_add] using MeanLe.mul hf hg h fun _ => exp_nonneg _

/-- The `k`-th term uses the part of `K` whose `owner` is `k`. -/
theorem sum {F : ℕ → Draw → ℝ} {c : ℕ → ℝ} (owner : ℕ → ℕ) (h : ∀ k < M, Fair {s ∈ K | owner s = k} (F k) (c k)) :
    Fair K (fun d => ∑ k ∈ range M, F k d) (∑ k ∈ range M, c k) := by
  refine mono (K := {s ∈ K | owner s < M}) ?_ (fun _ h => h.1) (fun _ => le_rfl) le_rfl
  --> ⊢ Fair {s | s ∈ K ∧ owner s < M} (fun x => ∑ k ∈ range M, F k x) (∑ k ∈ range M, c k)
  induction M with
  --> h : ∀ k < 0, Fair {s | s ∈ K ∧ owner s = k} (F k) (c k)
  --> ⊢ Fair {s | s ∈ K ∧ owner s < 0} (fun x => ∑ k ∈ range 0, F k x) (∑ k ∈ range 0, c k)
  | zero => exact const fun _ => le_rfl
  | succ M ih =>
    --> ih : (∀ k < M, Fair {s | s ∈ K ∧ owner s = k} (F k) (c k)) → Fair {s | s ∈ K ∧ owner s < M} (fun x => ∑ k ∈ range M, F k x) (∑ k ∈ range M, c k)
    --> h : ∀ k < M + 1, Fair {s | s ∈ K ∧ owner s = k} (F k) (c k)
    --> ⊢ Fair {s | s ∈ K ∧ owner s < M + 1} (fun x => ∑ k ∈ range (M + 1), F k x) (∑ k ∈ range (M + 1), c k)
    simp only [sum_range_succ]
    --> ⊢ Fair {s | s ∈ K ∧ owner s < M + 1} (fun x => ∑ k ∈ range M, F k x + F M x) (∑ k ∈ range M, c k + c M)
    exact ((ih fun k hk => h k (by omega)).add (h M (by omega)) (by grind)).mono (fun s => by grind) (fun _ => le_rfl) le_rfl

theorem test (h : Fair K f a) {P : Set Draw} (hP : (1 : ℝ) / 10 ^ 9 < law.real P) (e : ∀ d ∈ P, f d ≤ b) : a < b + 20.73 := by
  obtain ⟨G, -, n, p, m⟩ := h
  --> G : Draw → ℝ;  n : Integrable G law;  p : ∀ (d : Draw), 0 ≤ G d ∧ (fun d => rexp (-f d)) d ≤ G d
  --> m : ∫ (d : Draw), G d ∂law ≤ rexp (-a)
  have s : law.real P ≤ law.real {d | exp (-b) ≤ G d} := measureReal_mono fun d hd => le_trans (by simpa using e d hd) (p d).2
  have k := log_lt_log (by positivity) ((mul_lt_mul_of_pos_left (hP.trans_le s) (exp_pos _)).trans_le
    ((mul_meas_ge_le_integral_of_nonneg (.of_forall fun d => (p d).1) n _).trans m))
  --> k : log (rexp (-b) * (1 / 10 ^ 9)) < log (rexp (-a))
  have t := log_le_log (by norm_num) (show (10 : ℝ) ^ 59 ≤ 2 ^ 196 by norm_num)
  --> t : log (10 ^ 59) ≤ log (2 ^ 196)
  rw [log_mul (exp_ne_zero _) (by positivity), one_div] at k
  --> k : log (rexp (-b)) + log (10 ^ 9)⁻¹ < log (rexp (-a))
  simp only [log_exp, log_inv, log_pow, Nat.cast_ofNat] at k t
  --> k : -b + -(9 * log 10) < -a;  t : 59 * log 10 ≤ 196 * log 2
  linarith [log_two_lt_d9]

end Fair

/-- The signed loss that a program's natural number `n` stands for. -/
def signed (origin unit n : ℕ) : ℝ := (n - origin) / unit

variable {z u : ℕ}

theorem Fair.signed_sum {F : ℕ → Draw → ℕ} {c : ℕ → ℝ} (owner : ℕ → ℕ)
    (h : ∀ k < M, Fair {s ∈ K | owner s = k} (fun d => signed z u (F k d)) (c k)) :
    Fair K (fun d => signed z u (∑ k ∈ range M, F k d + z - M * z)) (∑ k ∈ range M, c k) := by
  refine (Fair.sum owner h).mono le_rfl (fun d => ?_) le_rfl
  --> d : Draw  ⊢ ∑ k ∈ range M, signed z u (F k d) ≤ signed z u (∑ k ∈ range M, F k d + z - M * z)
  have := Nat.cast_le (α := ℝ).2 (le_tsub_add (b := ∑ k ∈ range M, F k d + z) (a := M * z))
  --> this : ↑(∑ k ∈ range M, F k d + z) ≤ ↑(∑ k ∈ range M, F k d + z - M * z + M * z)
  simp only [signed, ← sum_div, sum_sub_distrib, sum_const, card_range, nsmul_eq_mul]
  --> ⊢ (∑ x ∈ range M, ↑(F x d) - ↑M * ↑z) / ↑u ≤ (↑(∑ k ∈ range M, F k d + z - M * z) - ↑z) / ↑u
  push_cast at this
  --> this : ∑ x ∈ range M, ↑(F x d) + ↑z ≤ ↑(∑ k ∈ range M, F k d + z - M * z) + ↑M * ↑z
  exact div_le_div_of_nonneg_right (by linarith) u.cast_nonneg

theorem Fair.signed_add {F G : Draw → ℕ} (hf : Fair K (fun d => signed z u (F d)) a) (hg : Fair L (fun d => signed z u (G d)) b)
    (h : Disjoint K L) : Fair (K ∪ L) (fun d => signed z u (F d + G d - z)) (a + b) := by
  refine (hf.add hg h).mono le_rfl (fun d => ?_) le_rfl
  --> d : Draw  ⊢ signed z u (F d) + signed z u (G d) ≤ signed z u (F d + G d - z)
  have := Nat.cast_le (α := ℝ).2 (le_tsub_add (b := F d + G d) (a := z))
  --> this : ↑(F d + G d) ≤ ↑(F d + G d - z + z)
  simp only [signed, ← add_div]
  --> ⊢ (↑(F d) - ↑z + (↑(G d) - ↑z)) / ↑u ≤ (↑(F d + G d - z) - ↑z) / ↑u
  push_cast at this
  --> this : ↑(F d) + ↑(G d) ≤ ↑(F d + G d - z) + ↑z
  exact div_le_div_of_nonneg_right (by linarith) u.cast_nonneg

end
end TT
end

section -- Audit.Mean
/-! Random numbers in `[0, 1]` whose mean is known exactly. -/

namespace TT
open Chance Finset
open scoped BigOperators

/-- `X` uses the randomness `K`, takes finitely many values in `[0, 1]`, and has mean `m`. -/
def Mean (K : Set ℕ) (X : Draw → ℝ) (m : ℝ) : Prop := ∃ (ι : Type) (_ : Fintype ι) (c w : ι → ℝ) (I : ι → Draw → ℝ),
  (∀ i, c i ∈ Set.Icc 0 1 ∧ MeanLe K (I i) (w i) ∧ ∀ d, 0 ≤ I i d) ∧ (∀ (φ : ℝ → ℝ) d, ∑ i, φ (c i) * I i d = φ (X d)) ∧
    ∀ x y, ∑ i, (x + y * c i) * w i = x + y * m

variable {K L : Set ℕ} {X : Draw → ℝ} {m x y : ℝ} {j M : ℕ}

theorem Bet.expect (X : ℕ → Draw → ℝ) {m : ℕ → ℝ} (hj : 2 * j ∈ K) (hM : 0 < M) (h : ∀ k, Bet (K \ {2 * j}) (X k) (m k)) :
    Bet K (fun d => X (Chance.randint d j M) d) (𝔼 k ∈ range M, m k) := by
  simpa [expect_eq_sum_div_card] using Bet.randint (fun k _ => h k) hj hM

namespace Mean

theorem const (h : m ∈ Set.Icc 0 1) : Mean K (fun _ => m) m :=
  ⟨Unit, inferInstance, fun _ => m, 1, 1, fun _ => ⟨h, .const zero_le_one, by simp⟩, by simp⟩

theorem randint {X : ℕ → Draw → ℝ} {m : ℕ → ℝ} (h : ∀ k < M, Mean (K \ {2 * j}) (X k) (m k)) (hj : 2 * j ∈ K) (hM : 0 < M) :
    Mean K (fun d => X (randint d j M) d) (𝔼 k ∈ range M, m k) := by
  choose ι _ c w I h e f using fun k : Fin M => h k k.2
  --> ι : Fin M → Type;  x✝ : (k : Fin M) → Fintype (ι k);  c w : (k : Fin M) → ι k → ℝ
  --> I : (k : Fin M) → ι k → Draw → ℝ
  --> h : ∀ (k : Fin M) (i : ι k), c k i ∈ Set.Icc 0 1 ∧ MeanLe (K \ {2 * j}) (I k i) (w k i) ∧ ∀ (d : Draw), 0 ≤ I k i d
  --> e : ∀ (k : Fin M) (φ : ℝ → ℝ) (d : Draw), ∑ i, φ (c k i) * I k i d = φ (X (↑k) d)
  --> f : ∀ (k : Fin M) (x y : ℝ), ∑ i, (x + y * c k i) * w k i = x + y * m ↑k
  refine ⟨Σ k, ι k, inferInstance, fun i => c _ i.2, fun i => w _ i.2 * (1 / M),
    fun i d => I _ i.2 d * if Chance.randint d j M = i.1 then 1 else 0, fun ⟨k, i⟩ => ?_, ?_⟩
  --> x✝ : (k : Fin M) × ι k;  k : Fin M;  i : ι k
  --> ⊢ (fun i => c i.fst i.snd) ⟨k, i⟩ ∈ Set.Icc 0 1 ∧ MeanLe K ((fun i d => I i.fst i.snd d * if Chance.randint d j M = ↑i.fst then 1 else 0) ⟨k, i⟩) ((fun i => w i.fst i.snd * (1 / ↑M)) ⟨k, i⟩) ∧ ∀ (d : Draw), 0 ≤ (fun i d => I i.fst i.snd d * if Chance.randint d j M = ↑i.fst then 1 else 0) ⟨k, i⟩ d
  · obtain ⟨a, b, c⟩ := h k i
    --> h : ∀ (k : Fin M) (i : ι k), c✝ k i ∈ Set.Icc 0 1 ∧ …
    --> e : ∀ (k : Fin M) (φ : ℝ → ℝ) (d : Draw), ∑ i, φ (c✝ k i) * I k i d = φ (X (↑k) d)
    --> f : ∀ (k : Fin M) (x y : ℝ), ∑ i, (x + y * c✝ k i) * w k i = x + y * m ↑k;  a : c✝ k i ∈ Set.Icc 0 1
    --> b : MeanLe (K \ {2 * j}) (I k i) (w k i);  c : ∀ (d : Draw), 0 ≤ I k i d
    --> ⊢ (fun i => c✝ i.fst i.snd) ⟨k, i⟩ ∈ Set.Icc 0 1 ∧ …
    exact ⟨a, (b.mul (.indicator k.2) Set.disjoint_sdiff_left fun _ => by positivity).mono (by grind) (fun _ => le_rfl) le_rfl,
      fun d => mul_nonneg (c d) (by positivity)⟩
  --> ⊢ (∀ (φ : ℝ → ℝ) (d : Draw), ∑ i, φ ((fun i => c i.fst i.snd) i) * (fun i d => I i.fst i.snd d * if Chance.randint d j M = ↑i.fst then 1 else 0) i d = φ (… d)) ∧ ∀ (x y : ℝ), ∑ i, (x + y * (fun i => c i.fst i.snd) i) * (fun i => w i.fst i.snd * (1 / ↑M)) i = x + y * 𝔼 k ∈ range M, m k
  simp only [Fintype.sum_sigma, ← mul_assoc, ← sum_mul, f]
  --> ⊢ (∀ (φ : ℝ → ℝ) (d : Draw), (∑ x, ∑ x_1, φ (c x x_1) * I x x_1 d * if Chance.randint d j M = ↑x then 1 else 0) = φ (X (Chance.randint d j M) d)) ∧ ∀ (x y : ℝ), (∑ x_1, (x + y * m ↑x_1)) * (1 / ↑M) = x + y * 𝔼 k ∈ range M, m k
  refine ⟨fun φ d => ?_, fun x y => ?_⟩
  --> φ : ℝ → ℝ;  d : Draw
  --> ⊢ (∑ x, ∑ x_1, φ (c x x_1) * I x x_1 d * if Chance.randint d j M = ↑x then 1 else 0) = φ (X (Chance.randint d j M) d)
  · rw [Fintype.sum_eq_single ⟨_, randint_lt d j hM⟩ fun k h => by simp [Fin.val_ne_of_ne h.symm]]
    --> ⊢ (∑ x, φ (c ⟨Chance.randint d j M, ⋯⟩ x) * I ⟨Chance.randint d j M, ⋯⟩ x d * if Chance.randint d j M = ↑⟨Chance.randint d j M, ⋯⟩ then 1 else 0) = φ (X (Chance.randint d j M) d)
    simp [e _ φ]
  --> x y : ℝ
  · simp [expect_eq_sum_div_card, sum_range, sum_add_distrib, ← mul_sum]; /-> ⊢ (↑M * x + y * ∑ i, m ↑i) * (↑M)⁻¹ = x + y * ((∑ i, m ↑i) / ↑M) -/ field_simp

theorem bind {F : ℝ → Draw → ℝ} (h : Mean L X m) (hF : ∀ c ∈ Set.Icc 0 1, MeanLe (K \ {2 * j + 1}) (F c) (x + y * c))
    (hj : 2 * j + 1 ∈ K) : MeanLe K (fun d => F (X (part d j)) d) (x + y * m) := by
  obtain ⟨ι, _, c, w, I, h, e, f⟩ := h
  --> ι : Type;  w✝ : Fintype ι;  c w : ι → ℝ;  I : ι → Draw → ℝ
  --> h : ∀ (i : ι), c i ∈ Set.Icc 0 1 ∧ MeanLe L (I i) (w i) ∧ ∀ (d : Draw), 0 ≤ I i d
  --> e : ∀ (φ : ℝ → ℝ) (d : Draw), ∑ i, φ (c i) * I i d = φ (X d)
  --> f : ∀ (x y : ℝ), ∑ i, (x + y * c i) * w i = x + y * m
  suffices ∀ s : Finset ι, MeanLe K (fun d => ∑ i ∈ s, F (c i) d * I i (part d j)) (∑ i ∈ s, (x + y * c i) * w i) from
    (this univ).mono le_rfl (fun d => (e (F · d) _).ge) (f x y).le
  --> ⊢ ∀ (s : Finset ι), MeanLe K (fun d => ∑ i ∈ s, F (c i) d * I i (part d j)) (∑ i ∈ s, (x + y * c i) * w i)
  refine cons_induction (.const le_rfl) fun i s _ ⟨G', u', n', p', m'⟩ => ?_
  --> i : ι;  s : Finset ι;  x✝¹ : i ∉ s
  --> x✝ : MeanLe K (fun d => ∑ i ∈ s, F (c i) d * I i (part d j)) (∑ i ∈ s, (x + y * c i) * w i)
  --> G' : Draw → ℝ;  u' : Uses K G';  n' : MeasureTheory.Integrable G' law
  --> p' : ∀ (d : Draw), 0 ≤ G' d ∧ (fun d => ∑ i ∈ s, F (c i) d * I i (part d j)) d ≤ G' d
  --> m' : ∫ (d : Draw), G' d ∂law ≤ ∑ i ∈ s, (x + y * c i) * w i
  --> ⊢ MeanLe K (fun d => ∑ i ∈ cons i s x✝¹, F (c i) d * I i (part d j)) (∑ i ∈ cons i s x✝¹, (x + y * c i) * w i)
  obtain ⟨a, b, c⟩ := h i
  --> h : ∀ (i : ι), c✝ i ∈ Set.Icc 0 1 ∧ MeanLe L (I i) (w i) ∧ ∀ (d : Draw), 0 ≤ I i d
  --> e : ∀ (φ : ℝ → ℝ) (d : Draw), ∑ i, φ (c✝ i) * I i d = φ (X d)
  --> f : ∀ (x y : ℝ), ∑ i, (x + y * c✝ i) * w i = x + y * m
  --> x✝ : MeanLe K (fun d => ∑ i ∈ s, F (c✝ i) d * I i (part d j)) (∑ i ∈ s, (x + y * c✝ i) * w i)
  --> p' : ∀ (d : Draw), 0 ≤ G' d ∧ (fun d => ∑ i ∈ s, F (c✝ i) d * I i (part d j)) d ≤ G' d
  --> m' : ∫ (d : Draw), G' d ∂law ≤ ∑ i ∈ s, (x + y * c✝ i) * w i;  a : c✝ i ∈ Set.Icc 0 1
  --> b : MeanLe L (I i) (w i);  c : ∀ (d : Draw), 0 ≤ I i d
  --> ⊢ MeanLe K (fun d => ∑ i ∈ cons i s x✝¹, F (c✝ i) d * I i (part d j)) (∑ i ∈ cons i s x✝¹, (x + y * c✝ i) * w i)
  obtain ⟨G, u, n, p, m⟩ := (hF _ a).mul (b.part (Set.mem_singleton _)) Set.disjoint_sdiff_left fun _ => c _
  --> f : ∀ (x y : ℝ), ∑ i, (x + y * c✝ i) * w i = x + y * m✝;  G : Draw → ℝ
  --> u : Uses (K \ {2 * j + 1} ∪ {2 * j + 1}) G;  n : MeasureTheory.Integrable G law
  --> p : ∀ (d : Draw), 0 ≤ G d ∧ (fun d => F (c✝ i) d * I i (part d j)) d ≤ G d
  --> m : ∫ (d : Draw), G d ∂law ≤ (x + y * c✝ i) * w i
  simp only [sum_cons]
  --> ⊢ MeanLe K (fun d => F (c✝ i) d * I i (part d j) + ∑ i ∈ s, F (c✝ i) d * I i (part d j)) ((x + y * c✝ i) * w i + ∑ i ∈ s, (x + y * c✝ i) * w i)
  exact ⟨_, Measurable.add (u.mono (by grind)) u', n.add n', fun d => ⟨add_nonneg (p d).1 (p' d).1, add_le_add (p d).2 (p' d).2⟩,
    (MeasureTheory.integral_add n n').trans_le (add_le_add m m')⟩

theorem mem (h : Mean K X m) : m ∈ Set.Icc 0 1 := by
  have (x y : ℝ) (e : ∀ c ∈ Set.Icc 0 1, 0 ≤ x + y * c) : 0 ≤ x + y * m :=
    let ⟨_, _, _, p, m⟩ := h.bind (j := 0) (fun c hc => .const (e c hc)) (Set.mem_univ _)
    (MeasureTheory.integral_nonneg fun d => (p d).1).trans m
  exact ⟨by linarith [this 0 1 (by grind)], by linarith [this 1 (-1) (by grind)]⟩

end Mean
end TT
end

section -- Audit.Protocol
/-! The audited guide earns, on average, exactly what the floor gives up, whatever the guide does.

A *point* is a tuple `t`, a group `g`, a router `v`, a seed `f` and a unit `u`. Both sides average its `worth`. -/

namespace Audit
open Chance Finset Numerics TT
open scoped BigOperators
noncomputable section

abbrev Tuple := ℕ × ℕ × ℕ × ℕ
abbrev Seed := ℕ → ℕ

/-- Applies `g` to the four words of a tuple. -/
scoped macro:80 g:term:80 " ◃ " t:term:81 : term => `($g ($t).1 ($t).2.1 ($t).2.2.1 ($t).2.2.2)

open Lean in
/-- Applies `g` to the fields of a seed. -/
scoped elab:80 g:term:80 " ⋆ " f:term:81 : term => do
  let n := (← getConstInfo ``GFIELDS).value!.nat?.get!
  Elab.Term.elabTerm (← `($g $(← (Array.range n).mapM fun i => `($f $(quote i)))*)) none

irreducible_def N : ℕ := 4294967296

def Lists (W : Finset Tuple) : Prop := ∀ t, t ∈ W ↔ istuple ◃ t = 1
def rev (t : Tuple) : Tuple := (t.2.2.2, t.2.2.1, t.2.1, t.1)
def cut (i : ℕ) (f : Seed) : Seed := fun j => if j < i then f j else 0
def put (i u : ℕ) (f : Seed) : Seed := fun j => if j = i then u else f j

/-- The mean over the last `n` fields. -/
def flat (G : Seed → ℝ) : ℕ → Seed → ℝ
  | 0, f => G f
  | n + 1, f => 𝔼 u ∈ range N, flat G n (put (GFIELDS - (n + 1)) u f)

variable (t : Tuple) (p g i n v u : ℕ) (f : Seed) (c : ℝ) {K : Set ℕ} {W : Finset Tuple}

theorem flat_sum {ι : Type} (s : Finset ι) (c : ι → ℝ) (G : ι → Seed → ℝ) :
    flat (fun f => ∑ i ∈ s, c i * G i f) n f = ∑ i ∈ s, c i * flat (G i) n f := by
  induction n generalizing f <;> simp [flat, expect_sum_comm, mul_expect, *]

theorem flat_expect (G : ℕ → Seed → ℝ) : flat (fun f => 𝔼 i ∈ range N, G i f) n f = 𝔼 i ∈ range N, flat (G i) n f := by
  simp only [expect_eq_sum_div_card, div_eq_inv_mul, mul_sum, flat_sum]

theorem N_pos : 0 < N := by simp [N_def]

theorem expect_cyclic (F : ℕ → ℝ) : 𝔼 k ∈ range (p / 4294967296 % 4294967296 + 1), F ((p % 4294967296 + k) % 4294967296) =
    𝔼 u ∈ range N, cyclicodds p u * F u := by
  have := N_def
  --> this : N = 4294967296
  trans (∑ u ∈ range N with incyclic p u = 1, F u) / ↑(p / 4294967296 % 4294967296 + 1)
  --> ⊢ … = (∑ u ∈ range N with incyclic p u = 1, F u) / ↑(p / 4294967296 % 4294967296 + 1)
  · rw [expect_eq_sum_div_card, card_range]
    --> ⊢ (∑ i ∈ …, F ((p % 4294967296 + i) % 4294967296)) / ↑(p / 4294967296 % 4294967296 + 1) = …
    refine congrArg (· / _) (sum_nbij' _ (fun u => (u + 4294967296 - p % 4294967296) % 4294967296) ?_ ?_ ?_ ?_ fun _ _ => rfl) <;>
      simp only [mem_filter, mem_range, incyclic, one_ne_zero.ite_eq_left_iff] <;> omega
  --> ⊢ (∑ u ∈ range N with incyclic p u = 1, F u) / ↑(p / 4294967296 % 4294967296 + 1) = 𝔼 u ∈ range N, cyclicodds p u * F u
  simp only [expect_eq_sum_div_card, card_range, ↓sum_filter, sum_div, cyclicodds, incyclic]
  --> ⊢ ∑ i ∈ range N, (if (if (i + 4294967296 - p % 4294967296) % 4294967296 ≤ p / 4294967296 % 4294967296 then 1 else 0) = 1 then F i else 0) / ↑(p / 4294967296 % 4294967296 + 1) = ∑ i ∈ range N, ↑(if (i + 4294967296 - p % 4294967296) % 4294967296 ≤ p / 4294967296 % 4294967296 then 1 else 0) * 4294967296 / ↑(p / 4294967296 % 4294967296 + 1) * F i / ↑N
  refine sum_congr rfl fun u _ => ?_
  --> u : ℕ;  x✝ : u ∈ range N
  --> ⊢ (if (if (u + 4294967296 - p % 4294967296) % 4294967296 ≤ p / 4294967296 % 4294967296 then 1 else 0) = 1 then F u else 0) / ↑(p / 4294967296 % 4294967296 + 1) = ↑(if (u + 4294967296 - p % 4294967296) % 4294967296 ≤ p / 4294967296 % 4294967296 then 1 else 0) * 4294967296 / ↑(p / 4294967296 % 4294967296 + 1) * F u / ↑N
  rw [this]; split <;> simp; /-> h✝ : (u + 4294967296 - p % 4294967296) % 4294967296 ≤ p / 4294967296 % 4294967296  ⊢ F u / (↑(p / 4294967296 % 4294967296) + 1) = 4294967296 / (↑(p / 4294967296 % 4294967296) + 1) * F u / 4294967296 -/ ring

theorem honoured_mem : honoured c ∈ Set.Icc 0 1 ∧ c * honoured c ∈ Set.Icc 0 1.5 := by
  unfold honoured; split_ifs
  --> h✝ : c < 1e-3  ⊢ 0 ∈ Set.Icc 0 1 ∧ c * 0 ∈ Set.Icc 0 1.5
  iterate 2 grind
  --> h✝¹ : ¬c < 1e-3;  h✝ : ¬c < 1.5  ⊢ 1.5 / c ∈ Set.Icc 0 1 ∧ c * (1.5 / c) ∈ Set.Icc 0 1.5
  exact ⟨⟨div_nonneg (by norm_num) (by linarith), div_le_one_of_le₀ (by linarith) (by linarith)⟩, by grind⟩

irreducible_def box : ℕ := (gbox i ◃ t) p ((gclue ◃ t) p) g ⋆ f

def odds : ℝ := ∏ i ∈ range n, cyclicodds (box t p g i (cut i f)) (f i)

def Told : Prop :=
  let x := gexplain 0 g u 0 0 0 0 0 ⋆ f
  gexplain 1 g u x 0 0 0 0 ⋆ f = t.1 ∧ gexplain 2 g u x t.1 0 0 0 ⋆ f = t.2.1 ∧ gexplain 3 g u x t.1 t.2.1 0 0 ⋆ f = t.2.2.1 ∧
    gexplain 4 g u x t.1 t.2.1 t.2.2.1 0 ⋆ f = t.2.2.2 ∧ gexplain 5 g u x ◃ t ⋆ f = p

def Routed : Prop := istuple ◃ t = 1 ∧ (groute ◃ t) v = p ∧ (isrouted ◃ t) p v = 1 ∧ (ggroup ◃ t) p ((gclue ◃ t) p) = g

open Classical in
def credit : ℝ :=
  let o := odds t p g GFIELDS f * cyclicodds (box t p g GFIELDS f) u
  if isclaimed (gclaims g ⋆ f) u = 1 ∧ Told t p g u f then o * honoured ((gdue ◃ t) u (c * o)) else 0

open Classical in
def worth : ℝ :=
  let p := (groute ◃ t) v
  if Routed t p g v then credit t p g u f (1 / cyclicodds p v) else 0

def mass : ℝ := flat (fun f => 𝔼 u ∈ range N, worth t g v u f) GFIELDS 0

irreducible_def half : ℝ := 𝔼 v ∈ range N, ∑ g ∈ range GROUPS, mass t g v

/-! ### The floor -/

theorem mean_replay (hi : n + i = GFIELDS) (hf : cut i f = f) (hK : Set.Ioi (2 * i) ⊆ K) :
    ∃ m, Mean K (fun d => (replay n d ◃ t) p ((gclue ◃ t) p) g (c * odds t p g i f) ⋆ f) m ∧
      odds t p g i f * m = flat (fun f => 𝔼 u ∈ range N, credit t p g u f c) n f := by
  have step {i f K} {X : ℕ → Draw → ℝ} {G : ℕ → ℝ} (hK : Set.Ioi (2 * i) ⊆ K)
      (h : ∀ u, ∃ m, Mean (K \ {2 * (i + 1)}) (X u) m ∧ odds t p g i f * cyclicodds (box t p g i f) u * m = G u) :
      ∃ m, Mean K (fun d => X (cyclic d (i + 1) (box t p g i f)) d) m ∧ odds t p g i f * m = 𝔼 u ∈ range N, G u := by
    choose m h e using h
    --> m : ℕ → ℝ;  h : ∀ (u : ℕ), Mean (K \ {2 * (i + 1)}) (X u) (m u)
    --> e : ∀ (u : ℕ), odds t p g i f * cyclicodds (box t p g i f) u * m u = G u
    refine ⟨_, Mean.randint (fun k _ => h ((box t p g i f % 4294967296 + k) % 4294967296)) (hK (by simp)) (Nat.add_one_pos _), ?_⟩
    --> ⊢ odds t p g i f * 𝔼 k ∈ range (box t p g i f / 4294967296 % 4294967296 + 1), m ((box t p g i f % 4294967296 + k) % 4294967296) = 𝔼 u ∈ range N, G u
    simp only [expect_cyclic _ m, mul_expect, ← mul_assoc, e]
  induction n generalizing i f K <;> unfold replay <;>
    simp only [Nat.sub_eq_of_eq_add' hi.symm, ← box_def, ↓reduceIte, Nat.add_one_ne_zero, Nat.add_sub_cancel, flat, mul_assoc c]
  --> hi : 0 + i = GFIELDS  ⊢ (long)
  case zero =>
    obtain rfl := i.zero_add ▸ hi
    --> hi : 0 + GFIELDS = GFIELDS;  hf : cut GFIELDS f = f;  hK : Set.Ioi (2 * GFIELDS) ⊆ K  ⊢ (long)
    refine step (X := fun u _ => if isclaimed (gclaims g ⋆ f) u = 1 then
      (confirmed ◃ t) p g u (c * (odds t p g GFIELDS f * cyclicodds (box t p g GFIELDS f) u)) ⋆ f else 0) hK fun u => ⟨_, .const ?_, ?_⟩
    --> u : ℕ
    --> ⊢ (if isclaimed (gclaims g (f 0) (f 1) (f 2) (f 3) (f 4) (f 5) (f 6) (f 7) (f 8) (f 9) (f 10) (f 11) (f 12) (f 13)) u = 1 then confirmed t.1 t.2.1 t.2.2.1 t.2.2.2 p g u (c * (odds t p g GFIELDS f * cyclicodds (box t p g GFIELDS f) u)) (f 0) (f 1) (f 2) (f 3) (f 4) (f 5) (f 6) (f 7) (f 8) (f 9) (f 10) (f 11) (f 12) (f 13) else 0) ∈ Set.Icc 0 1
    · simp only [confirmed]; split_ifs <;> first | exact (honoured_mem _).1 | simp
    --> u : ℕ
    --> ⊢ (odds t p g GFIELDS f * cyclicodds (box t p g GFIELDS f) u * if isclaimed (gclaims g (f 0) (f 1) (f 2) (f 3) (f 4) (f 5) (f 6) (f 7) (f 8) (f 9) (f 10) (f 11) (f 12) (f 13)) u = 1 then confirmed t.1 t.2.1 t.2.2.1 t.2.2.2 p g u (c * (odds t p g GFIELDS f * cyclicodds (box t p g GFIELDS f) u)) (f 0) (f 1) (f 2) (f 3) (f 4) (f 5) (f 6) (f 7) (f 8) (f 9) (f 10) (f 11) (f 12) (f 13) else 0) = credit t p g u f c
    · simp only [confirmed, credit, Told, ← ite_and, mul_ite, mul_zero]; congr
  --> a✝ : ∀ (i : ℕ) (f : Seed) {K : Set ℕ}, n✝ + i = GFIELDS → cut i f = f → Set.Ioi (2 * i) ⊆ K → ∃ m, Mean K (fun d => replay n✝ d t.1 t.2.1 t.2.2.1 t.2.2.2 p (gclue t.1 t.2.1 t.2.2.1 t.2.2.2 p) g (c * odds t p g i f) (f 0) (f 1) (f 2) (f 3) (f 4) (f 5) (f 6) (f 7) (f 8) (f 9) (f 10) (f 11) (f 12) (f 13)) m ∧ odds t p g i f * m = flat (fun f => 𝔼 u ∈ range N, credit t p g u f c) n✝ f
  --> hi : n✝ + 1 + i = GFIELDS  ⊢ (long)
  case succ n ih =>
    --> ih : ∀ (i : ℕ) (f : Seed) {K : Set ℕ}, n + i = GFIELDS → cut i f = f → Set.Ioi (2 * i) ⊆ K → ∃ m, Mean K (fun d => replay n d t.1 t.2.1 t.2.2.1 t.2.2.2 p (gclue t.1 t.2.1 t.2.2.1 t.2.2.2 p) g (c * odds t p g i f) (f 0) (f 1) (f 2) (f 3) (f 4) (f 5) (f 6) (f 7) (f 8) (f 9) (f 10) (f 11) (f 12) (f 13)) m ∧ odds t p g i f * m = flat (fun f => 𝔼 u ∈ range N, credit t p g u f c) n f
    --> hi : n + 1 + i = GFIELDS  ⊢ (long)
    refine step (X := fun u d => (replay n d ◃ t) p ((gclue ◃ t) p) g (c * (odds t p g i f * cyclicodds (box t p g i f) u)) ⋆ put i u f) hK fun u => ?_
    --> u : ℕ  ⊢ (long)
    have (j) (h : j ≤ i) : cut j (put i u f) = cut j f := by ext; /-> ⊢ cut j (put i u f) x✝ = cut j f x✝ -/ grind [cut, put]
    suffices _ = odds t p g (i + 1) (put i u f) by
      --> this : ?m.543 = odds t p g (i + 1) (put i u f)  ⊢ (long)
      rw [show odds t p g i f * _ = _ from this]
      --> this : odds t p g i f * cyclicodds (box t p g i f) u = odds t p g (i + 1) (put i u f)
      --> ⊢ ∃ m, Mean (K \ {2 * (i + 1)}) (fun d => replay n d t.1 t.2.1 t.2.2.1 t.2.2.2 p (gclue t.1 t.2.1 t.2.2.1 t.2.2.2 p) g (c * odds t p g (i + 1) (put i u f)) (put i u f 0) (put i u f 1) (put i u f 2) (put i u f 3) (put i u f 4) (put i u f 5) (put i u f 6) (put i u f 7) (put i u f 8) (put i u f 9) (put i u f 10) (put i u f 11) (put i u f 12) (put i u f 13)) m ∧ odds t p g (i + 1) (put i u f) * m = flat … n (put i u f)
      exact ih _ _ (by omega) (by rw [← hf]; ext; grind [cut, put]) fun _ => by grind
    --> ⊢ odds t p g i f * cyclicodds (box t p g i f) u = odds t p g (i + 1) (put i u f)
    rw [odds, odds, prod_range_succ, this i le_rfl, hf, put, if_pos rfl]
    --> ⊢ (∏ i ∈ range i, cyclicodds (box t p g i (cut i f)) (f i)) * cyclicodds (box t p g i f) u = (∏ x ∈ range i, cyclicodds (box t p g x (cut x (put i u f))) (put i u f x)) * cyclicodds (box t p g i f) u
    exact congrArg (· * _) (prod_congr rfl fun j h => by rw [this j (mem_range_le h), put, if_neg (mem_range.1 h).ne])

theorem mass_zero (h : ¬ Routed t ((groute ◃ t) v) g v) : mass t g v = 0 := by
  simpa [mass, worth, h] using flat_sum (ι := ℕ) GFIELDS 0 ∅ 0 0

theorem mean_coverfrom : Mean (Set.univ \ {2 * 0}) (fun d => (coverfrom d ◃ t) v) (∑ g ∈ range GROUPS, mass t g v) := by
  obtain ⟨g, hg⟩ := exists_eq' (a' := (ggroup ◃ t) ((groute ◃ t) v) ((gclue ◃ t) ((groute ◃ t) v)))
  --> g : ℕ
  --> hg : ggroup t.1 t.2.1 t.2.2.1 t.2.2.2 (groute t.1 t.2.1 t.2.2.1 t.2.2.2 v) (gclue t.1 t.2.1 t.2.2.1 t.2.2.2 (groute t.1 t.2.1 t.2.2.1 t.2.2.2 v)) = g
  rw [sum_eq_ite g fun _ _ h => mass_zero _ _ _ fun e => h (e.2.2.2.symm.trans hg)]
  --> ⊢ Mean (Set.univ \ {2 * 0}) … (if g ∈ range GROUPS then mass t g v else 0)
  simp only [coverfrom, retraced, hg, mem_range]
  split_ifs with h
  --> h : isrouted t.1 t.2.1 t.2.2.1 t.2.2.2 (groute t.1 t.2.1 t.2.2.1 t.2.2.2 v) v = 1 ∧ istuple t.1 t.2.1 t.2.2.1 t.2.2.2 = 1
  --> h✝ : g < GROUPS
  --> ⊢ Mean (Set.univ \ {2 * 0}) (fun d => replay GFIELDS d t.1 t.2.1 t.2.2.1 t.2.2.2 (groute t.1 t.2.1 t.2.2.1 t.2.2.2 v) (gclue t.1 t.2.1 t.2.2.1 t.2.2.2 (groute t.1 t.2.1 t.2.2.1 t.2.2.2 v)) g (1 / cyclicodds (groute t.1 t.2.1 t.2.2.1 t.2.2.2 v) v) 0 0 0 0 0 0 0 0 0 0 0 0 0 0) (mass t g v)
  · obtain ⟨m, a, b⟩ := mean_replay (K := Set.univ \ {2 * 0}) t ((groute ◃ t) v) g 0 GFIELDS 0 (1 / cyclicodds ((groute ◃ t) v) v) rfl
      (funext fun _ => ite_self _) fun _ => by grind
    --> m : ℝ
    --> a : Mean (Set.univ \ {2 * 0}) (fun d => replay GFIELDS d t.1 t.2.1 t.2.2.1 t.2.2.2 (groute t.1 t.2.1 t.2.2.1 t.2.2.2 v) (gclue t.1 t.2.1 t.2.2.1 t.2.2.2 (groute t.1 t.2.1 t.2.2.1 t.2.2.2 v)) g (1 / cyclicodds (groute t.1 t.2.1 t.2.2.1 t.2.2.2 v) v * odds t (groute t.1 t.2.1 t.2.2.1 t.2.2.2 v) g 0 0) (0 0) (0 1) (0 2) (0 3) (0 4) (0 5) (0 6) (0 7) (0 8) (0 9) (0 10) (0 11) (0 12) (0 13)) m
    --> b : odds t (groute t.1 t.2.1 t.2.2.1 t.2.2.2 v) g 0 0 * m = flat (fun f => 𝔼 u ∈ range N, credit t (groute t.1 t.2.1 t.2.2.1 t.2.2.2 v) g u f (1 / cyclicodds (groute t.1 t.2.1 t.2.2.1 t.2.2.2 v) v)) GFIELDS 0
    simp only [odds, prod_range_zero, mul_one, one_mul, Pi.zero_apply] at a b
    --> a : Mean (Set.univ \ {2 * 0}) (fun d => replay GFIELDS d t.1 t.2.1 t.2.2.1 t.2.2.2 … … g (1 / …) 0 0 0 0 0 0 0 0 0 0 0 0 0 0) m
    --> b : m = flat (fun f => 𝔼 u ∈ range N, credit t (groute t.1 t.2.1 t.2.2.1 t.2.2.2 v) g u f (1 / cyclicodds (groute t.1 t.2.1 t.2.2.1 t.2.2.2 v) v)) GFIELDS 0
    simpa only [mass, worth, if_pos (show Routed t _ g v from ⟨h.2, rfl, h.1, hg⟩), b] using a
  --> h : isrouted t.1 t.2.1 t.2.2.1 t.2.2.2 (groute t.1 t.2.1 t.2.2.1 t.2.2.2 v) v = 1 ∧ istuple t.1 t.2.1 t.2.2.1 t.2.2.2 = 1
  --> h✝ : ¬g < GROUPS  ⊢ Mean (Set.univ \ {2 * 0}) (fun d => 0) 0
  all_goals (try rw [mass_zero _ _ _ fun e => h ⟨e.2.2.1, e.1⟩]); exact .const (by simp)

theorem mean_cover : Mean Set.univ (fun d => cover d ◃ t) (half t + half (rev t)) := by
  have (F : ℕ → ℝ) : 𝔼 v ∈ range N, F v = 𝔼 v ∈ range N, F (N - 1 - v) := by simp only [expect_eq_sum_div_card, sum_range_reflect]
  rw [half_def (rev t), this, half_def, ← expect_add_distrib, show N - 1 = 4294967295 by rw [N_def]]
  --> ⊢ Mean Set.univ … (𝔼 i ∈ range N, (∑ g ∈ range GROUPS, mass t g i + ∑ g ∈ range GROUPS, mass (rev t) g (4294967295 - i)))
  simp only [cover, ← N_def]
  --> ⊢ Mean Set.univ (fun d => coverfrom d t.1 t.2.1 t.2.2.1 t.2.2.2 (randint d 0 N) + coverfrom d t.2.2.2 t.2.2.1 t.2.1 t.1 (4294967295 - randint d 0 N)) …
  refine .randint (X := fun v d => (coverfrom d ◃ t) v + (coverfrom d ◃ rev t) (4294967295 - v)) (fun v hv => ?_) trivial N_pos
  --> v : ℕ;  hv : v < N
  --> ⊢ Mean (Set.univ \ {2 * 0}) (fun d => coverfrom d t.1 t.2.1 t.2.2.1 t.2.2.2 v + coverfrom d (rev t).1 (rev t).2.1 (rev t).2.2.1 (rev t).2.2.2 (4294967295 - v)) (∑ g ∈ range GROUPS, mass t g v + ∑ g ∈ range GROUPS, mass (rev t) g (4294967295 - v))
  have idle (t : Tuple) (v) (h : (isrouted ◃ t) ((groute ◃ t) v) v ≠ 1) : (∀ d, (coverfrom d ◃ t) v = 0) ∧ ∀ g, mass t g v = 0 :=
    ⟨fun _ => if_neg (h ·.1), fun _ => mass_zero _ _ _ (h ·.2.2.1)⟩
  by_cases h : (isrouted ◃ t) ((groute ◃ t) v) v = 1
  --> h : isrouted t.1 t.2.1 t.2.2.1 t.2.2.2 (groute t.1 t.2.1 t.2.2.1 t.2.2.2 v) v = 1
  · simp only [idle (rev t) (4294967295 - v) fun e =>
      zero_ne_one ((one_ne_zero.ite_eq_left_iff.1 h).2.symm.trans (one_ne_zero.ite_eq_left_iff.1 e).1), sum_const_zero, add_zero, mean_coverfrom]
  --> h : ¬isrouted t.1 t.2.1 t.2.2.1 t.2.2.2 (groute t.1 t.2.1 t.2.2.1 t.2.2.2 v) v = 1
  · simp only [idle t v h, sum_const_zero, zero_add, mean_coverfrom]

/-! ### The guide -/

def toll : ℝ := gloss n / 4294967296 - 1

theorem bet_toll (h : n < 8589934592) (e : c ≤ n / 4294967296 - 1) : Bet K (fun _ => toll n) c := by
  refine .const e (by rify at h; linarith) fun _ => ?_
  --> x✝ : Draw  ⊢ loss (↑n / 4294967296 - 1) ≤ toll n
  have p : 0 < 2 * (4294967296 - (n - 4294967296)) := by omega
  have a : (Numerics.dist n 4294967296 : ℝ) * Numerics.dist n 4294967296 = (n - 4294967296) ^ 2 := by
    rw [Numerics.dist]; /-> ⊢ ↑(if 4294967296 < n then n - 4294967296 else 4294967296 - n) * ↑(if 4294967296 < n then n - 4294967296 else 4294967296 - n) = (↑n - 4294967296) ^ 2 -/ split <;> rw [Nat.cast_sub (by omega)] <;> ring
  have b : (2 * (4294967296 - (n - 4294967296)) : ℕ) = (2 * (4294967296 - max (n - 4294967296 : ℤ) 0)) := by omega
  have := Nat.lt_floor_add_one ((Numerics.dist n 4294967296 * Numerics.dist n 4294967296 : ℕ) / (2 * (4294967296 - (n - 4294967296)) : ℕ) : ℝ)
  --> this : ↑(Numerics.dist n 4294967296 * Numerics.dist n 4294967296) / ↑(2 * (4294967296 - (n - 4294967296))) < ↑⌊↑(Numerics.dist n 4294967296 * Numerics.dist n 4294967296) / ↑(2 * (4294967296 - (n - 4294967296)))⌋₊ + 1
  rw [Nat.floor_div_eq_div] at this
  --> this : … < ↑(Numerics.dist n 4294967296 * Numerics.dist n 4294967296 / …) + 1
  rw [toll, gloss, loss, show max (n / 4294967296 - 1 : ℝ) 0 = max (n - 4294967296 : ℝ) 0 / 4294967296 by grind]
  --> ⊢ ↑n / 4294967296 - 1 + (↑n / 4294967296 - 1) ^ 2 / (2 * (1 - max (↑n - 4294967296) 0 / 4294967296)) ≤ ↑(n + 1 + Numerics.dist n 4294967296 * Numerics.dist n 4294967296 / (2 * (4294967296 - (n - 4294967296)))) / 4294967296 - 1
  generalize 2 * (4294967296 - (n - 4294967296)) = k at *
  --> k : ℕ;  p : 0 < k;  b : ↑k = 2 * (4294967296 - max (↑n - 4294967296) 0);  this : … / ↑k < ↑(… / k) + 1
  --> ⊢ … ≤ ↑(n + 1 + … / k) / 4294967296 - 1
  rify at b p
  --> p : 0 < ↑k
  rw [show 2 * (1 - max (n - 4294967296 : ℝ) 0 / 4294967296) = k / 4294967296 by linarith]
  --> ⊢ ↑n / 4294967296 - 1 + (↑n / 4294967296 - 1) ^ 2 / (↑k / 4294967296) ≤ …
  push_cast [a] at this ⊢
  --> this : (↑n - 4294967296) ^ 2 / ↑k < ↑(Numerics.dist n 4294967296 * Numerics.dist n 4294967296 / k) + 1
  --> ⊢ … ≤ (↑n + 1 + ↑(… / k)) / 4294967296 - 1
  linear_combination this / 4294967296

theorem gaudit_eq (hW : Lists W) (h : isclaimed (gclaims g ⋆ f) u = 1) : ∃ (p : ℕ) (Z : ℕ → ℝ),
    (∀ d, gaudit d g u ⋆ f = Z (cyclic d (GFIELDS + 1) p)) ∧ ∀ v, Z v ∈ Set.Icc 0 1.5 ∧
      ∑ t ∈ W, 2 * STAKE * tupleterm ◃ t * worth t g v u f = cyclicodds p v * ((-1) ^ (u / 2147483648) * Z v) := by
  classical
  obtain ⟨t, p, told⟩ : ∃ t p, Told t p g u f := by simp only [Told, Prod.exists]; exact ⟨_, _, _, _, _, rfl, rfl, rfl, rfl, rfl⟩
  have only (s q) (e : Told s q g u f) : s = t ∧ q = p := by simp only [Told] at told e; grind
  let x (v) := (gdue ◃ t) u (1 / cyclicodds p v * (odds t p g GFIELDS f * cyclicodds (box t p g GFIELDS f) u))
  refine ⟨p, fun v => if Routed t p g v then x v * honoured (x v) else 0, fun d => ?_, fun v => ⟨?_, ?_⟩⟩
  --> d : Draw
  --> ⊢ … = (fun v => if Routed t p g v then x v * honoured (x v) else 0) (cyclic d (GFIELDS + 1) p)
  · have : ∏ i ∈ range (GFIELDS + 1), cyclicodds (box t p g i (cut i f)) (gfield i u ⋆ f) = odds t p g GFIELDS f * cyclicodds (box t p g GFIELDS f) u := by
      rw [prod_range_succ, box_def, box_def]
      refine congrArg (· * _) (prod_congr rfl fun i h => congrArg _ ?_)
      --> i : ℕ;  h : i ∈ range GFIELDS
      --> ⊢ gfield i u (f 0) (f 1) (f 2) (f 3) (f 4) (f 5) (f 6) (f 7) (f 8) (f 9) (f 10) (f 11) (f 12) (f 13) = f i
      rw [mem_range, GFIELDS] at h
      --> h : i < 14
      interval_cases i <;> rfl
    simp only [Told] at told
    simp only [x, ← this]
    simp only [gaudit, gpaid, told, box_def, cut, Routed, ← ite_and, and_assoc]
  --> v : ℕ  ⊢ (fun v => if Routed t p g v then x v * honoured (x v) else 0) v ∈ Set.Icc 0 1.5
  · dsimp only; split
    --> h✝ : Routed t p g v  ⊢ x v * honoured (x v) ∈ Set.Icc 0 1.5
    exacts [(honoured_mem _).2, by norm_num]
  --> v : ℕ
  --> ⊢ … = cyclicodds p v * ((-1) ^ (u / 2147483648) * (fun v => if Routed t p g v then x v * honoured (x v) else 0) v)
  have zero (s) (e : ¬ (s = t ∧ Routed t p g v)) : worth s g v u f = 0 :=
    ite_eq_right_iff.2 fun r => if_neg fun c => by obtain ⟨rfl, rfl⟩ := only _ _ c.2; exact e ⟨rfl, r⟩
  by_cases r : Routed t p g v
  swap; /-> r : ¬Routed t p g v -/ simp [zero, r]
  --> r : Routed t p g v
  have : cyclicodds p v ≠ 0 := by rw [cyclicodds, (one_ne_zero.ite_eq_left_iff.1 r.2.2.1).1]; /-> ⊢ ↑1 * 4294967296 / ↑(p / 4294967296 % 4294967296 + 1) ≠ 0 -/ positivity
  rw [sum_eq_single_of_mem t ((hW t).2 r.1) (by simp +contextual [zero])]
  --> ⊢ 2 * STAKE * tupleterm t.1 t.2.1 t.2.2.1 t.2.2.2 * worth t g v u f = cyclicodds p v * ((-1) ^ (u / 2147483648) * (fun v => if Routed t p g v then x v * honoured (x v) else 0) v)
  simp only [worth, credit, r.2.1, r, h, told, and_self, ↓reduceIte, x]
  generalize honoured _ = y
  --> y : ℝ
  --> ⊢ … * (odds t p g GFIELDS f * cyclicodds (box t p g GFIELDS f) u * y) = cyclicodds p v * ((-1) ^ (u / 2147483648) * (gdue t.1 t.2.1 t.2.2.1 t.2.2.2 u (1 / cyclicodds p v * (odds t p g GFIELDS f * cyclicodds (box t p g GFIELDS f) u)) * y))
  rw [gdue]; field_simp; /-> ⊢ STAKE * tupleterm t.1 t.2.1 t.2.2.1 t.2.2.2 * odds t p g GFIELDS f * cyclicodds (box t p g GFIELDS f) u * y = STAKE * tupleterm t.1 t.2.1 t.2.2.1 t.2.2.2 * odds t p g GFIELDS f * cyclicodds (box t p g GFIELDS f) u * y * ((-1) ^ (u / 2147483648)) ^ 2 -/ simp [pow_right_comm _ _ 2]

theorem claimed {m : ℕ} (hp : gclipped n 0 = p) (hm : gclipped n 1 = m) :
    Set.BijOn (gunit p) (range (p + m)) ({u ∈ range N | isclaimed n u = 1} : Finset ℕ) ∧ ∑ x ∈ range (p + m), (-1 : ℝ) ^ (gunit p x / 2147483648) = p - m := by
  have a : p ≤ 2147483647 := hp.ge.trans (min_le_right ..)
  have b : m ≤ 2147483647 := hm.ge.trans (min_le_right ..)
  have key (k : ℕ) : k < N ∧ isclaimed n k = 1 ↔ k < p ∨ 2147483648 ≤ k ∧ k < 2147483648 + m := by
    rw [isclaimed, one_ne_zero.ite_eq_left_iff, N_def]
    --> ⊢ k < 4294967296 ∧ k % 2147483648 < gclipped n (k / 2147483648) ↔ k < p ∨ 2147483648 ≤ k ∧ k < 2147483648 + m
    obtain h | h | h : k / 2147483648 = 0 ∨ k / 2147483648 = 1 ∨ 4294967296 ≤ k := by omega
    all_goals (try rw [h]); omega
  constructor
  --> ⊢ Set.BijOn (gunit p) ↑(range (p + m)) ↑({u ∈ range N | isclaimed n u = 1})
  · refine ⟨fun x => ?_, fun x _ y _ => ?_, fun k => Exists.intro (if k < p then k else p + k % 2147483648) ∘ ?_⟩ <;>
      simp only [mem_coe, mem_filter, mem_range, key, gunit] <;> split_ifs <;> omega
  --> ⊢ ∑ x ∈ range (p + m), (-1) ^ (gunit p x / 2147483648) = ↑p - ↑m
  rw [sum_range_add, sum_eq_card_nsmul (b := (-1) ^ 0), sum_eq_card_nsmul (b := (-1) ^ 1)]
  --> ⊢ #(range p) • (-1) ^ 0 + #(range m) • (-1) ^ 1 = ↑p - ↑m
  · simp [sub_eq_add_neg]
  --> ⊢ ∀ a ∈ range m, (-1) ^ (gunit p (p + a) / 2147483648) = (-1) ^ 1
  all_goals refine fun x h => congrArg _ ?_; rw [mem_range] at h; rw [gunit]; split <;> omega

theorem bet_gscore (hW : Lists W) :
    Bet (.Ici (2 * GFIELDS)) (fun d => toll (gscore d g ⋆ f)) (∑ t ∈ W, 2 * STAKE * tupleterm ◃ t * 𝔼 v ∈ range N, 𝔼 u ∈ range N, worth t g v u f) := by
  let F (u) := 𝔼 v ∈ range N, ∑ t ∈ W, 2 * STAKE * tupleterm ◃ t * worth t g v u f
  obtain ⟨y, hy⟩ := exists_eq' (a' := gclaims g ⋆ f)
  --> y : ℕ
  --> hy : gclaims g (f 0) (f 1) (f 2) (f 3) (f 4) (f 5) (f 6) (f 7) (f 8) (f 9) (f 10) (f 11) (f 12) (f 13) = y
  obtain ⟨a, ha⟩ := exists_eq' (a' := gclipped y 0)
  --> a : ℕ;  ha : gclipped y 0 = a
  obtain ⟨b, hb⟩ := exists_eq' (a' := gclipped y 1)
  --> b : ℕ;  hb : gclipped y 1 = b
  obtain ⟨w, hw, lo, hi⟩ : ∃ w, gspan a b = w ∧ a + b < w ∧ w + a < 4294967296 + b := by
    have : a ≤ 2147483647 := ha.ge.trans (min_le_right ..)
    exact ⟨_, rfl, by rw [gspan, GSPAN]; /-> ⊢ a + b < b + max (a + 1) (3435973836 - a) ∧ b + max (a + 1) (3435973836 - a) + a < 4294967296 + b -/ omega⟩
  obtain ⟨bij, signs⟩ := claimed _ _ ha hb
  --> bij : Set.BijOn (gunit a) ↑(range (a + b)) ↑({u ∈ range N | isclaimed y u = 1})
  --> signs : ∑ x ∈ range (a + b), (-1) ^ (gunit a x / 2147483648) = ↑a - ↑b
  have pos : 0 < w := by omega
  let S (z : ℝ) := (a - b + w * z) / 4294967296
  have : 𝔼 u ∈ range N, F u = 𝔼 x ∈ range w, S (if x ∈ range (a + b) then F (gunit a x) - (-1) ^ (gunit a x / 2147483648) else 0) := by
    simp only [S, expect_eq_sum_div_card, ← sum_div, sum_add_distrib, ← mul_sum, sum_const, card_range]
    --> ⊢ (∑ u ∈ range N, F u) / ↑N = (w • (↑a - ↑b) + ↑w * ∑ i ∈ range w, if i ∈ range (a + b) then F (gunit a i) - (-1) ^ (gunit a i / 2147483648) else 0) / 4294967296 / ↑w
    rw [sum_ite_mem, range_inter_range, min_eq_right lo.le, sum_sub_distrib, signs, sum_nbij (g := F) _ bij.1 bij.2.1 bij.2.2 fun _ _ => rfl,
      sum_filter_of_ne fun u _ => not_imp_comm.1 fun h => by simp [F, worth, credit, hy, h]]
    --> ⊢ (∑ u ∈ range N, F u) / ↑N = (w • (↑a - ↑b) + ↑w * (∑ x ∈ range N, F x - (↑a - ↑b))) / 4294967296 / ↑w
    generalize Finset.sum (M := ℝ) (range N) _ = s
    --> s : ℝ  ⊢ s / ↑N = (w • (↑a - ↑b) + ↑w * (s - (↑a - ↑b))) / 4294967296 / ↑w
    rw [N_def, nsmul_eq_mul]; field_simp; push_cast; /-> ⊢ s * 4294967296 = 4294967296 * (↑a - ↑b + (s - (↑a - ↑b))) -/ ring
  simp only [mul_expect, ← expect_sum_comm, gscore, hy, ha, hb, hw]
  rw [expect_comm, this]
  let X (x) (z : ℝ) := toll (max (4294967296 + a + (if x < a + b then ground w (w * (1 + (-1) ^ (gunit a x / 2147483648) * (z - 1))) else w) - (b + w)) 1)
  refine .expect (fun x d => X x (gaudit d g (gunit a x) ⋆ f)) (by simp) pos fun x => ?_
  --> x : ℕ
  --> ⊢ Bet (Set.Ici (2 * GFIELDS) \ {2 * GFIELDS}) (fun d => X x (gaudit d g (gunit a x) (f 0) (f 1) (f 2) (f 3) (f 4) (f 5) (f 6) (f 7) (f 8) (f 9) (f 10) (f 11) (f 12) (f 13))) (S (if x ∈ range (a + b) then F (gunit a x) - (-1) ^ (gunit a x / 2147483648) else 0))
  have leaf {K} (n : ℕ) {z : ℝ} (h : n ≤ 2 * w) (e : w * (1 + z) ≤ n) : Bet K (fun _ => toll (max (4294967296 + a + n - (b + w)) 1)) (S z) := by
    generalize hk : max (4294967296 + a + n - (b + w)) 1 = k
    --> k : ℕ;  hk : max (4294967296 + a + n - (b + w)) 1 = k  ⊢ Bet K (fun x => toll k) (S z)
    have : 4294967296 + a + n ≤ k + b + w := by omega
    exact bet_toll _ _ (by omega) (by rify at this; unfold S; /-> this : 4294967296 + ↑a + ↑n ≤ ↑k + ↑b + ↑w  ⊢ (↑a - ↑b + ↑w * z) / 4294967296 ≤ ↑k / 4294967296 - 1 -/ linarith)
  --> leaf : ∀ {K : Set ℕ} (n : ℕ) {z : ℝ}, n ≤ 2 * w → ↑w * (1 + z) ≤ ↑n → Bet K (fun x => toll (max (4294967296 + a + n - (b + w)) 1)) (S z)
  by_cases h : x < a + b
  swap; /-> h : ¬x < a + b -/ simpa only [X, mem_range, if_neg h] using leaf w (z := 0) (by omega) (by simp)
  --> h : x < a + b
  obtain ⟨p, Z, e, hZ⟩ := gaudit_eq g (gunit a x) f hW (hy ▸ (mem_filter.1 (bij.1 (mem_range.2 h))).2)
  --> p : ℕ;  Z : ℕ → ℝ
  --> e : ∀ (d : Draw), gaudit d g (gunit a x) (f 0) (f 1) (f 2) (f 3) (f 4) (f 5) (f 6) (f 7) (f 8) (f 9) (f 10) (f 11) (f 12) (f 13) = Z (cyclic d (GFIELDS + 1) p)
  --> hZ : ∀ (v : ℕ), Z v ∈ Set.Icc 0 1.5 ∧ ∑ t ∈ W, 2 * STAKE * tupleterm t.1 t.2.1 t.2.2.1 t.2.2.2 * worth t g v (gunit a x) f = cyclicodds p v * ((-1) ^ (gunit a x / 2147483648) * Z v)
  have (s : ℝ) (e : (-1) ^ (gunit a x / 2147483648) = s) : S (F (gunit a x) - s) =
      𝔼 k ∈ range (p / 4294967296 % 4294967296 + 1), S (s * (Z ((p % 4294967296 + k) % 4294967296) - 1)) := by
    simp only [S, mul_sub_one, expect_add_distrib, ← expect_div, ← mul_expect _ _ (w : ℝ), expect_sub_distrib, expect_const nonempty_range_add_one, F, hZ, e]
    --> ⊢ (↑a - ↑b + ↑w * (𝔼 i ∈ range N, cyclicodds p i * (s * Z i) - s)) / 4294967296 = (↑a - ↑b + ↑w * (𝔼 i ∈ …, s * Z ((p % 4294967296 + i) % 4294967296) - s)) / 4294967296
    rw [← expect_cyclic]
  simp only [e, mem_range, if_pos h, this _ rfl]
  --> ⊢ Bet … (fun d => X x (Z (cyclic d (GFIELDS + 1) p))) (𝔼 k ∈ range (p / 4294967296 % 4294967296 + 1), S ((-1) ^ (gunit a x / 2147483648) * (Z ((p % 4294967296 + k) % 4294967296) - 1)))
  refine Bet.expect (fun k _ => X x (Z ((p % 4294967296 + k) % 4294967296))) (by simp) (by simp) fun k => ?_
  --> k : ℕ  ⊢ Bet (… \ {2 * (GFIELDS + 1)}) (fun x_1 => X x (Z ((p % 4294967296 + k) % 4294967296))) (S …)
  generalize (p % 4294967296 + k) % 4294967296 = v
  --> v : ℕ  ⊢ Bet … (fun x_1 => X x (Z v)) (S ((-1) ^ (gunit a x / 2147483648) * (Z v - 1)))
  have (x : ℝ) : ground w x ≤ 2 * w ∧ (x ≤ 2 * w → x ≤ ground w x) := by rw [ground]; /-> ⊢ (if x ≤ ↑(roundup x) then min (roundup x) (2 * w) else 2 * w) ≤ 2 * w ∧ (x ≤ 2 * ↑w → x ≤ ↑(if x ≤ ↑(roundup x) then min (roundup x) (2 * w) else 2 * w)) -/ split <;> simp [‹_›]
  simp only [X, if_pos h]
  --> ⊢ Bet … (fun x_1 => toll (max (4294967296 + a + ground w (↑w * (1 + (-1) ^ (gunit a x / 2147483648) * (Z v - 1))) - (b + w)) 1)) …
  refine leaf _ (this _).1 ((this _).2 ?_)
  --> ⊢ ↑w * (1 + (-1) ^ (gunit a x / 2147483648) * (Z v - 1)) ≤ 2 * ↑w
  rw [mul_comm]; gcongr
  --> ⊢ 1 + (-1) ^ (gunit a x / 2147483648) * (Z v - 1) ≤ 2
  obtain e | e := neg_one_pow_eq_or ℝ (gunit a x / 2147483648) <;> rw [e] <;> linarith [(hZ v).1.1, (hZ v).1.2]

theorem bet_flat {X : Seed → Draw → ℝ} {G : Seed → ℝ} (h : ∀ f, Bet (.Ici (2 * GFIELDS)) (X f) (G f)) (hi : n + i = GFIELDS) :
    Bet (.Ici (2 * i)) (fun d => X (fun j => if i ≤ j ∧ j < GFIELDS then randint d j N else f j) d) (flat G n f) := by
  induction n generalizing i f with
  --> hi : 0 + i = GFIELDS  ⊢ Bet (Set.Ici (2 * i)) … (flat G 0 f)
  | zero => simpa only [flat, ← i.zero_add ▸ hi, ← not_le, and_not_self, ↓reduceIte] using h f
  | succ n ih =>
    --> ih : ∀ (i : ℕ) (f : Seed), n + i = GFIELDS → Bet (Set.Ici (2 * i)) (fun d => X (fun j => if i ≤ j ∧ j < GFIELDS then randint d j N else f j) d) (flat G n f)
    --> hi : n + 1 + i = GFIELDS  ⊢ Bet (Set.Ici (2 * i)) … (flat G (n + 1) f)
    rw [flat, Nat.sub_eq_of_eq_add' hi.symm]
    --> ⊢ Bet (Set.Ici (2 * i)) … (𝔼 u ∈ range N, flat G n (put i u f))
    refine (Bet.expect (j := i) _ (by simp) N_pos fun u => (ih (i + 1) _ (by omega)).mono (fun _ => by grind) (fun _ => le_rfl) le_rfl).mono
      (le_refl (Set.Ici (2 * i))) (fun d => (congrArg (X · d) (funext fun j => ?_)).le) le_rfl
    --> d : Draw;  j : ℕ
    --> ⊢ (if i + 1 ≤ j ∧ j < GFIELDS then randint d j N else put i (randint d i N) f j) = …
    grind [put]

theorem fair_half (hW : Lists W) : Fair Set.univ guide (∑ t ∈ W, 2 * STAKE * tupleterm ◃ t * half t) := by
  refine (Fair.sum (K := .univ) (M := GROUPS) (· / 2) fun g _ => (bet_flat 0 GFIELDS 0 (bet_gscore g · hW) rfl).fair.part (i := g) ⟨trivial, by omega⟩).mono
    le_rfl (fun d => le_of_eq ?_) (le_of_eq ?_)
  --> d : Draw  ⊢ (long)
  · have (F : ℕ → ℕ) (n) : ∑ i ∈ range n, ∑ j ∈ range (gfirst (i + 1) - gfirst i), F (gfirst i + j) = ∑ g ∈ range (gfirst n), F g := by
      induction n with
      --> ⊢ ∑ i ∈ range 0, ∑ j ∈ range (gfirst (i + 1) - gfirst i), F (gfirst i + j) = ∑ g ∈ range (gfirst 0), F g
      | zero => simp [gfirst]
      --> ih : ∑ i ∈ range n, ∑ j ∈ range (gfirst (i + 1) - gfirst i), F (gfirst i + j) = ∑ g ∈ range (gfirst n), F g
      --> ⊢ ∑ i ∈ range (n + 1), … = ∑ g ∈ range (gfirst (n + 1)), F g
      | succ n ih => rw [sum_range_succ, ih, ← sum_range_add, Nat.add_sub_cancel' (by unfold gfirst; gcongr; /-> ⊢ n ≤ n + 1 -/ simp)]
    simp only [toll, sum_sub_distrib, ← sum_div, ← Nat.cast_sum, ← cast_card, card_range]
    nth_rw 1 [show GROUPS = gfirst 1024 by simp [gfirst], ← this]
    simp only [guide, GFIELDS, N_def, zero_le, Nat.reduceLT, and_self, ↓reduceIte]
  --> ⊢ ∑ t ∈ W, … = ∑ k ∈ range GROUPS, flat (fun x => ∑ t ∈ W, 2 * STAKE * tupleterm t.1 t.2.1 t.2.2.1 t.2.2.2 * 𝔼 v ∈ range N, 𝔼 u ∈ range N, worth t k v u x) GFIELDS 0
  · simp only [half_def, flat_sum, mass, expect_sum_comm, mul_sum, flat_expect]
    --> ⊢ ∑ x ∈ W, ∑ i ∈ range GROUPS, 2 * STAKE * tupleterm x.1 x.2.1 x.2.2.1 x.2.2.2 * 𝔼 i_1 ∈ range N, 𝔼 i_2 ∈ range N, flat (worth x i i_1 i_2) GFIELDS 0 = ∑ x ∈ range GROUPS, ∑ x_1 ∈ W, 2 * STAKE * tupleterm x_1.1 x_1.2.1 x_1.2.2.1 x_1.2.2.2 * 𝔼 i ∈ range N, 𝔼 i_1 ∈ range N, flat (worth x_1 x i i_1) GFIELDS 0
    exact sum_comm

end
end Audit
end

section -- Small.Levels
/-! Finite measures, and how the weight changes when a set is toggled and the walker moves. -/

namespace Small
open Problem Finset Walsh
open scoped Pointwise symmDiff
noncomputable section

section Integ
variable {α : Type} (f g : α → ℝ) (k l : α →₀ ℝ)

/-- `∑ a, k a * f a`. -/
def integ : (α →₀ ℝ) →ₗ[ℝ] ℝ := Finsupp.linearCombination ℝ f

theorem integ_eq : integ f k = ∑ a ∈ k.support, k a * f a := rfl

theorem hasSum_integ : HasSum (fun a => k a * f a) (integ f k) := hasSum_sum_of_ne_finset_zero (by simp +contextual)

@[simp] theorem integ_single (a c) : integ f (.single a c) = c * f a := by simp [integ]

@[simp] theorem integ_mapDomain (e : α → α) : integ f (k.mapDomain e) = integ (fun a => f (e a)) k :=
  Finsupp.linearCombination_mapDomain ..

@[simp] theorem integ_shift [AddAction Site α] (y) : integ f (shift y k) = integ (fun a => f (y +ᵥ a)) k :=
  integ_mapDomain ..

theorem integ_sum (s : Finset ℕ) (c : ℕ → ℝ) (f : ℕ → α → ℝ) :
    integ (fun a => ∑ e ∈ s, c e * f e a) k = ∑ e ∈ s, c e * integ (f e) k := by
  simp only [integ_eq, mul_sum, mul_left_comm (c _)]; /-> ⊢ ∑ x ∈ k.support, ∑ i ∈ s, k x * (c i * f i x) = ∑ e ∈ s, ∑ x ∈ k.support, k x * (c e * f e x) -/ exact sum_comm

theorem integ_sub : integ (fun a => f a - g a) k = integ f k - integ g k := by simp [integ_eq, mul_sub]

theorem integ_ite (p : α → Prop) [DecidablePred p] (b : α) (h : ∀ a, p a ↔ a = b) :
    integ (fun a => if p a then 1 else 0) k = k b :=
  ((hasSum_integ _ k).unique (hasSum_single b (by simp +contextual [h]))).trans (by simp [h])

variable {f g k l} in
theorem integ_congr (e : α ≃ α) (h : ∀ a, k a * f a = l (e a) * g (e a)) : integ f k = integ g l :=
  (hasSum_integ f k).unique ((e.hasSum_iff.2 (hasSum_integ g l)).congr_fun h)

theorem integ_comm : integ (fun a => l a * f a) k = integ (fun a => k a * f a) l := integ_congr 1 fun _ => mul_left_comm ..

end Integ

def pw (e : ℤ) : ℝ := 1.25 ^ e

variable (a b l : ℤ) {A B S : Finset Site} {y : Site}

@[simp] theorem pw_pos : 0 < pw a := by unfold pw; /-> ⊢ 0 < 1.25 ^ a -/ positivity
@[simp] theorem pw_nonneg : 0 ≤ pw a := (pw_pos a).le
@[simp] theorem pw_ne : pw a ≠ 0 := (pw_pos a).ne'
@[simp] theorem abs_pw : |pw a| = pw a := by simp
@[simp] theorem pw_zero : pw 0 = 1 := zpow_zero _
theorem pw_mul : pw a * pw b = pw (a + b) := (zpow_add₀ (by norm_num) ..).symm
theorem pw_div : pw a / pw b = pw (a - b) := (zpow_sub₀ (by norm_num) ..).symm
theorem pw_nat (n : ℕ) : 1.25 ^ n = pw n := rfl
theorem pw_le : pw a ≤ pw b ↔ a ≤ b := zpow_le_zpow_iff_right₀ (by norm_num)

def tilt (A : Finset Site) : ℤ := behind 0 A - ahead 0 A

@[simp] theorem tilt_neg : tilt (-A) = -tilt A := by simp [tilt]

theorem weight_eq : weight A = pw (tilt A) * pw (tilt A) := by rw [pw, ← mul_zpow, weight, tilt]; /-> ⊢ 1.5625 ^ (↑(behind 0 A) - ↑(ahead 0 A)) = (1.25 * 1.25) ^ (↑(behind 0 A) - ↑(ahead 0 A)) -/ norm_num

theorem sqrt_weight : √(weight A) = pw (tilt A) := by simp [weight_eq]

/-- The top level. -/
def peak (A : Finset Site) : ℤ := if h : A = ∅ then 0 else (exists_hull h).choose_spec.choose

theorem ahead_peak (h : A ≠ ∅) : ahead l A = (peak A - l).toNat := by
  rw [peak, dif_neg h]; /-> ⊢ ahead l A = (⋯.choose - l).toNat -/ exact ((exists_hull h).choose_spec.choose_spec.2 l).2

theorem le_hull (h : y ∈ A) : (l - lev y).toNat ≤ behind l A ∧ (lev y - l).toNat ≤ ahead l A :=
  ⟨le_sup_of_le h le_rfl, le_sup_of_le h le_rfl⟩

/-- How far `B` lies below both `A` and the origin. -/
def clearance (A B : Finset Site) : ℕ := (-behind 0 A - peak B).toNat

theorem clearance_pos (h : clearance A B ≠ 0) : B.Nonempty ∧ ∀ a ∈ A, ∀ b ∈ B, lev b < lev a := by
  have e : B ≠ ∅ := by rintro rfl; /-> h : clearance A ∅ ≠ 0  ⊢ False -/ simp [clearance, peak] at h
  refine ⟨nonempty_of_ne_empty e, fun a ha b hb => ?_⟩
  --> a : Site;  ha : a ∈ A;  b : Site;  hb : b ∈ B
  have := le_hull 0 ha; have := le_hull (peak B) hb; have := ahead_peak (peak B) e
  --> this✝¹ : (0 - lev a).toNat ≤ behind 0 A ∧ (lev a - 0).toNat ≤ ahead 0 A
  --> this✝ : (peak B - lev b).toNat ≤ behind (peak B) B ∧ (lev b - peak B).toNat ≤ ahead (peak B) B
  --> this : ahead (peak B) B = (peak B - peak B).toNat
  unfold clearance at h; /-> h : (-↑(behind 0 A) - peak B).toNat ≠ 0 -/ omega

def wild (S : Finset Site) (l : ℤ) : ℤ := l + max (ahead 0 S : ℤ) l - min (-behind 0 S : ℤ) l

def bar (S : Finset Site) (l : ℤ) : ℤ := wild S l + min l 0

variable (A S y) in
theorem tilt_le : tilt (-y +ᵥ A ∆ S) ≤ tilt A + wild S (lev y) ∧
    (A ∆ S ≠ ∅ → tilt (-y +ᵥ A ∆ S) ≤ tilt A + bar S (lev y) + clearance A (A ∆ S)) := by
  simp only [tilt, behind_vadd, ahead_vadd, lev_neg, zero_sub, neg_neg, bar, wild, clearance]
  --> ⊢ ↑(behind (lev y) (A ∆ S)) - ↑(ahead (lev y) (A ∆ S)) ≤ ↑(behind 0 A) - ↑(ahead 0 A) + (lev y + max (↑(ahead 0 S)) (lev y) - min (-↑(behind 0 S)) (lev y)) ∧ (A ∆ S ≠ ∅ → ↑(behind (lev y) (A ∆ S)) - ↑(ahead (lev y) (A ∆ S)) ≤ ↑(behind 0 A) - ↑(ahead 0 A) + (lev y + max (↑(ahead 0 S)) (lev y) - min (-↑(behind 0 S)) (lev y) + min (lev y) 0) + ↑(-↑(behind 0 A) - peak (A ∆ S)).toNat)
  have : behind (lev y) (A ∆ S) ≤ (lev y + max (behind 0 A) (behind 0 S)).toNat := Finset.sup_le fun z h => by
    --> z : Site;  h : z ∈ A ∆ S  ⊢ (lev y - lev z).toNat ≤ (lev y + ↑(max (behind 0 A) (behind 0 S))).toNat
    obtain h | h := mem_symmDiff.1 h <;> have := (le_hull 0 h.1).1 <;> omega
  have : ahead 0 A ≤ max (ahead 0 S) (ahead (lev y) (A ∆ S) + lev y).toNat := Finset.sup_le fun z h => by
    --> z : Site;  h : z ∈ A  ⊢ (lev z - 0).toNat ≤ max (ahead 0 S) (↑(ahead (lev y) (A ∆ S)) + lev y).toNat
    by_cases e : z ∈ S
    --> e : z ∈ S
    · exact le_max_of_le_left (le_hull 0 e).2
    --> e : z ∉ S
    · have := (le_hull (lev y) (mem_symmDiff.2 (.inl ⟨h, e⟩))).2; /-> this : (lev z - lev y).toNat ≤ ahead (lev y) (A ∆ S) -/ omega
  exact ⟨by omega, fun h => by have := ahead_peak (lev y) h; /-> h : A ∆ S ≠ ∅;  this : ahead (lev y) (A ∆ S) = (peak (A ∆ S) - lev y).toNat  ⊢ ↑(behind (lev y) (A ∆ S)) - ↑(ahead (lev y) (A ∆ S)) ≤ ↑(behind 0 A) - ↑(ahead 0 A) + (lev y + max (↑(ahead 0 S)) (lev y) - min (-↑(behind 0 S)) (lev y) + min (lev y) 0) + ↑(-↑(behind 0 A) - peak (A ∆ S)).toNat -/ omega⟩

theorem bar_le (z : Site) : pw (bar S (lev y)) ≤ pw (bar S (lev z)) * gain (z - y) := by
  rw [gain, ← pw, pw_mul, pw_le]
  --> ⊢ bar S (lev y) ≤ bar S (lev z) + (↑(-lev (z - y)).toNat - lev (z - y))
  simp only [sub_eq_add_neg z, lev_add, lev_neg, bar, wild]; /-> ⊢ lev y + max (↑(ahead 0 S)) (lev y) - min (-↑(behind 0 S)) (lev y) + min (lev y) 0 ≤ lev z + max (↑(ahead 0 S)) (lev z) - min (-↑(behind 0 S)) (lev z) + min (lev z) 0 + (↑(-(lev z + -lev y)).toNat - (lev z + -lev y)) -/ omega

end
end Small
end

section -- Big.Order
/-! Sites as numbers, ordered by level, and finite sets as lists of gaps. -/

namespace Big
open Problem Finset Walsh
open scoped Pointwise symmDiff
noncomputable section

irreducible_def site (x : ℕ) : Site := (x / 2568 + 968 - 2 * (x % 2568), x % 2568 - 1284)

irreducible_def spot (y : Site) : ℕ := (4110084 + 2568 * lev y + y.2).toNat

def len (y : Site) : ℕ := max (lev y).natAbs y.2.natAbs

def Within (r : ℕ) (A : Finset Site) : Prop := ∀ y ∈ A, len y ≤ r

def Prec (y z : Site) : Prop := lev y < lev z ∨ lev y = lev z ∧ y.2 < z.2

def Under (A : Finset Site) (z : Site) : Prop := ∀ y ∈ A, Prec y z

variable {x z r m : ℕ} {y y' : Site} {A B : Finset Site}

theorem lev_site : lev (site x) = x / 2568 - 1600 := by simp only [lev, site_def]; /-> ⊢ ↑x / 2568 + 968 - 2 * (↑x % 2568) + 2 * (↑x % 2568 - 1284) = ↑x / 2568 - 1600 -/ omega

theorem snd_site : (site x).2 = x % 2568 - 1284 := by rw [site_def]

theorem lev_minus : lev (y - y') = lev y - lev y' := by simp [sub_eq_add_neg]

theorem len_le : len y ≤ r ↔ -r ≤ lev y ∧ lev y ≤ r ∧ -r ≤ y.2 ∧ y.2 ≤ r := by unfold len; /-> ⊢ max (lev y).natAbs y.2.natAbs ≤ r ↔ -↑r ≤ lev y ∧ lev y ≤ ↑r ∧ -↑r ≤ y.2 ∧ y.2 ≤ ↑r -/ omega

theorem site_ext : y = y' ↔ lev y = lev y' ∧ y.2 = y'.2 := by simp only [lev, Prod.ext_iff]; /-> ⊢ y.1 = y'.1 ∧ y.2 = y'.2 ↔ y.1 + 2 * y.2 = y'.1 + 2 * y'.2 ∧ y.2 = y'.2 -/ omega

/-- Linear arithmetic on the coordinates of sites, from the given facts about sites and all facts about numbers. -/
syntax "coords" ("[" term,* "]")? : tactic
macro_rules
  | `(tactic| coords [$h]) => `(tactic| (have h := $h; revert h; coords))
  | `(tactic| coords [$h, $hs,*]) => `(tactic| (have h := $h; revert h; coords [$hs,*]))
  | `(tactic| coords) => `(tactic| (simp -failIfUnchanged only [len_le, site_ext, Prec, spot_def, lev_site, snd_site, lev_add, lev_neg,
      lev_minus, lev_zero, Prod.snd_add, Prod.snd_neg, Prod.snd_sub, Prod.snd_zero, vadd_eq_add, ne_eq, true_and, and_true] <;> omega))

@[simp] theorem site_inj : site x = site z ↔ x = z := by coords
@[simp] theorem site_origin : site 4110084 = 0 := by coords
@[simp] theorem prec_site : Prec (site x) (site z) ↔ x < z := by coords
@[simp] theorem spot_site : spot (site x) = x := by coords
@[simp] theorem spot_zero : spot 0 = 4110084 := by coords
theorem site_spot (h : len y ≤ 1000) : site (spot y) = y := by coords [h]
theorem len_add_le : len (y + y') ≤ len y + len y' := by coords [le_refl (len y), le_refl (len y')]
@[simp] theorem len_neg : len (-y) = len y := by simp [len]
@[simp] theorem len_zero : len 0 = 0 := rfl
theorem site_add (h : len (site x + site z) ≤ 1000) : site (x + z - 4110084) = site x + site z := by coords [h]
theorem site_sub (h : len (site x - site z) ≤ 1000) : site (x + 4110084 - z) = site x - site z := by coords [h]
theorem site_neg (h : len (site x) ≤ 1000) : site (8220168 - x) = -site x := by coords [h]

theorem mem_shifted : y' ∈ y +ᵥ A ↔ -y + y' ∈ A := neg_vadd_mem_iff.symm

theorem Within.mono (h : Within r A) (e : r ≤ m) : Within m A := fun y hy => (h y hy).trans e
theorem Within.vadd (h : Within r A) (e : len y ≤ m) : Within (m + r) (y +ᵥ A) := fun _ hy => by coords [h _ (mem_shifted.1 hy), e]
theorem Within.neg (h : Within r A) : Within r (-A) := fun y hy => by simpa using h _ (mem_neg'.1 hy)
theorem Within.symmDiff (h : Within r A) (e : Within r B) : Within r (A ∆ B) := by grind [Within, mem_symmDiff]
@[simp] theorem within_insert : Within r (insert y A) ↔ len y ≤ r ∧ Within r A := forall_mem_insert ..
@[simp] theorem within_singleton : Within r {y} ↔ len y ≤ r := by simp [Within]
@[simp] theorem within_empty : Within r ∅ := by simp [Within]
@[simp] theorem under_insert : Under (insert y A) y' ↔ Prec y y' ∧ Under A y' := forall_mem_insert ..
@[simp] theorem under_empty : Under ∅ y := by simp [Under]

/-- The last site. -/
irreducible_def apex (A : Finset Site) : Site := Classical.epsilon fun z => z ∈ A ∧ ∀ y ∈ A, ¬ Prec z y

/-- The first site. -/
def nadir (A : Finset Site) : Site := -apex (-A)

def stem (A : Finset Site) : Finset Site := A.erase (apex A)

theorem apex_spec (h : A ≠ ∅) : apex A ∈ A ∧ ∀ y ∈ A, ¬ Prec (apex A) y := by
  rw [apex_def]
  --> ⊢ (Classical.epsilon fun z => z ∈ A ∧ ∀ y ∈ A, ¬Prec z y) ∈ A ∧ ∀ y ∈ A, ¬Prec (Classical.epsilon fun z => z ∈ A ∧ ∀ y ∈ A, ¬Prec z y) y
  apply Classical.epsilon_spec (p := fun z => z ∈ A ∧ ∀ y ∈ A, ¬ Prec z y)
  --> ⊢ ∃ y ∈ A, ∀ y_1 ∈ A, ¬Prec y y_1
  simpa only [← not_lt, Prod.Lex.toLex_lt_toLex, Prec] using A.exists_max_image (fun y => toLex (lev y, y.2)) (nonempty_of_ne_empty h)

theorem apex_mem (h : A ≠ ∅) : apex A ∈ A := (apex_spec h).1
theorem le_apex (h : y ∈ A) : ¬ Prec (apex A) y := (apex_spec (ne_empty_of_mem h)).2 y h
theorem nadir_mem (h : A ≠ ∅) : nadir A ∈ A := mem_neg'.1 (apex_mem (by simpa))
@[simp] theorem apex_neg : apex (-A) = -nadir A := by simp [nadir]
@[simp] theorem nadir_neg : nadir (-A) = -apex A := by rw [nadir, neg_neg]
theorem nadir_le (h : y ∈ A) : ¬ Prec y (nadir A) := by rw [nadir]; /-> ⊢ ¬Prec y (-apex (-A)) -/ coords [le_apex (neg_mem_neg h)]

theorem apex_eq (h : y ∈ A) (e : ∀ z ∈ A, ¬ Prec y z) : apex A = y := by coords [le_apex h, e _ (apex_mem (ne_empty_of_mem h))]
theorem nadir_eq (h : y ∈ A) (e : ∀ z ∈ A, ¬ Prec z y) : nadir A = y := by coords [nadir_le h, e _ (nadir_mem (ne_empty_of_mem h))]

@[simp] theorem apex_singleton : apex {y} = y := mem_singleton.1 (apex_mem (by simp))
@[simp] theorem nadir_singleton : nadir {y} = y := mem_singleton.1 (nadir_mem (by simp))
@[simp] theorem stem_singleton : stem {y} = ∅ := by simp [stem]
@[simp] theorem stem_empty : stem ∅ = ∅ := rfl

theorem apex_vadd (h : A ≠ ∅) : apex (y +ᵥ A) = y + apex A :=
  apex_eq (vadd_mem_vadd_finset (apex_mem h)) fun _ hz => by coords [le_apex (mem_shifted.1 hz)]

theorem nadir_vadd (h : A ≠ ∅) : nadir (y +ᵥ A) = y + nadir A :=
  nadir_eq (vadd_mem_vadd_finset (nadir_mem h)) fun _ hz => by coords [nadir_le (mem_shifted.1 hz)]

theorem stem_vadd : stem (y +ᵥ A) = y +ᵥ stem A := by
  by_cases h : A = ∅
  --> h : A = ∅
  · simp [h]
  --> h : ¬A = ∅
  ext; /-> ⊢ a✝ ∈ stem (y +ᵥ A) ↔ a✝ ∈ y +ᵥ stem A -/ simp [stem, apex_vadd h, mem_shifted, neg_add_eq_iff_eq_add]

theorem insert_stem (h : A ≠ ∅) : insert (apex A) (stem A) = A := insert_erase (apex_mem h)
theorem under_stem : Under (stem A) (apex A) := fun _ h => by coords [le_apex (mem_of_mem_erase h), ne_of_mem_erase h]
theorem Within.stem (h : Within r A) : Within r (stem A) := fun y hy => h y (mem_of_mem_erase hy)

theorem Under.notMem (h : Under A y) : y ∉ A := fun e => by coords [h y e]
theorem Under.trans (h : Under A y) (e : Prec y y') : Under A y' := fun z hz => by coords [h z hz, e]
theorem Under.apex (h : Under A y) : apex (insert y A) = y :=
  apex_eq (by simp) ((forall_mem_insert ..).2 ⟨by coords, fun z hz => by coords [h z hz]⟩)
theorem Under.stem (h : Under A y) : stem (insert y A) = A := by rw [Big.stem, h.apex, erase_insert h.notMem]
theorem Under.nadir (h : Under A y) (e : A ≠ ∅) : nadir (insert y A) = nadir A :=
  nadir_eq (by simp [nadir_mem e]) ((forall_mem_insert ..).2 ⟨by coords [h _ (nadir_mem e)], fun _ => nadir_le⟩)

@[elab_as_elim] theorem apex_induction {P : Finset Site → Prop} (empty : P ∅) (single : ∀ y, P {y})
    (insert : ∀ A y, A ≠ ∅ → Under A y → P A → P (insert y A)) (A) : P A := by
  induction A using eraseInduction with | _ A ih
  --> ih : ∀ s ∈ A, P (A.erase s)
  by_cases h : A = ∅
  --> h : A = ∅
  · rwa [h]
  --> h : ¬A = ∅
  rw [← insert_stem h]
  --> ⊢ P (Insert.insert (apex A) (stem A))
  by_cases e : stem A = ∅
  --> e : stem A = ∅
  · simp [e, single]
  --> e : ¬stem A = ∅
  exact insert _ _ e under_stem (ih _ (apex_mem h))

theorem ahead_eq (h : A ≠ ∅) (l : ℤ) : ahead l A = (lev (apex A) - l).toNat :=
  le_antisymm (Finset.sup_le fun _ hy => by coords [le_apex hy]) (le_sup_of_le (apex_mem h) le_rfl)

theorem behind_eq (h : A ≠ ∅) (l : ℤ) : behind l A = (l - lev (nadir A)).toNat :=
  le_antisymm (Finset.sup_le fun _ hy => by coords [nadir_le hy]) (le_sup_of_le (nadir_mem h) le_rfl)

/-- The gaps between consecutive sites, last first. -/
def path (A : Finset Site) : List Site := if _h : stem A = ∅ then [] else (apex A - apex (stem A)) :: path (stem A)
termination_by #A
decreasing_by exact card_erase_lt_of_mem (apex_mem (by rintro rfl; /-> _h : ¬stem ∅ = ∅  ⊢ False -/ simp at _h))

@[simp] theorem path_empty : path ∅ = [] := by rw [path]; /-> ⊢ (if _h : stem ∅ = ∅ then [] else (apex ∅ - apex (stem ∅)) :: path (stem ∅)) = [] -/ simp
@[simp] theorem path_singleton : path {y} = [] := by rw [path]; /-> ⊢ (if _h : stem {y} = ∅ then [] else (apex {y} - apex (stem {y})) :: path (stem {y})) = [] -/ simp
theorem Under.path (h : Under A y) (e : A ≠ ∅) : path (insert y A) = (y - Big.apex A) :: path A := by
  rw [Big.path]; /-> ⊢ (if _h : Big.stem (insert y A) = ∅ then [] else (Big.apex (insert y A) - Big.apex (Big.stem (insert y A))) :: Big.path (Big.stem (insert y A))) = (y - Big.apex A) :: Big.path A -/ simp [h.stem, h.apex, e]

@[simp] theorem path_vadd : path (y +ᵥ A) = path A := by
  fun_induction path A with
  --> h : stem A = ∅  ⊢ path (y +ᵥ A) = []
  | case1 A h => rw [path]; /-> ⊢ (if _h : stem (y +ᵥ A) = ∅ then [] else (apex (y +ᵥ A) - apex (stem (y +ᵥ A))) :: path (stem (y +ᵥ A))) = [] -/ simp [stem_vadd, h]
  --> h : ¬stem A = ∅;  ih : path (y +ᵥ stem A) = path (stem A)
  --> ⊢ path (y +ᵥ A) = (apex A - apex (stem A)) :: path (stem A)
  | case2 A h ih => rw [path, apex_vadd (by rintro rfl; simp at h)]; /-> ⊢ (if _h : stem (y +ᵥ A) = ∅ then [] else (y + apex A - apex (stem (y +ᵥ A))) :: path (stem (y +ᵥ A))) = … -/ simp [stem_vadd, h, ih, apex_vadd]

theorem path_insert_low (h : A ≠ ∅) (e : ∀ z ∈ A, Prec y z) : path (insert y A) = path A ++ [nadir A - y] := by
  induction A using apex_induction with
  --> h : ∅ ≠ ∅;  e : ∀ z ∈ ∅, Prec y z  ⊢ path (insert y ∅) = path ∅ ++ [nadir ∅ - y]
  | empty => simp at h
  --> z : Site;  h : {z} ≠ ∅;  e : ∀ z_1 ∈ {z}, Prec y z_1  ⊢ path {y, z} = path {z} ++ [nadir {z} - y]
  | single z => rw [Finset.pair_comm, Under.path (by simp [Under, e])] <;> simp
  | insert A z n u ih =>
    --> z : Site;  n : A ≠ ∅;  u : Under A z
    --> ih : A ≠ ∅ → (∀ z ∈ A, Prec y z) → path (insert y A) = path A ++ [nadir A - y];  h : insert z A ≠ ∅
    --> e : ∀ z_1 ∈ insert z A, Prec y z_1
    --> ⊢ path (insert y (insert z A)) = path (insert z A) ++ [nadir (insert z A) - y]
    rw [forall_mem_insert] at e
    --> e : Prec y z ∧ ∀ x ∈ A, Prec y x
    rw [insert_comm, (under_insert.2 ⟨e.1, u⟩).path (by simp), ih n e.2, u.path n, u.nadir n,
      apex_eq (mem_insert_of_mem (apex_mem n)) ((forall_mem_insert ..).2 ⟨by coords [e.2 _ (apex_mem n)], fun _ => le_apex⟩)]
    --> ⊢ (z - apex A) :: (path A ++ [nadir A - y]) = (z - apex A) :: path A ++ [nadir A - y]
    rfl

@[simp] theorem path_neg : path (-A) = (path A).reverse := by
  induction A using apex_induction with
  | empty | single => simp
  | insert A z n u ih =>
    --> z : Site;  n : A ≠ ∅;  u : Under A z;  ih : path (-A) = (path A).reverse
    --> ⊢ path (-insert z A) = (path (insert z A)).reverse
    rw [neg_insert, path_insert_low (by simpa) fun _ h => by coords [u _ (mem_neg'.1 h)]]
    --> ⊢ path (-A) ++ [nadir (-A) - -z] = (path (insert z A)).reverse
    simp [ih, u.path n, neg_add_eq_sub]

theorem path_inj (hA : A ≠ ∅) (hB : B ≠ ∅) (e : apex A = apex B) (h : path A = path B) : A = B := by
  fun_induction path A generalizing B <;> rw [path.eq_1 B] at h <;> rw [← insert_stem hA, ← insert_stem hB, e] <;> split_ifs at h with b
  --> h✝ : stem x✝ = ∅;  hA : x✝ ≠ ∅;  e : apex x✝ = apex B;  b : stem B = ∅;  h : [] = []
  --> ⊢ insert (apex B) (stem x✝) = insert (apex B) (stem B)
  next a => rw [a, b]
  --> h✝ : ¬stem x✝ = ∅
  --> ih1✝ : ∀ {B : Finset Site}, stem x✝ ≠ ∅ → B ≠ ∅ → apex (stem x✝) = apex B → path (stem x✝) = path B → stem x✝ = B
  --> hA : x✝ ≠ ∅;  e : apex x✝ = apex B;  b : ¬stem B = ∅
  --> h : (apex x✝ - apex (stem x✝)) :: path (stem x✝) = (apex B - apex (stem B)) :: path (stem B)
  --> ⊢ insert (apex B) (stem x✝) = insert (apex B) (stem B)
  next a ih =>
    --> a : ¬stem x✝ = ∅
    --> ih : ∀ {B : Finset Site}, stem x✝ ≠ ∅ → B ≠ ∅ → apex (stem x✝) = apex B → path (stem x✝) = path B → stem x✝ = B
    rw [List.cons.injEq, e, sub_right_inj] at h
    --> h : apex (stem x✝) = apex (stem B) ∧ path (stem x✝) = path (stem B)
    rw [ih a b h.1 h.2]

end
end Big
end

section -- Tab.Source
/-! What the small table uses of the big one. -/

namespace Tab
open Problem Finset Numerics Walsh Big
noncomputable section

def listed (n : ℕ) (f : ℕ → ℕ) : Finset Site := (range n).image fun i => site (f i)

def Rising (n : ℕ) (f : ℕ → ℕ) : Prop := ∀ i j, i < j → j < n → f i < f j

def sites (a : ℕ) : Finset Site := listed (Numerics.card a) (nth · a)

def spelt (f : ℕ → ℕ) : ℕ → ℕ → ℕ
  | 0, h => h
  | k + 1, h => spelt f k (descend h (f (k + 1) - f k))

/-- The only entry that can have the increasing sites `f`. -/
def candidate (n : ℕ) (f : ℕ → ℕ) : ℕ := arrive (spelt f (n - 1) ROOT) * 8388608 + (8220168 - f 0)

structure Entry (s0 : Walsh.Poly) (a : ℕ) : Prop where
  pos : 0 < Numerics.card a
  rising : Rising (Numerics.card a) (nth · a)
  within : Within 500 (sites a)
  found : candidate (Numerics.card a) (nth · a) = a
  rho_eq : rho a = ONE * (√(weight (sites a)) * s0 (sites a))
  rho_le : Numerics.bound a < 65536 → 64 * |rho a| ≤ Numerics.bound a

structure Source (s0 : Walsh.Poly) : Prop where
  one_pos : 0 < ONE
  bounded : ∃ m, ∀ a, isentry a = 1 → a < m
  entry {a} : isentry a = 1 → Entry s0 a
  support {A} : s0 A ≠ 0 → ∃ a, isentry a = 1 ∧ sites a = A

variable {a b m n x : ℕ} {f g : ℕ → ℕ} {y : Site} {s0 : Walsh.Poly}

theorem reach_len : reach x = len (site x) := by simp only [reach, len, Numerics.dist]; /-> ⊢ max (if 1600 < x / 2568 then x / 2568 - 1600 else 1600 - x / 2568) (if 1284 < x % 2568 then x % 2568 - 1284 else 1284 - x % 2568) = max (lev (site x)).natAbs (site x).2.natAbs -/ split_ifs <;> coords

theorem hull_le {A : Finset Site} (h : Within n A) : behind 0 A ≤ n ∧ ahead 0 A ≤ n := by
  constructor <;> exact Finset.sup_le fun z e => by coords [h z e]

theorem mem_listed : y ∈ listed n f ↔ ∃ i < n, site (f i) = y := by simp [listed]

theorem rising_of_succ (h : ∀ i, i + 1 < n → f i < f (i + 1)) : Rising n f := fun i j => by induction j <;> grind

theorem Rising.unique (hf : Rising m f) (hg : Rising n g) (h : listed m f = listed n g) : m = n ∧ ∀ i < n, f i = g i := by
  replace h (x) : (∃ i < m, f i = x) ↔ ∃ i < n, g i = x := by simpa [mem_listed] using congrArg (site x ∈ ·) h
  suffices ∀ i, i < m ∨ i < n → i < m ∧ i < n ∧ f i = g i from ⟨by have := this m; have := ‹∀ i, _ ∨ _ → _› n; omega, by grind⟩
  --> ⊢ ∀ (i : ℕ), i < m ∨ i < n → i < m ∧ i < n ∧ f i = g i
  intro i
  --> i : ℕ
  induction i using Nat.strong_induction_on with | _ i ih =>
  --> ih : ∀ m_1 < i, m_1 < m ∨ m_1 < n → m_1 < m ∧ m_1 < n ∧ f m_1 = g m_1
  have a (e : i < m) : i < n ∧ g i ≤ f i := by obtain ⟨j, _, _⟩ := (h _).1 ⟨i, e, rfl⟩; have := ih j; have := hg i j; have := hf j i; clear h ih; /-> j : ℕ;  left✝ : j < n;  right✝ : g j = f i;  this✝¹ : j < i → j < m ∨ j < n → j < m ∧ j < n ∧ f j = g j;  this✝ : i < j → j < n → g i < g j;  this : j < i → i < m → f j < f i -/ grind
  have b (e : i < n) : i < m ∧ f i ≤ g i := by obtain ⟨j, _, _⟩ := (h _).2 ⟨i, e, rfl⟩; have := ih j; have := hf i j; have := hg j i; clear h ih; /-> j : ℕ;  left✝ : j < m;  right✝ : f j = g i;  this✝¹ : j < i → j < m ∨ j < n → j < m ∧ j < n ∧ f j = g j;  this✝ : i < j → j < m → f i < f j;  this : j < i → i < n → g j < g i -/ grind
  omega

theorem Entry.lookup (E : Entry s0 a) (hf : Rising n f) (h : sites a = listed n f) : 0 < n ∧ candidate n f = a := by
  obtain ⟨rfl, e⟩ := E.rising.unique hf h
  --> hf : Rising (Numerics.card a) f;  h : sites a = listed (Numerics.card a) f
  --> e : ∀ i < Numerics.card a, nth i a = f i  ⊢ 0 < Numerics.card a ∧ candidate (Numerics.card a) f = a
  have (k h) (hk : k < Numerics.card a) : spelt f k h = spelt (nth · a) k h := by
    induction k generalizing h <;> rw [spelt, spelt]
    --> a✝ : ∀ (h : ℕ), n✝ < Numerics.card a → spelt f n✝ h = spelt (fun x => nth x a) n✝ h
    --> hk : n✝ + 1 < Numerics.card a
    --> ⊢ spelt f n✝ (descend h (f (n✝ + 1) - f n✝)) = spelt (fun x => nth x a) n✝ (descend h (nth (n✝ + 1) a - nth n✝ a))
    next k ih => rw [e _ hk, e _ (Nat.lt_of_succ_lt hk), ih _ (Nat.lt_of_succ_lt hk)]
  exact ⟨E.pos, by rw [candidate, this _ _ (Nat.sub_one_lt E.pos.ne'), ← e 0 E.pos]; /-> ⊢ arrive (spelt (fun x => nth x a) (Numerics.card a - 1) ROOT) * 8388608 + (8220168 - nth 0 a) = a -/ exact E.found⟩

theorem Entry.inj (E : Entry s0 a) (F : Entry s0 b) (h : sites a = sites b) : a = b := (E.lookup F.rising h).2.symm.trans F.found

end
end Tab
end

section -- Tab.Rows
/-! The rows of the small table, the correction `t1` that they make to a residual `s0`, and the new residual `s1`. -/

namespace Tab
open Problem Finset Numerics Walsh Big Small
open scoped Pointwise symmDiff
noncomputable section

def S (n : ℕ) : Finset Site := listed (tsize n) (tsite n)
def entries (n : ℕ) : Finset ℕ := {e ∈ range TENTRIES | tnode e = n}
def links (n : ℕ) : Finset ℕ := {e ∈ (range TENTRIES).erase 0 | tsrc e = n}

irreducible_def R (n : ℕ) : Kernel :=
  ∑ e ∈ entries n, tval e • Γ.equivMapDomain (.subLeft (site (tend e))) - ∑ e ∈ links n, .single (site (tend e)) (tval e)

/-- The most that toggling the node `n` and moving to `y` can raise the weight, but for the `clearance`. -/
def wbar (n y : ℕ) : ℝ := pw (bar (S n) (lev (site y)))

structure Node (n : ℕ) : Prop where
  size : tsize n ≤ 10
  rising : Rising (tsize n) (tsite n)
  within : Within 63 (S n)
  behind : tbehind n = behind 0 (S n)
  ahead : tahead n = ahead 0 (S n)
  entries : entries n = Ico (tfirst n) (tfirst (n + 1))

/-- What the assertions of tab.txt say about the table. -/
structure Rows : Prop where
  root : 0 < TENTRIES ∧ TNODES ≤ TENTRIES ∧ tend 0 = 4110084 ∧ tval 0 = 1
  empty : TEMPTY < TNODES ∧ S TEMPTY = ∅
  node {n} : n < TNODES → Node n
  entry {e} : e < TENTRIES → tnode e < TNODES ∧ len (site (tend e)) ≤ 63
  source {e} : e < TENTRIES → tsrc e < TNODES ∧ {site (tend e)} ∆ S (tnode e) = S (tsrc e)
  rvalue_eq {n y} : n < TNODES → len (site y) < 448 → rvalue n y = R n (site y)
  le_tweight {e} : e < TENTRIES → 2 ^ 31 * |tval e| * wbar (tnode e) (tend e) ≤ tweight e

/-- What they say about the lines. -/
def Lines : Prop := ∀ {k n y}, k = 1 ∨ k = 2 → n < TNODES → R n (site y) ≠ 0 →
  #{p ∈ range (rline k n) | rend k n p = y} = rtickets k n y ∧ 2 ^ 24 * (2 ^ 26 * |R n (site y)| * wbar n y) ^ k ≤ rtickets k n y

@[simps] def view (n : ℕ) (y : Site) : Equiv.Perm (Finset Site) :=
  ⟨fun A => -y +ᵥ A ∆ S n, fun M => (y +ᵥ M) ∆ S n, fun _ => by simp, fun _ => by simp⟩

irreducible_def t1 (s0 : Walsh.Poly) : Walsh.Poly := ∑ e ∈ range TENTRIES, tval e • s0.equivMapDomain (view (tnode e) (site (tend e)))

def s1 (s0 : Walsh.Poly) : Walsh.Poly := s0 + conv Γ (t1 s0) - xi (t1 s0)

variable {n : ℕ} {y : Site} {M : Finset Site} {s0 : Walsh.Poly}

theorem R_apply : R n y = ∑ e ∈ entries n, tval e * Γ (site (tend e) - y) - ∑ e ∈ links n, if site (tend e) = y then tval e else 0 := by
  simp [R_def, Finsupp.single_apply, neg_add_eq_sub]

theorem t1_apply : t1 s0 M = ∑ e ∈ range TENTRIES, tval e * s0 ((site (tend e) +ᵥ M) ∆ S (tnode e)) := by simp [t1_def]

theorem len_Γ (h : Γ y ≠ 0) : len y ≤ 384 := by
  have := not_imp_comm.1 (Γ_tabulated.outside _ _) (Γ_tabulated.apply y ▸ h)
  --> this : 0 < min (y.1 + 128).toNat (y.2 + 128).toNat ∧ max (y.1 + 128).toNat (y.2 + 128).toNat < 256
  rw [len, lev]; /-> ⊢ max (y.1 + 2 * y.2).natAbs y.2.natAbs ≤ 384 -/ omega

@[simp] theorem toggle_empty : M ∆ ∅ = M ∧ ∅ ∆ M = M := ⟨symmDiff_bot _, bot_symmDiff _⟩

namespace Rows
variable (V : Rows)
include V

theorem len_R (h : R n y ≠ 0) : len y < 448 := by
  contrapose! h
  --> h : 448 ≤ len y  ⊢ (R n) y = 0
  have (e) (he : e < TENTRIES) : Γ (site (tend e) - y) = 0 ∧ site (tend e) ≠ y := by
    replace he := (V.entry he).2
    --> he : len (site (tend e)) ≤ 63
    generalize site (tend e) = z at *
    --> z : Site;  he : len z ≤ 63  ⊢ Γ (z - y) = 0 ∧ z ≠ y
    exact ⟨not_imp_comm.1 len_Γ (by coords [he, show ¬ len y ≤ 447 by omega]), by grind⟩
  rw [R_apply, sum_eq_zero, sum_eq_zero] <;> simp +contextual [entries, links, this]

theorem s1_apply : s1 s0 M = conv Γ (t1 s0) M - ∑ e ∈ (range TENTRIES).erase 0, tval e * s0 ((site (tend e) +ᵥ M) ∆ S (tsrc e)) := by
  simp +contextual [s1, t1_apply, vadd_finset_symmDiff, symmDiff_assoc, fun e h => (@source V e (mem_range.1 h)).2, V.root,
    show S (tsrc 0) = ∅ from V.empty.2]
  --> ⊢ s0 M + ((conv Γ) (t1 s0)) M - ∑ x ∈ range TENTRIES, tval x * s0 ((site (tend x) +ᵥ M) ∆ S (tsrc x)) = ((conv Γ) (t1 s0)) M - (∑ e ∈ range TENTRIES, … - s0 M)
  ring

theorem sum_R : ∑ n ∈ range TNODES, integ (fun y => s0 ((y +ᵥ M) ∆ S n)) (R n) = s1 s0 M := by
  simp only [V.s1_apply, R_def, map_sub, map_sum, map_smul, sum_sub_distrib, conv_apply, t1_apply, mul_sum]
  rw [sum_comm (s := Γ.support), ← sum_fiberwise_of_maps_to (s := range TENTRIES) fun e h => mem_range.2 (V.entry (mem_range.1 h)).1,
    ← sum_fiberwise_of_maps_to (s := .erase _ 0) fun e h => mem_range.2 (V.source (mem_range.1 (mem_of_mem_erase h))).1]
  refine congrArg₂ _ ?_ ?_ <;> refine sum_congr rfl fun n _ => sum_congr rfl fun e h => ?_ <;> rw [(mem_filter.1 h).2]
  --> n : ℕ;  x✝ : n ∈ range TNODES;  e : ℕ;  h : e ∈ {i ∈ range TENTRIES | tnode i = n}
  --> ⊢ tval e • … (Finsupp.equivMapDomain (Equiv.subLeft (site (tend e))) Γ) = ∑ x ∈ Γ.support, Γ x * (tval e * s0 ((site (tend e) +ᵥ -x +ᵥ M) ∆ S n))
  · rw [Finsupp.equivMapDomain_eq_mapDomain, integ_mapDomain]
    --> ⊢ tval e • (integ fun a => s0 (((Equiv.subLeft (site (tend e))) a +ᵥ M) ∆ S n)) Γ = …
    simp [integ_eq, mul_sum, vadd_vadd, sub_eq_add_neg, mul_left_comm]
  --> n : ℕ;  x✝ : n ∈ range TNODES;  e : ℕ;  h : e ∈ {i ∈ (range TENTRIES).erase 0 | tsrc i = n}
  --> ⊢ (… fun₀ | site (tend e) => tval e) = tval e * s0 ((site (tend e) +ᵥ M) ∆ S n)
  · simp

end Rows
end
end Tab
end

section -- Tab.Table
/-! The assertions of tab.txt and tuple.txt, and what they say about nodes, entries and links. -/

namespace Tab
open Problem Finset Numerics Walsh Big Small
open scoped Pointwise symmDiff

structure Valid : Prop where
  apriori : Checked
  residue : ∀ n < TNODES, TRESIDUE n < 1099511627776
  kernel : ∀ i < 1048576, isjump (2799894 + 2568 * (i / 1024) + i % 1024) = 1 ∧ (TJUMPS ≤ i ∨ isranked i (tjump i) = 1) ∧
    (18109 ≤ i ∨ isscale i (i / 91 + 1501) = 1)
  root : 0 < TENTRIES ∧ TNODES ≤ TENTRIES ∧ tend 0 = 4110084 ∧ tsign 0 = 0 ∧ tmag 0 = 2147483648 ∧ tsize TEMPTY = 0 ∧ TJUMPS ≤ 1048576
  words : ∀ p < TBYTE TENTRIES, TBYTES p ≤ 18446744073709551615
  checked : ∀ e < TENTRIES, isedge e (tsrc e) (tend e) (tnode e) = 1 ∧ (TNODES ≤ e ∨ isnode e (tsize e) = 1) ∧
    isfiled e (tclass e) = 1 ∧ iscovered (tsrc e) (tend e) = 1

variable {e i j k m n y z : ℕ} {f : ℕ → ℕ}

theorem of_bit {p : Prop} [Decidable p] (h : (if p then 1 else 0) = 1) : p := by simpa using h

theorem jumpvalue_eq : jumpvalue z = Γ (-site z) := by
  have (i j : ℕ) : gam (min i 256 % 256) (min j 256 % 256) = gam i j := by
    by_cases h : i ⊔ j < 256
    --> h : max i j < 256
    · exact congrArg₂ gam (by omega) (by omega)
    --> h : ¬max i j < 256
    · rw [Γ_tabulated.outside i j, Γ_tabulated.outside] <;> omega
  delta jumpvalue; rw [this, Γ_tabulated.apply, Prod.fst_neg, show (site z).1 = lev (site z) - 2 * (site z).2 by simp [lev]]
  --> ⊢ gam (2 * (z % 2568) - (z / 2568 + 840)) (1412 - z % 2568) = gam (-(lev (site z) - 2 * (site z).2) + 128).toNat ((-site z).2 + 128).toNat
  apply congrArg₂ gam <;> coords

theorem listed_succ : listed (k + 1) f = insert (site (f k)) (listed k f) := by simp [listed, range_add_one]

theorem Rising.card (h : Rising n f) : #(listed n f) = n :=
  (card_image_of_injOn fun i _ j _ => by have := h i j; have := h j i; grind [site_inj]).trans (card_range n)

theorem slot_iff (h : ∀ i < n, f i ≤ f (i + 1)) (hi : i < n) (hj : j < n) (a : f j ≤ y) (b : y < f (j + 1)) : j = i ↔ f i ≤ y ∧ y < f (i + 1) := by
  have le (i) (j) (e : i ≤ j) (hj : j ≤ n) : f i ≤ f j := by induction j <;> grind
  have := le (i + 1) j; have := le (j + 1) i; clear h le; /-> this✝ : i + 1 ≤ j → j ≤ n → f (i + 1) ≤ f j;  this : j + 1 ≤ i → i ≤ n → f (j + 1) ≤ f i -/ grind

theorem trising_spec (h : trising k n y = 1) : ∀ j < k, tsite n j < y ∧ len (site (tsite n j)) ≤ 63 ∧ ∀ i < j, tsite n i < tsite n j := by
  induction k generalizing y with
  --> h : trising 0 n y = 1
  --> ⊢ ∀ j < 0, tsite n j < y ∧ len (site (tsite n j)) ≤ 63 ∧ ∀ i < j, tsite n i < tsite n j
  | zero => simp
  | succ k ih =>
    --> ih : ∀ {y : ℕ}, trising k n y = 1 → ∀ j < k, tsite n j < y ∧ len (site (tsite n j)) ≤ 63 ∧ ∀ i < j, tsite n i < tsite n j
    --> h : trising (k + 1) n y = 1
    --> ⊢ ∀ j < k + 1, tsite n j < y ∧ len (site (tsite n j)) ≤ 63 ∧ ∀ i < j, tsite n i < tsite n j
    rw [trising, if_neg k.add_one_ne_zero, Nat.add_sub_cancel, reach_len] at h
    --> h : (if tsite n k < y ∧ len (site (tsite n k)) < 64 then trising k n (tsite n k) else 0) = 1
    split_ifs at h with e
    --> e : tsite n k < y ∧ len (site (tsite n k)) < 64;  h : trising k n (tsite n k) = 1
    refine Nat.forall_lt_succ_right.2 ⟨fun j hj => (ih h j hj).imp (·.trans e.1) id, e.1, Nat.le_of_lt_succ e.2, fun i hi => (ih h i hi).1⟩

theorem tinserts_spec (h : tinserts k m y n = 1) : listed (k + 1) (tsite n) = insert (site y) (listed k (tsite m)) := by
  have {k} (h : tsame k m n = 1) : listed k (tsite n) = listed k (tsite m) := by
    induction k with
    --> h : tsame 0 m n = 1  ⊢ listed 0 (tsite n) = listed 0 (tsite m)
    | zero => simp [listed]
    | succ k ih =>
      --> ih : tsame k m n = 1 → listed k (tsite n) = listed k (tsite m);  h : tsame (k + 1) m n = 1
      --> ⊢ listed (k + 1) (tsite n) = listed (k + 1) (tsite m)
      rw [tsame, if_neg k.add_one_ne_zero, Nat.add_sub_cancel] at h
      --> h : (if tsite n k = tsite m k then tsame k m n else 0) = 1
      split_ifs at h with e
      --> e : tsite n k = tsite m k;  h : tsame k m n = 1
      rw [listed_succ, listed_succ, e, ih h]
  induction k using Nat.strong_induction_on with | _ k ih =>
  --> ih : ∀ m_1 < k, tinserts m_1 m y n = 1 → listed (m_1 + 1) (tsite n) = insert (site y) (listed m_1 (tsite m))
  rw [tinserts] at h
  --> h : (if tsite n k = y then tsame k m n else if k = 0 ∨ tsite n k ≠ tsite m (k - 1) then 0 else tinserts (k - 1) m y n) = 1
  split_ifs at h with e e
  --> e : tsite n k = y;  h : tsame k m n = 1
  · rw [listed_succ, e, this h]
  --> e✝ : ¬tsite n k = y;  e : ¬(k = 0 ∨ tsite n k ≠ tsite m (k - 1));  h : tinserts (k - 1) m y n = 1
  rw [not_or, not_not] at e
  --> e : ¬k = 0 ∧ tsite n k = tsite m (k - 1)
  obtain ⟨k, rfl⟩ := Nat.exists_eq_add_one_of_ne_zero e.1
  --> ih : ∀ m_1 < k + 1, tinserts m_1 m y n = 1 → listed (m_1 + 1) (tsite n) = insert (site y) (listed m_1 (tsite m))
  --> e✝ : ¬tsite n (k + 1) = y;  e : ¬k + 1 = 0 ∧ tsite n (k + 1) = tsite m (k + 1 - 1)
  --> h : tinserts (k + 1 - 1) m y n = 1
  --> ⊢ listed (k + 1 + 1) (tsite n) = insert (site y) (listed (k + 1) (tsite m))
  rw [Nat.add_sub_cancel] at h e
  --> e : ¬k + 1 = 0 ∧ tsite n (k + 1) = tsite m k;  h : tinserts k m y n = 1
  rw [listed_succ, ih k k.lt_add_one h, e.2, listed_succ, insert_comm]

theorem mem_entries : e ∈ entries n ↔ e < TENTRIES ∧ tnode e = n := by rw [entries, mem_filter, mem_range]

theorem linked (h : tlinked n y ≠ 0) : tlinked n y < TENTRIES ∧ tsrc (tlinked n y) = n ∧ tend (tlinked n y) = y := by
  have := (ite_ne_right_iff.1 h).1
  --> this : 0 < tlink n y ∧ tlink n y < TENTRIES ∧ tsrc (tlink n y) = n ∧ tend (tlink n y) = y
  rw [tlinked, if_pos this]; /-> ⊢ tlink n y < TENTRIES ∧ tsrc (tlink n y) = n ∧ tend (tlink n y) = y -/ exact this.2

namespace Valid
variable (V : Tab.Valid)
include V

theorem edge (h : e < TENTRIES) : (tnode e < TNODES ∧ len (site (tend e)) ≤ 63) ∧ tsign e < 2 ∧ (e = 0 ∨ tlink (tsrc e) (tend e) = e) :=
  have ⟨_, a, _, _, b, c, d, _⟩ := of_bit (V.checked e h).1
  ⟨⟨a, Nat.le_of_lt_succ (reach_len.symm.trans_lt b)⟩, c, d⟩

theorem node (h : n < TNODES) : Node n := by
  have ok (n) (h : n < TNODES) := of_bit ((V.checked n (h.trans_le V.root.2.1)).2.1.resolve_left h.not_ge)
  --> ok : ∀ n < TNODES, tsize n ≤ 10 ∧ trising (tsize n) n 8388608 = 1 ∧ tfirst n ≤ tfirst (n + 1) ∧ tfirst (n + 1) ≤ TENTRIES ∧ if tsize n = 0 then tbehind n + tahead n = 0 else tbehind n = 1600 - tsite n 0 / 2568 ∧ tahead n = tsite n (tsize n - 1) / 2568 - 1600
  obtain ⟨a, b, -, c, d⟩ := ok n h
  --> a : tsize n ≤ 10;  b : trising (tsize n) n 8388608 = 1;  c : tfirst (n + 1) ≤ TENTRIES
  --> d : if tsize n = 0 then tbehind n + tahead n = 0 else tbehind n = 1600 - tsite n 0 / 2568 ∧ tahead n = tsite n (tsize n - 1) / 2568 - 1600
  replace b := trising_spec b
  --> b : ∀ j < tsize n, tsite n j < 8388608 ∧ len (site (tsite n j)) ≤ 63 ∧ ∀ i < j, tsite n i < tsite n j
  have : tbehind n = behind 0 (S n) ∧ tahead n = ahead 0 (S n) := by
    clear * - b d
    rw [S]; generalize tsize n = k, tsite n = f, tbehind n = u, tahead n = v at *
    --> k : ℕ;  f : ℕ → ℕ;  u v : ℕ
    --> d : if k = 0 then u + v = 0 else u = 1600 - f 0 / 2568 ∧ v = f (k - 1) / 2568 - 1600
    --> b : ∀ j < k, f j < 8388608 ∧ len (site (f j)) ≤ 63 ∧ ∀ i < j, f i < f j
    --> ⊢ u = behind 0 (listed k f) ∧ v = ahead 0 (listed k f)
    split_ifs at d with e
    --> e : k = 0;  d : u + v = 0
    · simpa [e, listed] using d
    --> e : ¬k = 0;  d : u = 1600 - f 0 / 2568 ∧ v = f (k - 1) / 2568 - 1600
    simp only [behind, ahead, listed, sup_image, Function.comp_def, d]
    --> ⊢ (1600 - f 0 / 2568 = (range k).sup fun x => (0 - lev (site (f x))).toNat) ∧ f (k - 1) / 2568 - 1600 = (range k).sup fun x => (lev (site (f x)) - 0).toNat
    refine ⟨le_antisymm (le_sup_of_le (b := 0) (by grind) (by coords)) ?_, le_antisymm (le_sup_of_le (b := k - 1) (by grind) (by coords)) ?_⟩
    --> ⊢ ((range k).sup fun x => (0 - lev (site (f x))).toNat) ≤ 1600 - f 0 / 2568
    all_goals
      refine Finset.sup_le fun i h => ?_
      coords [mem_range.1 h, (b i (mem_range.1 h)).2.2 0, (b (k - 1) (by omega)).2.2 i, @congrArg _ _ i 0 f, @congrArg _ _ i (k - 1) f]
  refine ⟨a, fun i j h e => (b j e).2.2 i h, forall_mem_image.2 fun j h => (b j (mem_range.1 h)).2.1, this.1, this.2, ext fun e => ?_⟩
  --> e : ℕ  ⊢ e ∈ entries n ↔ e ∈ Ico (tfirst n) (tfirst (n + 1))
  rw [mem_entries, mem_Ico]
  --> ⊢ e < TENTRIES ∧ tnode e = n ↔ tfirst n ≤ e ∧ e < tfirst (n + 1)
  refine (and_congr_right fun he => ?_).trans (and_iff_right_of_imp (·.2.trans_le c))
  --> he : e < TENTRIES  ⊢ tnode e = n ↔ tfirst n ≤ e ∧ e < tfirst (n + 1)
  obtain ⟨-, a, b, c, -⟩ := of_bit (V.checked e he).1
  --> a : tnode e < TNODES;  b : tfirst (tnode e) ≤ e;  c : e < tfirst (tnode e + 1)
  exact slot_iff (fun n h => (ok n h).2.2.1) h a b c

theorem source (h : e < TENTRIES) : tsrc e < TNODES ∧ {site (tend e)} ∆ S (tnode e) = S (tsrc e) := by
  have {m n y} (hm : m < TNODES) (hn : n < TNODES) (e : tsize n = tsize m + 1) (h : tinserts (tsize m) m y n = 1) : S n = {site y} ∆ S m := by
    have := (V.node hn).rising.card
    --> this : #(listed (tsize n) (tsite n)) = tsize n
    rw [e, tinserts_spec h, card_insert_eq_ite, (V.node hm).rising.card] at this
    --> this : (if site y ∈ listed (tsize m) (tsite m) then tsize m else tsize m + 1) = tsize m + 1
    rw [S, e, tinserts_spec h, S, symmDiff_eq_union (by simpa using this), insert_eq]
  obtain ⟨a, b, -, -, -, -, -, c⟩ := of_bit (V.checked e h).1
  --> a : tsrc e < TNODES;  b : tnode e < TNODES
  --> c : if tsize (tnode e) = tsize (tsrc e) + 1 then tinserts (tsize (tsrc e)) (tsrc e) (tend e) (tnode e) = 1 else tsize (tsrc e) = tsize (tnode e) + 1 ∧ tinserts (tsize (tnode e)) (tnode e) (tend e) (tsrc e) = 1
  refine ⟨a, ?_⟩
  --> ⊢ {site (tend e)} ∆ S (tnode e) = S (tsrc e)
  split_ifs at c with e
  --> h : e✝ < TENTRIES;  a : tsrc e✝ < TNODES;  b : tnode e✝ < TNODES
  --> e : tsize (tnode e✝) = tsize (tsrc e✝) + 1
  --> c : tinserts (tsize (tsrc e✝)) (tsrc e✝) (tend e✝) (tnode e✝) = 1
  --> ⊢ {site (tend e✝)} ∆ S (tnode e✝) = S (tsrc e✝)
  · rw [this a b e c, symmDiff_symmDiff_cancel_left]
  --> h : e✝ < TENTRIES;  a : tsrc e✝ < TNODES;  b : tnode e✝ < TNODES
  --> e : ¬tsize (tnode e✝) = tsize (tsrc e✝) + 1
  --> c : tsize (tsrc e✝) = tsize (tnode e✝) + 1 ∧ tinserts (tsize (tnode e✝)) (tnode e✝) (tend e✝) (tsrc e✝) = 1
  --> ⊢ {site (tend e✝)} ∆ S (tnode e✝) = S (tsrc e✝)
  · rw [this b a c.1 c.2]

theorem sum_entries (h : n < TNODES) {M : Type} [AddCommMonoid M] (f : ℕ → M) :
    ∑ e ∈ entries n, f e = ∑ i ∈ range (tfirst (n + 1) - tfirst n), f (tfirst n + i) := by rw [(V.node h).entries, sum_Ico_eq_sum_range]

theorem nth_entry (h : n < TNODES) (hi : i < tfirst (n + 1) - tfirst n) : tfirst n + i < TENTRIES ∧ tnode (tfirst n + i) = n := by
  rw [← mem_entries, (V.node h).entries]; /-> ⊢ tfirst n + i ∈ Ico (tfirst n) (tfirst (n + 1)) -/ exact mem_Ico.2 ⟨Nat.le_add_right .., Nat.add_lt_of_lt_sub' hi⟩

theorem jump (near : len (site z) ≤ 510) : isjump z = 1 := by
  obtain ⟨i, h, e⟩ : ∃ i < 1048576, z = 2799894 + 2568 * (i / 1024) + i % 1024 := ⟨1024 * (z / 2568 - 1090) + (z % 2568 - 774), by coords [near]⟩
  rw [e]; /-> ⊢ isjump (2799894 + 2568 * (i / 1024) + i % 1024) = 1 -/ exact (V.kernel i h).1

theorem hop (he : e < TENTRIES) (hy : len (site y) < 448) : ∃ z, y + 4110084 - tend e = z ∧ site z = site y - site (tend e) ∧ isjump z = 1 ∧
    jumpvalue z = Γ (site (tend e) - site y) := by
  have a := (V.edge he).1.2
  --> a : len (site (tend e)) ≤ 63
  have b := Nat.le_of_lt_succ hy
  --> b : len (site y) ≤ 447
  clear he hy; generalize tend e = x at *
  --> x : ℕ;  a : len (site x) ≤ 63
  --> ⊢ ∃ z, y + 4110084 - x = z ∧ site z = site y - site x ∧ isjump z = 1 ∧ jumpvalue z = Γ (site x - site y)
  have near : len (site y - site x) ≤ 510 := by coords [a, b]
  have e := site_sub (near.trans (by simp))
  --> e : site (y + 4110084 - x) = site y - site x
  exact ⟨_, rfl, e, V.jump ((congrArg len e).trans_le near), jumpvalue_eq.trans (by rw [e, neg_sub])⟩

theorem R_eq : R n (site y) = ∑ e ∈ entries n, tval e * Γ (site (tend e) - site y) - if tlinked n y = 0 then 0 else tval (tlinked n y) := by
  rw [R_apply, sum_eq_ite (s := links n) (tlink n y)]
  --> ⊢ (… - if tlink n y ∈ links n then if site (tend (tlink n y)) = site y then tval (tlink n y) else 0 else 0) = ∑ e ∈ entries n, tval e * Γ (site (tend e) - site y) - …
  · unfold tlinked; simp only [links, mem_filter, mem_erase, mem_range, site_inj]
    --> ⊢ (… - if (tlink n y ≠ 0 ∧ tlink n y < TENTRIES) ∧ tsrc (tlink n y) = n then if tend (tlink n y) = y then tval (tlink n y) else 0 else 0) = … - if (if 0 < tlink n y ∧ tlink n y < TENTRIES ∧ tsrc (tlink n y) = n ∧ tend (tlink n y) = y then tlink n y else 0) = 0 then 0 else tval (if 0 < tlink n y ∧ tlink n y < TENTRIES ∧ tsrc (tlink n y) = n ∧ tend (tlink n y) = y then tlink n y else 0)
    generalize tlink n y = e
    --> e : ℕ
    --> ⊢ (… - if (e ≠ 0 ∧ e < TENTRIES) ∧ tsrc e = n then if tend e = y then tval e else 0 else 0) = … - if (if 0 < e ∧ e < TENTRIES ∧ tsrc e = n ∧ tend e = y then e else 0) = 0 then 0 else tval (if 0 < e ∧ e < TENTRIES ∧ tsrc e = n ∧ tend e = y then e else 0)
    by_cases a : e = 0 <;> by_cases b : e < TENTRIES ∧ tsrc e = n ∧ tend e = y <;> simp [↓← ite_and, and_assoc, pos_iff_ne_zero, a, b]
  --> ⊢ ∀ b ∈ links n, b ≠ tlink n y → (if site (tend b) = site y then tval b else 0) = 0
  simp only [links, mem_filter, mem_erase, mem_range, site_inj]
  --> ⊢ ∀ (b : ℕ), (b ≠ 0 ∧ b < TENTRIES) ∧ tsrc b = n → b ≠ tlink n y → (if tend b = y then tval b else 0) = 0
  exact fun e ⟨⟨a, b⟩, c⟩ ne => if_neg fun d => ne (by rw [← c, ← d, (V.edge b).2.2.resolve_left a])

theorem rvalue_eq (hn : n < TNODES) (hy : len (site y) < 448) : rvalue n y = R n (site y) := by
  rw [V.R_eq, V.sum_entries hn, rvalue]
  --> ⊢ (∑ i ∈ range (tfirst (n + 1) - tfirst n), tval (tfirst n + i) * jumpvalue (y + 4110084 - tend (tfirst n + i)) - if tlinked n y = 0 then 0 else tval (tlinked n y)) = ∑ i ∈ range (tfirst (n + 1) - tfirst n), tval (tfirst n + i) * Γ (site (tend (tfirst n + i)) - site y) - if tlinked n y = 0 then 0 else tval (tlinked n y)
  refine congrArg (· - _) (sum_congr rfl fun i h => ?_)
  --> i : ℕ;  h : i ∈ range (tfirst (n + 1) - tfirst n)
  --> ⊢ tval (tfirst n + i) * jumpvalue (y + 4110084 - tend (tfirst n + i)) = tval (tfirst n + i) * Γ (site (tend (tfirst n + i)) - site y)
  obtain ⟨z, a, -, -, b⟩ := V.hop (V.nth_entry hn (mem_range.1 h)).1 hy
  --> z : ℕ;  a : y + 4110084 - tend (tfirst n + i) = z
  --> b : jumpvalue z = Γ (site (tend (tfirst n + i)) - site y)
  rw [a, b]

theorem ranked (h : j < TJUMPS) : isranked j (tjump j) = 1 := (V.kernel j (h.trans_le V.root.2.2.2.2.2.2)).2.1.resolve_left h.not_ge

end Valid
end Tab
end

section -- Tab.Quick
/-! The integer bounds on entries and rows. -/

namespace Tab
open Problem Finset Numerics Walsh Big Small
noncomputable section

def grain (y : Site) : ℝ := 1.4 ^ (-lev y) / 2 ^ 31

variable {c e k n s x y z : ℕ} {v w : Site} {t : ℝ}

theorem grain_pos (v) : 0 < grain v := by unfold grain; /-> ⊢ 0 < 1.4 ^ (-lev v) / 2 ^ 31 -/ positivity

theorem unit_eq : TUNIT s (y / 2568) = (-1) ^ s * grain (site y) := by
  rw [TUNIT, grain, show -lev (site y) = (1600 - y / 2568 : ℕ) - (y / 2568 - 1600 : ℕ) by coords, zpow_natCast_sub_natCast₀] <;> norm_num

theorem lift_eq : tlift (y / 2568) = pw ((lev (site y)).toNat + lev (site y)) := by
  simp only [tlift, ↓pw_nat, pw_div]; /-> ⊢ pw (↑(2 * (y / 2568 - 1600)) - ↑(1600 - y / 2568)) = pw (↑(lev (site y)).toNat + lev (site y)) -/ exact congrArg pw (by coords)

theorem abs_tval : |tval e| = tmag e * grain (site (tend e)) := by simp [tval, unit_eq, (grain_pos _).le]

theorem le_div_succ (h : t ≤ x / k) : t ≤ (x / k + 1 : ℕ) := by
  simpa only [Nat.floor_div_eq_div, Nat.cast_succ] using h.trans (Nat.lt_floor_add_one _).le

theorem sum_peel {M : Type} [AddCommMonoid M] (f : ℕ → M) : ∑ i ∈ range (k + 1), f (e + i) = ∑ i ∈ range k, f (e + 1 + i) + f e := by
  rw [add_comm k, sum_range_add, sum_range_one, add_comm]; /-> ⊢ ∑ x ∈ range k, f (e + (1 + x)) + f (e + 0) = ∑ i ∈ range k, f (e + 1 + i) + f e -/ simp only [add_assoc, add_zero]

/-- The tickets of the far jump from `e` to `y`, per unit of `tfar`. -/
def farShare (k e y : ℕ) : ℕ := let j := trank (y + 4110084 - tend e); if j < TJUMPS then ttail k (tclass e) j else 0

abbrev Near (e y : ℕ) : Prop := trank (y + 4110084 - tend e) < tnear (tclass e)

namespace Valid
variable (V : Tab.Valid)
include V

theorem le_tscale {a : ℤ} (h : a ≤ (lev (site y)).toNat + lev (site y) + s) : 2 ^ 47 * grain (site y) * pw a ≤ tscale (y / 2568) s := by
  trans 140737488355328 * TUNIT 0 (y / 2568) * (tlift (y / 2568) * 1.25 ^ s)
  --> ⊢ 2 ^ 47 * grain (site y) * pw a ≤ 140737488355328 * TUNIT 0 (y / 2568) * (tlift (y / 2568) * 1.25 ^ s)
  · rw [unit_eq, lift_eq, pw_nat, pw_mul]; /-> ⊢ 2 ^ 47 * grain (site y) * pw a ≤ 140737488355328 * ((-1) ^ 0 * grain (site y)) * pw (↑(lev (site y)).toNat + lev (site y) + ↑s) -/ norm_num [grain_pos, pw_le, h, -Int.ofNat_toNat]
  --> ⊢ 140737488355328 * TUNIT 0 (y / 2568) * (tlift (y / 2568) * 1.25 ^ s) ≤ ↑(tscale (y / 2568) s)
  clear h; generalize y / 2568 = l
  --> l : ℕ  ⊢ 140737488355328 * TUNIT 0 l * (tlift l * 1.25 ^ s) ≤ ↑(tscale l s)
  rw [tscale]; split
  --> h✝ : 1500 < l ∧ l < 1700 ∧ s < 91
  --> ⊢ 140737488355328 * TUNIT 0 l * (tlift l * 1.25 ^ s) ≤ ↑(tscales (91 * (l - 1501) + s))
  · obtain ⟨i, h, a, b, c⟩ : ∃ i < 18109, 91 * (l - 1501) + s = i ∧ i / 91 + 1501 = l ∧ i % 91 = s := ⟨_, by omega, rfl, by omega⟩
    rw [a, ← b, ← c]
    --> ⊢ 140737488355328 * TUNIT 0 (i / 91 + 1501) * (tlift (i / 91 + 1501) * 1.25 ^ (i % 91)) ≤ ↑(tscales i)
    exact of_bit ((V.kernel i (by omega)).2.2.resolve_left h.not_ge)
  --> h✝ : ¬(1500 < l ∧ l < 1700 ∧ s < 91)
  --> ⊢ 140737488355328 * TUNIT 0 l * (tlift l * 1.25 ^ s) ≤ ↑(toolarge (1552 + 2 * l + s))
  have le : (1.25 : ℝ) ≤ 2 := by norm_num
  simp only [toolarge, TUNIT, tlift, Nat.cast_pow, Nat.cast_ofNat]
  --> ⊢ 140737488355328 * ((-1) ^ 0 * (1.4 ^ (1600 - l) / 1.4 ^ (l - 1600) / 2147483648)) * (1.25 ^ (2 * (l - 1600)) / 1.25 ^ (1600 - l) * 1.25 ^ s) ≤ 2 ^ (1552 + 2 * l + s + 64)
  grw [div_le_self (b := _ ^ _) _ (one_le_pow₀ (by norm_num)), div_le_self (b := _ ^ _) _ (one_le_pow₀ (by norm_num)), show (1.4 : ℝ) ≤ 2 by norm_num,
    le, le, ← show 16 + (1600 - l) + 2 * (l - 1600) + s ≤ 1552 + 2 * l + s + 64 by omega]
  --> ⊢ 140737488355328 * ((-1) ^ 0 * (2 ^ (1600 - l) / 2147483648)) * (2 ^ (2 * (l - 1600)) * 2 ^ s) ≤ 2 ^ (16 + (1600 - l) + 2 * (l - 1600) + s)
  · exact le_of_eq (by ring)
  --> ⊢ 1 ≤ 2
  all_goals norm_num

theorem le_tfactor (h : n < TNODES) (y) : 2 ^ 47 * grain (site y) * wbar n y ≤
    tscale (y / 2568) (tbehind n - (1600 - y / 2568) + (tahead n - (y / 2568 - 1600))) := by
  refine V.le_tscale ?_
  --> ⊢ bar (S n) (lev (site y)) ≤ ↑(lev (site y)).toNat + lev (site y) + ↑…
  rw [(V.node h).behind, (V.node h).ahead, bar, wild]
  --> ⊢ lev (site y) + max (↑(ahead 0 (S n))) (lev (site y)) - min (-↑(behind 0 (S n))) (lev (site y)) + min (lev (site y)) 0 ≤ … + ↑(behind 0 (S n) - (1600 - y / 2568) + (ahead 0 (S n) - (y / 2568 - 1600)))
  clear h; generalize S n = A; /-> A : Finset Site  ⊢ lev (site y) + max (↑(ahead 0 A)) (lev (site y)) - min (-↑(behind 0 A)) (lev (site y)) + min (lev (site y)) 0 ≤ … + ↑(behind 0 A - (1600 - y / 2568) + (ahead 0 A - (y / 2568 - 1600))) -/ coords

theorem rows : Rows where
  root := ⟨V.root.1, V.root.2.1, V.root.2.2.1, by simp only [tval, ↓unit_eq, V.root]; /-> ⊢ ↑2147483648 * ((-1) ^ 0 * grain (site 4110084)) = 1 -/ norm_num [grain]⟩
  empty := ⟨(V.source V.root.1).1, by simp [S, listed, V.root]⟩
  node := V.node
  entry h := (V.edge h).1
  source := V.source
  rvalue_eq := V.rvalue_eq
  le_tweight {e} h := by
    --> ⊢ 2 ^ 31 * |tval e| * wbar (tnode e) (tend e) ≤ ↑(tweight e)
    rw [tweight, abs_tval]
    --> ⊢ 2 ^ 31 * (↑(tmag e) * grain (site (tend e))) * wbar (tnode e) (tend e) ≤ ↑(tmag e * tscale (tend e / 2568) (tbehind (tnode e) - (1600 - tend e / 2568) + (tahead (tnode e) - (tend e / 2568 - 1600))) / 65536 + 1)
    refine le_div_succ ?_
    --> ⊢ … ≤ ↑(tmag e * …) / ↑65536
    grw [Nat.cast_mul, ← V.le_tfactor (V.edge h).1.1]; push_cast; /-> ⊢ … ≤ ↑(tmag e) * (2 ^ 47 * grain (site (tend e)) * wbar (tnode e) (tend e)) / 65536 -/ linarith

theorem product (he : e < TENTRIES) (hy : len (site y) < 448) : let z := y + 4110084 - tend e
    |tval e * jumpvalue z - tmag e * (tkernel (tsign e) z - 2147483648) * (grain (site y) / 2 ^ 31)| ≤ tmag e * (grain (site y) / 2 ^ 31) := by
  obtain ⟨z, a, b, c, -⟩ := V.hop he hy
  --> z : ℕ;  a : y + 4110084 - tend e = z;  b : site z = site y - site (tend e);  c : isjump z = 1
  obtain ⟨c, d⟩ := of_bit c
  --> c : if trank z < TJUMPS then tjump (trank z) = z else jumpvalue z = 0
  --> d : iskernel 0 z = 1 ∧ iskernel 1 z = 1
  have p := grain_pos (site z)
  --> p : 0 < grain (site z)
  have k (s) (h : s < 2) : |(-1) ^ s * jumpvalue z - (tkernel s z - 2147483648) * grain (site z)| ≤ grain (site z) := by
    have : iskernel s z = 1 := by interval_cases s; /-> h : 0 < 2  ⊢ iskernel 0 z = 1 -/ exacts [d.1, d.2]
    have := of_bit this
    --> this : if trank z < TJUMPS then |(-1) ^ s * jumpvalue z - (↑(tkernel s z) - 2147483648) * TUNIT 0 (z / 2568)| ≤ TUNIT 0 (z / 2568) else tkernel s z = 2147483648
    split_ifs at c this
    --> h✝ : trank z < TJUMPS;  c : tjump (trank z) = z
    --> this : |(-1) ^ s * jumpvalue z - (↑(tkernel s z) - 2147483648) * TUNIT 0 (z / 2568)| ≤ TUNIT 0 (z / 2568)
    · simpa [unit_eq] using this
    --> h✝ : ¬trank z < TJUMPS;  c : jumpvalue z = 0;  this : tkernel s z = 2147483648
    · simp [this, c, p.le]
  have g : grain (site y) / 2 ^ 31 = grain (site (tend e)) * grain (site z) := by
    norm_num [grain, b, lev_minus, zpow_sub₀]; /-> ⊢ ((7 / 5) ^ lev (site y))⁻¹ / 2147483648 / 2147483648 = ((7 / 5) ^ lev (site (tend e)))⁻¹ / 2147483648 * ((7 / 5) ^ lev (site (tend e)) / (7 / 5) ^ lev (site y) / 2147483648) -/ field_simp
  have := mul_le_mul_of_nonneg_left (k _ (V.edge he).2.1) (mul_nonneg (tmag e).cast_nonneg (grain_pos (site (tend e))).le)
  --> this : ↑(tmag e) * grain (site (tend e)) * |(-1) ^ tsign e * jumpvalue z - (↑(tkernel (tsign e) z) - 2147483648) * grain (site z)| ≤ ↑(tmag e) * grain (site (tend e)) * grain (site z)
  nth_rw 1 [← abs_of_nonneg (mul_nonneg (tmag e).cast_nonneg (grain_pos _).le), ← abs_mul] at this
  --> this : |↑(tmag e) * grain (site (tend e)) * ((-1) ^ tsign e * jumpvalue z - …)| ≤ …
  simp only [a, g, tval, unit_eq]
  --> ⊢ |↑(tmag e) * ((-1) ^ tsign e * grain (site (tend e))) * jumpvalue z - … * (grain (site (tend e)) * grain (site z))| ≤ ↑(tmag e) * (grain (site (tend e)) * grain (site z))
  exact (congrArg abs (by ring)).trans_le (this.trans_eq (mul_assoc ..))

theorem le_tgather (hy : len (site y) < 448) {u v w : ℕ} (he : ∀ i < k, e + i < TENTRIES)
    (h : |t - (u - (v + w * 2147483648)) * (grain (site y) / 2 ^ 31)| ≤ w * (grain (site y) / 2 ^ 31)) :
    |∑ i ∈ range k, tval (e + i) * jumpvalue (y + 4110084 - tend (e + i)) + t| ≤ tgather k e (y + 4110084) u v w * (grain (site y) / 2 ^ 31) := by
  induction k generalizing e u w t with rw [tgather]
  | zero =>
    --> he : ∀ i < 0, e + i < TENTRIES
    --> ⊢ |∑ i ∈ range 0, … + t| ≤ ↑(if 0 = 0 then Numerics.dist u (v + w * 2147483648) + w else tgather (0 - 1) (e + 1) (y + 4110084) (u + tmag e * tkernel (tsign e) (y + 4110084 - tend e)) v (w + tmag e)) * (grain (site y) / 2 ^ 31)
    have (a b : ℕ) : Numerics.dist a b = |(a - b : ℝ)| := mod_cast (by clear * -; grind [Numerics.dist] : Numerics.dist a b = |(a - b : ℤ)|)
    have p : 0 < grain (site y) / 2 ^ 31 := by simp [grain_pos]
    rw [if_pos rfl, Nat.cast_add, this, add_mul, sum_range_zero, zero_add]
    --> ⊢ |t| ≤ |↑u - ↑(v + w * 2147483648)| * (grain (site y) / 2 ^ 31) + ↑w * (grain (site y) / 2 ^ 31)
    grw [← h, ← abs_of_pos p, ← abs_mul, ← abs_add_le, abs_of_pos p]; /-> ⊢ |t| ≤ |(↑u - ↑(v + w * 2147483648)) * (grain (site y) / 2 ^ 31) + (t - (↑u - (↑v + ↑w * 2147483648)) * (grain (site y) / 2 ^ 31))| -/ simp
  | succ k ih =>
    --> ih : ∀ {e : ℕ} {t : ℝ} {u w : ℕ}, (∀ i < k, e + i < TENTRIES) → |t - (↑u - (↑v + ↑w * 2147483648)) * (grain (site y) / 2 ^ 31)| ≤ ↑w * (grain (site y) / 2 ^ 31) → |∑ i ∈ range k, tval (e + i) * jumpvalue (y + 4110084 - tend (e + i)) + t| ≤ ↑(tgather k e (y + 4110084) u v w) * (grain (site y) / 2 ^ 31)
    --> he : ∀ i < k + 1, e + i < TENTRIES
    --> ⊢ |∑ i ∈ range (k + 1), … + t| ≤ ↑(if k + 1 = 0 then Numerics.dist u (v + w * 2147483648) + w else tgather (k + 1 - 1) (e + 1) (y + 4110084) (u + tmag e * tkernel (tsign e) (y + 4110084 - tend e)) v (w + tmag e)) * (grain (site y) / 2 ^ 31)
    simp only [k.add_one_ne_zero, ↓reduceIte, Nat.add_sub_cancel, sum_peel fun e => tval e * jumpvalue (y + 4110084 - tend e), add_assoc _ _ t]
    --> ⊢ |∑ i ∈ range k, tval (e + 1 + i) * jumpvalue (y + 4110084 - tend (e + 1 + i)) + (tval e * jumpvalue (y + 4110084 - tend e) + t)| ≤ ↑(tgather k (e + 1) (y + 4110084) … v (w + tmag e)) * (grain (site y) / 2 ^ 31)
    refine ih (fun i h => (Nat.succ_add ..).trans_lt (he _ (Nat.succ_lt_succ h))) ?_
    --> ⊢ |… + t - (↑… - (↑v + ↑(w + tmag e) * 2147483648)) * (grain (site y) / 2 ^ 31)| ≤ ↑(w + tmag e) * (grain (site y) / 2 ^ 31)
    have := (abs_add_le ..).trans (add_le_add h (V.product (e := e) (he 0 k.succ_pos) hy))
    --> this : |t - (↑u - (↑v + ↑w * 2147483648)) * (grain (site y) / 2 ^ 31) + (tval e * jumpvalue (y + 4110084 - tend e) - ↑(tmag e) * (↑(tkernel (tsign e) (y + 4110084 - tend e)) - 2147483648) * (grain (site y) / 2 ^ 31))| ≤ ↑w * (grain (site y) / 2 ^ 31) + ↑(tmag e) * (grain (site y) / 2 ^ 31)
    push_cast
    --> ⊢ |… - (↑u + ↑(tmag e) * ↑(tkernel (tsign e) (y + 4110084 - tend e)) - (↑v + (↑w + ↑(tmag e)) * 2147483648)) * (grain (site y) / 2 ^ 31)| ≤ (↑w + ↑(tmag e)) * (grain (site y) / 2 ^ 31)
    exact (congrArg abs (by ring)).trans_le (this.trans_eq (add_mul ..).symm)

theorem le_rbound (hn : n < TNODES) (hy : len (site y) < 448) : 2 ^ 26 * |R n (site y)| * wbar n y ≤ rbound n y := by
  have := @linked n y
  --> this : tlinked n y ≠ 0 → tlinked n y < TENTRIES ∧ tsrc (tlinked n y) = n ∧ tend (tlinked n y) = y
  simp only [rbound, ← V.rvalue_eq hn hy, rvalue, sub_eq_add_neg]
  generalize tlinked n y = e at *
  --> e : ℕ;  this : e ≠ 0 → e < TENTRIES ∧ tsrc e = n ∧ tend e = y  ⊢ (long)
  refine le_div_succ ?_
  --> ⊢ 2 ^ 26 * |∑ i ∈ range (tfirst (n + 1) - tfirst n), tval (tfirst n + i) * jumpvalue (y + 4110084 - tend (tfirst n + i)) + -if e = 0 then 0 else tval e| * wbar n y ≤ ↑((tgather (tfirst (n + 1) - tfirst n) (tfirst n) (y + 4110084) (tmag e * min e 1 * tsign e * 4294967296) (tmag e * min e 1 * 2147483648) 0 / 16777216 + 1) * tscale (y / 2568) (tbehind n - (1600 - y / 2568) + (tahead n - (y / 2568 - 1600)))) / ↑268435456
  have p : 0 ≤ wbar n y := pw_nonneg _
  grw [Nat.cast_mul, ← V.le_tfactor hn, ← le_div_succ le_rfl,
    V.le_tgather (u := tmag e * min e 1 * tsign e * 4294967296) (v := tmag e * min e 1 * 2147483648) (w := 0) hy fun i h => (V.nth_entry hn h).1]
  --> ⊢ 2 ^ 26 * (↑(tgather (tfirst (n + 1) - tfirst n) (tfirst n) (y + 4110084) … (tmag e * min e 1 * 2147483648) 0) * (grain (site y) / 2 ^ 31)) * wbar n y ≤ ↑(tgather (tfirst (n + 1) - tfirst n) (tfirst n) (y + 4110084) (tmag e * min e 1 * tsign e * 4294967296) (tmag e * min e 1 * 2147483648) 0) / ↑16777216 * (2 ^ 47 * grain (site y) * wbar n y) / ↑268435456
  · push_cast; /-> ⊢ … ≤ … / 16777216 * … / 268435456 -/ linarith
  --> ⊢ |(-if e = 0 then 0 else tval e) - (↑… - (↑(tmag e * min e 1 * 2147483648) + ↑0 * 2147483648)) * (grain (site y) / 2 ^ 31)| ≤ ↑0 * (grain (site y) / 2 ^ 31)
  · rw [tval, unit_eq, Nat.cast_zero, zero_mul, zero_mul, abs_nonpos_iff]
    --> ⊢ (-if e = 0 then 0 else ↑(tmag e) * ((-1) ^ tsign e * grain (site (tend e)))) - (… - (↑(tmag e * min e 1 * 2147483648) + 0)) * (grain (site y) / 2 ^ 31) = 0
    split_ifs with h
    --> h : e = 0
    --> ⊢ -0 - (↑(tmag e * min e 1 * tsign e * 4294967296) - (↑(tmag e * min e 1 * 2147483648) + 0)) * (grain (site y) / 2 ^ 31) = 0
    · simp [h]
    --> h : ¬e = 0  ⊢ -(↑(tmag e) * …) - … = 0
    rw [(this h).2.2, min_eq_right (Nat.one_le_iff_ne_zero.2 h)]
    --> ⊢ -(↑(tmag e) * ((-1) ^ tsign e * grain (site y))) - (↑(tmag e * 1 * tsign e * 4294967296) - (↑(tmag e * 1 * 2147483648) + 0)) * (grain (site y) / 2 ^ 31) = 0
    have := (V.edge (this h).1).2.1
    --> this : tsign e < 2
    clear * - this; generalize tsign e = s, tmag e = m at *
    --> s m : ℕ;  this : s < 2
    --> ⊢ -(↑m * ((-1) ^ s * grain (site y))) - (↑(m * 1 * s * 4294967296) - (↑(m * 1 * 2147483648) + 0)) * (grain (site y) / 2 ^ 31) = 0
    interval_cases s <;> push_cast <;> ring
  --> ⊢ 0 ≤ 2 ^ 47 * grain (site y) * wbar n y
  · simp [grain_pos, p]

theorem far_entry (hk : k = 1 ∨ k = 2) (he : e < TENTRIES) (hy : len (site y) < 448) (far : ¬ Near e y) : ∃ u : ℝ,
    2 ^ 26 * |tval e * Γ (site (tend e) - site y)| * wbar (tnode e) y ≤ rfar k e * u ∧ 2 ^ 24 * u ^ k ≤ farShare k e y := by
  have p := gain_pos (site (tend e) - site y)
  --> p : 0 < gain (site (tend e) - site y)
  refine ⟨2 ^ 24 * (|Γ (site (tend e) - site y)| * gain (site (tend e) - site y)) / (tnorm (k - 1) (tclass e) + 1 : ℕ), ?_, ?_⟩
  --> ⊢ … ≤ ↑(rfar k e) * (2 ^ 24 * (|Γ (site (tend e) - site y)| * gain (site (tend e) - site y)) / ↑(tnorm (k - 1) (tclass e) + 1))
  · grw [rfar, ← le_div_succ le_rfl, Nat.cast_mul, ← V.rows.le_tweight he, wbar, bar_le (site (tend e)), wbar, abs_mul]
    --> ⊢ 2 ^ 26 * (|tval e| * |Γ (site (tend e) - site y)|) * (pw (bar (S (tnode e)) (lev (site (tend e)))) * gain (site (tend e) - site y)) ≤ 2 ^ 31 * |tval e| * pw (bar (S (tnode e)) (lev (site (tend e)))) * ↑(tnorm (k - 1) (tclass e) + 1) / ↑536870912 * …
    exact le_of_eq (by field_simp; /-> ⊢ |tval e| * |Γ (site (tend e) - site y)| * ↑536870912 = 2 ^ 29 * |tval e| * |Γ (site (tend e) - site y)| -/ ring)
  --> ⊢ 2 ^ 24 * (2 ^ 24 * (|Γ (site (tend e) - site y)| * gain (site (tend e) - site y)) / ↑(tnorm (k - 1) (tclass e) + 1)) ^ k ≤ ↑(farShare k e y)
  obtain ⟨z, a, b, c, d⟩ := V.hop he hy
  --> z : ℕ;  a : y + 4110084 - tend e = z;  b : site z = site y - site (tend e);  c : isjump z = 1
  --> d : jumpvalue z = Γ (site (tend e) - site y)
  replace c := (of_bit c).1
  --> c : if trank z < TJUMPS then tjump (trank z) = z else jumpvalue z = 0
  rw [Near, a] at far
  --> far : ¬trank z < tnear (tclass e)
  simp only [farShare, ttail, a, far, ↓reduceIte, ← d]
  --> ⊢ 2 ^ 24 * (2 ^ 24 * (|jumpvalue z| * gain (site (tend e) - site y)) / ↑(tnorm (k - 1) (tclass e) + 1)) ^ k ≤ ↑(if trank z < TJUMPS then if k = 1 then tgain (trank z) * 65536 / (tnorm (k - 1) (tclass e) + 1) + 1 else (tgain (trank z) * 65536 / (tnorm (k - 1) (tclass e) + 1) + 1) * (tgain (trank z) * 65536 / (tnorm (k - 1) (tclass e) + 1) + 1) / 16777216 + 1 else 0)
  generalize trank z = j, tnorm (k - 1) (tclass e) + 1 = m at *
  --> j m : ℕ;  far : ¬j < tnear (tclass e);  c : if j < TJUMPS then tjump j = z else jumpvalue z = 0
  --> ⊢ 2 ^ 24 * (… / ↑m) ^ k ≤ ↑(if j < TJUMPS then if k = 1 then tgain j * 65536 / m + 1 else (tgain j * 65536 / m + 1) * (tgain j * 65536 / m + 1) / 16777216 + 1 else 0)
  by_cases h : j < TJUMPS
  swap; /-> h : ¬j < TJUMPS -/ obtain rfl | rfl := hk <;> simp [(if_neg h).mp c, h]
  --> h : j < TJUMPS
  have g : 2 ^ 24 * (2 ^ 24 * (|jumpvalue z| * gain (site (tend e) - site y)) / m) ≤ (tgain j * 65536 / m + 1 : ℕ) := by
    grw [← le_div_succ le_rfl, Nat.cast_mul, ← (of_bit (V.ranked h)).2.2, (if_pos h).mp c, lift_eq, ← neg_sub, ← b, gain, lev_neg, neg_neg, sub_neg_eq_add, ← pw]
    --> ⊢ 2 ^ 24 * (2 ^ 24 * (|jumpvalue z| * pw (↑(lev (site z)).toNat + lev (site z))) / ↑m) ≤ 4294967296 * (|jumpvalue z| * pw (↑(lev (site z)).toNat + lev (site z))) * ↑65536 / ↑m
    exact le_of_eq (by ring)
  generalize tgain j * 65536 / m + 1 = u at *
  --> u : ℕ;  g : 2 ^ 24 * (2 ^ 24 * (|jumpvalue z| * gain (site (tend e) - site y)) / ↑m) ≤ ↑u
  --> ⊢ … ≤ ↑(if j < TJUMPS then if k = 1 then u else u * u / 16777216 + 1 else 0)
  obtain rfl | rfl := hk
  --> ⊢ 2 ^ 24 * … ^ 1 ≤ ↑(if j < TJUMPS then if 1 = 1 then u else u * u / 16777216 + 1 else 0)
  · simpa [h] using g
  --> ⊢ 2 ^ 24 * … ^ 2 ≤ ↑(if j < TJUMPS then if 2 = 1 then u else u * u / 16777216 + 1 else 0)
  grw [if_pos h, if_neg (by simp), ← le_div_succ le_rfl, Nat.cast_mul, ← sq, ← g]
  --> ⊢ … ≤ (2 ^ 24 * (2 ^ 24 * (|jumpvalue z| * gain (site (tend e) - site y)) / ↑m)) ^ 2 / ↑16777216
  exact le_of_eq (by ring)

theorem far_row (hk : k = 1 ∨ k = 2) (hn : n < TNODES) (hy : len (site y) < 448) (h : tlinked n y = 0) (far : ∀ e ∈ entries n, ¬ Near e y) :
    2 ^ 24 * (2 ^ 26 * |R n (site y)| * wbar n y) ^ k ≤ ∑ e ∈ entries n, rneed k n e * farShare k e y := by
  choose! u a b using fun e (h : e ∈ entries n) => (mem_filter.1 h).2 ▸ V.far_entry hk (mem_entries.1 h).1 hy (far e h)
  --> u : ℕ → ℝ
  --> a : ∀ e ∈ entries n, 2 ^ 26 * |tval e * Γ (site (tend e) - site y)| * wbar n y ≤ ↑(rfar k e) * u e
  --> b : ∀ e ∈ entries n, 2 ^ 24 * u e ^ k ≤ ↑(farShare k e y)
  have p : 0 ≤ wbar n y := pw_nonneg _
  grw [V.R_eq, if_pos h, sub_zero, abs_sum_le_sum_abs, mul_sum, sum_mul, sum_le_sum a]
  --> ⊢ 2 ^ 24 * (∑ i ∈ entries n, ↑(rfar k i) * u i) ^ k ≤ ↑(∑ e ∈ entries n, rneed k n e * farShare k e y)
  push_cast
  --> ⊢ 2 ^ 24 * (∑ i ∈ entries n, ↑(rfar k i) * u i) ^ k ≤ ∑ x ∈ entries n, ↑(rneed k n x) * ↑(farShare k x y)
  refine le_trans ?_ (sum_le_sum fun e h => mul_le_mul_of_nonneg_left (b e h) (Nat.cast_nonneg _))
  --> ⊢ 2 ^ 24 * (∑ i ∈ entries n, ↑(rfar k i) * u i) ^ k ≤ ∑ i ∈ entries n, ↑(rneed k n i) * (2 ^ 24 * u i ^ k)
  simp only [rneed, ← V.sum_entries hn, mul_left_comm _ (2 ^ 24 : ℝ), ← mul_sum]
  --> ⊢ … ≤ 2 ^ 24 * ∑ i ∈ entries n, ↑(rfar k i * if k = 1 then 1 else ∑ e ∈ entries n, rfar 2 e) * u i ^ k
  refine mul_le_mul_of_nonneg_left ?_ (by simp)
  --> ⊢ (∑ i ∈ entries n, ↑(rfar k i) * u i) ^ k ≤ ∑ i ∈ entries n, ↑(rfar k i * if k = 1 then 1 else ∑ e ∈ entries n, rfar 2 e) * u i ^ k
  obtain rfl | rfl := hk
  --> a : ∀ e ∈ entries n, 2 ^ 26 * |tval e * Γ (site (tend e) - site y)| * wbar n y ≤ ↑(rfar 1 e) * u e
  --> b : ∀ e ∈ entries n, 2 ^ 24 * u e ^ 1 ≤ ↑(farShare 1 e y)
  --> ⊢ (∑ i ∈ entries n, ↑(rfar 1 i) * u i) ^ 1 ≤ ∑ i ∈ entries n, ↑(rfar 1 i * if 1 = 1 then 1 else ∑ e ∈ entries n, rfar 2 e) * u i ^ 1
  · simp
  --> a : ∀ e ∈ entries n, 2 ^ 26 * |tval e * Γ (site (tend e) - site y)| * wbar n y ≤ ↑(rfar 2 e) * u e
  --> b : ∀ e ∈ entries n, 2 ^ 24 * u e ^ 2 ≤ ↑(farShare 2 e y)
  --> ⊢ (∑ i ∈ entries n, ↑(rfar 2 i) * u i) ^ 2 ≤ ∑ i ∈ entries n, ↑(rfar 2 i * if 2 = 1 then 1 else ∑ e ∈ entries n, rfar 2 e) * u i ^ 2
  simpa [mul_right_comm _ (Finset.sum ..), ← sum_mul] using sum_sq_le_sum_mul_sum_of_sq_le_mul (entries n) (r := fun e => rfar 2 e * u e)
    (f := fun e => rfar 2 e * u e ^ 2) (g := (rfar 2 ·)) (fun _ _ => by positivity) (by simp) fun _ _ => by linarith

end Valid
end
end Tab
end

section -- Tab.Bytes
/-! The bytes give every end enough tickets, and the totals have room for them. -/

namespace Tab
open Problem Finset Numerics Walsh Big Small
noncomputable section

def rung (k q : ℕ) : ℕ := tpower k (tladder (tread q % 256))

variable {e f i j k n q u v w x y : ℕ}

theorem toolarge_zero : toolarge 0 = 18446744073709551616 := rfl

theorem tpower_eq (hk : k = 1 ∨ k = 2) : tpower k x = x ^ k := by obtain rfl | rfl := hk <;> simp [tpower, sq]

theorem tbyte_spec (h : tbyte k x < toolarge 0) : tbyte k x < 256 ∧ x ≤ tpower k (tladder (tbyte k x)) := by
  have := (ite_ne_right_iff.1 h.ne).1
  --> this : x ≤ tpower k (tladder (trung k x % 256))
  rw [tbyte, if_pos this]; /-> ⊢ trung k x % 256 < 256 ∧ x ≤ tpower k (tladder (trung k x % 256)) -/ exact ⟨Nat.mod_lt _ (by simp), this⟩

theorem tdigit_spec (h : tdigit x < toolarge 0) : tdigit x < 4096 ∧ x < tgeometric (tdigit x) := by
  have := (ite_ne_right_iff.1 h.ne).1
  --> this : x < tgeometric (tlog x % 4096)
  rw [tdigit, if_pos this]; /-> ⊢ tlog x % 4096 < 4096 ∧ x < tgeometric (tlog x % 4096) -/ exact ⟨Nat.mod_lt _ (by simp), this⟩

theorem tcells_spec (h : tcells i n e j w = x) (hx : x < toolarge 0) : x / 256 ^ i = w ∧ ∀ t < i, x / 256 ^ t % 256 = tcell n e (j + t) := by
  induction i generalizing w with rw [tcells] at h
  --> h : (if 0 = 0 then w else tcells (0 - 1) n e j (w * 256 + tcell n e (j + (0 - 1)))) = x
  --> ⊢ x / 256 ^ 0 = w ∧ ∀ t < 0, x / 256 ^ t % 256 = tcell n e (j + t)
  | zero => simp [← h]
  | succ i ih =>
    --> ih : ∀ {w : ℕ}, tcells i n e j w = x → x / 256 ^ i = w ∧ ∀ t < i, x / 256 ^ t % 256 = tcell n e (j + t)
    --> h : (if i + 1 = 0 then w else tcells (i + 1 - 1) n e j (w * 256 + tcell n e (j + (i + 1 - 1)))) = x
    --> ⊢ x / 256 ^ (i + 1) = w ∧ ∀ t < i + 1, x / 256 ^ t % 256 = tcell n e (j + t)
    rw [if_neg i.add_one_ne_zero, Nat.add_sub_cancel] at h
    --> h : tcells i n e j (w * 256 + tcell n e (j + i)) = x
    obtain ⟨a, b⟩ := ih h
    --> a : x / 256 ^ i = w * 256 + tcell n e (j + i);  b : ∀ t < i, x / 256 ^ t % 256 = tcell n e (j + t)
    have c : tcell n e (j + i) < toolarge 0 → tcell n e (j + i) < 256 := by rw [tcell]; exact (tbyte_spec · |>.1)
    have d := x.div_le_self (256 ^ i)
    --> d : x / 256 ^ i ≤ x
    rw [Nat.forall_lt_succ_right, and_iff_right b, pow_succ, ← Nat.div_div_eq_div_mul]
    --> ⊢ x / 256 ^ i / 256 = w ∧ x / 256 ^ i % 256 = tcell n e (j + i)
    clear h b ih; generalize tcell n e (j + i) = c, x / 256 ^ i = y at *; /-> y : ℕ;  a : y = w * 256 + c✝;  c : c✝ < toolarge 0 → c✝ < 256;  d : y ≤ x  ⊢ y / 256 = w ∧ y % 256 = c✝ -/ omega

theorem tread_add (h : q % 8 + j < 8) : tread (q + j) = tread q / 256 ^ j := by
  rw [tread, tread, show (q + j) / 8 = q / 8 by omega, show (q + j) % 8 = q % 8 + j by omega, pow_add, Nat.div_div_eq_div_mul]

theorem word_eq : TBYTES q = tread (8 * q) := by simp [tread]

theorem tnext_tread : tnext q (tread q) = tread (q + 1) := by
  rw [tnext]; split
  --> h✝ : q % 8 = 7  ⊢ TBYTES ((q + 1) / 8) = tread (q + 1)
  · rw [word_eq, show 8 * ((q + 1) / 8) = q + 1 by omega]
  --> h✝ : ¬q % 8 = 7  ⊢ tread q / 256 = tread (q + 1)
  · rw [tread_add (by omega), pow_one]

theorem skip_far : TBYTES q / 65536 = tread (8 * q + 2) := by rw [tread_add (by omega), word_eq, show 256 ^ 2 = 65536 from rfl]

theorem tsummed_eq : tsummed f q (tread q) u v =
    tdigit (v + ∑ j ∈ range f, rung 2 (q + j)) * 4096 + tdigit (u + ∑ j ∈ range f, rung 1 (q + j)) := by
  induction f generalizing q u v with rw [tsummed]
  --> ⊢ (if 0 = 0 then tdigit v * 4096 + tdigit u else tsummed (0 - 1) (q + 1) (tnext q (tread q)) (u + tladder (tread q % 256)) (v + tladder (tread q % 256) * tladder (tread q % 256))) = tdigit (v + ∑ j ∈ range 0, rung 2 (q + j)) * 4096 + tdigit (u + ∑ j ∈ range 0, rung 1 (q + j))
  | zero => simp only [↓reduceIte, sum_range_zero, add_zero]
  | succ f ih =>
    --> ih : ∀ {q u v : ℕ}, tsummed f q (tread q) u v = tdigit (v + ∑ j ∈ range f, rung 2 (q + j)) * 4096 + tdigit (u + ∑ j ∈ range f, rung 1 (q + j))
    --> ⊢ (if f + 1 = 0 then tdigit v * 4096 + tdigit u else tsummed (f + 1 - 1) (q + 1) (tnext q (tread q)) (u + tladder (tread q % 256)) (v + tladder (tread q % 256) * tladder (tread q % 256))) = tdigit (v + ∑ j ∈ range (f + 1), rung 2 (q + j)) * 4096 + tdigit (u + ∑ j ∈ range (f + 1), rung 1 (q + j))
    have (k) (u) : u + ∑ j ∈ range (f + 1), rung k (q + j) = u + rung k q + ∑ j ∈ range f, rung k (q + 1 + j) := by rw [sum_peel]; /-> ⊢ u + (∑ i ∈ range f, rung k (q + 1 + i) + rung k q) = u + rung k q + ∑ j ∈ range f, rung k (q + 1 + j) -/ ring
    rw [if_neg f.add_one_ne_zero, Nat.add_sub_cancel, tnext_tread, ih, this, this, rung, rung, tpower, tpower, if_pos rfl, if_neg (by simp)]

theorem land (hy : len (site y) < 448) (h : site q = site y - site x) : x + q - 4110084 = y := by
  rw [← site_inj, site_add] <;> simp [h]; /-> ⊢ len (site y) ≤ 1000 -/ omega

theorem tclaimed_iff : tclaimed k e (y + 4110084) = 1 ↔ ∃ i < k, Near (e + i) y := by
  induction k generalizing e with rw [tclaimed]
  --> ⊢ (if 0 = 0 then 0 else if trank (y + 4110084 - tend e) < tnear (tclass e) then 1 else tclaimed (0 - 1) (e + 1) (y + 4110084)) = 1 ↔ ∃ i < 0, Near (e + i) y
  | zero => simp
  | succ k ih =>
    --> ih : ∀ {e : ℕ}, tclaimed k e (y + 4110084) = 1 ↔ ∃ i < k, Near (e + i) y
    --> ⊢ (if k + 1 = 0 then 0 else if trank (y + 4110084 - tend e) < tnear (tclass e) then 1 else tclaimed (k + 1 - 1) (e + 1) (y + 4110084)) = 1 ↔ ∃ i < k + 1, Near (e + i) y
    rw [if_neg k.add_one_ne_zero, Nat.add_sub_cancel, ite_eq_left_iff, ih, Nat.exists_lt_succ_left, or_iff_not_imp_left, add_zero, Near]
    --> ⊢ (¬… → ∃ i < k, Near (e + 1 + i) y) ↔ ¬trank (y + 4110084 - tend e) < tnear (tclass e) → ∃ m < k, Near (e + (m + 1)) y
    simp only [add_assoc, add_comm 1]

theorem ttails_zero : TTAILS k n 0 = 0 := by rw [TTAILS, if_pos rfl]

theorem ttails_succ : TTAILS k n (j + 1) = TTAILS k n j + ttail (k + 1) n j := by rw [TTAILS, if_neg j.add_one_ne_zero, Nat.add_sub_cancel]

namespace Valid
variable (V : Tab.Valid)
include V

theorem filed (h : e < TENTRIES) : raddress e = TBYTE e ∧ rclass e = tclass e ∧ rstart e = tend e ∧ tnear (tclass e) ≤ TJUMPS :=
  (of_bit (V.checked e h).2.2.1).2

theorem read (he : e < TENTRIES) (hj : j < 2 + tnear (tclass e)) : tread (8 * raddress e + j) % 256 = tcell (tnode e) e j := by
  have step (e) : TBYTE (e + 1) = TBYTE e + (tnear (tclass e) + 9) / 8 := by rw [TBYTE, if_neg e.add_one_ne_zero, Nat.add_sub_cancel]
  have mono (e) : TBYTE e ≤ TBYTE (e + 1) := (Nat.le_add_right ..).trans (step e).ge
  have {a m} (_ : j < 2 + m) : ∃ p t, (8 * a + j) / 8 = p ∧ (8 * a + j) % 8 = t ∧ t < 8 ∧ 8 * (p - a) + t = j ∧ a ≤ p ∧ p < a + (m + 9) / 8 :=
    ⟨_, _, rfl, rfl, by clear he hj; /-> a m : ℕ;  x✝ : j < 2 + m  ⊢ (8 * a + j) % 8 < 8 ∧ 8 * ((8 * a + j) / 8 - a) + (8 * a + j) % 8 = j ∧ a ≤ (8 * a + j) / 8 ∧ (8 * a + j) / 8 < a + (m + 9) / 8 -/ omega⟩
  obtain ⟨p, t, a, b, ht, c, d⟩ := @this (TBYTE e) _ hj
  --> p t : ℕ;  a : (8 * TBYTE e + j) / 8 = p;  b : (8 * TBYTE e + j) % 8 = t;  ht : t < 8
  --> c : 8 * (p - TBYTE e) + t = j;  d : TBYTE e ≤ p ∧ p < TBYTE e + (tnear (tclass e) + 9) / 8
  rw [← step] at d
  --> d : TBYTE e ≤ p ∧ p < TBYTE (e + 1)
  have hp := d.2.trans_le (monotone_nat_of_le_succ mono (show e + 1 ≤ _ from he))
  --> hp : p < TBYTE TENTRIES
  have fits := (V.words p hp).trans_lt (show _ < toolarge 0 by decide)
  --> fits : TBYTES p < toolarge 0
  have def_ := TBYTES.eq_def p
  --> def_ : TBYTES p = have e := tbyteholder p; if TBYTE e ≤ p ∧ p < TBYTE (e + 1) then tcells_ 8 (tnode e) e (8 * (p - TBYTE e)) 0 else if p < TBYTE TENTRIES then toolarge 0 else 0
  generalize tbyteholder p = f at def_
  --> f : ℕ;  def_ : TBYTES p = have e := f; …
  simp only [if_pos hp, tcells_.eq] at def_
  --> def_ : TBYTES p = if TBYTE f ≤ p ∧ p < TBYTE (f + 1) then tcells 8 (tnode f) f (8 * (p - TBYTE f)) 0 else toolarge 0
  split_ifs at def_ with h
  swap; /-> h : ¬(TBYTE f ≤ p ∧ p < TBYTE (f + 1));  def_ : TBYTES p = toolarge 0 -/ exact (fits.ne def_).elim
  --> h : TBYTE f ≤ p ∧ p < TBYTE (f + 1);  def_ : TBYTES p = tcells 8 (tnode f) f (8 * (p - TBYTE f)) 0
  obtain rfl : f = e := (slot_iff (fun e _ => mono e) (Nat.lt_succ_of_le (le_max_left ..)) (Nat.lt_succ_of_le (le_max_right ..)) h.1 h.2).2 d
  --> ⊢ tread (8 * raddress f + j) % 256 = tcell (tnode f) f j
  rw [(V.filed he).1, tread, a, b, (tcells_spec def_.symm fits).2 t ht, c]

theorem le_rung (he : e < TENTRIES) (hj : j < 2 + tnear (tclass e)) (h : tcell (tnode e) e j = tbyte k x) : x ≤ rung k (8 * raddress e + j) := by
  rw [← V.read he hj] at h
  --> h : tread (8 * raddress e + j) % 256 = tbyte k x
  rw [rung, h]
  --> ⊢ x ≤ tpower k (tladder (tbyte k x))
  exact (tbyte_spec (h.ge.trans_lt ((Nat.mod_lt _ (by simp)).trans (by decide)))).2

theorem le_tfar (hk : k = 1 ∨ k = 2) (he : e < TENTRIES) : rneed k (tnode e) e ≤ tfar k (TBYTES (raddress e)) := by
  refine (V.le_rung (j := k - 1) (k := k) he (Nat.lt_add_right _ (by clear he; omega)) ?_).trans_eq ?_
  --> ⊢ tcell (tnode e) e (k - 1) = tbyte k (rneed k (tnode e) e)
  · obtain rfl | rfl := hk <;> simp [tcell]
  --> ⊢ rung k (8 * raddress e + (k - 1)) = tfar k (TBYTES (raddress e))
  · rw [rung, tread_add (by clear he; generalize raddress e = a; omega), word_eq, tfar]; /-> ⊢ tpower k (tladder (tread (8 * raddress e) / 256 ^ (k - 1) % 256)) = tpower k (tladder ((if k = 1 then tread (8 * raddress e) else tread (8 * raddress e) / 256) % 256)) -/ obtain rfl | rfl := hk <;> simp

theorem le_rtotal (hk : k = 1 ∨ k = 2) (he : e < TENTRIES) :
    rtails k e TJUMPS + (∑ j ∈ range (tnear (rclass e)), rung k (8 * raddress e + 2 + j)) * 16777216 ≤ rtotal k e := by
  have key {x h} (m s : ℕ → ℕ) (a : x ≤ 18446744073709551615) (b : x = h * 16777216 + (tdigit (m 2 / 16777216 + s 2) * 4096 + tdigit (m 1 / 16777216 + s 1))) :
      m k + s k * 16777216 ≤ tgeometric ((if k = 1 then x else x / 4096) % 4096) * 16777216 := by
    have u := @tdigit_spec (m 1 / 16777216 + s 1); have v := @tdigit_spec (m 2 / 16777216 + s 2)
    --> u : tdigit (m 1 / 16777216 + s 1) < toolarge 0 → tdigit (m 1 / 16777216 + s 1) < 4096 ∧ m 1 / 16777216 + s 1 < tgeometric (tdigit (m 1 / 16777216 + s 1))
    --> v : tdigit (m 2 / 16777216 + s 2) < toolarge 0 → tdigit (m 2 / 16777216 + s 2) < 4096 ∧ m 2 / 16777216 + s 2 < tgeometric (tdigit (m 2 / 16777216 + s 2))
    rw [toolarge_zero] at u v
    --> u : tdigit (m 1 / 16777216 + s 1) < 18446744073709551616 → …
    --> v : tdigit (m 2 / 16777216 + s 2) < 18446744073709551616 → …
    clear he; generalize tdigit (m 1 / _ + _) = i, tdigit (m 2 / _ + _) = j at *
    --> i j : ℕ;  b : x = h * 16777216 + (j * 4096 + i)
    --> u : i < 18446744073709551616 → i < 4096 ∧ m 1 / 16777216 + s 1 < tgeometric i
    --> v : j < 18446744073709551616 → j < 4096 ∧ m 2 / 16777216 + s 2 < tgeometric j
    have : x % 4096 = i ∧ x / 4096 % 4096 = j := by omega
    obtain rfl | rfl := hk <;> simp [this] <;> omega
  refine key (h := theader e) (rtails · e TJUMPS) (∑ j ∈ range (tnear (rclass e)), rung · (8 * raddress e + 2 + j)) (of_bit (V.checked e he).2.2.1).1 ?_
  --> ⊢ TTOTALS e = theader e * 16777216 + (tdigit (rtails 2 e TJUMPS / 16777216 + ∑ j ∈ range (tnear (rclass e)), rung 2 (8 * raddress e + 2 + j)) * 4096 + tdigit (rtails 1 e TJUMPS / 16777216 + ∑ j ∈ range (tnear (rclass e)), rung 1 (8 * raddress e + 2 + j)))
  simp only [TTOTALS, if_pos V.root.1, tsummed_.eq, skip_far, tsummed_eq, rtails, V.filed he, Nat.reduceSub]

theorem le_rtickets (hk : k = 1 ∨ k = 2) (hn : n < TNODES) (hy : len (site y) < 448) :
    2 ^ 24 * (2 ^ 26 * |R n (site y)| * wbar n y) ^ k ≤ rtickets k n y := by
  by_cases ok : tpower k (rbound n y) * 16777216 ≤ rtickets k n y
  --> ok : tpower k (rbound n y) * 16777216 ≤ rtickets k n y
  · have p : 0 ≤ wbar n y := pw_nonneg _
    grw [← ok, V.le_rbound hn hy, tpower_eq hk]; push_cast; /-> ⊢ 2 ^ 24 * ↑(rbound n y) ^ k ≤ ↑(rbound n y) ^ k * 16777216 -/ linarith
  --> ok : ¬tpower k (rbound n y) * 16777216 ≤ rtickets k n y
  have far (i) (hi : i < tfirst (n + 1) - tfirst n) : ¬ Near (tfirst n + i) y := by
    induction i using Nat.strong_induction_on with | _ i ih =>
    --> ih : ∀ m < i, m < tfirst (n + 1) - tfirst n → ¬Near (tfirst n + m) y
    obtain ⟨he, e⟩ := V.nth_entry hn hi
    --> he : tfirst n + i < TENTRIES;  e : tnode (tfirst n + i) = n
    obtain ⟨z, a, b, c, -⟩ := V.hop he hy
    --> z : ℕ;  a : y + 4110084 - tend (tfirst n + i) = z;  b : site z = site y - site (tend (tfirst n + i))
    --> c : isjump z = 1
    refine fun h => ok (le_trans ?_ (single_le_sum (fun _ _ => Nat.zero_le _) (mem_range.2 hi)))
    --> h : Near (tfirst n + i) y
    --> ⊢ tpower k (rbound n y) * 16777216 ≤ rshare k (tfirst n + i) (trank (y + 4110084 - tend (tfirst n + i)))
    rw [Near, a] at h
    --> h : trank z < tnear (tclass (tfirst n + i))
    rw [a, rshare, (V.filed he).2.1, if_pos h, add_assoc, tpower_eq hk, tpower_eq hk]
    --> ⊢ rbound n y ^ k * 16777216 ≤ tladder (tread (8 * raddress (tfirst n + i) + (2 + trank z)) % 256) ^ k * 16777216
    refine Nat.mul_le_mul_right _ (Nat.pow_le_pow_left ((V.le_rung (k := 1) he (Nat.add_lt_add_left h 2) ?_).trans_eq (by rw [rung, tpower, if_pos rfl])) _)
    --> ⊢ tcell (tnode (tfirst n + i)) (tfirst n + i) (2 + trank z) = tbyte 1 (rbound n y)
    have (j : ℕ) : ¬ 2 + j < 2 ∧ 2 + j ≠ 1 := by clear * -; omega
    simp only [tcell, this, ↓reduceIte, add_zero, Nat.add_sub_cancel_left, e, (if_pos (h.trans_le (V.filed he).2.2.2)).mp (of_bit c).1, land hy b]
    --> ⊢ tbyte 1 (if tclaimed i (tfirst n) (y + 4110084) = 1 then 0 else rbound n y) = tbyte 1 (rbound n y)
    rw [if_neg fun h => let ⟨j, a, b⟩ := tclaimed_iff.1 h; ih j a (a.trans hi) b]
  have : tlinked n y = 0 := by
    by_contra h
    --> h : ¬tlinked n y = 0  ⊢ False
    obtain ⟨a, b, c⟩ := linked h
    --> a : tlinked n y < TENTRIES;  b : tsrc (tlinked n y) = n;  c : tend (tlinked n y) = y
    have := of_bit (V.checked _ a).2.2.2
    --> this : tclaimed_ (tfirst (tsrc (tlinked n y) + 1) - tfirst (tsrc (tlinked n y))) (tfirst (tsrc (tlinked n y))) (tend (tlinked n y) + 4110084) = 1 ∨ isticketed 1 (tsrc (tlinked n y)) (tend (tlinked n y)) = 1 ∧ isticketed 2 (tsrc (tlinked n y)) (tend (tlinked n y)) = 1
    rw [b, c, tclaimed_.eq, tclaimed_iff] at this
    --> this : (∃ i < tfirst (n + 1) - tfirst n, Near (tfirst n + i) y) ∨ isticketed 1 n y = 1 ∧ isticketed 2 n y = 1
    obtain ⟨i, a, b⟩ | ⟨a, b⟩ := this
    --> i : ℕ;  a : i < tfirst (n + 1) - tfirst n;  b : Near (tfirst n + i) y
    · exact far i a b
    --> a : isticketed 1 n y = 1;  b : isticketed 2 n y = 1
    obtain rfl | rfl := hk
    --> ok : ¬tpower 1 (rbound n y) * 16777216 ≤ rtickets 1 n y
    exacts [ok (of_bit a), ok (of_bit b)]
  refine (V.far_row hk hn hy this fun e h => ?_).trans (Nat.cast_le.2 ?_)
  --> e : ℕ;  h : e ∈ entries n  ⊢ ¬Near e y
  · rw [(V.node hn).entries, mem_Ico] at h
    --> h : tfirst n ≤ e ∧ e < tfirst (n + 1)
    exact Nat.add_sub_cancel' h.1 ▸ far _ (Nat.sub_lt_sub_right h.1 h.2)
  --> ⊢ ∑ e ∈ entries n, rneed k n e * farShare k e y ≤ rtickets k n y
  rw [V.sum_entries hn, rtickets]
  --> ⊢ ∑ i ∈ range (tfirst (n + 1) - tfirst n), rneed k n (tfirst n + i) * farShare k (tfirst n + i) y ≤ ∑ i ∈ range (tfirst (n + 1) - tfirst n), rshare k (tfirst n + i) (trank (y + 4110084 - tend (tfirst n + i)))
  refine sum_le_sum fun i hi => ?_
  --> i : ℕ;  hi : i ∈ range (tfirst (n + 1) - tfirst n)
  --> ⊢ rneed k n (tfirst n + i) * farShare k (tfirst n + i) y ≤ rshare k (tfirst n + i) (trank (y + 4110084 - tend (tfirst n + i)))
  rw [mem_range] at hi
  --> hi : i < tfirst (n + 1) - tfirst n
  obtain ⟨he, e⟩ := V.nth_entry hn hi
  --> he : tfirst n + i < TENTRIES;  e : tnode (tfirst n + i) = n
  rw [rshare, rtails, rtails, (V.filed he).2.1, if_neg (far i hi), ttails_succ, mul_add, Nat.add_sub_cancel_left, farShare,
    Nat.sub_add_cancel (by clear * - hk; /-> ⊢ 1 ≤ k -/ omega)]
  --> ⊢ (rneed k n (tfirst n + i) * if trank (y + 4110084 - tend (tfirst n + i)) < TJUMPS then ttail k (tclass (tfirst n + i)) … else 0) ≤ if trank (y + 4110084 - tend (tfirst n + i)) < TJUMPS then tfar k (TBYTES (raddress (tfirst n + i))) * ttail k (tclass (tfirst n + i)) (trank (y + 4110084 - tend (tfirst n + i))) else 0
  split
  --> h✝ : trank (y + 4110084 - tend (tfirst n + i)) < TJUMPS  ⊢ rneed k n (tfirst n + i) * … ≤ …
  exacts [Nat.mul_le_mul_right _ (by simpa only [e] using V.le_tfar hk he), (mul_zero _).le]

end Valid
end
end Tab
end

section -- Tab.Line
/-! `rend` honours exactly the tickets that `rtickets` counts. -/

namespace Tab
open Problem Finset Numerics Walsh Big Small

variable {c e f i j k m n p q t y : ℕ}

theorem rnear_iff (h : t + f = m) (hi : i < TJUMPS) : let C (i) := ∑ j ∈ range i, rung k (q + j)
    rnear f k m (q + t) (tread (q + t)) p = i ↔ i < m ∧ C i ≤ C t + p ∧ C t + p < C (i + 1) := by
  intro C
  --> C : ℕ → ℕ  ⊢ rnear f k m (q + t) (tread (q + t)) p = i ↔ i < m ∧ C i ≤ C t + p ∧ C t + p < C (i + 1)
  have step (t) : C (t + 1) = C t + rung k (q + t) := sum_range_succ ..
  have mono (t) : C t ≤ C (t + 1) := (Nat.le_add_right ..).trans (step t).ge
  clear_value C
  induction f generalizing t p with rw [rnear]
  --> h : t + 0 = m
  --> ⊢ (if 0 = 0 then TJUMPS else if p < tpower k (tladder (tread (q + t) % 256)) then m - 0 else rnear (0 - 1) k m (q + t + 1) (tnext (q + t) (tread (q + t))) (p - tpower k (tladder (tread (q + t) % 256)))) = i ↔ …
  | zero => have := @monotone_nat_of_le_succ _ _ _ mono (i + 1) t; rw [if_pos rfl]; /-> this : i + 1 ≤ t → C (i + 1) ≤ C t  ⊢ TJUMPS = i ↔ i < m ∧ C i ≤ C t + p ∧ C t + p < C (i + 1) -/ omega
  | succ f ih =>
    --> ih : ∀ {p t : ℕ}, t + f = m → (rnear f k m (q + t) (tread (q + t)) p = i ↔ i < m ∧ C i ≤ C t + p ∧ C t + p < C (i + 1))
    --> h : t + (f + 1) = m
    --> ⊢ (if f + 1 = 0 then TJUMPS else if p < tpower k (tladder (tread (q + t) % 256)) then m - (f + 1) else rnear (f + 1 - 1) k m (q + t + 1) (tnext (q + t) (tread (q + t))) (p - tpower k (tladder (tread (q + t) % 256)))) = i ↔ …
    specialize step t
    --> step : C (t + 1) = C t + rung k (q + t)
    rw [if_neg f.add_one_ne_zero, Nat.add_sub_cancel, tnext_tread, add_assoc, ← rung]
    --> ⊢ (if p < rung k (q + t) then m - (f + 1) else rnear f k m (q + (t + 1)) (tread (q + (t + 1))) (p - rung k (q + t))) = i ↔ …
    generalize rung k (q + t) = x at *
    --> x : ℕ;  step : C (t + 1) = C t + x
    --> ⊢ (if p < x then m - (f + 1) else rnear f k m (q + (t + 1)) (tread (q + (t + 1))) (p - x)) = i ↔ …
    split
    --> h✝ : p < x  ⊢ m - (f + 1) = i ↔ i < m ∧ C i ≤ C t + p ∧ C t + p < C (i + 1)
    · rw [← slot_iff (n := i + m) (j := t) fun t _ => mono t] <;> omega
    --> h✝ : ¬p < x
    --> ⊢ rnear f k m (q + (t + 1)) (tread (q + (t + 1))) (p - x) = i ↔ i < m ∧ C i ≤ C t + p ∧ C t + p < C (i + 1)
    · exact (ih (by omega)).trans (by omega)

theorem rguessed_iff (h : p < TTAILS k c TJUMPS) : rguessed k c p = i ↔ TTAILS k c i ≤ p ∧ p < TTAILS k c (i + 1) := by
  have mono (j) : TTAILS k c j ≤ TTAILS k c (j + 1) := (Nat.le_add_right ..).trans ttails_succ.ge
  suffices ∀ f j, TTAILS k c j ≤ p → TJUMPS ≤ j + f → (rleap f k c j p = i ↔ _) by
    --> this : ∀ (f j : ℕ), TTAILS k c j ≤ p → TJUMPS ≤ j + f → (rleap f k c j p = i ↔ ?m.52 f j)
    refine this _ _ ?_ (Nat.le_add_left ..)
    --> this : ∀ (f j : ℕ), TTAILS k c j ≤ p → TJUMPS ≤ j + f → (rleap f k c j p = i ↔ TTAILS k c i ≤ p ∧ p < TTAILS k c (i + 1))
    --> ⊢ TTAILS k c (if TTAILS k c (tguess k c (max (p / 65536) (p / 1024 - 15120))) ≤ p then tguess k c (max (p / 65536) (p / 1024 - 15120)) else 0) ≤ p
    split
    --> h✝ : TTAILS k c (tguess k c (max (p / 65536) (p / 1024 - 15120))) ≤ p
    --> ⊢ TTAILS k c (tguess k c (max (p / 65536) (p / 1024 - 15120))) ≤ p
    exacts [‹_›, ttails_zero.trans_le p.zero_le]
  --> ⊢ ∀ (f j : ℕ), TTAILS k c j ≤ p → TJUMPS ≤ j + f → (rleap f k c j p = i ↔ …)
  intro f j a b
  --> f j : ℕ;  a : TTAILS k c j ≤ p;  b : TJUMPS ≤ j + f
  --> ⊢ rleap f k c j p = i ↔ TTAILS k c i ≤ p ∧ p < TTAILS k c (i + 1)
  induction f generalizing j with
  --> b : TJUMPS ≤ j + 0  ⊢ rleap 0 k c j p = i ↔ TTAILS k c i ≤ p ∧ p < TTAILS k c (i + 1)
  | zero => exact (h.not_ge ((monotone_nat_of_le_succ mono b).trans a)).elim
  | succ f ih =>
    --> ih : ∀ (j : ℕ), TTAILS k c j ≤ p → TJUMPS ≤ j + f → (rleap f k c j p = i ↔ TTAILS k c i ≤ p ∧ p < TTAILS k c (i + 1))
    --> b : TJUMPS ≤ j + (f + 1)  ⊢ rleap (f + 1) k c j p = i ↔ TTAILS k c i ≤ p ∧ p < TTAILS k c (i + 1)
    rw [rleap, Nat.add_sub_cancel]; split <;> rename_i e
    --> e : f + 1 = 0 ∨ p < TTAILS k c (j + 1)  ⊢ j = i ↔ TTAILS k c i ≤ p ∧ p < TTAILS k c (i + 1)
    · exact slot_iff (fun j _ => mono j) (Nat.lt_succ_of_le (le_max_left ..)) (Nat.lt_succ_of_le (le_max_right ..)) a (e.resolve_left (by simp))
    --> e : ¬(f + 1 = 0 ∨ p < TTAILS k c (j + 1))
    --> ⊢ rleap f k c (j + 1) p = i ↔ TTAILS k c i ≤ p ∧ p < TTAILS k c (i + 1)
    · exact ih _ (not_lt.1 (e <| .inr ·)) (by clear * - b; /-> ⊢ TJUMPS ≤ j + 1 + f -/ omega)

theorem count_rentry : #{p ∈ range (∑ i ∈ range f, rtotal k (e + i)) | rentry f k e p = y} =
    ∑ i ∈ range f, #{p ∈ range (rtotal k (e + i)) | rlanding k (e + i) p = y} := by
  simp only [card_filter]
  --> ⊢ (∑ i ∈ …, if rentry f k e i = y then 1 else 0) = ∑ x ∈ range f, ∑ i ∈ range (rtotal k (e + x)), if rlanding k (e + x) i = y then 1 else 0
  induction f generalizing e with
  --> ⊢ (∑ i ∈ range (∑ i ∈ range 0, rtotal k (e + i)), if rentry 0 k e i = y then 1 else 0) = ∑ x ∈ range 0, …
  | zero => simp only [sum_range_zero]
  | succ f ih =>
    --> ih : ∀ {e : ℕ}, (∑ i ∈ range (∑ i ∈ range f, rtotal k (e + i)), if rentry f k e i = y then 1 else 0) = ∑ x ∈ range f, ∑ i ∈ range (rtotal k (e + x)), if rlanding k (e + x) i = y then 1 else 0
    --> ⊢ (∑ i ∈ range (∑ i ∈ range (f + 1), rtotal k (e + i)), if rentry (f + 1) k e i = y then 1 else 0) = ∑ x ∈ range (f + 1), …
    unfold rentry
    --> ⊢ (∑ x ∈ …, if (if f + 1 = 0 then 0 else if x < rtotal k e then rlanding k e x else rentry (f + 1 - 1) k (e + 1) (x - rtotal k e)) = y then 1 else 0) = …
    simp only [f.add_one_ne_zero, ↓reduceIte, Nat.add_sub_cancel]
    --> ⊢ (∑ x ∈ …, if (if x < rtotal k e then rlanding k e x else rentry f k (e + 1) (x - rtotal k e)) = y then 1 else 0) = …
    simp only [add_comm f, sum_range_add, sum_range_one, add_zero, ← add_assoc, Nat.add_sub_cancel_left, (Nat.le_add_right _ _).not_gt, ↓reduceIte, ih]
    --> ⊢ ((∑ x ∈ range (rtotal k e), …) + ∑ x ∈ range f, ∑ i ∈ range (rtotal k (e + 1 + x)), if rlanding k (e + 1 + x) i = y then 1 else 0) = (∑ x ∈ range (rtotal k e), if rlanding k e x = y then 1 else 0) + ∑ x ∈ range f, ∑ x_1 ∈ range (rtotal k (e + 1 + x)), if rlanding k (e + 1 + x) x_1 = y then 1 else 0
    exact congrArg (· + _) (sum_congr rfl fun p h => by rw [if_pos (mem_range.1 h)])

namespace Valid
variable (V : Tab.Valid)
include V

theorem count_rjump (hk : k = 1 ∨ k = 2) (he : e < TENTRIES) (hj : j < TJUMPS) : #{p ∈ range (rtotal k e) | rjump k e p = j} = rshare k e j := by
  have room := V.le_rtotal hk he
  --> room : rtails k e TJUMPS + (∑ j ∈ range (tnear (rclass e)), rung k (8 * raddress e + 2 + j)) * 16777216 ≤ rtotal k e
  unfold rjump rshare rtails at *
  --> room : tfar k (TBYTES (raddress e)) * TTAILS (k - 1) (rclass e) TJUMPS + … ≤ rtotal k e  ⊢ (long)
  generalize rtotal k e = m, raddress e = a, rclass e = c at *
  --> m a c : ℕ
  --> room : tfar k (TBYTES a) * TTAILS (k - 1) c TJUMPS + (∑ j ∈ range (tnear c), rung k (8 * a + 2 + j)) * 16777216 ≤ m
  --> ⊢ (long)
  simp -iota only [skip_far]
  generalize tfar k _ = x, 8 * a + 2 = q at *
  --> x q : ℕ;  room : x * TTAILS (k - 1) c TJUMPS + (∑ j ∈ range (tnear c), rung k (q + j)) * 16777216 ≤ m
  --> ⊢ #({x_1 ∈ range m | (if x_1 < x * TTAILS (k - 1) c TJUMPS then rguessed (k - 1) c (x_1 / x) else rnear (tnear c) k (tnear c) q (tread q) ((x_1 - x * TTAILS (k - 1) c TJUMPS) / 16777216)) = j}) = if j < tnear c then tpower k (tladder (tread (q + j) % 256)) * 16777216 else if j < TJUMPS then x * TTAILS (k - 1) c (j + 1) - x * TTAILS (k - 1) c j else 0
  have far (p) (h : p < x * TTAILS (k - 1) c TJUMPS) : rguessed (k - 1) c (p / x) = j ↔ x * TTAILS (k - 1) c j ≤ p ∧ p < x * TTAILS (k - 1) c (j + 1) := by
    have := Nat.pos_of_lt_mul_right h
    --> this : 0 < x
    rw [rguessed_iff (Nat.div_lt_of_lt_mul h), Nat.le_div_iff_mul_le this, Nat.div_lt_iff_lt_mul this, mul_comm, mul_comm _ x]
  have near (p) := @rnear_iff (tnear c) j k _ p q 0 (zero_add _) hj
  --> near : ∀ (p : ℕ), have C := fun i => ∑ j ∈ range i, rung k (q + j); rnear (tnear c) k (tnear c) (q + 0) (tread (q + 0)) p = j ↔ j < tnear c ∧ C j ≤ C 0 + p ∧ C 0 + p < C (j + 1)
  simp only [add_zero, sum_range_zero, zero_add, sum_range_succ] at near
  --> near : ∀ (p : ℕ), rnear (tnear c) k (tnear c) q (tread q) p = j ↔ j < tnear c ∧ ∑ j ∈ range j, rung k (q + j) ≤ p ∧ p < ∑ j ∈ range j, rung k (q + j) + rung k (q + j)
  rw [← rung]; split_ifs with h
  --> h : j < tnear c  ⊢ … = rung k (q + j) * 16777216
  · have a : x * TTAILS (k - 1) c (j + 1) = x * TTAILS (k - 1) c j := by rw [ttails_succ, ttail, if_pos h, add_zero]
    have b := sum_le_sum_of_subset (f := fun j => rung k (q + j)) (range_mono (show j + 1 ≤ _ from h))
    --> b : ∑ x ∈ range (j + 1), rung k (q + x) ≤ ∑ x ∈ range (tnear c), rung k (q + x)
    rw [sum_range_succ] at b
    --> b : ∑ x ∈ range j, rung k (q + x) + rung k (q + j) ≤ ∑ x ∈ range (tnear c), rung k (q + x)
    generalize ∑ j ∈ range j, rung k (q + j) = s, rung k (q + j) = r, x * TTAILS _ c TJUMPS = t at *
    --> s r t : ℕ;  room : t + (∑ j ∈ range (tnear c), rung k (q + j)) * 16777216 ≤ m
    --> far : ∀ p < t, rguessed (k - 1) c (p / x) = j ↔ x * TTAILS (k - 1) c j ≤ p ∧ p < x * TTAILS (k - 1) c (j + 1)
    --> near : ∀ (p : ℕ), rnear (tnear c) k (tnear c) q (tread q) p = j ↔ j < tnear c ∧ s ≤ p ∧ p < s + r
    --> b : s + r ≤ ∑ x ∈ range (tnear c), rung k (q + x)
    --> ⊢ #({x_1 ∈ range m | (if x_1 < t then rguessed (k - 1) c (x_1 / x) else rnear (tnear c) k (tnear c) q (tread q) ((x_1 - t) / 16777216)) = j}) = r * 16777216
    refine (congrArg _ (ext fun p => ?_)).trans ((Nat.card_Ico ..).trans (Nat.add_sub_cancel _ (t + s * 16777216)))
    --> p : ℕ  ⊢ p ∈ {x_1 ∈ range m | …} ↔ p ∈ Ico (t + s * 16777216) (r * 16777216 + (t + s * 16777216))
    rw [mem_filter, mem_range, mem_Ico]; /-> ⊢ p < m ∧ (if p < t then rguessed (k - 1) c (p / x) else rnear (tnear c) k (tnear c) q (tread q) ((p - t) / 16777216)) = j ↔ t + s * 16777216 ≤ p ∧ p < r * 16777216 + (t + s * 16777216) -/ split <;> (first | rw [near] | rw [far _ ‹_›]) <;> omega
  --> h : ¬j < tnear c
  --> ⊢ #({x_1 ∈ range m | (if x_1 < x * TTAILS (k - 1) c TJUMPS then rguessed (k - 1) c (x_1 / x) else rnear (tnear c) k (tnear c) q (tread q) ((x_1 - x * TTAILS (k - 1) c TJUMPS) / 16777216)) = j}) = x * TTAILS (k - 1) c (j + 1) - x * TTAILS (k - 1) c j
  have := Nat.mul_le_mul_left x (monotone_nat_of_le_succ (f := TTAILS (k - 1) c) (by simp [ttails_succ]) (show j + 1 ≤ _ from hj))
  --> this : x * TTAILS (k - 1) c (j + 1) ≤ x * TTAILS (k - 1) c TJUMPS
  refine (congrArg _ (ext fun p => ?_)).trans (Nat.card_Ico ..)
  --> p : ℕ  ⊢ p ∈ {x_1 ∈ range m | …} ↔ p ∈ Ico (x * TTAILS (k - 1) c j) (x * TTAILS (k - 1) c (j + 1))
  rw [mem_filter, mem_range, mem_Ico]; /-> ⊢ p < m ∧ (if p < x * TTAILS (k - 1) c TJUMPS then rguessed (k - 1) c (p / x) else rnear (tnear c) k (tnear c) q (tread q) ((p - x * TTAILS (k - 1) c TJUMPS) / 16777216)) = j ↔ x * TTAILS (k - 1) c j ≤ p ∧ p < x * TTAILS (k - 1) c (j + 1) -/ split <;> (first | rw [near] | rw [far _ ‹_›]) <;> omega

theorem count_rlanding (hk : k = 1 ∨ k = 2) (he : e < TENTRIES) (hy : len (site y) < 448) :
    #{p ∈ range (rtotal k e) | rlanding k e p = y} = rshare k e (trank (y + 4110084 - tend e)) := by
  obtain ⟨z, a, b, c, -⟩ := V.hop he hy
  --> z : ℕ;  a : y + 4110084 - tend e = z;  b : site z = site y - site (tend e);  c : isjump z = 1
  have (p : ℕ) : rlanding k e p = y ↔ trank z < TJUMPS ∧ rjump k e p = trank z := by
    rw [rlanding, (V.filed he).2.2.1]
    --> ⊢ (if rjump k e p < TJUMPS then tend e + tjump (rjump k e p) - 4110084 else 0) = y ↔ …
    generalize rjump k e p = j
    --> j : ℕ  ⊢ (if j < TJUMPS then tend e + tjump j - 4110084 else 0) = y ↔ trank z < TJUMPS ∧ j = trank z
    refine ⟨fun h => ?_, fun ⟨h, e⟩ => by rw [e, if_pos h, (if_pos h).mp (of_bit c).1, land hy b]⟩
    --> h : (if j < TJUMPS then tend e + tjump j - 4110084 else 0) = y  ⊢ trank z < TJUMPS ∧ j = trank z
    split_ifs at h with hj
    swap; clear * - h hy; exfalso; /-> h : 0 = y  ⊢ False -/ coords [hy.le]
    --> hj : j < TJUMPS;  h : tend e + tjump j - 4110084 = y
    obtain ⟨r, s, -⟩ := of_bit (V.ranked hj)
    --> r : trank (tjump j) = j;  s : reach (tjump j) ≤ 384
    suffices z = tjump j by rw [this, r]; /-> this : z = tjump j  ⊢ j < TJUMPS ∧ j = j -/ exact ⟨hj, rfl⟩
    rw [reach_len] at s
    --> s : len (site (tjump j)) ≤ 384
    rw [← site_inj, b, ← h, site_add (len_add_le.trans ((add_le_add (V.edge he).1.2 s).trans (by simp))), add_sub_cancel_left]
  by_cases h : trank z < TJUMPS <;> simp only [this, a, h, true_and, false_and, filter_false, card_empty]
  --> h : trank z < TJUMPS  ⊢ #({x ∈ range (rtotal k e) | rjump k e x = trank z}) = rshare k e (trank z)
  · exact V.count_rjump hk he h
  --> h : ¬trank z < TJUMPS  ⊢ 0 = rshare k e (trank z)
  · rw [rshare, if_neg h, (V.filed he).2.1, if_neg (h <| ·.trans_le (V.filed he).2.2.2)]

theorem lines : Lines := fun {k n y} hk hn h => by
  --> ⊢ #({p ∈ range (rline k n) | rend k n p = y}) = rtickets k n y ∧ 2 ^ 24 * (2 ^ 26 * |(R n) (site y)| * wbar n y) ^ k ≤ ↑(rtickets k n y)
  have hy := V.rows.len_R h
  --> hy : len (site y) < 448
  refine ⟨?_, V.le_rtickets hk hn hy⟩
  --> ⊢ #({p ∈ range (rline k n) | rend k n p = y}) = rtickets k n y
  unfold rline rend rtickets
  --> ⊢ #({p ∈ range (∑ i ∈ range (tfirst (n + 1) - tfirst n), rtotal k (tfirst n + i)) | rentry (tfirst (n + 1) - tfirst n) k (tfirst n) p = y}) = ∑ i ∈ range (tfirst (n + 1) - tfirst n), rshare k (tfirst n + i) (trank (y + 4110084 - tend (tfirst n + i)))
  rw [count_rentry]
  --> ⊢ ∑ i ∈ range (tfirst (n + 1) - tfirst n), #({p ∈ range (rtotal k (tfirst n + i)) | rlanding k (tfirst n + i) p = y}) = …
  exact sum_congr rfl fun i h => V.count_rlanding hk (V.nth_entry hn (mem_range.1 h)).1 hy

end Valid

theorem valid (H : Facts) : Tab.Valid := by
  refine ⟨⟨H.1, H.2.1⟩, ?_, ?_, ?_, ?_, ?_⟩ <;> unfold Facts at H <;> repeat first | with_reducible exact H.1 | replace H := H.2

end Tab
end

section -- Tab.Term
/-! The error of the corrected trial function, as a sum over tuples. -/

namespace Tab
open Problem Finset Numerics Walsh Big Small
open scoped Pointwise symmDiff
noncomputable section

irreducible_def objects : Finset ℕ := {h ∈ range (8388608 * TENTRIES) | isobject h = 1}

variable (s0 : Walsh.Poly) (A M : Finset Site) (h k s : ℕ)

def seen : Equiv.Perm (Finset Site) := view (onode h) (site (oend h))

def turn : Finset Site := if s = 0 then M else -M

def mate : Finset Site := (seen k).symm (turn (seen h A) (oturn h k))

def charge : ℝ := if s = 0 then KMULT else if s % 2 = 1 then SIGMA / 2 else 0

def factor : ℝ := if M = ∅ then 0 else charge s * if s = 0 then weight M else 1

irreducible_def Term (s0 : Walsh.Poly) (A : Finset Site) (h k : ℕ) : ℝ :=
  ovalue h * (s0 A * (ovalue k * (s0 (mate A h k) * factor (seen h A) (oturn h k))))

/-- A bound on one half of a term. -/
def wing : ℝ := |√(weight A) * s0 A| * (|ovalue h| * wbar (onode h) (oend h)) * 1.25 ^ clearance A (A ∆ S (onode h))

variable {s0 A M h k s} {e n y : ℕ}

theorem isobject_iff : isobject h = 1 ↔
    h / 8388608 < TENTRIES ∧ (h = 0 ∨ h % 8388608 = 1 ∨ h / 8388608 < TNODES ∧ len (site (h % 8388608)) < 448) := by
  rw [isobject, one_ne_zero.ite_eq_left_iff, reach_len]

theorem mem_objects : h ∈ objects ↔ isobject h = 1 := by rw [objects_def, mem_filter, mem_range, isobject_iff]; /-> ⊢ h < 8388608 * TENTRIES ∧ h / 8388608 < TENTRIES ∧ (h = 0 ∨ h % 8388608 = 1 ∨ h / 8388608 < TNODES ∧ len (site (h % 8388608)) < 448) ↔ h / 8388608 < TENTRIES ∧ (h = 0 ∨ h % 8388608 = 1 ∨ h / 8388608 < TNODES ∧ len (site (h % 8388608)) < 448) -/ omega

theorem oturn_comm : oturn k h = oturn h k := by rw [oturn, oturn, add_comm]

theorem seen_mate : seen k (mate A h k) = turn (seen h A) (oturn h k) := Equiv.apply_symm_apply ..

@[simp] theorem turn_turn : turn (turn M s) s = M := by unfold turn; /-> ⊢ (if s = 0 then if s = 0 then M else -M else -if s = 0 then M else -M) = M -/ split <;> simp

@[simp] theorem turn_eq_empty : turn M s = ∅ ↔ M = ∅ := by unfold turn; /-> ⊢ (if s = 0 then M else -M) = ∅ ↔ M = ∅ -/ split <;> simp

theorem mate_mate : mate (mate A h k) k h = A := by rw [mate, seen_mate, @oturn_comm h, turn_turn, Equiv.symm_apply_apply]

theorem Term_symm : Term s0 (mate A h k) k h = Term s0 A h k := by
  have (M) (s) : factor (turn M s) s = factor M s := by simp only [factor, turn_eq_empty]; /-> ⊢ (if M = ∅ then 0 else charge s * if s = 0 then weight (turn M s) else 1) = if M = ∅ then 0 else charge s * if s = 0 then weight M else 1 -/ simp +contextual [turn]
  rw [Term_def, Term_def, mate_mate, seen_mate, @oturn_comm h, this]; /-> ⊢ ovalue k * (s0 (mate A h k) * (ovalue h * (s0 A * factor ((seen h) A) (oturn h k)))) = ovalue h * (s0 A * (ovalue k * (s0 (mate A h k) * factor ((seen h) A) (oturn h k)))) -/ ring

theorem abs_sigma : |SIGMA| = 1 := by norm_num [SIGMA, SIDE]

theorem kmult_pos : 0 < KMULT := by norm_num [KMULT]

theorem abs_charge : |charge s| = if s = 0 then KMULT else if s % 2 = 1 then 0.5 else 0 := by
  norm_num [charge, apply_ite abs, abs_div, abs_sigma, abs_of_pos kmult_pos]

theorem abs_Term_le : |Term s0 A h k| ≤ |charge (oturn h k)| * (wing s0 A h * wing s0 (mate A h k) k) := by
  have le (A h) (e : seen h A ≠ ∅) : |s0 A| * |ovalue h| * pw (tilt (seen h A)) ≤ wing s0 A h := by
    grw [seen, view_apply, (pw_le _ _).2 ((tilt_le A _ _).2 (by simpa [seen] using e))]
    --> ⊢ |s0 A| * |ovalue h| * pw (tilt A + bar (S (onode h)) (lev (site (oend h))) + ↑(clearance A (A ∆ S (onode h)))) ≤ wing s0 A h
    simp only [wing, wbar, sqrt_weight, abs_mul, abs_pw, ← pw_mul, pw_nat]; /-> ⊢ |s0 A| * |ovalue h| * (pw (tilt A) * pw (bar (S (onode h)) (lev (site (oend h)))) * pw ↑(clearance A (A ∆ S (onode h)))) ≤ pw (tilt A) * |s0 A| * (|ovalue h| * pw (bar (S (onode h)) (lev (site (oend h))))) * pw ↑(clearance A (A ∆ S (onode h))) -/ linarith
  rw [Term_def, factor]; split
  --> h✝ : (seen h) A = ∅  ⊢ |ovalue h * (s0 A * (ovalue k * (s0 (mate A h k) * 0)))| ≤ …
  · simp only [wing, wbar, pw, mul_zero, abs_zero]; /-> ⊢ 0 ≤ |charge (oturn h k)| * (|√(weight A) * s0 A| * (|ovalue h| * 1.25 ^ bar (S (onode h)) (lev (site (oend h)))) * 1.25 ^ clearance A (A ∆ S (onode h)) * (|√(weight (mate A h k)) * s0 (mate A h k)| * (|ovalue k| * 1.25 ^ bar (S (onode k)) (lev (site (oend k)))) * 1.25 ^ clearance (mate A h k) (mate A h k ∆ S (onode k)))) -/ positivity
  --> h✝ : ¬(seen h) A = ∅
  --> ⊢ |ovalue h * (s0 A * (ovalue k * (s0 (mate A h k) * (charge (oturn h k) * if oturn h k = 0 then weight ((seen h) A) else 1))))| ≤ …
  refine le_trans (le_of_eq ?_) (mul_le_mul_of_nonneg_left (mul_le_mul (le A h ‹_›) (le _ k (by simpa [seen_mate]))
    (by simp [mul_nonneg]) (le_trans (by simp [mul_nonneg]) (le A h ‹_›))) (abs_nonneg _))
  --> ⊢ … = |charge (oturn h k)| * (|s0 A| * |ovalue h| * pw (tilt ((seen h) A)) * (|s0 (mate A h k)| * |ovalue k| * pw (tilt ((seen k) (mate A h k)))))
  have := pw_mul (tilt (seen h A)) (-tilt (seen h A))
  --> this : pw (tilt ((seen h) A)) * pw (-tilt ((seen h) A)) = pw (tilt ((seen h) A) + -tilt ((seen h) A))
  rw [seen_mate, turn]; /-> ⊢ … = |charge (oturn h k)| * (… * (|s0 (mate A h k)| * |ovalue k| * pw (tilt (if oturn h k = 0 then (seen h) A else -(seen h) A)))) -/ split <;> simp [weight_eq] at this ⊢ <;> grind only

theorem object_T (he : e < TENTRIES) : let h := e * 8388608 + 1
    isobject h = 1 ∧ okind h = 1 ∧ onode h = tnode e ∧ oend h = tend e ∧ ovalue h = tval e := by
  intro h
  --> h : ℕ  ⊢ isobject h = 1 ∧ okind h = 1 ∧ onode h = tnode e ∧ oend h = tend e ∧ ovalue h = tval e
  have : h / 8388608 = e ∧ h % 8388608 = 1 ∧ h ≠ 0 := by omega
  simp [isobject, okind, onode, oend, ovalue, this, he]

theorem end_range (hy : len (site y) < 448) : 2 ≤ y ∧ y < 8388608 := by coords [hy.le]

theorem object_cases (H : isobject h = 1) :
    h = 0 ∨ (∃ e < TENTRIES, e * 8388608 + 1 = h) ∨ ∃ n < TNODES, ∃ y, len (site y) < 448 ∧ n * 8388608 + y = h := by
  obtain ⟨a, b⟩ := isobject_iff.1 H
  --> a : h / 8388608 < TENTRIES
  --> b : h = 0 ∨ h % 8388608 = 1 ∨ h / 8388608 < TNODES ∧ len (site (h % 8388608)) < 448
  exact b.imp3 id (fun b => ⟨_, a, by omega⟩) fun b => ⟨_, b.1, _, b.2, Nat.div_add_mod' ..⟩

namespace Rows
variable (V : Rows)
include V

theorem object_I : isobject 0 = 1 ∧ okind 0 = 0 ∧ onode 0 = TEMPTY ∧ oend 0 = 4110084 ∧ ovalue 0 = 1 := by
  simp [isobject, okind, onode, oend, ovalue, V.root]

theorem object_R (hn : n < TNODES) (hy : len (site y) < 448) : let h := n * 8388608 + y
    isobject h = 1 ∧ okind h = 2 ∧ onode h = n ∧ oend h = y ∧ ovalue h = R n (site y) := by
  intro h
  --> h : ℕ  ⊢ isobject h = 1 ∧ okind h = 2 ∧ onode h = n ∧ oend h = y ∧ ovalue h = (R n) (site y)
  have : h / 8388608 = n ∧ h % 8388608 = y ∧ h ≠ 0 ∧ y ≠ 1 := by have := end_range hy; /-> this : 2 ≤ y ∧ y < 8388608 -/ omega
  simp [isobject_iff, okind, onode, oend, ovalue, this, hn, hy, hn.trans_le V.root.2.1, V.rvalue_eq, end_range]

theorem object (H : isobject h = 1) : onode h < TNODES ∧ len (site (oend h)) < 448 := by
  obtain rfl | ⟨e, he, rfl⟩ | ⟨n, hn, y, hy, rfl⟩ := object_cases H
  --> H : isobject 0 = 1  ⊢ onode 0 < TNODES ∧ len (site (oend 0)) < 448
  · simp [V.object_I, V.empty]
  --> e : ℕ;  he : e < TENTRIES;  H : isobject (e * 8388608 + 1) = 1
  --> ⊢ onode (e * 8388608 + 1) < TNODES ∧ len (site (oend (e * 8388608 + 1))) < 448
  · simp only [object_T he]; /-> ⊢ tnode e < TNODES ∧ len (site (tend e)) < 448 -/ exact (V.entry he).imp id (·.trans_lt (by simp))
  --> n : ℕ;  hn : n < TNODES;  y : ℕ;  hy : len (site y) < 448;  H : isobject (n * 8388608 + y) = 1
  --> ⊢ onode (n * 8388608 + y) < TNODES ∧ len (site (oend (n * 8388608 + y))) < 448
  · simp only [V.object_R hn hy]; /-> ⊢ n < TNODES ∧ len (site y) < 448 -/ exact ⟨hn, hy⟩

theorem sum_objects (f : ℕ → ℕ → Site → ℝ) : ∑ h ∈ objects, ovalue h * f (okind h) (onode h) (site (oend h)) =
    f 0 TEMPTY 0 + ∑ e ∈ range TENTRIES, tval e * f 1 (tnode e) (site (tend e)) + ∑ n ∈ range TNODES, integ (f 2 n) (R n) := by
  rw [← sum_fiberwise_of_maps_to (g := okind) (t := range 3) (by simp [okind]), sum_range_succ, sum_range_succ, sum_range_one]
  --> ⊢ ∑ i ∈ objects with okind i = 0, ovalue i * f (okind i) (onode i) (site (oend i)) + ∑ i ∈ objects with okind i = 1, ovalue i * f (okind i) (onode i) (site (oend i)) + ∑ i ∈ objects with okind i = 2, ovalue i * f (okind i) (onode i) (site (oend i)) = …
  simp only [integ_eq, sum_sigma']
  --> ⊢ … = … + ∑ x ∈ (range TNODES).sigma fun a => (R a).support, (R x.fst) x.snd * f 2 x.fst x.snd
  have far {n v} (h : R n v ≠ 0) : ∃ y, site y = v := ⟨_, site_spot ((V.len_R h).le.trans (by simp))⟩
  have kind {h c} (H : h ∈ {h ∈ objects | okind h = c}) : (c = 0 → h = 0) ∧ (c = 1 → ∃ e < TENTRIES, e * 8388608 + 1 = h) ∧
      (c = 2 → ∃ n < TNODES, ∃ y, len (site y) < 448 ∧ n * 8388608 + y = h) := by
    obtain ⟨I, rfl⟩ := mem_filter.1 H
    --> I : h ∈ objects;  H : h ∈ {h_1 ∈ objects | okind h_1 = okind h}
    --> ⊢ (okind h = 0 → h = 0) ∧ (okind h = 1 → ∃ e < TENTRIES, e * 8388608 + 1 = h) ∧ (okind h = 2 → …)
    obtain rfl | H | H := object_cases (mem_objects.1 I)
    --> I : 0 ∈ objects;  H : 0 ∈ {h ∈ objects | okind h = okind 0}
    --> ⊢ (okind 0 = 0 → 0 = 0) ∧ (okind 0 = 1 → ∃ e < TENTRIES, e * 8388608 + 1 = 0) ∧ (okind 0 = 2 → ∃ n < TNODES, ∃ y, len (site y) < 448 ∧ n * 8388608 + y = 0)
    · simp [V.object_I]
    --> H : ∃ e < TENTRIES, e * 8388608 + 1 = h
    · have ⟨e, he, x⟩ := H; /-> e : ℕ;  he : e < TENTRIES;  x : e * 8388608 + 1 = h -/ simp [H, x ▸ (object_T he).2.1]
    --> H : ∃ n < TNODES, ∃ y, len (site y) < 448 ∧ n * 8388608 + y = h
    · have ⟨n, hn, y, hy, x⟩ := H; /-> n : ℕ;  hn : n < TNODES;  y : ℕ;  hy : len (site y) < 448;  x : n * 8388608 + y = h -/ simp [H, x ▸ (V.object_R hn hy).2.1]
  refine congrArg₂ _ (congrArg₂ _ ?_ (.symm ?_)) (.symm ?_)
  --> ⊢ ∑ i ∈ objects with okind i = 0, ovalue i * f (okind i) (onode i) (site (oend i)) = f 0 TEMPTY 0
  · rw [sum_eq_single_of_mem 0 _ fun h H e => (e ((kind H).1 rfl)).elim] <;> simp [V.object_I, mem_objects]
  --> ⊢ … = ∑ i ∈ objects with okind i = 1, ovalue i * f (okind i) (onode i) (site (oend i))
  · refine sum_nbij (· * 8388608 + 1) (fun e he => ?_) (fun _ _ _ _ => by simp) (fun h H => by simpa using (kind H).2.1 rfl) fun e he => ?_ <;>
      simp only [mem_filter, mem_objects, object_T (mem_range.1 he), and_self]
  --> ⊢ … = ∑ i ∈ objects with okind i = 2, ovalue i * f (okind i) (onode i) (site (oend i))
  have spec (p) (H : p ∈ (range TNODES).sigma fun n => (R n).support) : let h := p.1 * 8388608 + spot p.2
      isobject h = 1 ∧ okind h = 2 ∧ onode h = p.1 ∧ site (oend h) = p.2 ∧ ovalue h = R p.1 p.2 := by
    rw [mem_sigma, mem_range, Finsupp.mem_support_iff] at H
    --> H : p.fst < TNODES ∧ (R p.fst) p.snd ≠ 0
    obtain ⟨y, e⟩ := far H.2
    --> y : ℕ;  e : site y = p.snd
    simp only [← e, spot_site, V.object_R H.1 (e ▸ V.len_R H.2), and_self]
  refine sum_bij_ne_zero (fun p _ _ => p.1 * 8388608 + spot p.2) (fun p H _ => ?_) (fun p H _ q I _ e => ?_) (fun h H ne => ?_) fun p H _ => ?_
  --> p : (_ : ℕ) × Site;  H : p ∈ (range TNODES).sigma fun a => (R a).support
  --> x✝ : (R p.fst) p.snd * f 2 p.fst p.snd ≠ 0
  --> ⊢ p.fst * 8388608 + spot p.snd ∈ {i ∈ objects | okind i = 2}
  · simp only [mem_filter, mem_objects, spec p H, and_self]
  --> p : (_ : ℕ) × Site;  H : p ∈ (range TNODES).sigma fun a => (R a).support
  --> x✝¹ : (R p.fst) p.snd * f 2 p.fst p.snd ≠ 0;  q : (_ : ℕ) × Site
  --> I : q ∈ (range TNODES).sigma fun a => (R a).support;  x✝ : (R q.fst) q.snd * f 2 q.fst q.snd ≠ 0
  --> e : p.fst * 8388608 + spot p.snd = q.fst * 8388608 + spot q.snd  ⊢ p = q
  · simpa only [spec p H, spec q I] using congrArg (fun h => (⟨onode h, site (oend h)⟩ : Σ _ : ℕ, Site)) e
  --> h : ℕ;  H : h ∈ {i ∈ objects | okind i = 2}
  --> ne : ovalue h * f (okind h) (onode h) (site (oend h)) ≠ 0
  --> ⊢ ∃ a, ∃ (_ : a ∈ …) (_ : (R a.fst) a.snd * f 2 a.fst a.snd ≠ 0), a.fst * 8388608 + spot a.snd = h
  · obtain ⟨n, hn, y, hy, rfl⟩ := (kind H).2.2 rfl
    --> n : ℕ;  hn : n < TNODES;  y : ℕ;  hy : len (site y) < 448
    --> H : n * 8388608 + y ∈ {i ∈ objects | okind i = 2}
    --> ne : ovalue (n * 8388608 + y) * f (okind (n * 8388608 + y)) (onode (n * 8388608 + y)) (site (oend (n * 8388608 + y))) ≠ 0
    --> ⊢ ∃ a, ∃ (_ : …) (_ : …), a.fst * 8388608 + spot a.snd = n * 8388608 + y
    simp only [V.object_R hn hy] at ne
    --> ne : (R n) (site y) * f 2 n (site y) ≠ 0
    exact ⟨⟨n, site y⟩, by simpa [hn] using left_ne_zero_of_mul ne, ne, by simp⟩
  --> p : (_ : ℕ) × Site;  H : p ∈ (range TNODES).sigma fun a => (R a).support
  --> x✝ : (R p.fst) p.snd * f 2 p.fst p.snd ≠ 0
  --> ⊢ (R p.fst) p.snd * f 2 p.fst p.snd = ovalue (p.fst * 8388608 + spot p.snd) * f (okind (p.fst * 8388608 + spot p.snd)) (onode (p.fst * 8388608 + spot p.snd)) (site (oend (p.fst * 8388608 + spot p.snd)))
  · simp only [spec p H]

theorem sum_kinds (M : ℕ → Finset Site) (G : ℕ → ℝ) : ∑ h ∈ objects, ovalue h * (s0 ((seen h).symm (M (okind h))) * G (okind h)) =
    s0 (M 0) * G 0 + t1 s0 (M 1) * G 1 + s1 s0 (M 2) * G 2 :=
  (V.sum_objects fun c n y => s0 ((y +ᵥ M c) ∆ S n) * G c).trans (by simp [V.empty, t1_apply, ← V.sum_R, integ_eq, sum_mul, mul_assoc])

theorem sum_Term (h0 : s0 ∅ = 0) : ∑ A ∈ s0.support, ∑ h ∈ objects, ∑ k ∈ objects, Term s0 A h k =
    SIGMA * pair (t1 s0) (s0 + s1 s0) + KMULT * dot weight (s1 s0) (s1 s0) - (KMULT * s1 s0 ∅ + SIGMA * t1 s0 ∅) * s1 s0 ∅ := by
  have a (h k) := (seen h).symm.hasSum_iff.2 <|
    hasSum_sum_of_ne_finset_zero (L := .unconditional _) (s := s0.support) (f := (Term s0 · h k)) (by simp +contextual [Term_def])
  --> a : ∀ (h k : ℕ), HasSum ((fun x => Term s0 x h k) ∘ ⇑(Equiv.symm (seen h))) (∑ b ∈ s0.support, Term s0 b h k)
  have b := hasSum_pair (t1 s0) (s0 + s1 s0)
  --> b : HasSum (fun a => (t1 s0) a * (s0 + s1 s0) (-a)) ((pair (t1 s0)) (s0 + s1 s0))
  rw [← sum_comm_cycle, ← add_self_div_two (pair _ _)]
  --> ⊢ ∑ x ∈ objects, ∑ y ∈ objects, ∑ z ∈ s0.support, Term s0 z x y = SIGMA * (((pair (t1 s0)) (s0 + s1 s0) + (pair (t1 s0)) (s0 + s1 s0)) / 2) + … - …
  refine (hasSum_sum fun h _ => hasSum_sum fun k _ => a h k).unique <|
    (((((b.add b.mirror).div_const 2).mul_left _).add ((hasSum_dot_self ..).mul_left _)).sub (hasSum_ite_eq ∅ _)).congr_fun fun M => ?_
  --> M : Finset Site
  --> ⊢ ∑ i ∈ objects, ∑ i_1 ∈ objects, ((fun x => Term s0 x i i_1) ∘ ⇑(Equiv.symm (seen i))) M = SIGMA * (((t1 s0) M * (s0 + s1 s0) (-M) + (t1 s0) (-M) * (s0 + s1 s0) (- -M)) / 2) + KMULT * (weight M * (s1 s0) M ^ 2) - if M = ∅ then … else 0
  have inner (b) := V.sum_kinds (s0 := s0) (fun c => turn M (4 - (b + c))) fun c => factor M (4 - (b + c))
  --> inner : ∀ (b : ℕ), ∑ h ∈ objects, ovalue h * (s0 ((Equiv.symm (seen h)) (turn M (4 - (b + okind h)))) * factor M (4 - (b + okind h))) = s0 (turn M (4 - (b + 0))) * factor M (4 - (b + 0)) + (t1 s0) (turn M (4 - (b + 1))) * factor M (4 - (b + 1)) + (s1 s0) (turn M (4 - (b + 2))) * factor M (4 - (b + 2))
  simp only [Function.comp, Term_def, mate, Equiv.apply_symm_apply, ← mul_sum, oturn]
  --> ⊢ ∑ x ∈ objects, ovalue x * (s0 ((Equiv.symm (seen x)) M) * ∑ i ∈ objects, ovalue i * (s0 ((Equiv.symm (seen i)) (turn M (4 - (okind x + okind i)))) * factor M (4 - (okind x + okind i)))) = …
  rw [V.sum_kinds (fun _ => M) fun b => ∑ k ∈ objects, ovalue k * (s0 ((seen k).symm (turn M (4 - (b + okind k)))) * factor M (4 - (b + okind k)))]
  --> ⊢ s0 M * ∑ k ∈ objects, ovalue k * (s0 ((Equiv.symm (seen k)) (turn M (4 - (0 + okind k)))) * factor M (4 - (0 + okind k))) + (t1 s0) M * ∑ k ∈ objects, ovalue k * (s0 ((Equiv.symm (seen k)) (turn M (4 - (1 + okind k)))) * factor M (4 - (1 + okind k))) + (s1 s0) M * ∑ k ∈ objects, ovalue k * (s0 ((Equiv.symm (seen k)) (turn M (4 - (2 + okind k)))) * factor M (4 - (2 + okind k))) = …
  rw [inner, inner, inner]
  by_cases h : M = ∅ <;> simp [factor, charge, turn, h, h0] <;> ring

end Rows
end
end Tab
end

section -- Tab.Tuple
/-! `istuple` and `tupleterm` are correct. -/

namespace Tab
open Problem Finset Numerics Walsh Big Small
open scoped Pointwise symmDiff

/-- `g 1 < .. < g n` are the sites of `A`. -/
structure Strand (g : ℕ → ℕ) (n : ℕ) (A : Finset Site) : Prop where
  zero : g 0 = 0
  rising : Rising (n + 1) g
  mem (z) : z ∈ A ↔ ∃ i, 0 < i ∧ i ≤ n ∧ site (g i) = z

variable {g : ℕ → ℕ} {a b f h i j k l m n s x y z : ℕ} {A B C D : Finset Site} {s0 : Walsh.Poly}

theorem Strand.pop (H : Strand g n A) (h : g n ≤ x) : Strand g (n - if g n = x then 1 else 0) (A.erase (site x)) ∧
    (g n = 0 ↔ n = 0) ∧ (n = 0 → A = ∅) ∧ (x ≠ 0 → (site x ∈ A ↔ g n = x)) := by
  obtain ⟨a, b, c⟩ := H
  --> a : g 0 = 0;  b : Rising (n + 1) g;  c : ∀ (z : Site), z ∈ A ↔ ∃ i, 0 < i ∧ i ≤ n ∧ site (g i) = z
  have (i) (h : i < n) := b i n h n.lt_add_one
  --> this : ∀ i < n, g i < g n
  refine ⟨⟨a, fun i j h e => b i j h (by omega), ?_⟩, by grind, ?_⟩ <;> simp only [mem_erase, eq_empty_iff_forall_notMem, c] <;> grind [site_inj]

theorem Strand.lev_le (H : Strand g n A) : ∀ z ∈ A, lev z ≤ g n / 2568 - 1600 := fun z h => by
  --> ⊢ lev z ≤ ↑(g n) / 2568 - 1600
  obtain ⟨i, -, le, rfl⟩ := (H.mem z).1 h
  --> i : ℕ;  le : i ≤ n;  h : site (g i) ∈ A  ⊢ lev (site (g i)) ≤ ↑(g n) / 2568 - 1600
  have := H.rising i n
  --> this : i < n → n < n + 1 → g i < g n
  rw [lev_site]; /-> ⊢ ↑(g i) / 2568 - 1600 ≤ ↑(g n) / 2568 - 1600 -/ grind

theorem Rising.strand (H : Rising n g) (near : Within 500 (listed n g)) (hy : len (site y) < 448) (s) :
    Strand (fun i => if i = 0 then 0 else oview s y (g (if s = 0 then i - 1 else n - i))) n (turn (-site y +ᵥ listed n g) s) := by
  have v (i) (h : i < n) : site (oview s y (g i)) = (if s = 0 then -site y + site (g i) else -(-site y + site (g i))) ∧
      y < g i + 4110084 ∧ g i < y + 4110084 := by
    rw [oview]; /-> ⊢ (site (if s = 0 then g i + 4110084 - y else y + 4110084 - g i) = …) ∧ … -/ split <;> coords [hy.le, near _ (mem_listed.2 ⟨i, h, rfl⟩)]
  refine ⟨rfl, rising_of_succ fun i h => ?_, fun z => ?_⟩
  --> i : ℕ;  h : i + 1 < n + 1
  --> ⊢ (if i = 0 then 0 else …) < if i + 1 = 0 then 0 else oview s y (g (if s = 0 then i + 1 - 1 else n - (i + 1)))
  · have := (v i (by omega)).2; have := (v (n - (i + 1)) (by omega)).2; have := H (i - 1) i; have := H (n - (i + 1)) (n - i)
    --> this✝² : y < g i + 4110084 ∧ g i < y + 4110084
    --> this✝¹ : y < g (n - (i + 1)) + 4110084 ∧ g (n - (i + 1)) < y + 4110084
    --> this✝ : i - 1 < i → i < n → g (i - 1) < g i
    --> this : n - (i + 1) < n - i → n - i < n → g (n - (i + 1)) < g (n - i)
    simp only [oview, Nat.add_sub_cancel, Nat.add_one_ne_zero, ↓reduceIte]; /-> ⊢ (if i = 0 then 0 else if s = 0 then g (if s = 0 then i - 1 else n - i) + 4110084 - y else y + 4110084 - g (if s = 0 then i - 1 else n - i)) < if s = 0 then g (if s = 0 then i else n - (i + 1)) + 4110084 - y else y + 4110084 - g (if s = 0 then i else n - (i + 1)) -/ split_ifs <;> omega
  --> z : Site
  --> ⊢ z ∈ turn (-site y +ᵥ listed n g) s ↔ ∃ i, 0 < i ∧ i ≤ n ∧ site (if i = 0 then 0 else …) = z
  trans ∃ i < n, site (oview s y (g i)) = z
  --> ⊢ z ∈ turn (-site y +ᵥ listed n g) s ↔ ∃ i < n, site (oview s y (g i)) = z
  · rw [exists_congr fun i => and_congr_right fun h => by rw [(v i h).1], turn]
    --> ⊢ (z ∈ if s = 0 then -site y +ᵥ listed n g else -(-site y +ᵥ listed n g)) ↔ ∃ a < n, (if s = 0 then -site y + site (g a) else -(-site y + site (g a))) = z
    split <;> simp only [mem_neg', mem_vadd_finset, mem_listed, neg_eq_iff_eq_neg, exists_exists_and_eq_and, vadd_eq_add]
  --> ⊢ (∃ i < n, site (oview s y (g i)) = z) ↔ …
  refine ⟨fun ⟨i, h, e⟩ => ⟨if s = 0 then i + 1 else n - i, ?_⟩, fun ⟨i, h, e⟩ => ⟨if s = 0 then i - 1 else n - i, ?_⟩⟩ <;> clear v <;> grind

theorem ocancels_iff (hA : Strand (abead 0 a y) i A) (hB : Strand (nbead 0 m y) j B) (hC : Strand (abead s b z) k C)
    (hD : Strand (nbead s n z) l D) (h : i + j + k + l ≤ f) : ocancels f s a m y b n z i j k l = 1 ↔ A ∆ B = C ∆ D := by
  induction f generalizing i j k l A B C D
  --> h : i + j + k + l ≤ 0  ⊢ ocancels 0 s a m y b n z i j k l = 1 ↔ A ∆ B = C ∆ D
  all_goals
    rw [ocancels]
    generalize hx : max (max (abead 0 a y i) _) _ = x
    have a := hA.pop (x := x) (by simp [← hx]); have b := hB.pop (x := x) (by simp [← hx])
    have c := hC.pop (x := x) (by simp [← hx]); have d := hD.pop (x := x) (by simp [← hx])
  --> hA : Strand (abead 0 a✝ y) i A;  hC : Strand (abead s b✝ z) k C;  x : ℕ
  --> hx : max (max (abead 0 a✝ y i) (nbead 0 m y j)) (max (abead s b✝ z k) (nbead s n z l)) = x
  --> a : Strand (abead 0 a✝ y) (i - if abead 0 a✝ y i = x then 1 else 0) (A.erase (site x)) ∧ (abead 0 a✝ y i = 0 ↔ i = 0) ∧ (i = 0 → A = ∅) ∧ (x ≠ 0 → (site x ∈ A ↔ abead 0 a✝ y i = x))
  --> b : Strand (nbead 0 m y) (j - if nbead 0 m y j = x then 1 else 0) (B.erase (site x)) ∧ (nbead 0 m y j = 0 ↔ j = 0) ∧ (j = 0 → B = ∅) ∧ (x ≠ 0 → (site x ∈ B ↔ nbead 0 m y j = x))
  --> c : Strand (abead s b✝ z) (k - if abead s b✝ z k = x then 1 else 0) (C.erase (site x)) ∧ (abead s b✝ z k = 0 ↔ k = 0) ∧ (k = 0 → C = ∅) ∧ (x ≠ 0 → (site x ∈ C ↔ abead s b✝ z k = x))
  --> d : Strand (nbead s n z) (l - if nbead s n z l = x then 1 else 0) (D.erase (site x)) ∧ (nbead s n z l = 0 ↔ l = 0) ∧ (l = 0 → D = ∅) ∧ (x ≠ 0 → (site x ∈ D ↔ nbead s n z l = x))
  --> ⊢ (long)
  case zero => simp (disch := omega) [a.2.2.1, b.2.2.1, c.2.2.1, d.2.2.1]
  --> a✝ : ∀ {i j k l : ℕ} {A B C D : Finset Site}, Strand (abead 0 a✝¹ y) i A → Strand (nbead 0 m y) j B → Strand (abead s b✝ z) k C → Strand (nbead s n z) l D → i + j + k + l ≤ n✝ → (ocancels n✝ s a✝¹ m y b✝ n z i j k l = 1 ↔ A ∆ B = C ∆ D)
  --> hA : Strand (abead 0 a✝¹ y) i A;  hC : Strand (abead s b✝ z) k C;  h : i + j + k + l ≤ n✝ + 1;  x : ℕ
  --> hx : max (max (abead 0 a✝¹ y i) (nbead 0 m y j)) (max (abead s b✝ z k) (nbead s n z l)) = x
  --> a : Strand (abead 0 a✝¹ y) (i - if abead 0 a✝¹ y i = x then 1 else 0) (A.erase (site x)) ∧ (abead 0 a✝¹ y i = 0 ↔ i = 0) ∧ (i = 0 → A = ∅) ∧ (x ≠ 0 → (site x ∈ A ↔ abead 0 a✝¹ y i = x))
  --> b : Strand (nbead 0 m y) (j - if nbead 0 m y j = x then 1 else 0) (B.erase (site x)) ∧ (nbead 0 m y j = 0 ↔ j = 0) ∧ (j = 0 → B = ∅) ∧ (x ≠ 0 → (site x ∈ B ↔ nbead 0 m y j = x))
  --> c : Strand (abead s b✝ z) (k - if abead s b✝ z k = x then 1 else 0) (C.erase (site x)) ∧ (abead s b✝ z k = 0 ↔ k = 0) ∧ (k = 0 → C = ∅) ∧ (x ≠ 0 → (site x ∈ C ↔ abead s b✝ z k = x))
  --> d : Strand (nbead s n z) (l - if nbead s n z l = x then 1 else 0) (D.erase (site x)) ∧ (nbead s n z l = 0 ↔ l = 0) ∧ (l = 0 → D = ∅) ∧ (x ≠ 0 → (site x ∈ D ↔ nbead s n z l = x))
  --> ⊢ (long)
  case succ f ih =>
    --> ih : ∀ {i j k l : ℕ} {A B C D : Finset Site}, Strand (abead 0 a✝ y) i A → Strand (nbead 0 m y) j B → Strand (abead s b✝ z) k C → Strand (nbead s n z) l D → i + j + k + l ≤ f → (ocancels f s a✝ m y b✝ n z i j k l = 1 ↔ A ∆ B = C ∆ D)
    --> hA : Strand (abead 0 a✝ y) i A;  h : i + j + k + l ≤ f + 1
    --> hx : max (max (abead 0 a✝ y i) (nbead 0 m y j)) (max (abead s b✝ z k) (nbead s n z l)) = x
    --> a : Strand (abead 0 a✝ y) (i - if abead 0 a✝ y i = x then 1 else 0) (A.erase (site x)) ∧ (abead 0 a✝ y i = 0 ↔ i = 0) ∧ (i = 0 → A = ∅) ∧ (x ≠ 0 → (site x ∈ A ↔ abead 0 a✝ y i = x))
    --> ⊢ (long)
    replace ih := ih a.1 b.1 c.1 d.1
    have (U V : Finset Site) (y) : U = V ↔ (y ∈ U ↔ y ∈ V) ∧ U.erase y = V.erase y := by
      clear * -; simp only [Finset.ext_iff, mem_erase]; /-> ⊢ (∀ (a : Site), a ∈ U ↔ a ∈ V) ↔ (y ∈ U ↔ y ∈ V) ∧ ∀ (a : Site), a ≠ y ∧ a ∈ U ↔ a ≠ y ∧ a ∈ V -/ grind
    have e (U V : Finset Site) (y) : (U ∆ V).erase y = U.erase y ∆ V.erase y := by clear * -; ext; /-> ⊢ a✝ ∈ (U ∆ V).erase y ↔ a✝ ∈ U.erase y ∆ V.erase y -/ grind [mem_symmDiff]
    rw [this _ _ (site x), e, e, mem_symmDiff, mem_symmDiff]
    generalize abead 0 _ y i = t, nbead 0 m y j = u, abead s _ z k = v, nbead s n z l = w at *
    --> t u v w : ℕ;  hx : max (max t u) (max v w) = x
    --> a : Strand (abead 0 a✝ y) (i - if t = x then 1 else 0) (A.erase (site x)) ∧ (t = 0 ↔ i = 0) ∧ (i = 0 → A = ∅) ∧ (x ≠ 0 → (site x ∈ A ↔ t = x))
    --> b : Strand (nbead 0 m y) (j - if u = x then 1 else 0) (B.erase (site x)) ∧ (u = 0 ↔ j = 0) ∧ (j = 0 → B = ∅) ∧ (x ≠ 0 → (site x ∈ B ↔ u = x))
    --> c : Strand (abead s b✝ z) (k - if v = x then 1 else 0) (C.erase (site x)) ∧ (v = 0 ↔ k = 0) ∧ (k = 0 → C = ∅) ∧ (x ≠ 0 → (site x ∈ C ↔ v = x))
    --> d : Strand (nbead s n z) (l - if w = x then 1 else 0) (D.erase (site x)) ∧ (w = 0 ↔ l = 0) ∧ (l = 0 → D = ∅) ∧ (x ≠ 0 → (site x ∈ D ↔ w = x))
    --> ih : (i - if t = x then 1 else 0) + (j - if u = x then 1 else 0) + (k - if v = x then 1 else 0) + (l - if w = x then 1 else 0) ≤ f → (ocancels f s a✝ m y b✝ n z (i - if t = x then 1 else 0) (j - if u = x then 1 else 0) (k - if v = x then 1 else 0) (l - if w = x then 1 else 0) = 1 ↔ A.erase (site x) ∆ B.erase (site x) = C.erase (site x) ∆ D.erase (site x))
    --> ⊢ (long)
    by_cases e : x = 0
    --> e : x = 0  ⊢ (long)
    · simp only [e, Nat.max_eq_zero_iff, a, b, c, d] at hx
      --> hx : (i = 0 ∧ j = 0) ∧ k = 0 ∧ l = 0  ⊢ (long)
      simp [e, a.2.2.1, b.2.2.1, c.2.2.1, d.2.2.1, hx]
    --> e : ¬x = 0  ⊢ (long)
    simp only [a.2.2.2 e, b.2.2.2 e, c.2.2.2 e, d.2.2.2 e, e, Nat.add_one_ne_zero, or_self, ↓reduceIte, Nat.add_sub_cancel]
    rw [← ih (by replace a := And.intro a.2.1 b.2.1; replace c := And.intro c.2.1 d.2.1; clear * - a c e h hx; /-> a : (t = 0 ↔ i = 0) ∧ (u = 0 ↔ j = 0);  c : (v = 0 ↔ k = 0) ∧ (w = 0 ↔ l = 0)  ⊢ (i - if t = x then 1 else 0) + (j - if u = x then 1 else 0) + (k - if v = x then 1 else 0) + (l - if w = x then 1 else 0) ≤ f -/ grind (splits := 40))]
    generalize ocancels f .. = r
    --> r : ℕ
    --> ⊢ (if ((((if t = x then 1 else 0) + if u = x then 1 else 0) + if v = x then 1 else 0) + if w = x then 1 else 0) % 2 = 1 then 0 else r) = 1 ↔ (t = x ∧ ¬u = x ∨ u = x ∧ ¬t = x ↔ v = x ∧ ¬w = x ∨ w = x ∧ ¬v = x) ∧ r = 1
    by_cases a : t = x <;> by_cases b : u = x <;> by_cases c : v = x <;> by_cases d : w = x <;> simp [a, b, c, d]

theorem ohighest_spec (hA : Strand (abead s a y) i A) (hB : Strand (nbead s n y) j B) (h : ohighest s a n y i j = x) :
    (x = 0 ↔ A ∆ B = ∅) ∧ x / 2568 - 1600 = ahead 0 (A ∆ B) := by
  induction i using Nat.strong_induction_on generalizing j A B with | _ i ih =>
  --> ih : ∀ m < i, ∀ {j : ℕ} {A B : Finset Site}, Strand (abead s a y) m A → Strand (nbead s n y) j B → ohighest s a n y m j = x → (x = 0 ↔ A ∆ B = ∅) ∧ x / 2568 - 1600 = ahead 0 (A ∆ B)
  rw [ohighest] at h
  --> h : (if i = 0 ∨ abead s a y i ≠ nbead s n y j then max (abead s a y i) (nbead s n y j) else ohighest s a n y (i - 1) (j - 1)) = x
  obtain ⟨p, b⟩ := hA.pop (le_max_left _ (nbead s n y j))
  --> p : Strand (abead s a y) (i - if abead s a y i = max (abead s a y i) (nbead s n y j) then 1 else 0) (A.erase (site (max (abead s a y i) (nbead s n y j))))
  --> b : (abead s a y i = 0 ↔ i = 0) ∧ (i = 0 → A = ∅) ∧ (max (abead s a y i) (nbead s n y j) ≠ 0 → (site (max (abead s a y i) (nbead s n y j)) ∈ A ↔ abead s a y i = max (abead s a y i) (nbead s n y j)))
  obtain ⟨q, d⟩ := hB.pop (le_max_right (abead s a y i) _)
  --> q : Strand (nbead s n y) (j - if nbead s n y j = max (abead s a y i) (nbead s n y j) then 1 else 0) (B.erase (site (max (abead s a y i) (nbead s n y j))))
  --> d : (nbead s n y j = 0 ↔ j = 0) ∧ (j = 0 → B = ∅) ∧ (max (abead s a y i) (nbead s n y j) ≠ 0 → (site (max (abead s a y i) (nbead s n y j)) ∈ B ↔ nbead s n y j = max (abead s a y i) (nbead s n y j)))
  replace hA := hA.lev_le; replace hB := hB.lev_le
  --> hA : ∀ z ∈ A, lev z ≤ ↑(abead s a y i) / 2568 - 1600
  --> hB : ∀ z ∈ B, lev z ≤ ↑(nbead s n y j) / 2568 - 1600
  generalize abead s a y i = t, nbead s n y j = u at *
  --> t u : ℕ;  h : (if i = 0 ∨ t ≠ u then max t u else ohighest s a n y (i - 1) (j - 1)) = x
  --> p : Strand (abead s a y) (i - if t = max t u then 1 else 0) (A.erase (site (max t u)))
  --> b : (t = 0 ↔ i = 0) ∧ (i = 0 → A = ∅) ∧ (max t u ≠ 0 → (site (max t u) ∈ A ↔ t = max t u))
  --> q : Strand (nbead s n y) (j - if u = max t u then 1 else 0) (B.erase (site (max t u)))
  --> d : (u = 0 ↔ j = 0) ∧ (j = 0 → B = ∅) ∧ (max t u ≠ 0 → (site (max t u) ∈ B ↔ u = max t u))
  --> hA : ∀ z ∈ A, lev z ≤ ↑t / 2568 - 1600;  hB : ∀ z ∈ B, lev z ≤ ↑u / 2568 - 1600
  split_ifs at h with e
  --> e : i = 0 ∨ t ≠ u;  h : max t u = x
  · clear ih p q
    by_cases z : x = 0
    --> z : x = 0
    · simp (disch := omega) [z, b.2.1, d.2.1]
    --> z : ¬x = 0
    have : site x ∈ A ∆ B := by rw [h] at b d; rw [mem_symmDiff, b.2.2 z, d.2.2 z]; /-> b : (t = 0 ↔ i = 0) ∧ (i = 0 → A = ∅) ∧ (x ≠ 0 → (site x ∈ A ↔ t = x));  d : (u = 0 ↔ j = 0) ∧ (j = 0 → B = ∅) ∧ (x ≠ 0 → (site x ∈ B ↔ u = x))  ⊢ t = x ∧ ¬u = x ∨ u = x ∧ ¬t = x -/ omega
    refine ⟨iff_of_false z (ne_empty_of_mem this), le_antisymm (le_sup_of_le this (by coords)) (Finset.sup_le fun z h => ?_)⟩
    --> z : Site;  h : z ∈ A ∆ B  ⊢ (lev z - 0).toNat ≤ x / 2568 - 1600
    have := (mem_symmDiff.1 h).imp (hA z ·.1) (hB z ·.1); /-> this : lev z ≤ ↑t / 2568 - 1600 ∨ lev z ≤ ↑u / 2568 - 1600 -/ omega
  --> e : ¬(i = 0 ∨ t ≠ u);  h : ohighest s a n y (i - 1) (j - 1) = x
  obtain rfl : t = u := by omega
  simp only [max_self, ↓reduceIte, iff_true] at p q b d
  --> p : Strand (abead s a y) (i - 1) (A.erase (site t))
  --> q : Strand (nbead s n y) (j - 1) (B.erase (site t))
  --> b : (t = 0 ↔ i = 0) ∧ (i = 0 → A = ∅) ∧ (t ≠ 0 → site t ∈ A)
  --> d : (t = 0 ↔ j = 0) ∧ (j = 0 → B = ∅) ∧ (t ≠ 0 → site t ∈ B)
  have e : A.erase (site t) ∆ B.erase (site t) = A ∆ B := by clear * - b d e; ext; /-> a✝ : Site  ⊢ a✝ ∈ A.erase (site t) ∆ B.erase (site t) ↔ a✝ ∈ A ∆ B -/ grind [mem_symmDiff]
  exact e ▸ ih _ (by omega) p q h

theorem turn_seen : turn (seen h A) s = turn (-site (oend h) +ᵥ A) s ∆ turn (-site (oend h) +ᵥ S (onode h)) s := by
  unfold turn; /-> ⊢ (if s = 0 then (seen h) A else -(seen h) A) = (if s = 0 then -site (oend h) +ᵥ A else -(-site (oend h) +ᵥ A)) ∆ if s = 0 then -site (oend h) +ᵥ S (onode h) else -(-site (oend h) +ᵥ S (onode h)) -/ split <;> simp only [seen, view_apply, vadd_finset_symmDiff, Walsh.neg_symmDiff]

namespace Rows
variable (V : Rows)
include V

theorem strands (E : Entry s0 a) (H : isobject h = 1) (s) : Strand (abead s a (oend h)) (Numerics.card a) (turn (-site (oend h) +ᵥ sites a) s) ∧
    Strand (nbead s (onode h) (oend h)) (tsize (onode h)) (turn (-site (oend h) +ᵥ S (onode h)) s) :=
  have ⟨n, y⟩ := V.object H
  ⟨E.rising.strand E.within y s, (V.node n).rising.strand ((V.node n).within.mono (by simp)) y s⟩

theorem istuple_iff (U : Source s0) : istuple a h k b = 1 ↔
    isentry a = 1 ∧ isentry b = 1 ∧ isobject h = 1 ∧ isobject k = 1 ∧ sites b = mate (sites a) h k := by
  simp only [istuple, one_ne_zero.ite_eq_left_iff, and_congr_right_iff]
  --> ⊢ isentry a = 1 → isentry b = 1 → isobject h = 1 → isobject k = 1 → (ocancels (Numerics.card a + Numerics.card b + 20) (oturn h k) a (onode h) (oend h) b (onode k) (oend k) (Numerics.card a) (tsize (onode h)) (Numerics.card b) (tsize (onode k)) = 1 ↔ sites b = mate (sites a) h k)
  intro ha hb hh hk
  --> ha : isentry a = 1;  hb : isentry b = 1;  hh : isobject h = 1;  hk : isobject k = 1
  --> ⊢ … ↔ sites b = mate (sites a) h k
  have p := V.strands (U.entry ha) hh 0
  --> p : Strand (abead 0 a (oend h)) (Numerics.card a) (turn (-site (oend h) +ᵥ sites a) 0) ∧ Strand (nbead 0 (onode h) (oend h)) (tsize (onode h)) (turn (-site (oend h) +ᵥ S (onode h)) 0)
  have q := V.strands (U.entry hb) hk (oturn h k)
  --> q : Strand (abead (oturn h k) b (oend k)) (Numerics.card b) (turn (-site (oend k) +ᵥ sites b) (oturn h k)) ∧ Strand (nbead (oturn h k) (onode k) (oend k)) (tsize (onode k)) (turn (-site (oend k) +ᵥ S (onode k)) (oturn h k))
  have {i j k l} (_ : j ≤ 10) (_ : l ≤ 10) : i + j + k + l ≤ i + k + 20 := by clear ha hb hh hk; omega
  rw [ocancels_iff p.1 p.2 q.1 q.2 (this (V.node (V.object hh).1).size (V.node (V.object hk).1).size), ← turn_seen, ← turn_seen,
    mate, Equiv.eq_symm_apply, turn, if_pos rfl]
  --> ⊢ (seen h) (sites a) = turn ((seen k) (sites b)) (oturn h k) ↔ (seen k) (sites b) = turn ((seen h) (sites a)) (oturn h k)
  constructor <;> intro e <;> rw [e, turn_turn]

theorem otop_spec (E : Entry s0 a) (H : isobject h = 1) : (otop 0 a h = 0 ↔ seen h (sites a) = ∅) ∧
    otilt a h = 1000 + tilt (seen h (sites a)) ∧ otilt a h ≤ 2000 := by
  have e (s) := ohighest_spec (V.strands E H s).1 (V.strands E H s).2 rfl
  --> e : ∀ (s : ℕ), (ohighest s a (onode h) (oend h) (Numerics.card a) (tsize (onode h)) = 0 ↔ turn (-site (oend h) +ᵥ sites a) s ∆ turn (-site (oend h) +ᵥ S (onode h)) s = ∅) ∧ ohighest s a (onode h) (oend h) (Numerics.card a) (tsize (onode h)) / 2568 - 1600 = ahead 0 (turn (-site (oend h) +ᵥ sites a) s ∆ turn (-site (oend h) +ᵥ S (onode h)) s)
  have near : Within 948 (seen h (sites a)) :=
    (E.within.symmDiff ((V.node (V.object H).1).within.mono (by simp))).vadd (len_neg.trans_le (V.object H).2.le)
  simp only [otilt, otop, e, ← turn_seen]
  --> ⊢ (turn ((seen h) (sites a)) 0 = ∅ ↔ (seen h) (sites a) = ∅) ∧ ↑(1000 + ahead 0 (turn ((seen h) (sites a)) 1) - ahead 0 (turn ((seen h) (sites a)) 0)) = 1000 + tilt ((seen h) (sites a)) ∧ 1000 + ahead 0 (turn ((seen h) (sites a)) 1) - ahead 0 (turn ((seen h) (sites a)) 0) ≤ 2000
  generalize seen h (sites a) = M at *
  --> M : Finset Site;  near : Within 948 M
  --> ⊢ (turn M 0 = ∅ ↔ M = ∅) ∧ ↑(1000 + ahead 0 (turn M 1) - ahead 0 (turn M 0)) = 1000 + tilt M ∧ 1000 + ahead 0 (turn M 1) - ahead 0 (turn M 0) ≤ 2000
  have := hull_le near
  --> this : behind 0 M ≤ 948 ∧ ahead 0 M ≤ 948
  clear * - this
  simp [turn, tilt]; /-> ⊢ ↑(1000 + behind 0 M - ahead 0 M) = 1000 + (↑(behind 0 M) - ↑(ahead 0 M)) ∧ 1000 + behind 0 M ≤ 2000 + ahead 0 M -/ omega

theorem tupleterm_eq (U : Source s0) (H : istuple a h k b = 1) : tupleterm a h k b = Term s0 (sites a) h k := by
  obtain ⟨ha, hb, hh, -, e⟩ := (V.istuple_iff U).1 H
  --> ha : isentry a = 1;  hb : isentry b = 1;  hh : isobject h = 1;  e : sites b = mate (sites a) h k
  have (A : _) : seen 0 A = A := by simp [seen, V.object_I, V.empty]
  obtain ⟨z, r, -⟩ := V.otop_spec (U.entry ha) hh
  --> z : otop 0 a h = 0 ↔ (seen h) (sites a) = ∅;  r : ↑(otilt a h) = 1000 + tilt ((seen h) (sites a))
  have p := this _ ▸ (V.otop_spec (U.entry ha) V.object_I.1).2
  --> p : ↑(otilt a 0) = 1000 + tilt (sites a) ∧ otilt a 0 ≤ 2000
  have q := this _ ▸ (V.otop_spec (U.entry hb) V.object_I.1).2
  --> q : ↑(otilt b 0) = 1000 + tilt (sites b) ∧ otilt b 0 ≤ 2000
  have pos := U.one_pos
  --> pos : 0 < ONE
  simp only [tupleterm, Term_def, ← e, z, (U.entry ha).rho_eq, (U.entry hb).rho_eq, factor, OFACTOR, ← charge.eq_1, ↓sqrt_weight, weight_eq, ↓pw_nat, pw_div]
  clear * - p q r pos
  generalize sites a = A, sites b = B, seen h (sites a) = M, otilt a 0 = i, otilt b 0 = j, otilt a h = l, oturn h k = s at *
  --> A B M : Finset Site;  i j l s : ℕ;  r : ↑l = 1000 + tilt M;  p : ↑i = 1000 + tilt A ∧ i ≤ 2000
  --> q : ↑j = 1000 + tilt B ∧ j ≤ 2000
  --> ⊢ (if M = ∅ then 0 else ↑ONE * (pw (tilt A) * s0 A) * (↑ONE * (pw (tilt B) * s0 B)) * (ovalue h * ovalue k) * (charge s * pw (↑((4000 + if s = 0 then 2 * l else 2000) - (i + j)) - ↑4000) / ↑ONE / ↑ONE)) = ovalue h * (s0 A * (ovalue k * (s0 B * if M = ∅ then 0 else charge s * if s = 0 then pw (tilt M) * pw (tilt M) else 1)))
  rw [show ((4000 + (if s = 0 then 2 * l else 2000) - (i + j) : ℕ) - (4000 : ℕ) : ℤ) =
    (if s = 0 then tilt M + tilt M else 0) - tilt A - tilt B by split <;> omega]
  --> ⊢ (if M = ∅ then 0 else … * (charge s * pw ((if s = 0 then tilt M + tilt M else 0) - tilt A - tilt B) / ↑ONE / ↑ONE)) = …
  split_ifs <;> simp only [← pw_div, ← pw_mul, pw_zero, mul_zero] <;> field_simp [pw_ne]

end Rows
end Tab
end

section -- Tab.Bound
/-! The constant terms, and the bound on the speed. -/

namespace Tab.Valid
open Problem Finset Numerics Walsh Big Small
open scoped Pointwise

variable {e n : ℕ} {s0 t0 : Walsh.Poly}

theorem residue_le (N : Node n) (U : Source s0) (H : TRESIDUE n < 1099511627776) : 64 * |ONE * (√(weight (S n)) * s0 (S n))| ≤ TRESIDUE n := by
  by_cases h : s0 (S n) = 0
  --> h : s0 (S n) = 0
  · simp only [h, mul_zero, abs_zero, Nat.cast_nonneg]
  --> h : ¬s0 (S n) = 0
  obtain ⟨a, ha, e⟩ := U.support h
  --> a : ℕ;  ha : isentry a = 1;  e : sites a = S n
  obtain ⟨pos, code⟩ := (U.entry ha).lookup N.rising e
  --> pos : 0 < tsize n;  code : candidate (tsize n) (tsite n) = a
  have (k) (h) : tdescent k n h = spelt (tsite n) k h := by
    induction k generalizing h with rw [tdescent, spelt]
    --> ⊢ (if 0 = 0 then h else tdescent (0 - 1) n (descend h (tsite n 0 - tsite n (0 - 1)))) = h
    | zero => exact if_pos rfl
    --> ih : ∀ (h : ℕ), tdescent k n h = spelt (tsite n) k h
    --> ⊢ (if k + 1 = 0 then h else tdescent (k + 1 - 1) n (descend h (tsite n (k + 1) - tsite n (k + 1 - 1)))) = spelt (tsite n) k (descend h (tsite n (k + 1) - tsite n k))
    | succ k ih => rw [if_neg k.add_one_ne_zero, Nat.add_sub_cancel, ih]
  rw [candidate, ← this, ← tcode] at code
  --> code : tcode n = a
  simp only [TRESIDUE, code, pos, ha, and_self, ↓reduceIte, ← e, ← (U.entry ha).rho_eq, tceiling] at H ⊢
  --> H : (if bound a < 65536 then bound a else if 64 * |rho a| ≤ ↑(roundup (64 * |rho a|)) then roundup (64 * |rho a|) else 1099511627776) < 1099511627776
  --> ⊢ 64 * |rho a| ≤ ↑(if bound a < 65536 then bound a else if 64 * |rho a| ≤ ↑(roundup (64 * |rho a|)) then roundup (64 * |rho a|) else 1099511627776)
  split_ifs at H ⊢ with h h
  --> h : bound a < 65536;  H : bound a < 1099511627776  ⊢ 64 * |rho a| ≤ ↑(bound a)
  exacts [(U.entry ha).rho_le h, h, H.false.elim]

theorem rho_named {a : ℕ} (N : Node n) (U : Source s0) (h : isnamed a n = 1) : rho a / (1.25 ^ tbehind n / 1.25 ^ tahead n) / ONE = s0 (S n) := by
  obtain ⟨ha, size, h⟩ := of_bit h
  --> ha : isentry a = 1;  size : Numerics.card a = tsize n;  h : tnames (tsize n) a n = 1
  have names (k) : tnames k a n = 1 → ∀ i < k, nth i a = tsite n i := by
    induction k with
    --> ⊢ tnames 0 a n = 1 → ∀ i < 0, nth i a = tsite n i
    | zero => exact fun _ i h => (i.not_lt_zero h).elim
    | succ k ih =>
      --> ih : tnames k a n = 1 → ∀ i < k, nth i a = tsite n i
      --> ⊢ tnames (k + 1) a n = 1 → ∀ i < k + 1, nth i a = tsite n i
      rw [tnames, if_neg k.add_one_ne_zero, Nat.add_sub_cancel, Nat.forall_lt_succ_right]
      --> ⊢ (if nth k a = tsite n k then tnames k a n else 0) = 1 → (∀ m < k, nth m a = tsite n m) ∧ nth k a = tsite n k
      exact fun h => have e := (ite_ne_right_iff.1 (h.trans_ne one_ne_zero)).1; ⟨ih ((if_pos e).symm.trans h), e⟩
  have : sites a = S n := by rw [sites, size]; /-> ⊢ (listed (tsize n) fun x => nth x a) = S n -/ exact image_congr fun i hi => congrArg site (names _ h i (mem_range.1 hi))
  rw [(U.entry ha).rho_eq, this, sqrt_weight, tilt, ← N.behind, ← N.ahead, ← pw_div, pw, pw, zpow_natCast, zpow_natCast, mul_div_assoc,
    mul_div_cancel_left₀ _ (Nat.cast_ne_zero.2 U.one_pos.ne'), mul_div_cancel_left₀ _ (by positivity)]

variable (V : Tab.Valid)
include V

theorem le_tconstant (U : Source s0) (hn : n < TNODES) : |tval e * s0 (S n)| ≤ tconstant e n / 137438953472 / ONE := by
  have N := V.node hn
  --> N : Node n
  have pos := U.one_pos
  --> pos : 0 < ONE
  grw [tconstant, Nat.cast_mul, ← residue_le N U (V.residue n hn), ← le_div_succ le_rfl, Nat.cast_mul, ← V.le_tscale (a := 0 - tilt (S n)), ← pw_div]
  --> ⊢ |tval e * s0 (S n)| ≤ ↑(tmag e) * (2 ^ 47 * grain (site (tend e)) * (pw 0 / pw (tilt (S n)))) / ↑65536 * (64 * |↑ONE * (√(weight (S n)) * s0 (S n))|) / 137438953472 / ↑ONE
  · simp [sqrt_weight, abs_tval]; field_simp; /-> ⊢ ↑(tmag e) * grain (site (tend e)) * |s0 (S n)| * 65536 * 137438953472 ≤ ↑(tmag e) * grain (site (tend e)) * |s0 (S n)| * 2 ^ 47 * 64 -/ linarith
  --> ⊢ 0 - tilt (S n) ≤ ↑(lev (site (tend e))).toNat + lev (site (tend e)) + ↑(tahead n + (1600 - tend e / 2568) - (tbehind n + 2 * (tend e / 2568 - 1600)))
  rw [N.behind, N.ahead, tilt]
  --> ⊢ 0 - (↑(behind 0 (S n)) - ↑(ahead 0 (S n))) ≤ … + ↑(ahead 0 (S n) + (1600 - tend e / 2568) - (behind 0 (S n) + 2 * (tend e / 2568 - 1600)))
  clear * -; generalize S n = A, tend e = y; /-> A : Finset Site;  y : ℕ  ⊢ 0 - (↑(behind 0 A) - ↑(ahead 0 A)) ≤ ↑(lev (site y)).toNat + lev (site y) + ↑(ahead 0 A + (1600 - y / 2568) - (behind 0 A + 2 * (y / 2568 - 1600))) -/ coords

theorem le_tinexact (U : Source s0) (hn : n < TNODES) : |tval e * s0 (S n) - texact e n / ONE| ≤ tinexact e n / 137438953472 / ONE := by
  rw [texact, tinexact]
  --> ⊢ |tval e * s0 (S n) - (if isexact e n = 1 then tval e * rho (tcode n) / (1.25 ^ tbehind n / 1.25 ^ tahead n) else 0) / ↑ONE| ≤ ↑(if isexact e n = 1 then 0 else tconstant e n) / 137438953472 / ↑ONE
  by_cases h : isexact e n = 1
  --> h : isexact e n = 1
  · rw [if_pos h, if_pos h, mul_div_assoc, mul_div_assoc, rho_named (V.node hn) U (of_bit h).2.2, sub_self, abs_zero, Nat.cast_zero, zero_div, zero_div]
  --> h : ¬isexact e n = 1
  rw [if_neg h, if_neg h, zero_div, sub_zero]; /-> ⊢ |tval e * s0 (S n)| ≤ ↑(tconstant e n) / 137438953472 / ↑ONE -/ exact V.le_tconstant U hn

theorem le_tconstants (U : Source s0) (s : ℕ) : |∑ e ∈ Ico s TENTRIES, tval e * s0 (S (tside s e))| ≤ tconstants s := by
  rw [sum_Ico_eq_sum_range, tconstants, add_div, ← sub_le_iff_le_add']
  --> ⊢ |∑ k ∈ range (TENTRIES - s), tval (s + k) * s0 (S (tside s (s + k)))| - |∑ e ∈ range (TENTRIES - s), texact (s + e) (tside s (s + e))| / ↑ONE ≤ ↑(∑ e ∈ range (TENTRIES - s), tinexact (s + e) (tside s (s + e))) / 137438953472 / ↑ONE
  nth_rw 1 [← Nat.abs_cast ONE]
  --> ⊢ … - … / |↑ONE| ≤ …
  grw [← abs_div, abs_sub_abs_le_abs_sub, sum_div, ← sum_sub_distrib, abs_sum_le_sum_abs, Nat.cast_sum, sum_div, sum_div]
  --> ⊢ ∑ i ∈ range (TENTRIES - s), |tval (s + i) * s0 (S (tside s (s + i))) - texact (s + i) (tside s (s + i)) / ↑ONE| ≤ ∑ i ∈ range (TENTRIES - s), ↑(tinexact (s + i) (tside s (s + i))) / 137438953472 / ↑ONE
  refine sum_le_sum fun e h => V.le_tinexact U ?_
  --> e : ℕ;  h : e ∈ range (TENTRIES - s)  ⊢ tside s (s + e) < TNODES
  have := Nat.add_lt_of_lt_sub' (mem_range.1 h)
  --> this : s + e < TENTRIES
  rw [tside]; split
  --> h✝ : s = 0  ⊢ tnode (s + e) < TNODES
  exacts [(V.edge this).1.1, (V.source this).1]

theorem le_Q0 (U : Source s0) : (KMULT * s1 s0 ∅ + SIGMA * t1 s0 ∅) * s1 s0 ∅ ≤ Q0 := by
  have empty (y : Site) (A : Finset Site) : symmDiff (y +ᵥ (∅ : Finset Site)) A = A := by simp
  have a : |t1 s0 ∅| ≤ tconstants 0 := by simpa only [t1_apply, range_eq_Ico, empty, tside, ↓reduceIte] using V.le_tconstants U 0
  have b : |s1 s0 ∅| ≤ CONSTR := by
    rw [V.rows.s1_apply, conv_Γ_empty, zero_sub, abs_neg, range_eq_Ico, Ico_erase_left, ← Ico_add_one_left_eq_Ioo, CONSTR, zero_add]
    --> ⊢ |∑ e ∈ Ico 1 TENTRIES, tval e * s0 (symmDiff (site (tend e) +ᵥ ∅) (S (tsrc e)))| ≤ tconstants 1
    simpa only [empty, tside, one_ne_zero, ↓reduceIte] using V.le_tconstants U 1
  have : |KMULT * s1 s0 ∅ + SIGMA * t1 s0 ∅| ≤ KMULT * CONSTR + tconstants 0 := by
    grw [abs_add_le, abs_mul, abs_mul, abs_sigma, one_mul, a, b, abs_of_pos kmult_pos]
  grw [le_abs_self (_ * s1 s0 ∅), abs_mul, Q0]
  --> ⊢ |KMULT * (s1 s0) ∅ + SIGMA * (t1 s0) ∅| * |(s1 s0) ∅| ≤ (KMULT * CONSTR + tconstants 0) * CONSTR
  exact mul_le_mul this b (abs_nonneg _) ((abs_nonneg _).trans this)

theorem bound (U : Source (resid Γ t0)) : SIGMA * (value - 0.2 - 0.4 * action Γ t0) ≤
    0.4 * (Q0 + ∑ A ∈ (resid Γ t0).support, ∑ h ∈ objects, ∑ k ∈ objects, Term (resid Γ t0) A h k) + 1e-15 := by
  have e : resid Γ (t0 + t1 (resid Γ t0)) = s1 (resid Γ t0) := by simp only [s1, resid, map_add]; /-> ⊢ one + ((conv Γ) t0 + (conv Γ) (t1 (one + (conv Γ) t0 - xi t0))) - (xi t0 + xi (t1 (one + (conv Γ) t0 - xi t0))) = one + (conv Γ) t0 - xi t0 + (conv Γ) (t1 (one + (conv Γ) t0 - xi t0)) - xi (t1 (one + (conv Γ) t0 - xi t0)) -/ abel
  have := speed_bound V.apriori (K := KMULT) (by norm_num [KMULT]) (t0 + t1 (resid Γ t0))
  --> this : |value - 0.2 - 0.4 * action Γ (t0 + t1 (resid Γ t0))| ≤ 0.4 * (KMULT * ((dot weight) (resid Γ (t0 + t1 (resid Γ t0)))) (resid Γ (t0 + t1 (resid Γ t0)))) + 1e-15
  grw [action_add, e, ← one_mul |_|, ← abs_sigma, ← abs_mul, ← le_abs_self] at this
  --> this : SIGMA * (value - 0.2 - 0.4 * (action Γ t0 + (pair (t1 (resid Γ t0))) (resid Γ t0 + s1 (resid Γ t0)))) ≤ 0.4 * (KMULT * ((dot weight) (s1 (resid Γ t0))) (s1 (resid Γ t0))) + 1e-15
  rw [V.rows.sum_Term]
  --> ⊢ … ≤ 0.4 * (Q0 + (SIGMA * (pair (t1 (resid Γ t0))) (resid Γ t0 + s1 (resid Γ t0)) + KMULT * ((dot weight) (s1 (resid Γ t0))) (s1 (resid Γ t0)) - (KMULT * (s1 (resid Γ t0)) ∅ + SIGMA * (t1 (resid Γ t0)) ∅) * (s1 (resid Γ t0)) ∅)) + 1e-15
  · linarith [V.le_Q0 U]
  --> ⊢ (resid Γ t0) ∅ = 0
  by_contra h
  --> h : ¬(resid Γ t0) ∅ = 0  ⊢ False
  obtain ⟨a, ha, e⟩ := U.support h
  --> a : ℕ;  ha : isentry a = 1;  e : sites a = ∅
  exact ne_empty_of_mem (mem_listed.2 ⟨0, (U.entry ha).pos, rfl⟩) e

end Tab.Valid
end

section -- Audit.Main
/-! The guide estimates the share `coverage` of each term, and `cover` estimates that share. -/

namespace Audit
open Problem Chance Finset Numerics TT Tab
noncomputable section

def code (A : Finset Site) : ℕ := Classical.epsilon fun a => isentry a = 1 ∧ sites a = A

def tuple (A : Finset Site) (h k : ℕ) : Tuple := (code A, h, k, code (mate A h k))

irreducible_def coverage (A : Finset Site) (h k : ℕ) : ℝ := half (tuple A h k) + half (rev (tuple A h k))

variable {s0 : Walsh.Poly} {A : Finset Site} {a b h j k : ℕ}

theorem code_sites (U : Source s0) (ha : isentry a = 1) : code (sites a) = a :=
  have := Classical.epsilon_spec (p := fun b => isentry b = 1 ∧ sites b = sites a) ⟨a, ha, rfl⟩
  (U.entry this.1).inj (U.entry ha) this.2

theorem rev_tuple : rev (tuple A h k) = tuple (mate A h k) k h := by rw [tuple, tuple, mate_mate, rev]

theorem coverage_symm : coverage (mate A h k) k h = coverage A h k := by simp only [coverage_def, rev_tuple, mate_mate, add_comm]

theorem coverage_mem : coverage A h k ∈ Set.Icc 0 1 := coverage_def .. ▸ (mean_cover _).mem

theorem _root_.TT.MeanLe.cover {K : Set ℕ} {F : ℝ → Draw → ℝ} {x y : ℝ} (U : Source s0) (ha : isentry a = 1) (hb : isentry b = 1)
    (e : sites b = mate (sites a) h k) (hF : ∀ c ∈ Set.Icc 0 1, MeanLe (K \ {2 * j + 1}) (F c) (x + y * c)) (hj : 2 * j + 1 ∈ K) :
    MeanLe K (fun d => F (cover (Chance.part d j) a h k b) d) (x + y * coverage (sites a) h k) := by
  rw [coverage_def, tuple, ← e, code_sites U ha, code_sites U hb]
  --> ⊢ MeanLe K … (x + y * (half (a, h, k, b) + half (rev (a, h, k, b))))
  exact (mean_cover (a, h, k, b)).bind hF hj

theorem fair_guide (V : Rows) (U : Source s0) :
    Fair Set.univ guide (STAKE * ∑ A ∈ s0.support, ∑ h ∈ objects, ∑ k ∈ objects, Term s0 A h k * coverage A h k) := by
  obtain ⟨W, hW⟩ : ∃ W, Lists W := by
    obtain ⟨m, hm⟩ := U.bounded
    --> m : ℕ;  hm : ∀ (a : ℕ), isentry a = 1 → a < m
    refine ⟨{t ∈ range m ×ˢ objects ×ˢ objects ×ˢ range m | istuple ◃ t = 1}, fun t => mem_filter.trans (and_iff_right_of_imp fun h => ?_)⟩
    --> t : Tuple;  h : istuple t.1 t.2.1 t.2.2.1 t.2.2.2 = 1  ⊢ t ∈ range m ×ˢ objects ×ˢ objects ×ˢ range m
    simp only [mem_product, mem_range, mem_objects, hm, (V.istuple_iff U).1 h, and_self]
  let Z := s0.support ×ˢ objects ×ˢ objects
  have ne {A h k} (e : Term s0 A h k ≠ 0) : s0 A ≠ 0 ∧ s0 (mate A h k) ≠ 0 := by constructor <;> intro h <;> simp [Term_def, h] at e
  have a : ∑ t ∈ W, tupleterm ◃ t * half t = ∑ z ∈ Z, Term s0 z.1 z.2.1 z.2.2 * half (tuple z.1 z.2.1 z.2.2) := by
    have spec {t} (h : t ∈ W) : tuple (sites t.1) t.2.1 t.2.2.1 = t ∧ tupleterm ◃ t = Term s0 (sites t.1) t.2.1 t.2.2.1 := by
      obtain ⟨ha, hb, -, -, e⟩ := (V.istuple_iff U).1 ((hW t).1 h)
      --> ha : isentry t.1 = 1;  hb : isentry t.2.2.2 = 1;  e : sites t.2.2.2 = mate (sites t.1) t.2.1 t.2.2.1
      exact ⟨by rw [tuple, ← e, code_sites U ha, code_sites U hb], V.tupleterm_eq U ((hW t).1 h)⟩
    refine sum_bij_ne_zero (fun t _ _ => (sites t.1, t.2.1, t.2.2.1)) (fun t h e => ?_) (fun s hs _ t ht _ e => ?_) (fun (A, h, k) hz e => ?_)
      fun t h _ => by simp only [spec h]
    --> t : Tuple;  h : t ∈ W;  e : tupleterm t.1 t.2.1 t.2.2.1 t.2.2.2 * half t ≠ 0
    --> ⊢ (sites t.1, t.2.1, t.2.2.1) ∈ Z
    · simp [Z, mem_objects, ne ((spec h).2 ▸ left_ne_zero_of_mul e), (V.istuple_iff U).1 ((hW t).1 h)]
    --> s : Tuple;  hs : s ∈ W;  x✝¹ : tupleterm s.1 s.2.1 s.2.2.1 s.2.2.2 * half s ≠ 0;  t : Tuple
    --> ht : t ∈ W;  x✝ : tupleterm t.1 t.2.1 t.2.2.1 t.2.2.2 * half t ≠ 0
    --> e : (sites s.1, s.2.1, s.2.2.1) = (sites t.1, t.2.1, t.2.2.1)  ⊢ s = t
    · simpa only [spec hs, spec ht] using congrArg (fun z => tuple z.1 z.2.1 z.2.2) e
    --> x✝ : Finset Site × ℕ × ℕ;  A : Finset Site;  h k : ℕ;  hz : (A, h, k) ∈ Z
    --> e : Term s0 (A, h, k).1 (A, h, k).2.1 (A, h, k).2.2 * half (tuple (A, h, k).1 (A, h, k).2.1 (A, h, k).2.2) ≠ 0
    --> ⊢ ∃ a, ∃ (_ : a ∈ W) (_ : tupleterm a.1 a.2.1 a.2.2.1 a.2.2.2 * half a ≠ 0), (sites a.1, a.2.1, a.2.2.1) = (A, h, k)
    obtain ⟨⟨a, ha, rfl : _ = A⟩, b, hb⟩ := (ne (left_ne_zero_of_mul e)).imp U.support U.support
    --> a : ℕ;  ha : isentry a = 1;  hz : (sites a, h, k) ∈ Z
    --> e : Term s0 (sites a, h, k).1 (sites a, h, k).2.1 (sites a, h, k).2.2 * half (tuple (sites a, h, k).1 (sites a, h, k).2.1 (sites a, h, k).2.2) ≠ 0
    --> b : ℕ;  hb : isentry b = 1 ∧ sites b = mate (sites a, h, k).1 (sites a, h, k).2.1 (sites a, h, k).2.2
    --> ⊢ ∃ a_1, ∃ (_ : a_1 ∈ W) (_ : tupleterm a_1.1 a_1.2.1 a_1.2.2.1 a_1.2.2.2 * half a_1 ≠ 0), (sites a_1.1, a_1.2.1, a_1.2.2.1) = (sites a, h, k)
    have : (a, h, k, b) ∈ W := by simpa [hW _, V.istuple_iff U, ha, hb, mem_objects] using (mem_product.1 hz).2
    exact ⟨_, this, by rwa [(spec this).1, ← (spec this).2] at e, rfl⟩
  have b : ∑ z ∈ Z, Term s0 z.1 z.2.1 z.2.2 * half (rev (tuple z.1 z.2.1 z.2.2)) = ∑ t ∈ W, tupleterm ◃ t * half t := by
    have : Function.Involutive fun z : _ × ℕ × ℕ => (mate z.1 z.2.1 z.2.2, z.2.2, z.2.1) := fun _ => by simp [mate_mate]
    --> this : Function.Involutive fun z => (mate z.1 z.2.1 z.2.2, z.2.2, z.2.1)
    have mem (z) (h : z ∈ Z) {c} (e : Term s0 z.1 z.2.1 z.2.2 * c ≠ 0) : (mate z.1 z.2.1 z.2.2, z.2.2, z.2.1) ∈ Z := by
      simp [Z, ne (left_ne_zero_of_mul e), mem_product.1 (mem_product.1 h).2]
    rw [a]
    --> ⊢ … = ∑ z ∈ Z, Term s0 z.1 z.2.1 z.2.2 * half (tuple z.1 z.2.1 z.2.2)
    exact sum_bij_ne_zero _ (mem · · ·) (fun _ _ _ _ _ _ => (this.injective ·))
      (fun z h e => ⟨_, mem z h e, by simpa only [Term_symm, rev_tuple, mate_mate], this z⟩) fun _ _ _ => by simp only [Term_symm, rev_tuple]
  refine (fair_half hW).mono le_rfl (fun _ => le_rfl) ?_
  --> ⊢ STAKE * … ≤ ∑ t ∈ W, 2 * STAKE * tupleterm t.1 t.2.1 t.2.2.1 t.2.2.2 * half t
  simp only [Z, sum_product] at a b
  --> a : … = ∑ x ∈ s0.support, ∑ x_1 ∈ objects, ∑ x_2 ∈ objects, Term s0 x x_1 x_2 * half (tuple x x_1 x_2)
  --> b : ∑ x ∈ s0.support, ∑ x_1 ∈ objects, ∑ x_2 ∈ objects, Term s0 x x_1 x_2 * half (rev (tuple x x_1 x_2)) = …
  simp only [coverage_def, mul_add, sum_add_distrib, ← a, b, mul_assoc, ← mul_sum]
  --> ⊢ STAKE * ∑ t ∈ W, tupleterm t.1 t.2.1 t.2.2.1 t.2.2.2 * half t + STAKE * ∑ t ∈ W, tupleterm t.1 t.2.1 t.2.2.1 t.2.2.2 * half t ≤ 2 * (STAKE * ∑ i ∈ W, tupleterm i.1 i.2.1 i.2.2.1 i.2.2.2 * half i)
  linarith

end
end Audit
end

section -- Base.Prob
/-! General tools for Monte Carlo proofs: a betting test, and integrating out one `randint` at a time. -/

namespace Base
open Chance MeasureTheory ProbabilityTheory Finset
noncomputable section

/-- A product of independent fair or unfavourable bets is rarely large. Unlike Hoeffding's inequality, this adapts to
the true variance without a proof of it: take `f = 1 + λ (Y - bound)`. -/
theorem betting {f : Draw → ℝ} (hm : Measurable f) (hi : Integrable f law) (h0 : ∀ d, 0 ≤ f d)
    (h1 : ∫ d, f d ∂law ≤ 1) (n : ℕ) {c : ℝ} (hc : 0 < c) :
    law.real {d | c ≤ ∏ i ∈ range n, f (part d i)} ≤ 1 / c := by
  have key : Integrable (∏ i ∈ range n, f ∘ (part · i)) law ∧ ∫ d, (∏ i ∈ range n, f ∘ (part · i)) d ∂law ≤ 1 := by
    induction n with
    --> ⊢ Integrable (∏ i ∈ range 0, f ∘ fun x => part x i) law ∧ ∫ (d : Draw), (∏ i ∈ range 0, f ∘ fun x => part x i) d ∂law ≤ 1
    | zero => exact ⟨integrable_const 1, by simp⟩
    | succ n ih =>
      --> ih : Integrable (∏ i ∈ range n, f ∘ fun x => part x i) law ∧ ∫ (d : Draw), (∏ i ∈ range n, f ∘ fun x => part x i) d ∂law ≤ 1
      --> ⊢ Integrable (∏ i ∈ range (n + 1), f ∘ fun x => part x i) law ∧ ∫ (d : Draw), (∏ i ∈ range (n + 1), f ∘ fun x => part x i) d ∂law ≤ 1
      have ind := (indep_part.comp _ fun _ => hm).indepFun_prod_range_succ (fun i => hm.comp (measurable_part i)) n
      --> ind : (∏ j ∈ range n, f ∘ fun d => part d j) ⟂ᵢ[law] f ∘ fun d => part d n
      have hn := (law_part n).integrable_comp_of_integrable hi
      --> hn : Integrable (f ∘ fun x => part x n) law
      rw [prod_range_succ, ind.integral_mul_eq_mul_integral ih.1.1 hn.1]
      --> ⊢ Integrable ((∏ x ∈ range n, f ∘ fun x_1 => part x_1 x) * f ∘ fun x => part x n) law ∧ (∫ (x : Draw), (∏ j ∈ range n, f ∘ fun d => part d j) x ∂law) * ∫ (x : Draw), (f ∘ fun d => part d n) x ∂law ≤ 1
      refine ⟨ind.integrable_mul ih.1 hn, mul_le_one₀ ih.2 (integral_nonneg fun _ => h0 _) ?_⟩
      --> ⊢ ∫ (x : Draw), (f ∘ fun d => part d n) x ∂law ≤ 1
      rwa [← (law_part n).map_eq, integral_map (measurable_part n).aemeasurable hm.aestronglyMeasurable] at h1
  rw [le_div_iff₀' hc]
  --> ⊢ c * law.real {d | c ≤ ∏ i ∈ range n, f (part d i)} ≤ 1
  simpa using (mul_meas_ge_le_integral_of_nonneg
    (.of_forall fun d => by simpa using prod_nonneg fun i _ => h0 (part d i)) key.1 c).trans key.2

/-- `F` depends only on the first `t` terms of a sequence. -/
def Past {α : Type*} (t : ℕ) (F : (ℕ → ℕ) → α) : Prop := ∀ u u', (∀ i < t, u i = u' i) → F u = F u'

def digits (M : ℕ) (d : Draw) (i : ℕ) : ℕ := randint d i M

variable {α : Type*} {t M : ℕ}

theorem Past.mono {F : (ℕ → ℕ) → α} (h : Past t F) {t' : ℕ} (ht : t ≤ t') : Past t' F :=
  fun u u' e => h u u' fun i hi => e i (by omega)

theorem Past.factor {F : (ℕ → ℕ) → α} (h : Past t F) : ∃ g : (range t → ℕ) → α, F = fun u => g (u ·) :=
  ⟨fun v => F fun i => if hi : i ∈ range t then v ⟨i, hi⟩ else 0, funext fun u => h _ _ (by simp +contextual)⟩

theorem Past.measurable {F : (ℕ → ℕ) → ℝ} (h : Past t F) (M : ℕ) : Measurable fun d => F (digits M d) := by
  obtain ⟨g, rfl⟩ := h.factor
  --> g : (↥(range t) → ℕ) → ℝ;  h : Past t fun u => g fun x => u ↑x
  --> ⊢ Measurable fun d => (fun u => g fun x => u ↑x) (digits M d)
  exact (measurable_of_countable g).comp (measurable_pi_lambda _ fun _ => measurable_randint _ _)

theorem Past.integrable {F : (ℕ → ℕ) → ℝ} (h : Past t F) (hM : 0 < M) : Integrable (fun d => F (digits M d)) law := by
  have hm := h.measurable M
  --> hm : Measurable fun d => F (digits M d)
  obtain ⟨g, rfl⟩ := h.factor
  --> g : (↥(range t) → ℕ) → ℝ;  h : Past t fun u => g fun x => u ↑x
  --> hm : Measurable fun d => (fun u => g fun x => u ↑x) (digits M d)
  --> ⊢ Integrable (fun d => (fun u => g fun x => u ↑x) (digits M d)) law
  obtain ⟨C, hC⟩ := Finite.exists_le fun v : range t → Fin M => ‖g (v ·)‖
  --> C : ℝ;  hC : ∀ (i : ↥(range t) → Fin M), ‖g fun x => ↑(i x)‖ ≤ C
  exact .of_bound hm.aestronglyMeasurable C (.of_forall fun d => hC fun i => ⟨_, randint_lt d i hM⟩)

/-- The `t`-th digit is uniform, given the earlier ones. -/
theorem Past.integral {F : (ℕ → ℕ) → ℕ → ℝ} (h : Past t F) (hM : 0 < M) :
    ∫ d, F (digits M d) (digits M d t) ∂law = ∫ d, (∑ k ∈ range M, F (digits M d) k) / M ∂law := by
  have h1 (k) : Past t (F · k) := fun u u' e => congrFun (h u u' e) k
  have h2 (k) : Past (t + 1) fun u => F u k * if u t = k then 1 else 0 := fun u u' e => by
    --> k : ℕ;  u u' : ℕ → ℕ;  e : ∀ i < t + 1, u i = u' i
    --> ⊢ (fun u => F u k * if u t = k then 1 else 0) u = (fun u => F u k * if u t = k then 1 else 0) u'
    simp only [h.mono t.le_succ u u' e, e t t.lt_succ_self]
  have e (d) : F (digits M d) (digits M d t) = ∑ k ∈ range M, F (digits M d) k * if digits M d t = k then 1 else 0 := by
    simp [show digits M d t < M from randint_lt d t hM]
  simp only [e]
  --> ⊢ ∫ (d : Draw), ∑ k ∈ range M, F (digits M d) k * if digits M d t = k then 1 else 0 ∂law = …
  rw [integral_div, integral_finsetSum _ fun k _ => (h1 k).integrable hM,
    integral_finsetSum _ fun k _ => (h2 k).integrable hM, sum_div]
  --> ⊢ ∑ i ∈ range M, ∫ (a : Draw), F (digits M a) i * if digits M a t = i then 1 else 0 ∂law = ∑ i ∈ range M, (∫ (a : Draw), F (digits M a) i ∂law) / ↑M
  refine sum_congr rfl fun k hk => ?_
  --> k : ℕ;  hk : k ∈ range M
  --> ⊢ ∫ (a : Draw), F (digits M a) k * if digits M a t = k then 1 else 0 ∂law = (∫ (a : Draw), F (digits M a) k ∂law) / ↑M
  have ind : IndepFun (fun d => F (digits M d) k) (fun d => if digits M d t = k then (1 : ℝ) else 0) law := by
    obtain ⟨g, rfl⟩ := h.factor
    --> g : (↥(range t) → ℕ) → ℕ → ℝ;  h : Past t fun u => g fun x => u ↑x
    --> h1 : ∀ (k : ℕ), Past t fun x => (fun u => g fun x => u ↑x) x k
    --> h2 : ∀ (k : ℕ), Past (t + 1) fun u => (fun u => g fun x => u ↑x) u k * if u t = k then 1 else 0
    --> e : ∀ (d : Draw), (fun u => g fun x => u ↑x) (digits M d) (digits M d t) = ∑ k ∈ range M, (fun u => g fun x => u ↑x) (digits M d) k * if digits M d t = k then 1 else 0
    --> ⊢ (fun d => (fun u => g fun x => u ↑x) (digits M d) k) ⟂ᵢ[law] fun d => if digits M d t = k then 1 else 0
    have : iIndepFun (fun j d => randint d j M) law := indep_uniform.comp (fun _ x => ⌊(M : ℝ) * x⌋₊ % M)
      fun _ => (measurable_from_nat (f := … (left out)
    exact (this.indepFun_finset (range t) {t} (by simp) fun _ => measurable_randint _ _).comp
      (measurable_of_countable (g · k))
      (measurable_of_countable fun v : ({t} : Finset ℕ) → ℕ => if v ⟨t, by simp⟩ = k then (1 : ℝ) else 0)
  have ms : MeasurableSet {d | randint d t M = k} := measurable_randint t M (measurableSet_singleton k)
  rw [ind.integral_fun_mul_eq_mul_integral ((h1 k).integrable hM).1
    (Measurable.ite ms measurable_const measurable_const).aestronglyMeasurable, div_eq_mul_one_div,
    ← law_randint t (mem_range.1 hk), ← integral_indicator_one ms]
  --> ⊢ (∫ (x : Draw), F (digits M x) k ∂law) * ∫ (x : Draw), if digits M x t = k then 1 else 0 ∂law = … * ∫ (x : Draw), {d | randint d t M = k}.indicator 1 x ∂law
  simp only [Set.indicator_apply]; /-> ⊢ … = (∫ (x : Draw), F (digits M x) k ∂law) * ∫ (x : Draw), if x ∈ {d | randint d t M = k} then 1 x else 0 ∂law -/ rfl

end
end Base
end

section -- Base.Sim
/-! The baseline: simulate the chain `T` for 12000 steps, and bet on the local drift after a burn-in of 4500. -/

namespace Base.Sim
open Problem Chance MeasureTheory Finset
noncomputable section
set_option maxHeartbeats 200000

/-- An action is `8 * knowledge + 4 * kind + direction`. It depends on `20 * knowledge + digit`. -/
def act (i : ℕ) : ℕ :=
  let b := if i / 20 = 0 then i / 10 else i / 20 - 1
  8 * (i / 20) + 4 * b +
    if b = 1 then i % 10 - 6 else if i % 10 < 1 then 0 else if i % 10 < 4 then 1 else if i % 10 < 9 then 2 else 3

def code : Option Bool → ℕ
  | none => 0
  | some false => 1
  | some true => 2

def kind (a : ℕ) : Bool := a / 4 % 2 ≠ 0

def dir (a : ℕ) : Fin 4 := ⟨a % 4, by omega⟩

def state (u : ℕ → ℕ) : ℕ → Known
  | 0 => blank
  | t + 1 => let a := act (20 * code (state u t 0) + u t); move (state u t) (kind a) (dir a)

def action (u : ℕ → ℕ) (t : ℕ) : ℕ := act (20 * code (state u t 0) + u t)

theorem past_state (t : ℕ) : Past t (state · t) := by
  induction t with
  --> ⊢ Past 0 fun x => state x 0
  | zero => exact fun _ _ _ => rfl
  --> ih : Past t fun x => state x t  ⊢ Past (t + 1) fun x => state x (t + 1)
  | succ t ih => intro u u' e; /-> u u' : ℕ → ℕ;  e : ∀ i < t + 1, u i = u' i  ⊢ (fun x => state x (t + 1)) u = (fun x => state x (t + 1)) u' -/ simp only [state, ih.mono t.le_succ u u' e, e t t.lt_succ_self]

theorem integral_state (t : ℕ) (f : Known → ℝ) : ∫ d, f (state (digits 20 d) t) ∂law = T^[t] f blank := by
  induction t generalizing f with
  --> ⊢ ∫ (d : Draw), f (state (digits 20 d) 0) ∂law = T^[0] f blank
  | zero => simp [state]
  | succ t ih =>
    --> ih : ∀ (f : Known → ℝ), ∫ (d : Draw), f (state (digits 20 d) t) ∂law = T^[t] f blank
    --> ⊢ ∫ (d : Draw), f (state (digits 20 d) (t + 1)) ∂law = T^[t + 1] f blank
    let F (s : Known) (k : ℕ) := f (move s (kind (act (20 * code (s 0) + k))) (dir (act (20 * code (s 0) + k))))
    have e (s) : (∑ k ∈ range 20, F s k) / (20 : ℕ) = T f s := by
      simp only [F, T, Fintype.sum_bool, sum_prob_true, sum_prob_false]
      --> ⊢ (∑ x ∈ range 20, f (move s (kind (act (20 * code (s 0) + x))) (dir (act (20 * code (s 0) + x))))) / ↑20 = wt (s 0) true * (7 / 10 * f (move s true 0) + 1 / 10 * f (move s true 1) + 1 / 10 * f (move s true 2) + 1 / 10 * f (move s true 3)) + wt (s 0) false * (1 / 10 * f (move s false 0) + 3 / 10 * f (move s false 1) + 5 / 10 * f (move s false 2) + 1 / 10 * f (move s false 3))
      rcases s 0 with _ | _ | _ <;> simp [sum_range_succ, act, code, kind, dir, wt] <;> ring
    rw [Function.iterate_succ_apply, ← ih]
    --> ⊢ ∫ (d : Draw), f (state (digits 20 d) (t + 1)) ∂law = ∫ (d : Draw), T f (state (digits 20 d) t) ∂law
    simp only [← e]
    --> ⊢ … = ∫ (d : Draw), (∑ k ∈ range 20, F (state (digits 20 d) t) k) / ↑20 ∂law
    exact Past.integral (F := fun u => F (state u t)) (fun u u' e => congrArg F (past_state t u u' e)) (by omega)

/-- Sites are stored as single integers. -/
def line : Site →+ ℤ := .mk' (fun y => 12001 * y.1 + 12003 * y.2) fun _ _ => by simp; /-> ⊢ 12001 * (x✝¹.1 + x✝.1) + 12003 * (x✝¹.2 + x✝.2) = 12001 * x✝¹.1 + 12003 * x✝¹.2 + (12001 * x✝.1 + 12003 * x✝.2) -/ ring

def place (u : ℕ → ℕ) : ℕ → ℤ
  | 0 => 268435456
  | t + 1 => place u t + line (step (dir (action u t)))

def jump (e : ℕ) : ℕ := if e = 0 then 24004 else if e = 1 then 2 else if e = 2 then 24006 else 0

theorem place_succ (u : ℕ → ℕ) (t : ℕ) : place u (t + 1) = place u t + (jump (action u t % 4) - 12003) := by
  have : ∀ e : Fin 4, line (step e) = jump e - 12003 := by decide
  rw [place, this]; /-> ⊢ place u t + (↑(jump ↑(dir (action u t))) - 12003) = place u t + (↑(jump (action u t % 4)) - 12003) -/ rfl

theorem place_bound (u : ℕ → ℕ) (t : ℕ) : (place u t - 268435456).natAbs ≤ 12003 * t ∧ place u t % 2 = t % 2 := by
  induction t with
  --> ⊢ (place u 0 - 268435456).natAbs ≤ 12003 * 0 ∧ place u 0 % 2 = ↑0 % 2
  | zero => simp [place]
  --> ih : (place u t - 268435456).natAbs ≤ 12003 * t ∧ place u t % 2 = ↑t % 2
  --> ⊢ (place u (t + 1) - 268435456).natAbs ≤ 12003 * (t + 1) ∧ place u (t + 1) % 2 = ↑(t + 1) % 2
  | succ t ih => rw [place_succ, jump]; /-> ⊢ (place u t + (↑(if action u t % 4 = 0 then 24004 else if action u t % 4 = 1 then 2 else if action u t % 4 = 2 then 24006 else 0) - 12003) - 268435456).natAbs ≤ 12003 * (t + 1) ∧ (place u t + (↑(if action u t % 4 = 0 then 24004 else if action u t % 4 = 1 then 2 else if action u t % 4 = 2 then 24006 else 0) - 12003)) % 2 = ↑(t + 1) % 2 -/ split_ifs <;> omega

theorem state_eq_some {u : ℕ → ℕ} (hu : ∀ t, u t < 20) (b : Bool) {t : ℕ} {y : Site} (h : len y + t ≤ 12000) :
    state u t y = some b ↔ ∃ i < t, place u i = place u t + line y ∧ kind (action u i) = b := by
  induction t generalizing y b with
  --> h : len y + 0 ≤ 12000
  --> ⊢ state u 0 y = some b ↔ ∃ i < 0, place u i = place u 0 + line y ∧ kind (action u i) = b
  | zero => simp [state, blank]
  | succ t ih =>
    --> ih : ∀ (b : Bool) {y : Site}, len y + t ≤ 12000 → (state u t y = some b ↔ ∃ i < t, place u i = place u t + line y ∧ kind (action u i) = b)
    --> h : len y + (t + 1) ≤ 12000
    --> ⊢ state u (t + 1) y = some b ↔ ∃ i < t + 1, place u i = place u (t + 1) + line y ∧ kind (action u i) = b
    have hl := len_step_add (dir (action u t)) y
    --> hl : len (step (dir (action u t)) + y) ≤ len y + 1
    change move (state u t) (kind (action u t)) (dir (action u t)) y = _ ↔ _
    --> ⊢ move (state u t) (kind (action u t)) (dir (action u t)) y = some b ↔ …
    rw [place, add_assoc, ← map_add, Nat.exists_lt_succ_right, ← ih b (by omega), move, left_eq_add]
    --> ⊢ (if step (dir (action u t)) + y = 0 then some (kind (action u t)) else state u t (step (dir (action u t)) + y)) = some b ↔ state u t (step (dir (action u t)) + y) = some b ∨ line (step (dir (action u t)) + y) = 0 ∧ kind (action u t) = b
    generalize step _ + y = z at *
    --> z : Site;  hl : len z ≤ len y + 1
    --> ⊢ (if z = 0 then some (kind (action u t)) else state u t z) = some b ↔ state u t z = some b ∨ line z = 0 ∧ kind (action u t) = b
    split_ifs with e
    --> e : z = 0
    --> ⊢ some (kind (action u t)) = some b ↔ state u t z = some b ∨ line z = 0 ∧ kind (action u t) = b
    · subst e
      --> hl : len 0 ≤ len y + 1
      --> ⊢ some (kind (action u t)) = some b ↔ state u t 0 = some b ∨ line 0 = 0 ∧ kind (action u t) = b
      simp only [Option.some.injEq, map_zero, true_and, iff_or_self]
      --> ⊢ state u t 0 = some b → kind (action u t) = b
      intro hs
      --> hs : state u t 0 = some b
      rw [action, hs]
      --> ⊢ kind (act (20 * code (some b) + u t)) = b
      exact (by decide : ∀ b, ∀ k < 20, kind (act (20 * code (some b) + k)) = b) b _ (hu t)
    --> e : ¬z = 0  ⊢ state u t z = some b ↔ state u t z = some b ∨ line z = 0 ∧ kind (action u t) = b
    · have : line z ≠ 0 := by
        rw [line, AddMonoidHom.mk'_apply]
        --> ⊢ 12001 * z.1 + 12003 * z.2 ≠ 0
        simp only [len, Prod.ext_iff, Prod.fst_zero, Prod.snd_zero] at h hl e
        --> h : y.1.natAbs + y.2.natAbs + (t + 1) ≤ 12000
        --> hl : z.1.natAbs + z.2.natAbs ≤ y.1.natAbs + y.2.natAbs + 1;  e : ¬(z.1 = 0 ∧ z.2 = 0)
        intro h0
        --> h0 : 12001 * z.1 + 12003 * z.2 = 0  ⊢ False
        obtain ⟨_, _, _ | _ | ⟨_, _ | _⟩⟩ : z.1 - z.2 ≤ 12000 ∧ z.2 - z.1 ≤ 12000 ∧
          (z.1 + z.2 ≤ -1 ∨ 1 ≤ z.1 + z.2 ∨ z.1 + z.2 = 0 ∧ (z.1 < 0 ∨ 0 < z.1)) := by clear h0; omega
        all_goals linarith
      simp [this]

theorem act_div (o : Option Bool) : ∀ k < 20, act (20 * code o + k) / 8 = code o ∧ code o < 3 := by
  revert o; /-> ⊢ ∀ (o : Option Bool), ∀ k < 20, act (20 * code o + k) / 8 = code o ∧ code o < 3 -/ decide

/-! A word holds the highest place so far, the place and the action. -/

def pos (x : ℕ) : ℕ := x / 32 % 536870912

def top (x : ℕ) : ℕ := x / 17179869184

def hit (x p : ℕ) : ℕ := if pos x = p then (if x / 4 % 2 = 0 then 1 else 65536) else 0

def reach (back : ℕ → ℕ) (p t : ℕ) : ℕ :=
  if top (back 1) < p then 1 else if top (back 3) < p then 3 else if top (back 7) < p then 7
  else if top (back 15) < p then 15 else if top (back 40) < p then 40 else t

def scan (back : ℕ → ℕ) (p t : ℕ) : ℕ :=
  if top (back 0) < p then 0 else if pos (back 0) = p then hit (back 0) p
  else ∑ k ∈ range (reach back p t), hit (back k) p

def decode (c : ℕ) : ℕ := if c = 0 then 0 else if c < 65536 then 20 else 40

def next (w : ℕ → ℕ) (t : ℕ) : ℕ := if t = 0 then 268435456 else pos (w (t - 1)) + jump (w (t - 1) % 4) - 12003

def word (w : ℕ → ℕ) (k t : ℕ) : ℕ :=
  (max (next w t) (if t = 0 then 0 else top (w (t - 1))) * 536870912 + next w t) * 32 +
    act (decode (scan (fun k => if t = 0 then 0 else w (t - 2 * k - 2)) (next w t) t) + k)

def Holds (u : ℕ → ℕ) (x t : ℕ) : Prop := x % 32 = action u t ∧ pos x = place u t ∧ ∀ i ≤ t, place u i ≤ top x

theorem decode_scan {u w : ℕ → ℕ} (hu : ∀ t, u t < 20) {t p : ℕ} (h0 : t ≠ 0) (ht : t ≤ 12000) (hp : p = place u t)
    (ih : ∀ i < t, Holds u (w i) i) :
    decode (scan (fun k => w (t - 2 * k - 2)) p t) = 20 * code (state u t 0) := by
  have hb (k) := ih (t - 2 * k - 2) (by omega)
  --> hb : ∀ (k : ℕ), Holds u (w (t - 2 * k - 2)) (t - 2 * k - 2)
  have hs (b) := state_eq_some hu b (t := t) (y := 0) (by simpa [len])
  --> hs : ∀ (b : Bool), state u t 0 = some b ↔ ∃ i < t, place u i = place u t + line 0 ∧ kind (action u i) = b
  simp only [map_zero, add_zero] at hs
  --> hs : ∀ (b : Bool), state u t 0 = some b ↔ ∃ i < t, place u i = place u t ∧ kind (action u i) = b
  have good {L} (hL : top (w (t - 2 * L - 2)) < p ∨ L = t) {i} (hi : i < t) (e : place u i = place u t) :
      ∃ k < L, pos (w (t - 2 * k - 2)) = p := by
    have := (place_bound u i).2
    --> this : place u i % 2 = ↑i % 2
    have := (place_bound u t).2
    --> this : place u t % 2 = ↑t % 2
    have := (hb L).2.2 i
    --> this : i ≤ t - 2 * L - 2 → place u i ≤ ↑(top (w (t - 2 * L - 2)))
    have := (ih i hi).2.1
    --> this : ↑(pos (w i)) = place u i
    refine ⟨(t - i) / 2 - 1, by omega, ?_⟩
    --> ⊢ pos (w (t - 2 * ((t - i) / 2 - 1) - 2)) = p
    rw [show t - 2 * ((t - i) / 2 - 1) - 2 = i by omega]; /-> ⊢ pos (w i) = p -/ omega
  obtain ⟨L, hL, e, found⟩ : ∃ L ≤ 12000,
      scan (fun k => w (t - 2 * k - 2)) p t = ∑ k ∈ range L, hit (w (t - 2 * k - 2)) p ∧
      ∀ {i}, i < t → place u i = place u t → ∃ k < L, pos (w (t - 2 * k - 2)) = p := by
    unfold scan
    --> ⊢ ∃ L ≤ 12000, (if top ((fun k => w (t - 2 * k - 2)) 0) < p then 0 else if pos ((fun k => w (t - 2 * k - 2)) 0) = p then hit ((fun k => w (t - 2 * k - 2)) 0) p else ∑ k ∈ range (reach (fun k => w (t - 2 * k - 2)) p t), hit ((fun k => w (t - 2 * k - 2)) k) p) = … ∧ …
    split_ifs with h1 h2
    --> h1 : top ((fun k => w (t - 2 * k - 2)) 0) < p  ⊢ ∃ L ≤ 12000, 0 = … ∧ …
    · exact ⟨0, by omega, rfl, good (.inl h1)⟩
    --> h1 : ¬top ((fun k => w (t - 2 * k - 2)) 0) < p;  h2 : pos ((fun k => w (t - 2 * k - 2)) 0) = p
    --> ⊢ ∃ L ≤ 12000, … = … ∧ …
    · exact ⟨1, by omega, by simp, fun _ _ => ⟨0, by omega, h2⟩⟩
    --> h1 : ¬top ((fun k => w (t - 2 * k - 2)) 0) < p;  h2 : ¬pos ((fun k => w (t - 2 * k - 2)) 0) = p
    --> ⊢ ∃ L ≤ 12000, … = … ∧ …
    · refine ⟨_, ?_, rfl, good ?_⟩ <;> simp only [reach] <;> split_ifs <;> first | exact .inl ‹_› | omega
  have same (k) (h : pos (w (t - 2 * k - 2)) = p) : state u t 0 = some (kind (w (t - 2 * k - 2))) := by
    refine (hs _).2 ⟨t - 2 * k - 2, by omega, by rw [← (hb k).2.1, h, hp], ?_⟩
    --> ⊢ kind (action u (t - 2 * k - 2)) = kind (w (t - 2 * k - 2))
    simp only [← (hb k).1, kind, decide_eq_decide]; /-> ⊢ w (t - 2 * k - 2) % 32 / 4 % 2 ≠ 0 ↔ w (t - 2 * k - 2) / 4 % 2 ≠ 0 -/ omega
  rcases ho : state u t 0 with _ | b
  --> ho : state u t 0 = none  ⊢ decode (scan (fun k => w (t - 2 * k - 2)) p t) = 20 * code none
  · rw [e, sum_eq_zero fun k _ => by rw [hit, if_neg fun h => by simpa [ho] using same k h]]; /-> ⊢ decode 0 = 20 * code none -/ rfl
  --> b : Bool;  ho : state u t 0 = some b
  --> ⊢ decode (scan (fun k => w (t - 2 * k - 2)) p t) = 20 * code (some b)
  · obtain ⟨i, hi, hpl, -⟩ := (hs b).1 ho
    --> i : ℕ;  hi : i < t;  hpl : place u i = place u t
    obtain ⟨k, hk, hkp⟩ := found hi hpl
    --> k : ℕ;  hk : k < L;  hkp : pos (w (t - 2 * k - 2)) = p
    rw [e, sum_congr rfl (g := fun k => if pos (w (t - 2 * k - 2)) = p then if b then 65536 else 1 else 0),
      ← sum_filter, sum_const, smul_eq_mul]
    --> ⊢ decode (#({a ∈ range L | pos (w (t - 2 * a - 2)) = p}) * if b = true then 65536 else 1) = 20 * code (some b)
    · have h1 : 0 < #{k ∈ range L | pos (w (t - 2 * k - 2)) = p} := card_pos.2 ⟨k, by simp [hk, hkp]⟩
      have h2 : #{k ∈ range L | pos (w (t - 2 * k - 2)) = p} ≤ L := (card_filter_le _ _).trans (by simp)
      cases b <;> simp only [decode, code, reduceCtorEq, ↓reduceIte] <;> split_ifs <;> omega
    --> ⊢ ∀ x ∈ range L, hit (w (t - 2 * x - 2)) p = if pos (w (t - 2 * x - 2)) = p then if b = true then 65536 else 1 else 0
    · refine fun k _ => if_ctx_congr .rfl (fun h => ?_) fun _ => rfl
      --> hk : k✝ < L;  hkp : pos (w (t - 2 * k✝ - 2)) = p;  x✝ : k ∈ range L;  h : pos (w (t - 2 * k - 2)) = p
      --> ⊢ (if w (t - 2 * k - 2) / 4 % 2 = 0 then 1 else 65536) = if b = true then 65536 else 1
      simp only [Option.some.inj (ho.symm.trans (same k h)), kind, decide_eq_true_eq, ite_not]

theorem holds {u w : ℕ → ℕ} (hu : ∀ t, u t < 20) (hw : ∀ t, w t = word w (u t) t) (t : ℕ) (ht : t ≤ 12000) :
    Holds u (w t) t := by
  induction t using Nat.strong_induction_on with | _ t ih
  --> ih : ∀ m < t, m ≤ 12000 → Holds u (w m) m
  replace ih (i) (hi : i < t) := ih i hi (by omega)
  --> ih : ∀ i < t, Holds u (w i) i
  obtain ⟨hp, m, hm, e⟩ : next w t = place u t ∧ ∃ m : ℕ, (∀ i < t, place u i ≤ m) ∧
      w t = (max (next w t) m * 536870912 + next w t) * 32 + action u t := by
    rcases t with _ | t
    --> ht : 0 ≤ 12000;  ih : ∀ i < 0, Holds u (w i) i
    --> ⊢ ↑(next w 0) = place u 0 ∧ ∃ m, (∀ i < 0, place u i ≤ ↑m) ∧ w 0 = (max (next w 0) m * 536870912 + next w 0) * 32 + action u 0
    · exact ⟨rfl, 0, by simp, by simp [hw 0, word, scan, next, top, decode, action, state, blank, code]⟩
    --> ht : t + 1 ≤ 12000;  ih : ∀ i < t + 1, Holds u (w i) i
    --> ⊢ ↑(next w (t + 1)) = place u (t + 1) ∧ ∃ m, (∀ i < t + 1, place u i ≤ ↑m) ∧ w (t + 1) = (max (next w (t + 1)) m * 536870912 + next w (t + 1)) * 32 + action u (t + 1)
    · obtain ⟨h1, h2, h3⟩ := ih t t.lt_succ_self
      --> h1 : w t % 32 = action u t;  h2 : ↑(pos (w t)) = place u t;  h3 : ∀ i ≤ t, place u i ≤ ↑(top (w t))
      have hp : next w (t + 1) = place u (t + 1) := by
        have := (place_bound u t).1
        --> this : (place u t - 268435456).natAbs ≤ 12003 * t
        rw [next, if_neg t.succ_ne_zero, place_succ, ← h1, Nat.add_sub_cancel, show w t % 32 % 4 = w t % 4 by omega]
        --> ⊢ ↑(pos (w t) + jump (w t % 4) - 12003) = place u t + (↑(jump (w t % 4)) - 12003)
        omega
      refine ⟨hp, _, fun i hi => h3 i (by omega), ?_⟩
      --> ⊢ w (t + 1) = (max (next w (t + 1)) (top (w t)) * 536870912 + next w (t + 1)) * 32 + action u (t + 1)
      rw [hw, action, ← decode_scan hu t.succ_ne_zero ht hp ih]
      --> ⊢ word w (u (t + 1)) (t + 1) = … + act (decode (scan (fun k => w (t.succ - 2 * k - 2)) (next w (t + 1)) t.succ) + u (t + 1))
      simp only [word, Nat.succ_ne_zero, ↓reduceIte, Nat.add_sub_cancel]
  have hb := (place_bound u t).1
  --> hb : (place u t - 268435456).natAbs ≤ 12003 * t
  have ha : action u t < 32 := by have := act_div (state u t 0) _ (hu t); unfold action; /-> this : act (20 * code (state u t 0) + u t) / 8 = code (state u t 0) ∧ code (state u t 0) < 3  ⊢ act (20 * code (state u t 0) + u t) < 32 -/ omega
  have hn : next w t < 536870912 := by omega
  have h1 := le_max_left (next w t) m
  --> h1 : next w t ≤ max (next w t) m
  have h2 := le_max_right (next w t) m
  --> h2 : m ≤ max (next w t) m
  generalize max (next w t) m = M at *
  --> M : ℕ;  e : w t = (M * 536870912 + next w t) * 32 + action u t;  h1 : next w t ≤ M;  h2 : m ≤ M
  refine ⟨by omega, by unfold pos; omega, fun i hi => ?_⟩
  --> i : ℕ;  hi : i ≤ t  ⊢ place u i ≤ ↑(top (w t))
  rw [show top (w t) = M by unfold top; /-> ⊢ w t / 17179869184 = M -/ omega]
  --> ⊢ place u i ≤ ↑M
  rcases hi.eq_or_lt with rfl | hi
  --> ht : i ≤ 12000;  ih : ∀ i_1 < i, Holds u (w i_1) i_1;  hp : ↑(next w i) = place u i
  --> hm : ∀ i_1 < i, place u i_1 ≤ ↑m;  hb : (place u i - 268435456).natAbs ≤ 12003 * i
  --> ha : action u i < 32;  hn : next w i < 536870912
  --> e : w i = (M * 536870912 + next w i) * 32 + action u i;  h1 : next w i ≤ M;  hi : i ≤ i
  · omega
  --> hi : i < t
  · have := hm i hi; /-> this : place u i ≤ ↑m -/ omega

/-! The gambler's state is `4096 * capital + context`. While the capital lasts, the table `J` adds to the gain a control
variate, of which we need only know that its conditional mean isn't positive. -/

def play (gain J : ℕ → ℕ) (y a : ℕ) : ℕ :=
  if y / 4096 < 400000000 then y + 4096 * gain (a / 8) else (y / 4096 - 400000000) * 4096 + J (y % 4096 * 32 + a)

def gambler (gain J u : ℕ → ℕ) : ℕ → ℕ
  | 0 => 40960000000000
  | t + 1 => play gain J (gambler gain J u t) (action u (4500 + t))

def Fair (gain J : ℕ → ℕ) : Prop :=
  ∀ c < 4096, ∀ o < 3, ∑ k ∈ range 20, J (c * 32 + act (20 * o + k)) / 4096 ≤ 20 * (400000000 + gain o)

def Pays (gain : ℕ → ℕ) (σ : ℝ) : Prop :=
  (gain 0 : ℝ) = 40000000 ∧ gain 1 = 40000000 * (1 - σ) ∧ gain 2 = 40000000 * (1 + σ)

variable {gain J : ℕ → ℕ} {σ : ℝ}

theorem past_gambler (t : ℕ) : Past (4500 + t) (gambler gain J · t) := by
  induction t with
  --> ⊢ Past (4500 + 0) fun x => gambler gain J x 0
  | zero => exact fun _ _ _ => rfl
  | succ t ih =>
    --> ih : Past (4500 + t) fun x => gambler gain J x t
    --> ⊢ Past (4500 + (t + 1)) fun x => gambler gain J x (t + 1)
    intro u u' e
    --> u u' : ℕ → ℕ;  e : ∀ i < 4500 + (t + 1), u i = u' i
    --> ⊢ (fun x => gambler gain J x (t + 1)) u = (fun x => gambler gain J x (t + 1)) u'
    simp only [gambler, action, ih.mono (by omega) u u' e, (past_state (4500 + t)).mono (by omega) u u' e,
      e (4500 + t) (by omega)]

theorem sum_play (hJ : Fair gain J) (hg : Pays gain σ) (y : ℕ) (s : Known) :
    (∑ k ∈ range 20, (play gain J y (act (20 * code (s 0) + k)) / 4096 : ℕ) : ℝ) / (20 : ℕ) ≤
      (y / 4096 : ℕ) + 10 ^ 8 * (σ * localDrift s + (0.4 - 0.2 * σ)) := by
  have e : gain (code (s 0)) = 10 ^ 8 * (σ * localDrift s + (0.4 - 0.2 * σ)) := by
    unfold localDrift
    --> ⊢ ↑(gain (code (s 0))) = 10 ^ 8 * (σ * ∑ b, wt (s 0) b * drift b + (0.4 - 0.2 * σ))
    rcases s 0 with _ | _ | _ <;> simp [code, hg.1, hg.2, wt, drift] <;> ring
  rw [← e, div_le_iff₀' (by norm_num)]
  --> ⊢ ∑ k ∈ range 20, … ≤ ↑20 * (↑(y / 4096) + ↑(gain (code (s 0))))
  rw [← Nat.cast_sum, ← Nat.cast_add, ← Nat.cast_mul, Nat.cast_le]
  --> ⊢ ∑ x ∈ range 20, play gain J y (act (20 * code (s 0) + x)) / 4096 ≤ 20 * (y / 4096 + gain (code (s 0)))
  unfold play
  --> ⊢ ∑ x ∈ range 20, (if y / 4096 < 400000000 then y + 4096 * gain (act (20 * code (s 0) + x) / 8) else (y / 4096 - 400000000) * 4096 + J (y % 4096 * 32 + act (20 * code (s 0) + x))) / 4096 ≤ 20 * (y / 4096 + gain (code (s 0)))
  split_ifs
  --> h✝ : y / 4096 < 400000000
  --> ⊢ ∑ x ∈ range 20, (y + 4096 * gain (act (20 * code (s 0) + x) / 8)) / 4096 ≤ 20 * (y / 4096 + gain (code (s 0)))
  · refine (sum_const_nat fun k hk => ?_).le.trans_eq (by rw [card_range])
    --> k : ℕ;  hk : k ∈ range 20
    --> ⊢ (y + 4096 * gain (act (20 * code (s 0) + k) / 8)) / 4096 = y / 4096 + gain (code (s 0))
    rw [(act_div _ k (mem_range.1 hk)).1]; /-> ⊢ (y + 4096 * gain (code (s 0))) / 4096 = y / 4096 + gain (code (s 0)) -/ omega
  --> h✝ : ¬y / 4096 < 400000000
  --> ⊢ ∑ x ∈ range 20, ((y / 4096 - 400000000) * 4096 + …) / 4096 ≤ 20 * (y / 4096 + gain (code (s 0)))
  · have := hJ (y % 4096) (by omega) _ (act_div (s 0) 0 (by omega)).2
    --> this : ∑ k ∈ range 20, J (y % 4096 * 32 + act (20 * code (s 0) + k)) / 4096 ≤ 20 * (400000000 + gain (code (s 0)))
    simp only [show ∀ a b : ℕ, (a * 4096 + b) / 4096 = a + b / 4096 by omega, sum_add_distrib, sum_const, card_range,
      smul_eq_mul]
    --> ⊢ 20 * (y / 4096 - 400000000) + ∑ x ∈ range 20, … / 4096 ≤ 20 * (y / 4096 + gain (code (s 0)))
    omega

theorem past_capital (t : ℕ) : Past (4500 + t) fun u => ((gambler gain J u t / 4096 : ℕ) : ℝ) :=
  fun u u' e => by simp only [past_gambler t u u' e]

theorem integral_gambler (hJ : Fair gain J) (hg : Pays gain σ) (t : ℕ) :
    ∫ d, ((gambler gain J (digits 20 d) t / 4096 : ℕ) : ℝ) ∂law ≤
      10 ^ 8 * (100 + ∑ i ∈ range t, σ * meanDrift (4500 + i) + t * (0.4 - 0.2 * σ)) := by
  induction t with
  --> ⊢ ∫ (d : Draw), ↑(gambler gain J (digits 20 d) 0 / 4096) ∂law ≤ 10 ^ 8 * (100 + ∑ i ∈ range 0, σ * meanDrift (4500 + i) + ↑0 * (0.4 - 0.2 * σ))
  | zero => norm_num [gambler]
  | succ t ih =>
    --> ih : ∫ (d : Draw), ↑(gambler gain J (digits 20 d) t / 4096) ∂law ≤ 10 ^ 8 * (100 + ∑ i ∈ range t, σ * meanDrift (4500 + i) + ↑t * (0.4 - 0.2 * σ))
    --> ⊢ ∫ (d : Draw), ↑(gambler gain J (digits 20 d) (t + 1) / 4096) ∂law ≤ 10 ^ 8 * (100 + ∑ i ∈ range (t + 1), σ * meanDrift (4500 + i) + ↑(t + 1) * (0.4 - 0.2 * σ))
    have hM : 0 < 20 := by omega
    have hF : Past (4500 + t) fun u k =>
        ((play gain J (gambler gain J u t) (act (20 * code (state u (4500 + t) 0) + k)) / 4096 : ℕ) : ℝ) :=
      fun u u' e => by simp only [past_gambler t u u' e, past_state _ u u' e]
    have i1 := (past_capital (gain := gain) (J := J) t).integrable hM
    --> i1 : Integrable (fun d => ↑(gambler gain J (digits 20 d) t / 4096)) law
    have i2 := Past.integrable (fun u u' e => congrArg localDrift (past_state (4500 + t) u u' e)) hM
    --> i2 : Integrable (fun d => localDrift ((fun x => state x (4500 + t)) (digits 20 d))) law
    have i3 := ((i2.const_mul σ).fun_add (integrable_const (0.4 - 0.2 * σ))).const_mul (10 ^ 8)
    --> i3 : Integrable (fun x => 10 ^ 8 * (σ * localDrift ((fun x => state x (4500 + t)) (digits 20 x)) + (0.4 - 0.2 * σ))) law
    have i4 := Past.integrable (fun u u' e => congrArg (fun f => (∑ k ∈ range 20, f k) / ((20 : ℕ) : ℝ)) (hF u u' e)) hM
    --> i4 : Integrable (fun d => (∑ k ∈ range 20, (fun u k => ↑(play gain J (gambler gain J u t) (act (20 * code (state u (4500 + t) 0) + k)) / 4096)) (digits 20 d) k) / ↑20) law
    refine (hF.integral hM).trans_le <| (integral_mono i4 (i1.fun_add i3) fun d => sum_play hJ hg _ _).trans ?_
    --> ⊢ ∫ (x : Draw), ↑(gambler gain J (digits 20 x) t / 4096) + 10 ^ 8 * (σ * localDrift ((fun x => state x (4500 + t)) (digits 20 x)) + (0.4 - 0.2 * σ)) ∂law ≤ …
    rw [integral_add i1 i3, integral_const_mul, integral_add (i2.const_mul σ) (integrable_const _), integral_const_mul,
      integral_state, integral_const, probReal_univ, one_smul, sum_range_succ, meanDrift, Nat.cast_succ]
    --> ⊢ ∫ (a : Draw), ↑(gambler gain J (digits 20 a) t / 4096) ∂law + 10 ^ 8 * (σ * T^[4500 + t] localDrift blank + (0.4 - 0.2 * σ)) ≤ 10 ^ 8 * (100 + (∑ x ∈ range t, σ * meanDrift (4500 + x) + σ * T^[4500 + t] localDrift blank) + (↑t + 1) * (0.4 - 0.2 * σ))
    linarith

theorem bound {w z : Draw → ℕ → ℕ} {b : ℝ} {N : ℕ} (hJ : Fair gain J) (hg : Pays gain σ) (hσ : |σ| ≤ 1)
    (hb : 0 < 100.005 + 7500 * (0.4 + σ * (b - 0.2))) (hw : ∀ d t, w d t = word (w d) (randint d t 20) t)
    (hz : ∀ d t, z d t = if t = 0 then 40960000000000 else play gain J (z d (t - 1)) (w d (4499 + t) % 32))
    (h : 1 / 10 ^ 9 < law.real {d | 1000000000 ≤ ∏ i ∈ range N,
      (z (part d i) 7500 / 4096 : ℕ) / (100000000 * (100.005 + 7500 * (0.4 + σ * (b - 0.2))))}) :
    σ * b ≤ σ * value := by
  have e (d t) (ht : t ≤ 7500) : z d t = gambler gain J (digits 20 d) t := by
    induction t with
    --> ht : 0 ≤ 7500  ⊢ z d 0 = gambler gain J (digits 20 d) 0
    | zero => exact hz d 0
    | succ t ih =>
      --> ih : t ≤ 7500 → z d t = gambler gain J (digits 20 d) t;  ht : t + 1 ≤ 7500
      --> ⊢ z d (t + 1) = gambler gain J (digits 20 d) (t + 1)
      rw [hz, if_neg t.succ_ne_zero, Nat.add_sub_cancel, ih (by omega), show 4499 + (t + 1) = 4500 + t by omega,
        (holds (u := digits 20 d) (fun t => randint_lt d t (by omega)) (hw d) _ (by omega)).1, gambler]
  simp only [e _ _ le_rfl] at h
  --> h : 1 / 10 ^ 9 < law.real {d | 1000000000 ≤ ∏ x ∈ range N, ↑(gambler gain J (digits 20 (part d x)) 7500 / 4096) / …}
  contrapose! h
  --> h : σ * value < σ * b
  --> ⊢ law.real {d | 1000000000 ≤ ∏ x ∈ range N, ↑(gambler gain J (digits 20 (part d x)) 7500 / 4096) / (100000000 * (100.005 + 7500 * (0.4 + σ * (b - 0.2))))} ≤ 1 / 10 ^ 9
  have hp := past_capital (gain := gain) (J := J) 7500
  --> hp : Past (4500 + 7500) fun u => ↑(gambler gain J u 7500 / 4096)
  refine (betting ((hp.measurable 20).div_const _) ((hp.integrable (by omega)).div_const _) (fun d => by positivity) ?_ N
    (by norm_num)).trans (by norm_num)
  --> ⊢ ∫ (d : Draw), ↑(gambler gain J (digits 20 d) 7500 / 4096) / … ∂law ≤ 1
  rw [integral_div, div_le_one (by positivity)]
  --> ⊢ ∫ (a : Draw), ↑(gambler gain J (digits 20 a) 7500 / 4096) ∂law ≤ 100000000 * …
  have h1 := (abs_le.1 (abs_sum_meanDrift_sub (w := fun _ => σ) (fun _ => hσ) 4500 7500)).2
  --> h1 : ∑ t ∈ range 7500, σ * meanDrift (4500 + t) - (∑ t ∈ range 7500, σ) * value ≤ 3500 * 0.997 ^ 4500
  have h2 : (0.997 : ℝ) ^ 4500 ≤ 0.0000014 := by
    rw [show 4500 = 100 * 45 from rfl, pow_mul]
    --> ⊢ (0.997 ^ 100) ^ 45 ≤ 14e-7
    exact (pow_le_pow_left₀ (b := 0.741) (by positivity) (by norm_num) 45).trans (by norm_num)
  rw [sum_const, card_range, nsmul_eq_mul, Nat.cast_ofNat] at h1
  --> h1 : ∑ t ∈ range 7500, σ * meanDrift (4500 + t) - 7500 * σ * value ≤ 3500 * 0.997 ^ 4500
  have h3 := integral_gambler hJ hg 7500
  --> h3 : ∫ (d : Draw), ↑(gambler gain J (digits 20 d) 7500 / 4096) ∂law ≤ 10 ^ 8 * (100 + ∑ i ∈ range 7500, σ * meanDrift (4500 + i) + ↑7500 * (0.4 - 0.2 * σ))
  rw [Nat.cast_ofNat] at h3
  --> h3 : … ≤ 10 ^ 8 * (… + 7500 * (0.4 - 0.2 * σ))
  generalize (0.997 : ℝ) ^ 4500 = x at *
  --> x : ℝ;  h1 : ∑ t ∈ range 7500, σ * meanDrift (4500 + t) - 7500 * σ * value ≤ 3500 * x;  h2 : x ≤ 14e-7
  linarith

end
end Base.Sim
end

section -- Base.Lower
open Base.Sim in
theorem Base.Sim.signed (h : Facts) : Numerics.sign * 0.1918491 ≤ Numerics.sign * value := by
  obtain ⟨hJ, hg, h, -⟩ := h
  --> hJ : ∀ c < 4096, ∀ o < 3, ∑ k ∈ Finset.range 20, Numerics.J (c * 32 + Numerics.act (20 * o + k)) / 4096 ≤ 20 * (400000000 + Numerics.gain o)
  --> hg : ↑(Numerics.gain 0) = 40000000 ∧ ↑(Numerics.gain 1) = 40000000 * (1 - Numerics.sign) ∧ ↑(Numerics.gain 2) = 40000000 * (1 + Numerics.sign)
  --> h : 1 / 10 ^ 9 < Chance.law.real {d | Passes d}
  simp only [Passes, Numerics.trial, and_true] at h
  --> h : 1 / 10 ^ 9 < Chance.law.real {d | 1000000000 ≤ ∏ i ∈ Finset.range 1500000, ↑(Numerics.trial.z (Chance.part d i) 7500 / 4096) / (100000000 * (100.005 + 7500 * (0.4 + Numerics.sign * (0.1918491 - 0.2))))}
  refine bound (w := Numerics.trial.w) (z := fun d => Numerics.trial.z d) hJ hg (by simp [Numerics.sign])
    (by norm_num [Numerics.sign]) (fun d t => ?_) (fun d t => ?_) h
  --> d : Chance.Draw;  t : ℕ  ⊢ Numerics.trial.w d t = word (Numerics.trial.w d) (Chance.randint d t 20) t
  · rw [Numerics.trial.w, show Numerics.pos = pos from rfl, show Numerics.top = top from rfl,
      show Numerics.jump = jump from rfl, show Numerics.hit = hit from rfl, show Numerics.decode = decode from rfl,
      show Numerics.act = act from rfl]
    unfold word scan reach next; with_reducible rfl
  --> d : Chance.Draw;  t : ℕ
  --> ⊢ Numerics.trial.z d t = if t = 0 then 40960000000000 else play Numerics.gain Numerics.J (Numerics.trial.z d (t - 1)) (Numerics.trial.w d (4499 + t) % 32)
  · rw [Numerics.trial.z, Numerics.play, play]
end

section -- Base.Upper
open Base.Sim in
theorem Base.Sim.signed (h : Facts) : Numerics.sign * 0.1918734 ≤ Numerics.sign * value := …  -- left out, as it's much like another proof
end

section -- Born.Scan
/-! Scans pass an offset along a row of items, and report the item that holds it. -/

namespace Born
open Numerics Finset
noncomputable section

scoped notation "FOUND" => (9223372036854775808 : ℕ)

@[scoped congr high] theorem sum_range_congr {M} [AddCommMonoid M] {m n : ℕ} {f g : ℕ → M} (e : m = n) (h : ∀ j < n, f j = g j) :
    (range m).sum f = (range n).sum g := sum_congr (e ▸ rfl) fun j l => h j (mem_range.1 l)

/-- `G` has the sum `v` below `m`, unless `m` is too long for the line. -/
def Sums (G : ℕ → ℝ) (v : ℝ) (m : ℕ) : Prop := m < FOUND → ∑ s ∈ range m, G s = v

def Totals (G : ℕ → ℝ) (v : ℝ) (m : ℕ) : Prop := ∀ n, m ≤ n → Sums G v n

/-- The items of `f` have the total length `m`, and the reports have the total value `v`. -/
structure Scan (val : ℕ → ℝ) (f : ℕ → ℕ) (v : ℝ) (m : ℕ) : Prop where
  moves : ∀ s < FOUND, s < m ∧ FOUND ≤ f s ∨ m ≤ s ∧ f s = s - m
  sums : Sums (fun s => val (f s - FOUND)) v m

def Scans (val : ℕ → ℝ) (f : ℕ → ℕ) (v : ℝ) : Prop := ∃ m, Scan val f v m

variable {val G H K : ℕ → ℝ} {f g h : ℕ → ℕ} {v w : ℝ} {m n k s x : ℕ}

namespace Totals

theorem mono (h : Totals G v m) (l : n < FOUND → m ≤ n) : Totals G v n := fun k _ b => h k (by omega) b

theorem div (h : Totals G v m) (p : 0 < k) : Totals (fun s => G (s / k)) (k * v) (k * m) := fun n l b => by
  --> ⊢ ∑ s ∈ range n, (fun s => G (s / k)) s = ↑k * v
  have e (m) : ∑ s ∈ range (k * m), G (s / k) = k * ∑ s ∈ range m, G s := by
    induction m <;> simp +contextual [mul_add, sum_range_add, Nat.mul_add_div, Nat.div_eq_of_lt, *]
  rw [← h m le_rfl ((Nat.le_mul_of_pos_left _ p).trans l |>.trans_lt b), ← e, sum_subset (range_mono l) fun s a c => ?_]
  --> s : ℕ;  a : s ∈ range n;  c : s ∉ range (k * m)  ⊢ G (s / k) = 0
  have : m ≤ s / k := by simpa [Nat.le_div_iff_mul_le p, mul_comm] using c
  have d : s / k + 1 < FOUND := by have := Nat.div_le_self s k; rw [mem_range] at a; /-> a : s < n;  this : s / k ≤ s -/ omega
  simpa [sum_range_succ, h _ this (by omega)] using h (s / k + 1) (by omega) d

end Totals

namespace Scan

theorem id (e : ∀ s, f s = s) : Scan val f 0 0 := ⟨by simp [e], fun _ => rfl⟩

theorem take (k x : ℕ) (h : Sums (fun s => val (k * s + x)) v m) : Scan val (take k · x m) v m := by
  refine ⟨fun s _ => ?_, fun l => .trans (sum_range_congr rfl fun s _ => congrArg val ?_) (h l)⟩ <;> beta_reduce <;> rw [take.eq_def] <;> split_ifs <;> omega

variable (a : Scan val f v m)
include a

theorem append (b : Sums H w n) (e : ∀ s < FOUND, K s = if f s ≥ FOUND then val (f s - FOUND) else H (f s)) : Sums K (v + w) (m + n) := fun l => by
  --> ⊢ ∑ s ∈ range (m + n), K s = v + w
  rw [sum_range_add, ← a.sums (by omega), ← b (by omega)]
  --> ⊢ ∑ x ∈ range m, K x + ∑ x ∈ range n, K (m + x) = ∑ s ∈ range m, (fun s => val (f s - 9223372036854775808)) s + ∑ s ∈ range n, H s
  refine congrArg₂ _ ?_ ?_ <;> refine sum_range_congr rfl fun s _ => ?_ <;> rw [e _ (by omega)]
  --> s : ℕ;  x✝ : s < m
  --> ⊢ (if f s ≥ 9223372036854775808 then val (f s - 9223372036854775808) else H (f s)) = …
  · exact if_pos (by have := a.moves s; /-> this : s < 9223372036854775808 → s < m ∧ 9223372036854775808 ≤ f s ∨ m ≤ s ∧ f s = s - m  ⊢ f s ≥ 9223372036854775808 -/ omega)
  --> s : ℕ;  x✝ : s < n
  --> ⊢ (if f (m + s) ≥ 9223372036854775808 then val (f (m + s) - 9223372036854775808) else H (f (m + s))) = H s
  · have := a.moves (m + s); /-> this : m + s < 9223372036854775808 → m + s < m ∧ 9223372036854775808 ≤ f (m + s) ∨ m ≤ m + s ∧ f (m + s) = m + s - m -/ exact (if_neg (by omega)).trans (congrArg _ (by omega))

theorem bind (b : Scan G g w n) (F : ℕ → ℕ) (l : ∀ s ≥ FOUND, FOUND ≤ F s ∧ G (F s - FOUND) = val (s - FOUND)) (e : ∀ s < FOUND, h s = if f s ≥ FOUND then F (f s) else g (f s)) :
    Scan G h (v + w) (m + n) where
  moves s k := by have := a.moves s k; have := b.moves (f s); have := (l (f s) · |>.1); rw [e s k]; /-> this✝¹ : s < m ∧ 9223372036854775808 ≤ f s ∨ m ≤ s ∧ f s = s - m;  this✝ : f s < 9223372036854775808 → f s < n ∧ 9223372036854775808 ≤ g (f s) ∨ n ≤ f s ∧ g (f s) = f s - n;  this : f s ≥ 9223372036854775808 → 9223372036854775808 ≤ F (f s)  ⊢ (s < m + n ∧ 9223372036854775808 ≤ if f s ≥ 9223372036854775808 then F (f s) else g (f s)) ∨ m + n ≤ s ∧ (if f s ≥ 9223372036854775808 then F (f s) else g (f s)) = s - (m + n) -/ split <;> omega
  sums := a.append b.sums fun s k => by rw [e s k, apply_ite fun s => G (s - FOUND)]; /-> ⊢ (if f s ≥ 9223372036854775808 then G (F (f s) - 9223372036854775808) else G (g (f s) - 9223372036854775808)) = if f s ≥ 9223372036854775808 then val (f s - 9223372036854775808) else G (g (f s) - 9223372036854775808) -/ exact ite_congr rfl (l _ · |>.2) fun _ => rfl

theorem comp (b : Scan val g w n) (z : ∀ s ≥ FOUND, g s = s) (e : ∀ s < FOUND, h s = g (f s)) : Scan val h (v + w) (m + n) :=
  a.bind b (·) (fun _ l => ⟨l, rfl⟩) fun s l => (e s l).trans (right_eq_ite_iff.2 (z _))

theorem skip (e : ∀ s, g s = if m ≤ s ∧ s < FOUND then s - m else f s) : Scans val g v :=
  ⟨m, by rwa [funext fun s => (e s).trans (ite_eq_right_iff.2 (by have := a.moves s; /-> s : ℕ;  this : s < 9223372036854775808 → s < m ∧ 9223372036854775808 ≤ f s ∨ m ≤ s ∧ f s = s - m  ⊢ m ≤ s ∧ s < 9223372036854775808 → s - m = f s -/ omega))]⟩

theorem totals (t : Totals H w n) (e : ∀ s < FOUND, K s = if f s ≥ FOUND then val (f s - FOUND) else H (f s)) : Totals K (v + w) (m + n) := fun k l => by
  --> ⊢ Sums K (v + w) k
  obtain ⟨k, rfl⟩ := Nat.exists_eq_add_of_le (le_of_add_le_left l)
  --> l : m + n ≤ m + k  ⊢ Sums K (v + w) (m + k)
  exact a.append (t k (by omega)) e

theorem reports (z : val 0 = 0) : Totals (fun s => val (f s - FOUND)) v m := by
  rw [← add_zero v]
  --> ⊢ Totals (fun s => val (f s - 9223372036854775808)) (v + 0) m
  exact a.totals (H := fun _ => 0) (n := 0) (fun _ _ _ => sum_const_zero) fun s _ => left_eq_ite_iff.2 fun _ => (congrArg val (by omega)).trans z

theorem le_traversed : traversed (f 4611686018427387904) < FOUND → m ≤ traversed (f 4611686018427387904) := by
  have := a.moves 4611686018427387904
  --> this : 4611686018427387904 < 9223372036854775808 → 4611686018427387904 < m ∧ 9223372036854775808 ≤ f 4611686018427387904 ∨ m ≤ 4611686018427387904 ∧ f 4611686018427387904 = 4611686018427387904 - m
  rw [traversed.eq_def]; /-> ⊢ (if f 4611686018427387904 < 9223372036854775808 then 4611686018427387904 - f 4611686018427387904 else f 4611686018427387904) < 9223372036854775808 → m ≤ if f 4611686018427387904 < 9223372036854775808 then 4611686018427387904 - f 4611686018427387904 else f 4611686018427387904 -/ split <;> omega

end Scan

theorem Scans.reports (h : Scans val f v) (z : val 0 = 0) : Totals (fun s => val (f s - FOUND)) v (traversed (f 4611686018427387904)) :=
  h.elim fun _ a => (a.reports z).mono a.le_traversed

section
variable {v : ℕ → ℝ} {m : ℕ → ℕ} {F f : ℕ → ℕ → ℕ}

theorem scan_loop (e : ∀ k ≤ n, ∀ s, F k s = if k = 0 ∨ s ≥ FOUND then s else F (k - 1) (f k s)) (h : ∀ k < n, Scan val (f (k + 1)) (v k) (m k)) :
    Scan val (F n) (∑ k ∈ range n, v k) (∑ k ∈ range n, m k) := by
  induction n with
  --> e : ∀ k ≤ 0, ∀ (s : ℕ), F k s = if k = 0 ∨ s ≥ 9223372036854775808 then s else F (k - 1) (f k s)
  --> h : ∀ k < 0, Scan val (f (k + 1)) (v k) (m k)
  --> ⊢ Scan val (F 0) (∑ k ∈ range 0, v k) (∑ k ∈ range 0, m k)
  | zero => exact .id fun s => by rw [e 0 le_rfl, if_pos (.inl rfl)]
  | succ n ih =>
    --> ih : (∀ k ≤ n, ∀ (s : ℕ), F k s = if k = 0 ∨ s ≥ 9223372036854775808 then s else F (k - 1) (f k s)) → (∀ k < n, Scan val (f (k + 1)) (v k) (m k)) → Scan val (F n) (∑ k ∈ range n, v k) (∑ k ∈ range n, m k)
    --> e : ∀ k ≤ n + 1, ∀ (s : ℕ), F k s = if k = 0 ∨ s ≥ 9223372036854775808 then s else F (k - 1) (f k s)
    --> h : ∀ k < n + 1, Scan val (f (k + 1)) (v k) (m k)
    --> ⊢ Scan val (F (n + 1)) (∑ k ∈ range (n + 1), v k) (∑ k ∈ range (n + 1), m k)
    rw [sum_range_succ_comm, sum_range_succ_comm]
    --> ⊢ Scan val (F (n + 1)) (v n + ∑ x ∈ range n, v x) (m n + ∑ x ∈ range n, m x)
    exact (h n (by omega)).comp (ih (fun k _ => e k (by omega)) fun k _ => h k (by omega)) (fun s l => by rw [e n (by omega), if_pos (.inr l)])
      fun s l => by rw [e _ le_rfl, if_neg (by omega), Nat.add_sub_cancel]

theorem scan_takes (h : ∀ c < n, Sums (fun s => val (k * s + g c)) (v c) (m c)) :
    Scan val (fun s => (List.range n).foldl (fun s c => take k s (g c) (m c)) s) (∑ c ∈ range n, v c) (∑ c ∈ range n, m c) := by
  induction n with
  --> h : ∀ c < 0, Sums (fun s => val (k * s + g c)) (v c) (m c)
  --> ⊢ Scan val (fun s => List.foldl (fun s c => take k s (g c) (m c)) s (List.range 0)) (∑ c ∈ range 0, v c) (∑ c ∈ range 0, m c)
  | zero => exact .id fun _ => rfl
  | succ n ih =>
    --> ih : (∀ c < n, Sums (fun s => val (k * s + g c)) (v c) (m c)) → Scan val (fun s => List.foldl (fun s c => take k s (g c) (m c)) s (List.range n)) (∑ c ∈ range n, v c) (∑ c ∈ range n, m c)
    --> h : ∀ c < n + 1, Sums (fun s => val (k * s + g c)) (v c) (m c)
    --> ⊢ Scan val (fun s => List.foldl (fun s c => take k s (g c) (m c)) s (List.range (n + 1))) (∑ c ∈ range (n + 1), v c) (∑ c ∈ range (n + 1), m c)
    rw [sum_range_succ, sum_range_succ]
    --> ⊢ Scan val … (∑ x ∈ range n, v x + v n) (∑ x ∈ range n, m x + m n)
    exact (ih fun c _ => h c (by omega)).comp (.take k _ (h n (by omega))) (fun s l => by rw [take.eq_def, if_pos l]) fun _ _ => by simp [List.range_succ]

def byte (v t : ℕ) : ℕ := v / 256 ^ t % 256

theorem scan_pick (h : ∀ t < 8, Sums (fun s => val (8 * s + t)) (v t) (LENGTH (byte x t))) : Scan val (pick x) (∑ t ∈ range 8, v t) (∑ t ∈ range 8, LENGTH (byte x t)) := by
  rw [show pick x = _ from funext fun s => ?_]
  --> ⊢ Scan val ?m.44 (∑ t ∈ range 8, v t) (∑ t ∈ range 8, LENGTH (byte x t))
  exact scan_takes h
  --> s : ℕ  ⊢ pick x s = List.foldl (fun s c => take 8 s c (LENGTH (byte x c))) s (List.range 8)
  simp -implicitDefEqProofs only [pick.eq_def, byte, List.range_succ, List.range_zero, List.foldl_append, List.foldl_cons, List.foldl_nil, Nat.reducePow, Nat.div_one]

theorem mod_found (h : FOUND ≤ s) : (s - FOUND) % 8 = s % 8 := by omega

theorem Scans.pick (b : Scans val g w) (F : ℕ → ℕ → ℕ) (l : ∀ t s, FOUND ≤ F t s) (e : ∀ s, h s = if pick x s ≥ FOUND then F (pick x s % 8) ((pick x s - FOUND) / 8) else g (pick x s))
    (a : ∀ t < 8, Sums (fun s => val (F t s - FOUND)) (v t) (LENGTH (byte x t))) : Scans val h (∑ t ∈ range 8, v t + w) := b.elim fun _ b =>
  ⟨_, (scan_pick (val := fun c => val (F (c % 8) (c / 8) - FOUND)) fun t k => by
    --> ⊢ Sums (fun s => val (F ((8 * s + t) % 8) ((8 * s + t) / 8) - 9223372036854775808)) (v t) (LENGTH (byte x t))
    simpa -implicitDefEqProofs only [fun s => show (8 * s + t) % 8 = t ∧ (8 * s + t) / 8 = s by omega] using a t k).bind b (fun c => F (c % 8) ((c - FOUND) / 8))
      (fun c k => ⟨l .., by rw [mod_found k]⟩) fun s _ => e s⟩

end

theorem max_sub : max s k - k = s - k := by omega

theorem encode_lt (m) : encode m < 256 := by simp -implicitDefEqProofs only [encode.eq_def]; /-> ⊢ (if m ≤ LENGTH (lengthguess m % 256) then lengthguess m % 256 else 255) < 256 -/ split <;> omega

theorem alive_iff : alive x = 1 ↔ x < 2 ^ 64 := by rw [alive.eq_def]; /-> ⊢ (if x ≤ 18446744073709551615 then 1 else 0) = 1 ↔ x < 2 ^ 64 -/ split_ifs <;> simp <;> omega

theorem byte_horner {F : ℕ → ℕ → ℕ} (e : ∀ t v, F t v = if t = 0 then v else F (t - 1) (v * 256 + f (t - 1))) (l : ∀ t, f t < 256) (n x t) :
    byte (F n x) t = if t < n then f t else byte x (t - n) := by
  induction n generalizing x with rw [e]
  --> ⊢ byte (if 0 = 0 then x else F (0 - 1) (x * 256 + f (0 - 1))) t = if t < 0 then f t else byte x (t - 0)
  | zero => simp
  | succ n ih =>
    --> ih : ∀ (x : ℕ), byte (F n x) t = if t < n then f t else byte x (t - n)
    --> ⊢ byte (if n + 1 = 0 then x else F (n + 1 - 1) (x * 256 + f (n + 1 - 1))) t = if t < n + 1 then f t else byte x (t - (n + 1))
    rw [if_neg n.succ_ne_zero, Nat.add_sub_cancel, ih]
    --> ⊢ (if t < n then f t else byte (x * 256 + f n) (t - n)) = if t < n + 1 then f t else byte x (t - (n + 1))
    have := l n
    --> this : f n < 256
    split_ifs <;> try omega
    --> h✝¹ : ¬t < n;  h✝ : t < n + 1  ⊢ byte (x * 256 + f n) (t - n) = f t
    · obtain rfl : t = n := by omega
      --> ⊢ byte (x * 256 + f t) (t - t) = f t
      simpa [byte]
    --> h✝¹ : ¬t < n;  h✝ : ¬t < n + 1  ⊢ byte (x * 256 + f n) (t - n) = byte x (t - (n + 1))
    rw [byte, byte, show t - n = t - (n + 1) + 1 by omega, pow_succ', ← Nat.div_div_eq_div_mul, show (x * 256 + f n) / 256 = x by omega]

end
end Born
end

section -- Born.Kernel
/-! The narrow code of a site, and the integer tables of the kernel and the tilt. -/

namespace Born
open Problem Finset Walsh Numerics Big
noncomputable section

open Lean in
/-- Unfolds definitions by their equations, which the kernel checks without evaluating anything. -/
macro "spell" "[" fs:ident,* "]" l:(Parser.Tactic.location)? : tactic => do
  let h ← fs.getElems.mapM fun f => `(Parser.Tactic.simpLemma| $(mkIdent (`Numerics ++ f.getId.eraseMacroScopes ++ if f.getId.toString.endsWith "_" then `eq else `eq_def)):ident)
  `(tactic| simp -implicitDefEqProofs only [$h,*] $(l)?)

/-- `spread n f g` is `f (g 0) .. (g (n - 1))`. -/
scoped macro "spread" n:num f:term:max g:term:max : term => (List.range n.getNat).foldlM (fun f c => `($f ($g $(Lean.quote c)))) f

irreducible_def near (p : ℕ) : Site := site (widen p)

def Boxed (p : ℕ) : Prop := p < 32768 ∧ p % 128 < 64

variable {p x u m e k l : ℕ} {y : Site}

theorem lev_near : lev (near p) = p / 128 - 128 := by rw [near_def, widen.eq_def]; /-> ⊢ lev (site (p + 2440 * (p / 128) + 3781348)) = ↑p / 128 - 128 -/ coords
theorem snd_near : (near p).2 = p % 128 - 32 := by rw [near_def, widen.eq_def]; /-> ⊢ (site (p + 2440 * (p / 128) + 3781348)).2 = ↑p % 128 - 32 -/ coords
theorem level_widen : widen p / 2568 = p / 128 + 1472 := by rw [widen.eq_def]; /-> ⊢ (p + 2440 * (p / 128) + 3781348) / 2568 = p / 128 + 1472 -/ omega
theorem lateral_widen : widen p % 2568 = p % 128 + 1252 := by rw [widen.eq_def]; /-> ⊢ (p + 2440 * (p / 128) + 3781348) % 2568 = p % 128 + 1252 -/ omega
theorem widen_eq : widen p = 2568 * (p / 128 + 1472) + (p % 128 + 1252) := by rw [← level_widen, ← lateral_widen, Nat.div_add_mod]
theorem bit_iff {c : Prop} [Decidable c] : (if c then 1 else 0) = 1 ↔ c := by simp

theorem narrow_eq : narrow x = 128 * (x / 2568 - 1472) + x % 2568 - 1252 := narrow.eq_def x
theorem vantage_eq : vantage x = 2 * (32768 - x % 32768) := vantage.eq_def x
theorem front_eq : front x = rear x + 4 * strips x := front.eq_def x
theorem inbox_iff : inbox x = 1 ↔ 1508 ≤ x / 2568 ∧ x / 2568 < 1692 ∧ 1252 ≤ x % 2568 ∧ x % 2568 < 1316 := by rw [inbox.eq_def, bit_iff]

/-- `coords`, for narrow codes too. -/
syntax "grid" ("[" term,* "]")? : tactic
macro_rules
  | `(tactic| grid [$h]) => `(tactic| (have h := $h; revert h; grid))
  | `(tactic| grid [$h, $hs,*]) => `(tactic| (have h := $h; revert h; grid [$hs,*]))
  | `(tactic| grid) => `(tactic| (simp -failIfUnchanged -implicitDefEqProofs only [len_le, site_ext, lev_site, snd_site, lev_add, lev_neg, lev_minus, lev_zero, Prod.snd_add,
      Prod.snd_neg, Prod.snd_sub, Prod.snd_zero, vadd_eq_add, ne_eq, true_and, and_true, Prec, lev_near, snd_near, Boxed, Tab.reach_len, ↓ ← near_def, ↓level_widen, ↓lateral_widen, widen_eq,
      narrow_eq, vantage_eq, inbox_iff, front_eq] <;> omega))

theorem near_inj : near p = near x ↔ p = x := by grid

theorem div_bounds (n k : ℕ) (h : 0 < k := by omega) : (k * (n / k : ℕ) : ℝ) ≤ n ∧ (n + 1 : ℝ) ≤ k * ((n / k : ℕ) + 1) := by
  exact_mod_cast And.intro (Nat.mul_div_le n k) (Nat.lt_mul_div_succ n h)

/-- Linear arithmetic on two-sided bounds. -/
macro "errors" : tactic => `(tactic| (simp -failIfUnchanged only [abs_le] at *; push_cast at *; and_intros <;> linarith))
macro "errors" "[" hs:term,* "]" : tactic => `(tactic| ($[have := $hs];*; errors))

theorem cast_dist : (Numerics.dist p x : ℝ) = |(p - x : ℝ)| := by
  have : Numerics.dist p x = (p - x : ℤ).natAbs := by rw [Numerics.dist.eq_def]; /-> ⊢ (if x < p then p - x else x - p) = (↑p - ↑x).natAbs -/ split <;> omega
  simp [this, Nat.cast_natAbs]

theorem dist_spec {v e : ℝ} (h : |p - x - 2 ^ k * v| ≤ e) : |Numerics.dist p x - 2 ^ k * (|v|)| ≤ e := by
  simpa [cast_dist] using (abs_abs_sub_abs_le ..).trans h

theorem le_cast_sub (m n : ℕ) : (m - n : ℝ) ≤ (m - n : ℕ) := sub_le_iff_le_add.2 (mod_cast le_tsub_add)

theorem cast_sub_le {v : ℝ} (p : 0 ≤ v) (h : m ≤ v + k) : (m - k : ℕ) ≤ v := by rcases le_total m k with l | l <;> simp [*]

def kernel (y : Site) : ℝ := Γ y * 1.25 ^ (-2 * lev y)

theorem LAM_eq : LAM m = 1.25 ^ (m - 512 : ℤ) := by rw [LAM.eq_def, ← zpow_natCast_sub_natCast₀ (by norm_num), Nat.cast_ofNat]

theorem dipole_eq : dipole x = kernel (site x) := by
  have a : (x / 2568 + 1096 : ℕ) - (2 * (x % 2568) : ℕ) = (site x).1 + 128 := by rw [site_def]; push_cast; /-> ⊢ ↑x / 2568 + 1096 - 2 * (↑x % 2568) = ↑x / 2568 + 968 - 2 * (↑x % 2568) + 128 -/ ring
  have b : (x % 2568 : ℕ) - (1156 : ℕ) = (site x).2 + 128 := by rw [site_def]; push_cast; /-> ⊢ ↑x % 2568 - 1156 = ↑x % 2568 - 1284 + 128 -/ ring
  rw [dipole.eq_def, kernel, Γ_tabulated.apply, ← Int.toNat_sub, ← Int.toNat_sub, a, b, DIPOLE.eq_def]
  --> ⊢ (if max (min ((site x).1 + 128).toNat 256) (min ((site x).2 + 128).toNat 256) < 256 then gam (min ((site x).1 + 128).toNat 256) (min ((site x).2 + 128).toNat 256) * LAM (896 - (min ((site x).1 + 128).toNat 256 + 2 * min ((site x).2 + 128).toNat 256)) ^ 2 else 0) = gam ((site x).1 + 128).toNat ((site x).2 + 128).toNat * 1.25 ^ (-2 * lev (site x))
  generalize site x = y
  --> y : Site
  --> ⊢ (if max (min (y.1 + 128).toNat 256) (min (y.2 + 128).toNat 256) < 256 then gam (min (y.1 + 128).toNat 256) (min (y.2 + 128).toNat 256) * LAM (896 - (min (y.1 + 128).toNat 256 + 2 * min (y.2 + 128).toNat 256)) ^ 2 else 0) = gam (y.1 + 128).toNat (y.2 + 128).toNat * 1.25 ^ (-2 * lev y)
  by_cases h : y.1.natAbs < 128 ∧ y.2.natAbs < 128
  --> h : y.1.natAbs < 128 ∧ y.2.natAbs < 128
  · rw [min_eq_left (by omega), min_eq_left (by omega), if_pos (by omega), LAM_eq, ← zpow_natCast, ← zpow_mul, lev]
    --> ⊢ … * 1.25 ^ ((↑(896 - ((y.1 + 128).toNat + 2 * (y.2 + 128).toNat)) - 512) * ↑2) = gam (y.1 + 128).toNat (y.2 + 128).toNat * 1.25 ^ (-2 * (y.1 + 2 * y.2))
    exact congrArg _ (congrArg _ (by omega))
  --> h : ¬(y.1.natAbs < 128 ∧ y.2.natAbs < 128)
  · simp (disch := omega) [Γ_tabulated.outside]

def whence (u : ℕ) : Site := near (place u / 2)

def charge (u : ℕ) : ℝ := amount (mag u) (place u)

def force (u : ℕ) (y : Site) : ℝ := charge u * kernel (whence u - y)

theorem amount_eq : amount m p = (-1) ^ (p % 2) * m := by rw [amount.eq_def]; /-> ⊢ (if p % 2 = 0 then ↑m else -↑m) = (-1) ^ (p % 2) * ↑m -/ rcases p.mod_two_eq_zero_or_one with h | h <;> simp [h]
theorem mag_lt (u) : mag u < 2147483648 := by rw [mag.eq_def]; /-> ⊢ lanemag u % 2147483648 < 2147483648 -/ omega
theorem place_lt (u) : place u < 65536 := by rw [place.eq_def]; /-> ⊢ laneplace u % 65536 < 65536 -/ omega
theorem knot_lt (i j) : knot i j < 32768 := by rw [knot.eq_def]; /-> ⊢ (if j < size i - 1 then trunk (Numerics.stem i) j else toe i) % 32768 < 32768 -/ omega

structure Tables : Prop where
  checks : ∀ p < 131072, (613 ≤ p ∨ |4294967296 * (2147483648 * LAM p - LAMHI p) - (LAMLO p % 4294967296 : ℕ)| ≤ 1) ∧ (641 ≤ p ∨ |65536 * LAM p + 1 - LAMUP p| ≤ 1) ∧
    (65536 ≤ p ∨ Numerics.dist (p / 256 + 2 * (p % 256)) 384 ≤ 300 ∨ gam (p / 256) (p % 256) = 0) ∧ |kernelvalue p - KERNEL62 p| ≤ 1 ∧ KERNEL62 p + 35184372088832 < 4611686018427387904
  odds : ∀ c < 1310720, (300 < reach (leap c) ∨ leapmass (c / 262144) (leap c) ≤ LEAPODDS c) ∧ (5120 ≤ c ∨ 9223372036854775808 ≤ ((TAILROOT c % 4294967296 : ℕ) : ℝ) ^ 2 * STRIDE c)
  shield : (if greenHead 0 0 = 0 then 1 else 0) = 1
  census : ∀ c < NODES / 512 + 1, alive (BULK c) = 1
  rate : ∀ k < 15, 0 < holerate k ∧ RATE (2 * k + 1) = RATE (2 * k) * holerate k
  line : LINE < FOUND
  endless : FOUND ≤ LENGTH 255
  length : LENGTH 0 = 0
  nodes : NODES < 1073741824
  one_pos : 0 < ONE

theorem tables (H : Facts) : Tables := by
  unfold Facts at H
  casesm* _ ∧ _
  --> left✝²⁹ : ∀ n < 16, n / 4 + n % 4 = 1 ∨ n / 4 + n % 4 = 2 ∨ psd 512 fun i j => lmiEntry (n / 4) (n % 4) i j
  --> left✝²⁸ : ∑ i ∈ range 256, ∑ j ∈ range 256, |greenDefect i j| * (1.25 ^ (384 - (i + 2 * j) + 384) / 1.25 ^ (i + 2 * j)) ≤ 5e-18
  --> left✝²⁷ : ∀ i < 1048576, isjump (2799894 + 2568 * (i / 1024) + i % 1024) = 1 ∧ (TJUMPS ≤ i ∨ isranked i (tjump i) = 1) ∧ (18109 ≤ i ∨ isscale i (i / 91 + 1501) = 1)
  --> left✝²⁶ : 0 < TENTRIES;  left✝²⁵ : ∀ p < TBYTE TENTRIES, TBYTES p ≤ 18446744073709551615
  --> left✝²⁴ : TNODES ≤ TENTRIES
  --> left✝²³ : ∀ e < TENTRIES, isedge e (tsrc e) (tend e) (tnode e) = 1 ∧ (TNODES ≤ e ∨ isnode e (tsize e) = 1) ∧ isfiled e (tclass e) = 1 ∧ iscovered (tsrc e) (tend e) = 1
  --> left✝²² : tend 0 = 4110084
  --> left✝²¹ : ∀ p < 131072, (613 ≤ p ∨ |4294967296 * (2147483648 * LAM p - ↑(LAMHI p)) - ↑(LAMLO p % 4294967296)| ≤ 1) ∧ (641 ≤ p ∨ |65536 * LAM p + 1 - ↑(LAMUP p)| ≤ 1) ∧ (65536 ≤ p ∨ Numerics.dist (p / 256 + 2 * (p % 256)) 384 ≤ 300 ∨ gam (p / 256) (p % 256) = 0) ∧ |kernelvalue p - ↑(KERNEL62 p)| ≤ 1 ∧ KERNEL62 p + 35184372088832 < 4611686018427387904
  --> left✝²⁰ : tsign 0 = 0;  left✝¹⁹ : tmag 0 = 2147483648
  --> left✝¹⁸ : ∀ c < 1310720, (300 < reach (leap c) ∨ leapmass (c / 262144) (leap c) ≤ ↑(LEAPODDS c)) ∧ (5120 ≤ c ∨ 9223372036854775808 ≤ ↑(TAILROOT c % 4294967296) ^ 2 * ↑(STRIDE c))
  --> right✝⁴ : (if greenHead 0 0 = 0 then 1 else 0) = 1;  left✝¹⁷ : tsize TEMPTY = 0
  --> right✝³ : TJUMPS ≤ 1048576;  left✝¹⁶ : ∀ c < NODES / 512 + 1, alive (BULK c) = 1
  --> left✝¹⁵ : ∀ n < TNODES, TRESIDUE n < 1099511627776
  --> left✝¹⁴ : ∀ k < 15, 0 < holerate k ∧ RATE (2 * k + 1) = RATE (2 * k) * holerate k
  --> left✝¹³ : LINE < 9223372036854775808;  left✝¹² : runstart 0 = 0
  --> left✝¹¹ : 1 / 10 ^ 9 < Chance.law.real {d | Passes d};  right✝² : True
  --> left✝¹⁰ : 9223372036854775808 ≤ LENGTH 255;  left✝⁹ : runof 0 = 0;  left✝⁸ : LENGTH 0 = 0
  --> left✝⁷ : isstocked_ 0 = 1;  left✝⁶ : 0 < ONE;  right✝¹ : NODES < 1073741824;  left✝⁵ : 0 < FSUPPLY
  --> left✝⁴ : gapvalue 0 = 0;  left✝³ : NODES ≤ arrive 0;  left✝¹ : 0 < STAKE;  left✝ : 0 < STRATUM
  --> right✝ : STAKE * ↑STRATUM ≤ 0.999 * FSUPPLY * ↑(ONE * 67108864) ^ 2
  constructor <;> with_reducible assumption

structure Joined (p : ℕ) : Prop where
  kernel : p < 131072 → KERNEL30 p = kernel30value p
  pair : p < 131334 → PAIR p = pairvalue p
  tilt : p < 98560 → TILT p = tiltvalue p
  length : p < 256 → LENGTH p = lengthvalue p
  seats : SEATS p = seatsvalue p
  stride : STRIDE p = stridevalue p

theorem joined : Joined p := by
  constructor <;> intros <;> spell [KERNEL30, PAIR, TILT, LENGTH, SEATS, STRIDE, ALMANAC, LEAPBOOK] <;> split_ifs <;> first | omega | exact congrArg _ (by omega)

theorem times_spec (m hi lo) : |times m hi lo - m * (hi + (lo % 4294967296 : ℕ) / 2 ^ 32 : ℝ)| ≤ 1 := by
  rw [times.eq_def]; /-> ⊢ |↑(m * hi + m * (lo % 4294967296) / 4294967296) - ↑m * (↑hi + ↑(lo % 4294967296) / 2 ^ 32)| ≤ 1 -/ errors [div_bounds (m * (lo % 4294967296)) 4294967296]

namespace Tables
variable (T : Tables)
include T

theorem lamup (e) (h : e < 641) : |65536 * LAM e + 1 - LAMUP e| ≤ 1 := (T.checks e (by omega)).2.1.resolve_left (by omega)
theorem rounded (p) (h : p < 131072) : |kernelvalue p - KERNEL62 p| ≤ 1 ∧ KERNEL62 p + 35184372088832 < 4611686018427387904 := (T.checks p h).2.2.2
theorem root (e) (h : e < 5120) : 9223372036854775808 ≤ ((TAILROOT e % 4294967296 : ℕ) : ℝ) ^ 2 * STRIDE e := (T.odds e (by omega)).2.resolve_left (by omega)

theorem le_encode : LENGTH (encode m) < FOUND → m ≤ LENGTH (encode m) := by have := T.endless; spell [encode]; /-> this : 9223372036854775808 ≤ LENGTH 255  ⊢ LENGTH (if m ≤ LENGTH (lengthguess m % 256) then lengthguess m % 256 else 255) < 9223372036854775808 → m ≤ LENGTH (if m ≤ LENGTH (lengthguess m % 256) then lengthguess m % 256 else 255) -/ split <;> omega

theorem sums {G v} (h : Totals G v m) : Sums G v (LENGTH (encode m)) := fun l => h _ (T.le_encode l) l

theorem len_kernel (h : kernel y ≠ 0) : len y ≤ 300 ∧ y.2.natAbs < 128 ∧ (lev y - 2 * y.2).natAbs < 128 := by
  replace h := left_ne_zero_of_mul h
  --> h : Γ y ≠ 0
  rw [Γ_tabulated.apply] at h
  --> h : gam (y.1 + 128).toNat (y.2 + 128).toNat ≠ 0
  have := not_imp_comm.1 (Γ_tabulated.outside _ _) h
  --> this : 0 < min (y.1 + 128).toNat (y.2 + 128).toNat ∧ max (y.1 + 128).toNat (y.2 + 128).toNat < 256
  obtain ⟨p, a, b⟩ : ∃ p, (y.1 + 128).toNat = p / 256 ∧ (y.2 + 128).toNat = p % 256 := ⟨256 * (y.1 + 128).toNat + (y.2 + 128).toNat, by omega⟩
  have l := ((T.checks p (by omega)).2.2.1.resolve_left (by omega)).resolve_right (by rwa [← a, ← b])
  --> l : Numerics.dist (p / 256 + 2 * (p % 256)) 384 ≤ 300
  rw [Numerics.dist.eq_def] at l
  --> l : (if 384 < p / 256 + 2 * (p % 256) then p / 256 + 2 * (p % 256) - 384 else 384 - (p / 256 + 2 * (p % 256))) ≤ 300
  rw [len_le, lev]
  --> ⊢ (-↑300 ≤ y.1 + 2 * y.2 ∧ y.1 + 2 * y.2 ≤ ↑300 ∧ -↑300 ≤ y.2 ∧ y.2 ≤ ↑300) ∧ y.2.natAbs < 128 ∧ (y.1 + 2 * y.2 - 2 * y.2).natAbs < 128
  split at l <;> omega

theorem scaled_spec (h : m < 2147483648) (l : e < 613) : |scaled m e - 2 ^ 31 * (LAM e * m)| ≤ 2 := by
  have a := abs_le.1 ((T.checks e (by omega)).1.resolve_left (by omega))
  --> a : -1 ≤ 4294967296 * (2147483648 * LAM e - ↑(LAMHI e)) - ↑(LAMLO e % 4294967296) ∧ 4294967296 * (2147483648 * LAM e - ↑(LAMHI e)) - ↑(LAMLO e % 4294967296) ≤ 1
  rw [scaled.eq_def]
  --> ⊢ |↑(times m (LAMHI e) (LAMLO e)) - 2 ^ 31 * (LAM e * ↑m)| ≤ 2
  errors [times_spec m (LAMHI e) (LAMLO e), mul_le_mul_of_nonneg_left a.1 m.cast_nonneg, mul_le_mul_of_nonneg_left a.2 m.cast_nonneg, Nat.cast_lt (α := ℝ).2 h]

theorem le_TILT {z : ℤ} (h : l < 256) (e : k < 256 ∧ z + l ≤ min (max k l) 128 ∨ 256 ≤ k ∧ k < 385 ∧ z + l ≤ min (k % 256) 128) : 65536 * (1.25 : ℝ) ^ z ≤ TILT (k * 256 + l) := by
  rw [joined.tilt (by omega), tiltvalue.eq_def]
  --> ⊢ 65536 * 1.25 ^ z ≤ ↑(LAMUP (512 + min (if k * 256 + l < 65536 then max ((k * 256 + l) / 256) ((k * 256 + l) % 256) else (k * 256 + l) / 256 % 256) 128 - (k * 256 + l) % 256))
  refine le_trans ?_ ((fun e l => show 65536 * LAM e ≤ LAMUP e by errors [T.lamup e l]) _ (by omega))
  --> ⊢ 65536 * 1.25 ^ z ≤ 65536 * LAM …
  rw [LAM_eq]
  --> ⊢ 65536 * 1.25 ^ z ≤ 65536 * 1.25 ^ (↑… - 512)
  exact mul_le_mul_of_nonneg_left (zpow_le_zpow_right₀ (by norm_num) (by split <;> omega)) (by norm_num)

variable (hu : Boxed (place u / 2)) (hx : Boxed x)
include hu hx

theorem KERNEL62_spec : |mag u * KERNEL62 (place u + vantage x) - 2 ^ 61 * mag u - 2 ^ 63 * force u (near x)| ≤ (mag u : ℝ) := by
  have h := (T.rounded (place u + vantage x) (by grid [hu])).1
  --> h : |kernelvalue (place u + vantage x) - ↑(KERNEL62 (place u + vantage x))| ≤ 1
  rw [kernelvalue.eq_def, dipole_eq, show site _ = whence u - near x by rw [whence]; grid [hu, hx], show (place u + vantage x) % 2 = place u % 2 by grid, abs_le] at h
  --> h : -1 ≤ 2305843009213693952 + (-1) ^ (place u % 2) * 9223372036854775808 * kernel (whence u - near x) - ↑(KERNEL62 (place u + vantage x)) ∧ 2305843009213693952 + (-1) ^ (place u % 2) * 9223372036854775808 * kernel (whence u - near x) - ↑(KERNEL62 (place u + vantage x)) ≤ 1
  rw [force, charge, amount_eq]
  --> ⊢ |… - 2 ^ 63 * ((-1) ^ (place u % 2) * ↑(mag u) * kernel (whence u - near x))| ≤ ↑(mag u)
  errors [mul_le_mul_of_nonneg_left h.1 (mag u).cast_nonneg, mul_le_mul_of_nonneg_left h.2 (mag u).cast_nonneg]

theorem rounded_spec (k : ℕ) (h : 0 < k) : |mag u * (k * ((KERNEL62 (place u + vantage x) + k / 2) / k : ℕ)) - 2 ^ 61 * mag u - 2 ^ 63 * force u (near x)| ≤ (mag u * ((k / 2 : ℕ) + 1) : ℝ) := by
  have a := div_bounds (KERNEL62 (place u + vantage x) + k / 2) k
  --> a : ↑k * ↑((KERNEL62 (place u + vantage x) + k / 2) / k) ≤ ↑(KERNEL62 (place u + vantage x) + k / 2) ∧ ↑(KERNEL62 (place u + vantage x) + k / 2) + 1 ≤ ↑k * (↑((KERNEL62 (place u + vantage x) + k / 2) / k) + 1)
  have m := (mag u).cast_nonneg (α := ℝ)
  --> m : 0 ≤ ↑(mag u)
  errors [T.KERNEL62_spec hu hx, mul_le_mul_of_nonneg_left a.1 m, mul_le_mul_of_nonneg_left a.2 m, mul_le_mul_of_nonneg_left (div_bounds k 2).2 m]

theorem impulse_spec : |impulse u (vantage x) - 2 ^ 29 * mag u - 2 ^ 31 * force u (near x)| ≤ ((1 / 2 + 1 / 2 ^ 32) * mag u : ℝ) := by
  have h := (T.rounded (place u + vantage x) (by grid [hu])).2
  --> h : KERNEL62 (place u + vantage x) + 35184372088832 < 4611686018427387904
  rw [impulse.eq_def, joined.kernel (by grid [hu]), kernel30value.eq_def, Nat.mod_eq_of_lt (by omega)]
  --> ⊢ |↑(mag u * ((KERNEL62 (place u + vantage x) + 2147483648) / 4294967296)) - 2 ^ 29 * ↑(mag u) - 2 ^ 31 * force u (near x)| ≤ (1 / 2 + 1 / 2 ^ 32) * ↑(mag u)
  errors [T.rounded_spec hu hx 4294967296 (by omega)]

theorem kernel16_spec : kernel16 (place u + vantage x) < 65536 ∧
    |mag u * kernel16 (place u + vantage x) - 2 ^ 15 * mag u - 2 ^ 17 * force u (near x)| ≤ ((1 / 2 + 1 / 2 ^ 46) * mag u : ℝ) := by
  have h := (T.rounded (place u + vantage x) (by grid [hu])).2
  --> h : KERNEL62 (place u + vantage x) + 35184372088832 < 4611686018427387904
  rw [kernel16.eq_def]
  --> ⊢ (KERNEL62 (place u + vantage x) + 35184372088832) / 70368744177664 < 65536 ∧ |↑(mag u) * ↑((KERNEL62 (place u + vantage x) + 35184372088832) / 70368744177664) - 2 ^ 15 * ↑(mag u) - 2 ^ 17 * force u (near x)| ≤ (1 / 2 + 1 / 2 ^ 46) * ↑(mag u)
  exact ⟨by omega, by errors [T.rounded_spec hu hx 70368744177664 (by omega)]⟩

theorem fineimpulse_spec : |fineimpulse u x - 2 ^ 29 * mag u - 2 ^ 31 * force u (near x)| ≤ (2 : ℝ) := by
  have h := T.KERNEL62_spec hu hx
  --> h : |↑(mag u) * ↑(KERNEL62 (place u + vantage x)) - 2 ^ 61 * ↑(mag u) - 2 ^ 63 * force u (near x)| ≤ ↑(mag u)
  rw [fineimpulse.eq_def, kick.eq_def]
  --> ⊢ |↑(times (mag u) (KERNEL62 (place u + vantage x) / 4294967296) (KERNEL62 (place u + vantage x))) - 2 ^ 29 * ↑(mag u) - 2 ^ 31 * force u (near x)| ≤ 2
  generalize KERNEL62 _ = k at h
  --> k : ℕ;  h : |↑(mag u) * ↑k - 2 ^ 61 * ↑(mag u) - 2 ^ 63 * force u (near x)| ≤ ↑(mag u)
  --> ⊢ |↑(times (mag u) (k / 4294967296) k) - 2 ^ 29 * ↑(mag u) - 2 ^ 31 * force u (near x)| ≤ 2
  rw [← k.div_add_mod 4294967296] at h
  --> h : |↑(mag u) * ↑(4294967296 * (k / 4294967296) + k % 4294967296) - 2 ^ 61 * ↑(mag u) - 2 ^ 63 * force u (near x)| ≤ ↑(mag u)
  errors [times_spec (mag u) (k / 4294967296) k, Nat.cast_lt (α := ℝ).2 (mag_lt u)]

end Tables
end
end Born
end

section -- Born.Leaps
/-! The lotteries on leaps. -/

namespace Born
open Problem Finset Walsh Numerics Big
noncomputable section

variable {n k c f p r z u : ℕ} {C m : ℕ → ℕ}

theorem find_eq {F : ℕ → ℕ → ℕ} (e : ∀ f c, F f c = if f = 0 ∨ p < C (c + 1) then c else F (f - 1) (c + 1)) (M : Monotone C) (z : C 0 = 0)
    (a : C k ≤ p) (b : p < C (k + 1)) (l : k ≤ f) (g) : F f (if C g ≤ p then g else 0) = k := by
  suffices ∀ f c, c ≤ k → k ≤ c + f → F f c = k from this _ _ (Nat.le_of_lt_succ (M.reflect_lt (lt_of_le_of_lt (by split <;> omega) b))) (by omega)
  --> ⊢ ∀ (f c : ℕ), c ≤ k → k ≤ c + f → F f c = k
  intro f
  --> l : k ≤ f✝  ⊢ ∀ c ≤ k, k ≤ c + f → F f c = k
  induction f with (intro c _ _; rw [e]; have := @M (c + 1) k; have := @M (k + 1) (c + 1); split; omega)
  --> l : k ≤ f;  c : ℕ;  a✝¹ : c ≤ k;  a✝ : k ≤ c + 0;  this✝ : c + 1 ≤ k → C (c + 1) ≤ C k
  --> this : k + 1 ≤ c + 1 → C (k + 1) ≤ C (c + 1);  h✝ : ¬(0 = 0 ∨ p < C (c + 1))  ⊢ F (0 - 1) (c + 1) = k
  | zero => omega
  --> ih : ∀ c ≤ k, k ≤ c + f → F f c = k;  c : ℕ;  a✝¹ : c ≤ k;  a✝ : k ≤ c + (f + 1)
  --> this✝ : c + 1 ≤ k → C (c + 1) ≤ C k;  this : k + 1 ≤ c + 1 → C (k + 1) ≤ C (c + 1)
  --> h✝ : ¬(f + 1 = 0 ∨ p < C (c + 1))  ⊢ F (f + 1 - 1) (c + 1) = k
  | succ f ih => exact ih _ (by omega) (by omega)

theorem sum_cumulative (z : C 0 = 0) (e : ∀ k, C (k + 1) = C k + m k) (G : ℕ → ℝ) : ∑ p ∈ range (C n), G p = ∑ k ∈ range n, ∑ o ∈ range (m k), G (C k + o) := by
  induction n <;> simp [sum_range_add, *]

theorem leaprank_leap (h : reach (leap c) ≤ 300) : leaprank (c / 262144) (leap c) = c := by
  have e : c / 262144 * 262144 + c / 256 % 1024 * 256 + c % 256 = c := by omega
  have l : c % 256 < 256 := by omega
  have a (n) : (2568 * n + c % 256 + 1156) / 2568 = n ∧ (2568 * n + c % 256 + 1156) % 2568 = c % 256 + 1156 := by omega
  simp -implicitDefEqProofs only [leaprank.eq_def, depth.eq_def, leap.eq_def, Tab.reach_len, len_le, lev_site] at h ⊢
  replace h := h.1
  --> h : -↑300 ≤ ↑((2568 * if c / 262144 = 0 then c / 256 % 1024 + 1088 else if c / 262144 = 2 then 4 * (c % 256) + 1600 - c / 256 % 1024 else if c / 262144 = 3 then 4 * (c % 256) + 576 + c / 256 % 1024 else 2112 - c / 256 % 1024) + c % 256 + 1156) / 2568 - 1600
  --> ⊢ (long)
  simp only [a]
  generalize c / 262144 = k, c / 256 % 1024 = r, c % 256 = y at *
  --> k r y : ℕ;  e : k * 262144 + r * 256 + y = c;  l : y < 256
  --> a : ∀ (n : ℕ), (2568 * n + y + 1156) / 2568 = n ∧ (2568 * n + y + 1156) % 2568 = y + 1156
  --> h : -↑300 ≤ ↑((2568 * if k = 0 then r + 1088 else if k = 2 then 4 * y + 1600 - r else if k = 3 then 4 * y + 576 + r else 2112 - r) + y + 1156) / 2568 - 1600
  --> ⊢ (long)
  split_ifs at h ⊢ <;> omega

theorem leap_leaprank (h : (site z).2.natAbs < 128 ∧ (lev (site z) - 2 * (site z).2).natAbs < 128) :
    leap (leaprank k z) = z ∧ leaprank k z / 256 = 1024 * k + depth k z ∧ leaprank k z / 262144 = k := by
  rw [lev_site, snd_site] at h
  --> h : (↑z % 2568 - 1284).natAbs < 128 ∧ (↑z / 2568 - 1600 - 2 * (↑z % 2568 - 1284)).natAbs < 128
  have d : depth k z < 1024 := by rw [depth.eq_def]; /-> ⊢ (if k = 0 then z / 2568 - 1088 else if k = 2 then 4 * (z % 2568) - (z / 2568 + 3024) else if k = 3 then z / 2568 + 4048 - 4 * (z % 2568) else 2112 - z / 2568) < 1024 -/ split_ifs <;> omega
  have e := leaprank.eq_def k z
  --> e : leaprank k z = k * 262144 + depth k z * 256 + (z % 2568 - 1156)
  refine ⟨?_, by omega⟩
  --> ⊢ leap (leaprank k z) = z
  spell [leap]
  --> ⊢ (2568 * if leaprank k z / 262144 = 0 then leaprank k z / 256 % 1024 + 1088 else if leaprank k z / 262144 = 2 then 4 * (leaprank k z % 256) + 1600 - leaprank k z / 256 % 1024 else if leaprank k z / 262144 = 3 then 4 * (leaprank k z % 256) + 576 + leaprank k z / 256 % 1024 else 2112 - leaprank k z / 256 % 1024) + leaprank k z % 256 + 1156 = z
  rw [show leaprank k z / 262144 = k by omega, show leaprank k z / 256 % 1024 = depth k z by omega, show leaprank k z % 256 = z % 2568 - 1156 by omega, depth.eq_def]
  clear e d
  split_ifs <;> omega

/-- The first ticket of the leap `c` in the lottery `n`. -/
def start (n c : ℕ) : ℕ := (TAIL c - TAIL (n / 1024 * 262144)) * STRIDE n

namespace Tables
variable (T : Tables)
include T

theorem unshield {α} (a b : α) : (if greenHead 0 0 = 0 then a else b) = a := if_pos (bit_iff.1 T.shield)

theorem TAIL_succ : TAIL (c + 1) = TAIL c + LEAPODDS c := by rw [TAIL.eq_def, T.unshield, if_neg c.succ_ne_zero, Nat.add_sub_cancel]

theorem TAIL_mono : Monotone TAIL := monotone_nat_of_le_succ fun _ => by simp [T.TAIL_succ]

theorem start_succ (h : n / 1024 * 262144 ≤ c) : start n (c + 1) = start n c + LEAPODDS c * STRIDE n := by
  rw [start, start, T.TAIL_succ, Nat.sub_add_comm (T.TAIL_mono h), add_mul]

theorem start_le (h : c ≤ n * 256) : start n c ≤ FOUND := by
  rw [start, joined.stride, stridevalue.eq_def]
  --> ⊢ (TAIL c - TAIL (n / 1024 * 262144)) * (9223372036854775808 / (TAIL (n * 256) - TAIL (n / 1024 * 262144) + 1)) ≤ 9223372036854775808
  exact (Nat.mul_le_mul_right _ (by have := T.TAIL_mono h; omega)).trans (Nat.mul_div_le ..)

theorem STRIDE_pos (h : n < 5120) : 0 < STRIDE n := Nat.pos_of_ne_zero fun e => by have := T.root n h; /-> this : 9223372036854775808 ≤ ↑(TAILROOT n % 4294967296) ^ 2 * ↑(STRIDE n)  ⊢ False -/ norm_num [e] at this

theorem earlier_eq (e : leaprank (n / 1024) z = c) : earlier n z r = if c < n * 256 ∧ leap c = z then min (r - start n c) (LEAPODDS c * STRIDE n) else 0 := by
  spell [earlier]; /-> ⊢ (if leaprank (n / 1024) z < n * 256 ∧ leap (leaprank (n / 1024) z) = z then min (r - (TAIL (leaprank (n / 1024) z) - TAIL (n / 1024 * 262144)) * STRIDE n) ((TAIL (leaprank (n / 1024) z + 1) - TAIL (leaprank (n / 1024) z)) * STRIDE n) else 0) = … -/ rw [e, T.TAIL_succ, Nat.add_sub_cancel_left, start]

theorem earlier_all (e : leaprank (n / 1024) z = c) (h : c < n * 256) (l : leap c = z) : earlier n z FOUND = LEAPODDS c * STRIDE n := by
  have := T.start_le (c := c + 1) h
  --> this : start n (c + 1) ≤ 9223372036854775808
  rw [T.start_succ (by rw [← e, leaprank.eq_def]; omega)] at this
  --> this : start n c + LEAPODDS c * STRIDE n ≤ 9223372036854775808
  rw [T.earlier_eq e, if_pos ⟨h, l⟩]; /-> ⊢ min (9223372036854775808 - start n c) (LEAPODDS c * STRIDE n) = LEAPODDS c * STRIDE n -/ omega

theorem le_earlier (h : n < 5120) (b : (site z).2.natAbs < 128 ∧ (lev (site z) - 2 * (site z).2).natAbs < 128) (l : reach z ≤ 300) (d : depth (n / 1024) z < n % 1024) :
    9223372036854775808 * leapmass (n / 1024) z ≤ ((TAILROOT n % 4294967296 : ℕ) : ℝ) ^ 2 * earlier n z FOUND := by
  obtain ⟨e, r, k⟩ := leap_leaprank (k := n / 1024) b
  --> e : leap (leaprank (n / 1024) z) = z
  --> r : leaprank (n / 1024) z / 256 = 1024 * (n / 1024) + depth (n / 1024) z
  --> k : leaprank (n / 1024) z / 262144 = n / 1024
  have := (T.odds (leaprank (n / 1024) z) (by omega)).1
  --> this : 300 < reach (leap (leaprank (n / 1024) z)) ∨ leapmass (leaprank (n / 1024) z / 262144) (leap (leaprank (n / 1024) z)) ≤ ↑(LEAPODDS (leaprank (n / 1024) z))
  rw [e, k] at this
  --> this : 300 < reach z ∨ leapmass (n / 1024) z ≤ ↑(LEAPODDS (leaprank (n / 1024) z))
  grw [this.resolve_left l.not_gt, T.root n h, T.earlier_all rfl (by omega) e, Nat.cast_mul, mul_right_comm, mul_assoc]

theorem leapto_eq (h : n < 5120) (a : n / 1024 * 262144 ≤ c) (b : c < n * 256) (l : r < LEAPODDS c * STRIDE n) : leapto n (start n c + r) = c := by
  have k : TAIL c + r / STRIDE n < TAIL (c + 1) := by rwa [T.TAIL_succ, add_lt_add_iff_left, Nat.div_lt_iff_lt_mul (T.STRIDE_pos h)]
  spell [leapto]
  --> ⊢ (if TAIL (n / 1024 * 262144) + (start n c + r) / STRIDE n < TAIL (n * 256) then findleap 2097152 (TAIL (n / 1024 * 262144) + (start n c + r) / STRIDE n) (if TAIL (leapguess n (start n c + r) (TAIL (n / 1024 * 262144) + (start n c + r) / STRIDE n)) ≤ TAIL (n / 1024 * 262144) + (start n c + r) / STRIDE n then leapguess n (start n c + r) (TAIL (n / 1024 * 262144) + (start n c + r) / STRIDE n) else 0) else n * 256) = c
  rw [start, mul_comm _ (STRIDE n), Nat.mul_add_div (T.STRIDE_pos h), ← add_assoc, Nat.add_sub_cancel' (T.TAIL_mono a), if_pos (k.trans_le (T.TAIL_mono b))]
  --> ⊢ findleap 2097152 (TAIL c + r / STRIDE n) (if TAIL (leapguess n (STRIDE n * (TAIL c - TAIL (n / 1024 * 262144)) + r) (TAIL c + r / STRIDE n)) ≤ TAIL c + r / STRIDE n then leapguess n (STRIDE n * (TAIL c - TAIL (n / 1024 * 262144)) + r) (TAIL c + r / STRIDE n) else 0) = c
  exact find_eq (F := (findleap · _)) (findleap.eq_def · _) T.TAIL_mono (by rw [TAIL.eq_def, T.unshield, if_pos rfl]) le_self_add k (by omega) _

/-- The leaps from `u` reach each `x` once with each number below `earlier n _ FOUND`. -/
theorem sum_leapto {G : ℕ → ℝ} {X : Finset ℕ} (H : ℕ → ℕ → ℝ) (h : n < 5120) (l : len (site u) ≤ 200) (hX : ∀ x, len (site x - site u) ≤ 300 → x ∈ X)
    (z : ∀ r, leapto n r = n * 256 → G r = 0)
    (e : ∀ r, leapto n r < n * 256 → ∀ x ∈ X, u + leap (leapto n r) - 4110084 = x → G r = H x (earlier n (x + 4110084 - u) r)) :
    ∑ r ∈ range FOUND, G r = ∑ x ∈ X, ∑ o ∈ range (earlier n (x + 4110084 - u) FOUND), H x o := by
  obtain ⟨K, b⟩ := Nat.exists_eq_add_of_le (show n / 1024 * 262144 ≤ n * 256 by omega)
  --> K : ℕ;  b : n * 256 = n / 1024 * 262144 + K
  rw [← sum_subset (range_mono (T.start_le (n := n) le_rfl)) fun r _ k => z r ?_, b,
    sum_cumulative (C := fun k => start n (n / 1024 * 262144 + k)) (by simp [start]) fun k => by rw [← add_assoc, T.start_succ le_self_add]]
  swap
  --> r : ℕ;  x✝ : r ∈ range 9223372036854775808;  k : r ∉ range (start n (n * 256))
  --> ⊢ leapto n r = n * 256
  · rw [mem_range, start, ← Nat.div_lt_iff_lt_mul (T.STRIDE_pos h)] at k
    --> k : ¬r / STRIDE n < TAIL (n * 256) - TAIL (n / 1024 * 262144)
    spell [leapto]; /-> ⊢ (if TAIL (n / 1024 * 262144) + r / STRIDE n < TAIL (n * 256) then findleap 2097152 (TAIL (n / 1024 * 262144) + r / STRIDE n) (if TAIL (leapguess n r (TAIL (n / 1024 * 262144) + r / STRIDE n)) ≤ TAIL (n / 1024 * 262144) + r / STRIDE n then leapguess n r (TAIL (n / 1024 * 262144) + r / STRIDE n) else 0) else n * 256) = n * 256 -/ exact if_neg (mt Nat.lt_sub_iff_add_lt'.2 k)
  --> ⊢ ∑ k ∈ range K, ∑ o ∈ range (LEAPODDS (n / 1024 * 262144 + k) * STRIDE n), G (start n (n / 1024 * 262144 + k) + o) = …
  have R {c} {F : ℕ → ℝ} (k : ∑ o ∈ range (LEAPODDS c * STRIDE n), F o ≠ 0) : reach (leap c) ≤ 300 := by
    contrapose k; /-> k : ¬reach (leap c) ≤ 300  ⊢ ∑ o ∈ range (LEAPODDS c * STRIDE n), F o = 0 -/ rw [LEAPODDS.eq_def, if_neg k, zero_mul, sum_range_zero]
  have U {z} (r : reach z ≤ 300) : u + z - 4110084 ∈ X ∧ 4110084 ≤ u + z ∧ 0 < z := ⟨hX _ (by rw [site_add] <;> grid [r, l]), by grid [r, l]⟩
  have E (k) (m : k ∈ range K) (c) (i : n / 1024 * 262144 + k = c) (r : reach (leap c) ≤ 300) (x) (j : u + leap c - 4110084 = x) :
      ∑ o ∈ range (LEAPODDS c * STRIDE n), G (start n c + o) = ∑ o ∈ range (earlier n (x + 4110084 - u) FOUND), H x o := by
    rw [mem_range] at m
    --> m : k < K
    have s : x + 4110084 - u = leap c := by have := (U r).2; /-> this : 4110084 ≤ u + leap c ∧ 0 < leap c -/ omega
    have k : leaprank (n / 1024) (leap c) = c := by rw [show n / 1024 = c / 262144 by omega, leaprank_leap r]
    rw [s, T.earlier_all k (by omega) rfl]
    --> ⊢ ∑ o ∈ range (LEAPODDS c * STRIDE n), G (start n c + o) = ∑ o ∈ range (LEAPODDS c * STRIDE n), H x o
    refine sum_range_congr rfl fun o l => ?_
    --> o : ℕ;  l : o < LEAPODDS c * STRIDE n  ⊢ G (start n c + o) = H x o
    have t := T.leapto_eq h (by omega) (by omega) l
    --> t : leapto n (start n c + o) = c
    rw [e _ (by omega) x (j ▸ (U r).1) (by rw [t, j]), s, T.earlier_eq k, if_pos ⟨by omega, rfl⟩, Nat.add_sub_cancel_left, min_eq_left l.le]
  refine sum_bij_ne_zero (fun k _ _ => u + leap (n / 1024 * 262144 + k) - 4110084) (fun k _ z => (U (R z)).1) (fun k a z j c y e => ?_) (fun x _ z => ?_)
    fun k m z => E k m _ rfl (R z) _ rfl
  --> k : ℕ;  a : k ∈ range K
  --> z : ∑ o ∈ range (LEAPODDS (n / 1024 * 262144 + k) * STRIDE n), G (start n (n / 1024 * 262144 + k) + o) ≠ 0
  --> j : ℕ;  c : j ∈ range K
  --> y : ∑ o ∈ range (LEAPODDS (n / 1024 * 262144 + j) * STRIDE n), G (start n (n / 1024 * 262144 + j) + o) ≠ 0
  --> e : u + leap (n / 1024 * 262144 + k) - 4110084 = u + leap (n / 1024 * 262144 + j) - 4110084  ⊢ k = j
  · have p := leaprank_leap (R z)
    --> p : leaprank ((n / 1024 * 262144 + k) / 262144) (leap (n / 1024 * 262144 + k)) = n / 1024 * 262144 + k
    rw [mem_range] at a c
    --> a : k < K;  c : j < K
    rw [show leap _ = leap (n / 1024 * 262144 + j) by have := (U (R z)).2; have := (U (R y)).2; omega, show _ / 262144 = (n / 1024 * 262144 + j) / 262144 by omega, leaprank_leap (R y)] at p
    --> p : n / 1024 * 262144 + j = n / 1024 * 262144 + k
    omega
  --> x : ℕ;  x✝ : x ∈ X;  z : ∑ o ∈ range (earlier n (x + 4110084 - u) 9223372036854775808), H x o ≠ 0
  --> ⊢ ∃ a, ∃ (_ : a ∈ range K) (_ : ∑ o ∈ range (LEAPODDS (n / 1024 * 262144 + a) * STRIDE n), G (start n (n / 1024 * 262144 + a) + o) ≠ 0), u + leap (n / 1024 * 262144 + a) - 4110084 = x
  obtain ⟨k, i⟩ := Nat.exists_eq_add_of_le (show n / 1024 * 262144 ≤ leaprank (n / 1024) (x + 4110084 - u) by rw [leaprank.eq_def]; /-> ⊢ n / 1024 * 262144 ≤ n / 1024 * 262144 + depth (n / 1024) (x + 4110084 - u) * 256 + ((x + 4110084 - u) % 2568 - 1156) -/ omega)
  --> k : ℕ;  i : leaprank (n / 1024) (x + 4110084 - u) = n / 1024 * 262144 + k
  obtain ⟨⟨c, s⟩, -⟩ := ite_ne_right_iff.1 (T.earlier_eq (r := FOUND) i ▸ nonempty_range_iff.1 (nonempty_of_sum_ne_zero z))
  --> c : n / 1024 * 262144 + k < n * 256;  s : leap (n / 1024 * 262144 + k) = x + 4110084 - u
  have r := R (T.earlier_all i c s ▸ z)
  --> r : reach (leap (n / 1024 * 262144 + k)) ≤ 300
  have m : k ∈ range K := mem_range.2 (by omega)
  have j : u + leap (n / 1024 * 262144 + k) - 4110084 = x := by have := (U r).2; /-> this : 4110084 ≤ u + leap (n / 1024 * 262144 + k) ∧ 0 < leap (n / 1024 * 262144 + k) -/ omega
  exact ⟨k, m, E k m _ rfl r x j ▸ z, j⟩

end Tables
end
end Born
end

section -- Born.Nodes
/-! What the passes check about each node. -/

namespace Born
open Problem Finset Walsh Numerics Big
open scoped Pointwise
noncomputable section

variable {i j k m n p t w x a b c e : ℕ} {y z : Site}

theorem sum_pairs {M} [AddCommMonoid M] (f : ℕ → ℕ → M) : ∑ j ∈ range n, (f j 0 + f j 1) = ∑ j ∈ range (2 * n), f (j / 2) (j % 2) := by
  induction n <;> simp [mul_add, sum_range_succ, Nat.mul_add_div, add_assoc, *]

theorem sum_ins (f : ℕ → ℕ) : ∑ j ∈ range (inpairs i), loaded (inpair i j 0) (inpair i j 1) (f (inpair i j 0) + f (inpair i j 1)) = ∑ j ∈ range (ins i), f (inlane i j) := by
  spell [ins, inlane, loaded]; /-> ⊢ ∑ j ∈ range (inpairs i), … = ∑ j ∈ range (2 * inpairs i), f (inpair i (j / 2) (j % 2)) -/ exact sum_pairs fun j h => f (inpair i j h)

theorem sum_outs (f : ℕ → ℕ) : ∑ j ∈ range (outpairs i), loaded (outpair i j 0) (outpair i j 1) (f (outpair i j 0) + f (outpair i j 1)) = ∑ j ∈ range (outs i), f (outlane i j) := by
  spell [outs, outlane, loaded]; /-> ⊢ ∑ j ∈ range (outpairs i), … = ∑ j ∈ range (2 * outpairs i), f (outpair i (j / 2) (j % 2)) -/ exact sum_pairs fun j h => f (outpair i j h)

theorem fold_eq (F : ℕ → ℕ → ℕ → ℕ → ℕ) {E : ℕ → ℕ → ℕ → ℕ} {f g h : ℕ → ℕ} (e : ∀ j a b c, F j a b c = if j = 0 then E a b c else F (j - 1) (a + f j) (b + g j) (c + h j)) (n a b c) :
    F n a b c = E (a + ∑ j ∈ range n, f (j + 1)) (b + ∑ j ∈ range n, g (j + 1)) (c + ∑ j ∈ range n, h (j + 1)) := by
  induction n generalizing a b c <;> rw [e] <;> clear e <;> simp [sum_range_succ_comm, add_assoc, *]

def Window (w : ℕ) : Prop := w = 0 ∨ 36 ≤ rear w ∧ front w ≤ 220 ∧ flank w + strips w + 4 * files w ≤ 65

theorem zone_le : zone w x ≤ 4 := by spell [zone]; /-> ⊢ (if w = 0 then 2 else if x / 2568 < rear w + 1472 then 0 else if front w + 1472 ≤ x / 2568 then 1 else if 4 * (x % 2568) + rear w + 3 < 4 * flank w + x / 2568 + 3536 then 2 else if 4 * (x % 2568) + rear w + 3 < 4 * flank w + 16 * files w + x / 2568 + 3536 then 4 else 3) ≤ 4 -/ split_ifs <;> omega

theorem zone_iff : zone w x = 4 ↔ w ≠ 0 ∧ rear w + 1472 ≤ x / 2568 ∧ x / 2568 < front w + 1472 ∧
    4 * flank w + x / 2568 + 3533 ≤ 4 * (x % 2568) + rear w ∧ 4 * (x % 2568) + rear w < 4 * flank w + 16 * files w + x / 2568 + 3533 := by
  spell [zone]; split_ifs <;> simp only [false_iff, true_iff, Nat.reduceEqDiff] <;> omega

theorem Window.inbox (W : Window w) (h : zone w x = 4) : inbox x = 1 := by rw [Window] at W; /-> W : w = 0 ∨ 36 ≤ rear w ∧ front w ≤ 220 ∧ flank w + strips w + 4 * files w ≤ 65 -/ grid [zone_iff.1 h, W]

structure Fenced (i w : ℕ) : Prop where
  window : Window w
  leaf : w = 0 ↔ outs i = 0
  covers : ∀ j < outs i, zone w (widen (place (outlane i j) / 2)) = 4

structure Framed (i f w : ℕ) : Prop extends Fenced i w where
  le_root : ∀ t < 4, (w = 0 → t = 2) → square (tailroot t f) < FOUND → ∑ j ∈ range (ins i), lanenorm t i w j ≤ tailroot t f

theorem LENGTH_byte (h : t < 4) (l : ¬ x < 4294967296) : LENGTH (byte x t) = square (tailroot t x) := by
  rw [joined.length (by rw [byte]; omega), lengthvalue.eq_def, square.eq_def, tailroot.eq_def, byte, if_neg l]
  --> ⊢ LENGTHROOT (x / 256 ^ t % 256) % 4294967296 * (LENGTHROOT (x / 256 ^ t % 256) % 4294967296) = LENGTHROOT (if t = 0 then x % 256 else if t = 1 then x / 256 % 256 else if t = 2 then x / 65536 % 256 else x / 16777216 % 256) % 4294967296 * (LENGTHROOT (if t = 0 then x % 256 else if t = 1 then x / 256 % 256 else if t = 2 then x / 65536 % 256 else x / 16777216 % 256) % 4294967296)
  interval_cases t <;> simp only [Nat.reducePow, Nat.div_one, Nat.reduceEqDiff, if_true, if_false]

theorem weightails_spec (v : ℕ → ℕ) (f : weightails j i w (v 0) (v 1) (v 2) (v 3) = x) :
    x / 4294967296 = w ∧ (w ≠ 0 → ∀ t < 4, byte x t = encode (square (v t + ∑ j ∈ range j, (tailnorm t w (foot i / 128) (inpair i j 0) + tailnorm t w (foot i / 128) (inpair i j 1))))) := by
  induction j using Nat.strong_induction_on generalizing v with | _ j ih
  --> ih : ∀ m < j, ∀ (v : ℕ → ℕ), weightails m i w (v 0) (v 1) (v 2) (v 3) = x → x / 4294967296 = w ∧ (w ≠ 0 → ∀ t < 4, byte x t = encode (square (v t + ∑ j ∈ range m, (tailnorm t w (foot i / 128) (inpair i j 0) + tailnorm t w (foot i / 128) (inpair i j 1)))))
  simp -implicitDefEqProofs only [weightails.eq_def j, loaded.eq_def] at f
  split at f
  --> h✝ : j = 0 ∨ w = 0
  --> f : encode (square (v 0)) + encode (square (v 1)) * 256 + encode (square (v 2)) * 65536 + encode (square (v 3)) * 16777216 + w * 4294967296 = x
  · have l (t) (_ : t < 4) := encode_lt (square (v t))
    --> l : ∀ t < 4, encode (square (v t)) < 256
    simp only [Nat.forall_lt_succ_right, byte, Nat.not_lt_zero, false_imp_iff, implies_true, true_and] at l ⊢
    --> l : ((encode (square (v 0)) < 256 ∧ encode (square (v 1)) < 256) ∧ encode (square (v 2)) < 256) ∧ encode (square (v 3)) < 256
    --> ⊢ (long)
    exact ⟨by omega, fun _ => by simp only [show j = 0 by omega, sum_range_zero, add_zero]; /-> x✝ : w ≠ 0  ⊢ ((x / 256 ^ 0 % 256 = encode (square (v 0)) ∧ x / 256 ^ 1 % 256 = encode (square (v 1))) ∧ x / 256 ^ 2 % 256 = encode (square (v 2))) ∧ x / 256 ^ 3 % 256 = encode (square (v 3)) -/ omega⟩
  --> h✝ : ¬(j = 0 ∨ w = 0)
  obtain _ | j := j; /-> ih : ∀ m < 0, ∀ (v : ℕ → ℕ), weightails m i w (v 0) (v 1) (v 2) (v 3) = x → x / 4294967296 = w ∧ (w ≠ 0 → ∀ t < 4, byte x t = encode (square (v t + ∑ j ∈ range m, (tailnorm t w (foot i / 128) (inpair i j 0) + tailnorm t w (foot i / 128) (inpair i j 1)))));  h✝ : ¬(0 = 0 ∨ w = 0)  ⊢ x / 4294967296 = w ∧ (w ≠ 0 → ∀ t < 4, byte x t = encode (square (v t + ∑ j ∈ range 0, …))) -/ omega
  --> ih : ∀ m < j + 1, …;  h✝ : ¬(j + 1 = 0 ∨ w = 0)
  --> ⊢ x / 4294967296 = w ∧ (w ≠ 0 → ∀ t < 4, byte x t = encode (square (v t + ∑ j ∈ range (j + 1), …)))
  simpa only [sum_range_succ_comm, add_assoc] using ih j (by omega) (fun t => v t + (tailnorm t w (foot i / 128) (inpair i j 0) + tailnorm t w (foot i / 128) (inpair i j 1))) f

theorem fence_spec (f : fence j i a b c e = w) (h : w < 2 ^ 64 ∧ 0 < outs i)
    (l : ∀ k < outs i, j ≤ k / 2 → a ≤ place (outlane i k) / 256 ∧ place (outlane i k) / 256 ≤ b ∧ c ≤ across (outlane i k) ∧ across (outlane i k) ≤ e) : Fenced i w := by
  induction j generalizing a b c e with rw [fence.eq_def] at f
  | zero =>
    --> f : (have u := outpair i (0 - 1) 0; have v := outpair i (0 - 1) 1; if 0 = 0 then enclose (framing i a b c e) a b c e else fence (0 - 1) i (min (min a (place u / 256)) (place v / 256)) (max (max b (place u / 256)) (place v / 256)) (min (min c (across u)) (across v)) (max (max e (across u)) (across v))) = w
    --> l : ∀ k < outs i, 0 ≤ k / 2 → …
    simp -implicitDefEqProofs only [if_true, enclose.eq_def, fail.eq_def] at f
    generalize framing i a b c e = v at f
    --> v : ℕ
    --> f : (if 36 ≤ rear v ∧ front v ≤ 220 ∧ flank v + strips v + 4 * files v ≤ 65 ∧ rear v ≤ a ∧ b < front v ∧ 4 * flank v + 253 ≤ c + rear v ∧ e + rear v < 4 * flank v + 16 * files v + 253 then v else (v + 2) * 9223372036854775808) = w
    split at f
    swap; /-> h✝ : ¬(36 ≤ rear v ∧ front v ≤ 220 ∧ flank v + strips v + 4 * files v ≤ 65 ∧ rear v ≤ a ∧ b < front v ∧ 4 * flank v + 253 ≤ c + rear v ∧ e + rear v < 4 * flank v + 16 * files v + 253);  f : (v + 2) * 9223372036854775808 = w -/ omega
    --> h✝ : 36 ≤ rear v ∧ front v ≤ 220 ∧ flank v + strips v + 4 * files v ≤ 65 ∧ rear v ≤ a ∧ b < front v ∧ 4 * flank v + 253 ≤ c + rear v ∧ e + rear v < 4 * flank v + 16 * files v + 253
    --> f : v = w
    rename_i s
    --> s : 36 ≤ rear v ∧ front v ≤ 220 ∧ flank v + strips v + 4 * files v ≤ 65 ∧ rear v ≤ a ∧ b < front v ∧ 4 * flank v + 253 ≤ c + rear v ∧ e + rear v < 4 * flank v + 16 * files v + 253
    subst f
    --> h : v < 2 ^ 64 ∧ 0 < outs i  ⊢ Fenced i v
    refine ⟨.inr (by omega), by grid [rear.eq_def v], fun k o => ?_⟩
    --> k : ℕ;  o : k < outs i  ⊢ zone v (widen (place (outlane i k) / 2)) = 4
    have l := l k o (by omega)
    --> l : a ≤ place (outlane i k) / 256 ∧ place (outlane i k) / 256 ≤ b ∧ c ≤ across (outlane i k) ∧ across (outlane i k) ≤ e
    rw [across.eq_def] at l
    --> l : a ≤ place (outlane i k) / 256 ∧ place (outlane i k) / 256 ≤ b ∧ c ≤ 4 * (place (outlane i k) / 2 % 128) + 256 - place (outlane i k) / 256 ∧ 4 * (place (outlane i k) / 2 % 128) + 256 - place (outlane i k) / 256 ≤ e
    rw [zone_iff]
    --> ⊢ v ≠ 0 ∧ rear v + 1472 ≤ widen (place (outlane i k) / 2) / 2568 ∧ widen (place (outlane i k) / 2) / 2568 < front v + 1472 ∧ 4 * flank v + widen (place (outlane i k) / 2) / 2568 + 3533 ≤ 4 * (widen (place (outlane i k) / 2) % 2568) + rear v ∧ 4 * (widen (place (outlane i k) / 2) % 2568) + rear v < 4 * flank v + 16 * files v + widen (place (outlane i k) / 2) / 2568 + 3533
    grid [l, s, place_lt (outlane i k), rear.eq_def v]
  | succ j ih =>
    --> ih : ∀ {a b c e : ℕ}, fence j i a b c e = w → (∀ k < outs i, j ≤ k / 2 → a ≤ place (outlane i k) / 256 ∧ place (outlane i k) / 256 ≤ b ∧ c ≤ across (outlane i k) ∧ across (outlane i k) ≤ e) → Fenced i w
    --> f : (have u := outpair i (j + 1 - 1) 0; have v := outpair i (j + 1 - 1) 1; if j + 1 = 0 then enclose (framing i a b c e) a b c e else fence (j + 1 - 1) i (min (min a (place u / 256)) (place v / 256)) (max (max b (place u / 256)) (place v / 256)) (min (min c (across u)) (across v)) (max (max e (across u)) (across v))) = w
    --> l : ∀ k < outs i, j + 1 ≤ k / 2 → …
    simp -implicitDefEqProofs only [if_neg j.succ_ne_zero, Nat.add_sub_cancel] at f
    --> f : fence j i (min (min a (place (outpair i j 0) / 256)) (place (outpair i j 1) / 256)) (max (max b (place (outpair i j 0) / 256)) (place (outpair i j 1) / 256)) (min (min c (across (outpair i j 0))) (across (outpair i j 1))) (max (max e (across (outpair i j 0))) (across (outpair i j 1))) = w
    refine ih f fun k o h => ?_
    --> k : ℕ;  o : k < outs i;  h : j ≤ k / 2
    --> ⊢ min (min a (place (outpair i j 0) / 256)) (place (outpair i j 1) / 256) ≤ place (outlane i k) / 256 ∧ place (outlane i k) / 256 ≤ max (max b (place (outpair i j 0) / 256)) (place (outpair i j 1) / 256) ∧ min (min c (across (outpair i j 0))) (across (outpair i j 1)) ≤ across (outlane i k) ∧ across (outlane i k) ≤ max (max e (across (outpair i j 0))) (across (outpair i j 1))
    obtain rfl | h := h.eq_or_lt
    --> ih : ∀ {a b c e : ℕ}, fence (k / 2) i a b c e = w → (∀ k_1 < outs i, k / 2 ≤ k_1 / 2 → a ≤ place (outlane i k_1) / 256 ∧ place (outlane i k_1) / 256 ≤ b ∧ c ≤ across (outlane i k_1) ∧ across (outlane i k_1) ≤ e) → Fenced i w
    --> l : ∀ k_1 < outs i, k / 2 + 1 ≤ k_1 / 2 → a ≤ place (outlane i k_1) / 256 ∧ place (outlane i k_1) / 256 ≤ b ∧ c ≤ across (outlane i k_1) ∧ across (outlane i k_1) ≤ e
    --> f : fence (k / 2) i (min (min a (place (outpair i (k / 2) 0) / 256)) (place (outpair i (k / 2) 1) / 256)) (max (max b (place (outpair i (k / 2) 0) / 256)) (place (outpair i (k / 2) 1) / 256)) (min (min c (across (outpair i (k / 2) 0))) (across (outpair i (k / 2) 1))) (max (max e (across (outpair i (k / 2) 0))) (across (outpair i (k / 2) 1))) = w
    --> h : k / 2 ≤ k / 2  ⊢ (long)
    · rcases k.mod_two_eq_zero_or_one with h | h <;> simp [outlane.eq_def, h]
    --> h : j < k / 2
    · simp [l k o h]

theorem SHELF_eq : SHELF c = INNER + ∑ j ∈ range (8 * c), pages j := by
  induction c with rw [SHELF.eq_def]
  --> ⊢ (if 0 = 0 then INNER else SHELF (0 - 1) + pagesum_ (0 - 1) 8) = INNER + ∑ j ∈ range (8 * 0), pages j
  | zero => simp
  --> ih : SHELF c = INNER + ∑ j ∈ range (8 * c), pages j
  --> ⊢ (if c + 1 = 0 then INNER else SHELF (c + 1 - 1) + pagesum_ (c + 1 - 1) 8) = INNER + ∑ j ∈ range (8 * (c + 1)), pages j
  | succ c ih => rw [if_neg c.succ_ne_zero, Nat.add_sub_cancel, ih, pagesum_.eq, pagesum.eq_def, mul_add, sum_range_add, add_assoc]

theorem shelf_eq : shelf i = INNER + ∑ j ∈ range i, pages j := by rw [shelf.eq_def, SHELF_eq, pagesum.eq_def, add_assoc, ← sum_range_add, Nat.div_add_mod]

theorem PAGE_eq (h : i < NODES) (l : k < pages i) : PAGE (shelf i + k) = weighpage i (k + 1) := by
  have M {j n} (h : j ≤ n) := sum_le_sum_of_subset (f := pages) (range_mono h)
  --> M : ∀ {j n : ℕ}, j ≤ n → ∑ x ∈ range j, pages x ≤ ∑ x ∈ range n, pages x
  have F (f j p) (e : ∑ j ∈ range j, pages j + p = ∑ j ∈ range i, pages j + k) (h : i < j + f) : findpage f j p = weighpage i (k + 1) := by
    induction f generalizing j p with (have := @M (i + 1) j; have := @M (j + 1) i; simp only [sum_range_succ] at *)
    --> h : i < j + 0;  this✝ : i + 1 ≤ j → ∑ x ∈ range i, pages x + pages i ≤ ∑ x ∈ range j, pages x
    --> this : j + 1 ≤ i → ∑ x ∈ range j, pages x + pages j ≤ ∑ x ∈ range i, pages x
    --> ⊢ findpage 0 j p = weighpage i (k + 1)
    | zero => omega
    | succ f ih =>
      --> ih : ∀ (j p : ℕ), ∑ j ∈ range j, pages j + p = ∑ j ∈ range i, pages j + k → i < j + f → findpage f j p = weighpage i (k + 1)
      --> h : i < j + (f + 1);  this✝ : i + 1 ≤ j → ∑ x ∈ range i, pages x + pages i ≤ ∑ x ∈ range j, pages x
      --> this : j + 1 ≤ i → ∑ x ∈ range j, pages x + pages j ≤ ∑ x ∈ range i, pages x
      --> ⊢ findpage (f + 1) j p = weighpage i (k + 1)
      rw [findpage.eq_def]
      --> ⊢ (if f + 1 = 0 ∨ p < pages j then weighpage j (p + 1) else findpage (f + 1 - 1) (j + 1) (p - pages j)) = weighpage i (k + 1)
      obtain rfl | n := eq_or_ne j i
      --> h✝ : j < NODES;  l : k < pages j
      --> ih : ∀ (j_1 p : ℕ), ∑ j ∈ range j_1, pages j + p = ∑ j ∈ range j, pages j + k → j < j_1 + f → findpage f j_1 p = weighpage j (k + 1)
      --> e : ∑ j ∈ range j, pages j + p = ∑ j ∈ range j, pages j + k;  h : j < j + (f + 1)
      --> this✝ this : j + 1 ≤ j → ∑ x ∈ range j, pages x + pages j ≤ ∑ x ∈ range j, pages x
      --> ⊢ … = weighpage j (k + 1)
      · rw [if_pos (by omega), Nat.add_left_cancel e]
      --> n : j ≠ i
      rw [if_neg (by omega), Nat.add_sub_cancel, ih _ _ (by rw [sum_range_succ]; omega) (by omega)]
  rw [PAGE.eq_def, shelf_eq, if_neg (by omega)]
  --> ⊢ shelved (INNER + ∑ j ∈ range i, pages j + k) = weighpage i (k + 1)
  spell [shelved]
  --> ⊢ findpage NODES (8 * if SHELF (shelfguess 8388608 … 0) ≤ INNER + ∑ j ∈ range i, pages j + k then shelfguess 8388608 (INNER + ∑ j ∈ range i, pages j + k) 0 else 0) (INNER + ∑ j ∈ range i, pages j + k - SHELF (if SHELF (shelfguess 8388608 (INNER + ∑ j ∈ range i, pages j + k) 0) ≤ INNER + ∑ j ∈ range i, pages j + k then shelfguess 8388608 (INNER + ∑ j ∈ range i, pages j + k) 0 else 0)) = weighpage i (k + 1)
  generalize e : ite (SHELF _ ≤ _) _ 0 = c
  --> c : ℕ
  --> e : (if SHELF (shelfguess 8388608 (INNER + ∑ j ∈ range i, pages j + k) 0) ≤ INNER + ∑ j ∈ range i, pages j + k then shelfguess 8388608 (INNER + ∑ j ∈ range i, pages j + k) 0 else 0) = c
  --> ⊢ findpage NODES (8 * c) (INNER + ∑ j ∈ range i, pages j + k - SHELF c) = weighpage i (k + 1)
  have : SHELF c ≤ INNER + ∑ j ∈ range i, pages j + k := e ▸ iteInduction (motive := (SHELF · ≤ _)) id fun _ => by simp [SHELF_eq, add_assoc]
  exact F _ _ _ (by rw [SHELF_eq] at this ⊢; omega) (by omega)

theorem weighnode_lt (i) : weighnode i < 256 := by spell [weighnode]; /-> ⊢ (if alive (frameof i) = 1 ∧ alive (if outs i > 0 then traversed (scanwindow i (frameof i) 4611686018427387904) else square (frameof i)) = 1 ∧ (outs i = 0 ∨ i < INNER) then encode (RATE (2 * size i) * ((if outs i > 0 then traversed (scanwindow i (frameof i) 4611686018427387904) else square (frameof i)) + holerate (size i) * traversed (enterholes i 4611686018427387904))) else 255) < 256 -/ exact iteInduction (motive := (· < 256)) (fun _ => encode_lt _) (by omega)

theorem byte_OCTET (l : t < 8) : byte (OCTET c) t = if 8 * c + t < NODES then weighnode (8 * c + t) else 0 := by
  spell [OCTET, weighoctet_]
  --> ⊢ byte (weighoctet (min (NODES - 8 * c) 8) c 0) t = if 8 * c + t < NODES then weighnode (8 * c + t) else 0
  rw [byte_horner (F := (weighoctet · c)) (f := fun t => weighnode (8 * c + t)) (weighoctet.eq_def · c) fun _ => weighnode_lt _]
  --> ⊢ (if t < min (NODES - 8 * c) 8 then weighnode (8 * c + t) else byte 0 (t - min (NODES - 8 * c) 8)) = …
  exact if_congr (by omega) rfl (by simp [byte])

theorem CUM_zero : CUM 0 = 0 := by rw [CUM.eq_def, if_pos rfl]

theorem CUM_succ (c) : CUM (c + 1) = CUM c + ∑ t ∈ range 8, LENGTH (byte (OCTET c) t) := by
  rw [CUM.eq_def, if_neg c.succ_ne_zero, Nat.add_sub_cancel, octetlength_.eq, octetlength.eq_def]
  --> ⊢ CUM c + (LENGTH (OCTET c % 256) + LENGTH (OCTET c / 256 % 256) + LENGTH (OCTET c / 65536 % 256) + LENGTH (OCTET c / 16777216 % 256) + LENGTH (OCTET c / 4294967296 % 256) + LENGTH (OCTET c / 1099511627776 % 256) + LENGTH (OCTET c / 281474976710656 % 256) + LENGTH (OCTET c / 72057594037927936 % 256)) = …
  generalize OCTET c = x
  --> x : ℕ
  --> ⊢ CUM c + (LENGTH (x % 256) + LENGTH (x / 256 % 256) + LENGTH (x / 65536 % 256) + LENGTH (x / 16777216 % 256) + LENGTH (x / 4294967296 % 256) + LENGTH (x / 1099511627776 % 256) + LENGTH (x / 281474976710656 % 256) + LENGTH (x / 72057594037927936 % 256)) = CUM c + ∑ t ∈ range 8, LENGTH (byte x t)
  simp only [sum_range_succ, sum_range_zero, byte, zero_add, Nat.reducePow, Nat.div_one]

theorem CUM_mono : Monotone CUM := monotone_nat_of_le_succ fun c => le_self_add.trans (CUM_succ c).ge

theorem Tables.alive_frame (T : Tables) (h : i < NODES) :
    alive (frameof i) = 1 ∧ alive (if outs i > 0 then traversed (scanwindow i (frameof i) 4611686018427387904) else square (frameof i)) = 1 ∧ (outs i = 0 ∨ i < INNER) := by
  by_contra n
  --> n : ¬(alive (frameof i) = 1 ∧ alive (if outs i > 0 then traversed (scanwindow i (frameof i) 4611686018427387904) else square (frameof i)) = 1 ∧ (outs i = 0 ∨ i < INNER))
  --> ⊢ False
  have l : i % 8 < 8 := by omega
  have := single_le_sum_of_canonicallyOrdered (f := fun t => LENGTH (byte (OCTET (i / 8)) t)) (mem_range.2 l)
  --> this : LENGTH (byte (OCTET (i / 8)) (i % 8)) ≤ ∑ j ∈ range 8, LENGTH (byte (OCTET (i / 8)) j)
  rw [byte_OCTET l, Nat.div_add_mod, if_pos h] at this
  --> this : LENGTH (weighnode i) ≤ ∑ j ∈ range 8, LENGTH (byte (OCTET (i / 8)) j)
  spell [weighnode] at this
  --> this : LENGTH (if alive (frameof i) = 1 ∧ alive (if outs i > 0 then traversed (scanwindow i (frameof i) 4611686018427387904) else square (frameof i)) = 1 ∧ (outs i = 0 ∨ i < INNER) then encode (RATE (2 * size i) * ((if outs i > 0 then traversed (scanwindow i (frameof i) 4611686018427387904) else square (frameof i)) + holerate (size i) * traversed (enterholes i 4611686018427387904))) else 255) ≤ …
  rw [if_neg n] at this
  --> this : LENGTH 255 ≤ ∑ j ∈ range 8, LENGTH (byte (OCTET (i / 8)) j)
  grid [T.line, T.endless, LINE.eq_def, CUM_succ (i / 8), @CUM_mono (i / 8 + 1) (NODES / 8 + 1)]

theorem Tables.framed (T : Tables) (h : i < NODES) : Framed i (frameof i) (frameof i / 4294967296) := by
  obtain ⟨f, m, -⟩ := T.alive_frame h
  --> f : alive (frameof i) = 1
  --> m : alive (if outs i > 0 then traversed (scanwindow i (frameof i) 4611686018427387904) else square (frameof i)) = 1
  rw [alive_iff] at f m
  --> f : frameof i < 2 ^ 64
  --> m : (if outs i > 0 then traversed (scanwindow i (frameof i) 4611686018427387904) else square (frameof i)) < 2 ^ 64
  obtain o | o := (outs i).eq_zero_or_pos
  --> o : outs i = 0
  · rw [if_neg (by omega), square.eq_def] at m
    --> m : frameof i * frameof i < 2 ^ 64
    replace m : frameof i < 4294967296 := Nat.mul_self_lt_mul_self_iff.1 (by omega)
    rw [Nat.div_eq_of_lt m]
    --> ⊢ Framed i (frameof i) 0
    refine ⟨⟨.inl rfl, by omega, by omega⟩, fun t _ e _ => ?_⟩
    --> t : ℕ;  x✝¹ : t < 4;  e : 0 = 0 → t = 2;  x✝ : square (tailroot t (frameof i)) < 9223372036854775808
    --> ⊢ ∑ j ∈ range (ins i), lanenorm t i 0 j ≤ tailroot t (frameof i)
    rw [tailroot.eq_def, if_pos m, frameof.eq_def, if_neg (by omega), sum_ins (tailnorm _ _ _), e rfl]
    --> ⊢ ∑ j ∈ range (ins i), lanenorm 2 i 0 j ≤ ∑ j ∈ range (ins i), tailnorm 2 0 (foot i / 128) (inlane i j)
    exact sum_le_sum fun _ _ => (lanenorm.eq_def ..).le
  --> o : outs i > 0
  have e := (frameof.eq_def i).symm
  --> e : (if outs i > 0 then FRAME i else ∑ j ∈ range (inpairs i), loaded (inpair i j 0) (inpair i j 1) (tailnorm 2 0 (foot i / 128) (inpair i j 0) + tailnorm 2 0 (foot i / 128) (inpair i j 1))) = frameof i
  simp -implicitDefEqProofs only [FRAME.eq_def, weighframe_.eq, weighframe.eq_def, o, if_true] at e
  --> e : weightails (inpairs i) i (fence (outpairs i) i 999 0 999 0) 0 0 0 0 = frameof i
  obtain ⟨e, b⟩ := weightails_spec (fun _ => 0) e
  --> e : frameof i / 4294967296 = fence (outpairs i) i 999 0 999 0
  --> b : fence (outpairs i) i 999 0 999 0 ≠ 0 → ∀ t < 4, byte (frameof i) t = encode (square (0 + ∑ j ∈ range (inpairs i), (tailnorm t (fence (outpairs i) i 999 0 999 0) (foot i / 128) (inpair i j 0) + tailnorm t (fence (outpairs i) i 999 0 999 0) (foot i / 128) (inpair i j 1))))
  have F := fence_spec e.symm (by omega) (by rw [outs.eq_def]; /-> ⊢ ∀ k < 2 * outpairs i, outpairs i ≤ k / 2 → 999 ≤ place (outlane i k) / 256 ∧ place (outlane i k) / 256 ≤ 0 ∧ 999 ≤ across (outlane i k) ∧ across (outlane i k) ≤ 0 -/ omega)
  --> F : Fenced i (frameof i / 4294967296)
  refine ⟨F, fun t l _ => ?_⟩
  --> t : ℕ;  l : t < 4;  x✝ : frameof i / 4294967296 = 0 → t = 2
  --> ⊢ square (tailroot t (frameof i)) < 9223372036854775808 → ∑ j ∈ range (ins i), lanenorm t i (frameof i / 4294967296) j ≤ tailroot t (frameof i)
  rw [← Nat.mul_self_le_mul_self_iff, ← square.eq_def, ← square.eq_def, ← LENGTH_byte l (by grid [F.leaf]), b (by grid [F.leaf]) t l, ← e, zero_add, sum_pairs fun j h => tailnorm t _ _ (inpair i j h)]
  --> ⊢ LENGTH (encode (square (∑ j ∈ range (2 * inpairs i), tailnorm t (frameof i / 4294967296) (foot i / 128) (inpair i (j / 2) (j % 2))))) < 9223372036854775808 → square (∑ j ∈ range (ins i), …) ≤ LENGTH (encode (square (∑ j ∈ range (2 * inpairs i), tailnorm t (frameof i / 4294967296) (foot i / 128) (inpair i (j / 2) (j % 2)))))
  spell [lanenorm, inlane]
  --> ⊢ … → square (∑ j ∈ range (ins i), …) ≤ LENGTH (encode (square (∑ j ∈ range (2 * inpairs i), tailnorm t (frameof i / 4294967296) (foot i / 128) (inpair i (j / 2) (j % 2)))))
  exact T.le_encode

def handle (g : ℕ → ℕ) : ℕ → ℕ
  | 0 => ROOT
  | j + 1 => Numerics.step (handle g j) (g j)

theorem handle_congr {f g : ℕ → ℕ} (h : ∀ j < n, f j = g j) : handle f n = handle g n := by
  induction n with rw [handle, handle]
  --> ih : (∀ j < n, f j = g j) → handle f n = handle g n;  h : ∀ j < n + 1, f j = g j
  --> ⊢ Numerics.step (handle f n) (f n) = Numerics.step (handle g n) (g n)
  | succ n ih => rw [ih fun j _ => h j (by omega), h n (by omega)]

def gaps (i j : ℕ) : ℕ := knot i j - knot i (j + 1)

def Spelt (i n h : ℕ) : Prop := h < 2 ^ 64 → h = handle (gaps i) n ∧ ∀ k < n, knot i (k + 1) < knot i k ∧ knot i (k + 1) % 128 < 64

theorem foot_eq (i) : foot i = knot i (size i - 1) := by rw [foot.eq_def, knot.eq_def, if_neg (by omega)]
theorem trunk_eq (h : j + 1 < size i) : trunk (stem i) j % 32768 = knot i j := by rw [knot.eq_def, if_pos (by omega)]
theorem shin_eq (h : 1 < size i) : shin i = knot i (size i - 2) := by rw [shin.eq_def, trunk_eq (by omega)]

theorem Spelt.follow (S : Spelt i n x) (e : m = n + 1) : Spelt i m (follow x (knot i n) (knot i m)) := by
  rw [Spelt, follow.eq_def, fail.eq_def, e]
  --> ⊢ (if knot i (n + 1) < knot i n ∧ knot i (n + 1) % 128 < 64 ∧ alive x = 1 then Numerics.step x (knot i n - knot i (n + 1)) else (x + 2) * 9223372036854775808) < 2 ^ 64 → (if knot i (n + 1) < knot i n ∧ knot i (n + 1) % 128 < 64 ∧ alive x = 1 then Numerics.step x (knot i n - knot i (n + 1)) else (x + 2) * 9223372036854775808) = handle (gaps i) (n + 1) ∧ ∀ k < n + 1, knot i (k + 1) < knot i k ∧ knot i (k + 1) % 128 < 64
  split_ifs with c
  swap; /-> c : ¬(knot i (n + 1) < knot i n ∧ knot i (n + 1) % 128 < 64 ∧ alive x = 1)  ⊢ (x + 2) * 9223372036854775808 < 2 ^ 64 → (x + 2) * 9223372036854775808 = handle (gaps i) (n + 1) ∧ … -/ omega
  --> c : knot i (n + 1) < knot i n ∧ knot i (n + 1) % 128 < 64 ∧ alive x = 1
  --> ⊢ … < 2 ^ 64 → … = handle (gaps i) (n + 1) ∧ …
  obtain ⟨a, b⟩ := S (alive_iff.1 c.2.2)
  --> a : x = handle (gaps i) n;  b : ∀ k < n, knot i (k + 1) < knot i k ∧ knot i (k + 1) % 128 < 64
  exact fun _ => ⟨by rw [handle, a, gaps], Nat.forall_lt_succ_right.2 ⟨b, c.1, c.2.1⟩⟩

theorem Spelt.respell (S : Spelt i j x) (e : j + n = size i - 2) : Spelt i (size i - 2) (respell n (stem i) j x) := by
  induction n generalizing j x with rw [respell.eq_def]
  --> e : j + 0 = size i - 2
  --> ⊢ Spelt i (size i - 2) (if 0 = 0 then x else Numerics.respell (0 - 1) (Numerics.stem i) (j + 1) (Numerics.follow x (trunk (Numerics.stem i) j % 32768) (trunk (Numerics.stem i) (j + 1) % 32768)))
  | zero => rwa [if_pos rfl, ← e]
  --> ih : ∀ {j x : ℕ}, Spelt i j x → j + n = size i - 2 → Spelt i (size i - 2) (Numerics.respell n (Numerics.stem i) j x)
  --> e : j + (n + 1) = size i - 2
  --> ⊢ Spelt i (size i - 2) (if n + 1 = 0 then x else Numerics.respell (n + 1 - 1) (Numerics.stem i) (j + 1) (Numerics.follow x (trunk (Numerics.stem i) j % 32768) (trunk (Numerics.stem i) (j + 1) % 32768)))
  | succ n ih => rw [if_neg n.succ_ne_zero, Nat.add_sub_cancel, trunk_eq (by omega), trunk_eq (by omega)]; /-> ⊢ Spelt i (size i - 2) (Numerics.respell n (Numerics.stem i) (j + 1) (Numerics.follow x (knot i j) (knot i (j + 1)))) -/ exact ih (S.follow rfl) (by omega)

theorem census_spec (f : census n e c x w = m) (l : m < 2 ^ 64 ∧ n ≤ e) (h : c ≠ 0 → x = respell (c % 16 - 2) (c / 16) 0 ROOT) :
    w ≤ m ∧ ∀ i < e, e ≤ i + n → heft i < 2 ^ 40 ∧ isnodal i (respell (size i - 2) (stem i) 0 ROOT) = 1 ∧ (65536 < heft i → 2 ^ 48 ≤ m) := by
  induction n generalizing c x w with rw [census.eq_def] at f
  --> f : (have i := e - max 0 1; have c_1 := 16 * Numerics.stem i + size i; have k := if c_1 = c then x else respell (size i - 2) (Numerics.stem i) 0 ROOT; if 0 = 0 then w else if heft i < 1099511627776 ∧ isnodal i k = 1 then census (0 - 1) e c_1 k (w + heft i + (if heft i > 65536 then 1 else 0) * 281474976710656) else fail i) = m
  --> l : m < 2 ^ 64 ∧ 0 ≤ e  ⊢ w ≤ m ∧ ∀ i < e, e ≤ i + 0 → …
  | zero => exact ⟨by simp only [if_true] at f; omega, by omega⟩
  | succ n ih =>
    --> ih : ∀ {w x c : ℕ}, census n e c x w = m → m < 2 ^ 64 ∧ n ≤ e → (c ≠ 0 → x = respell (c % 16 - 2) (c / 16) 0 ROOT) → w ≤ m ∧ ∀ i < e, e ≤ i + n → heft i < 2 ^ 40 ∧ isnodal i (respell (size i - 2) (Numerics.stem i) 0 ROOT) = 1 ∧ (65536 < heft i → 2 ^ 48 ≤ m)
    --> f : (have i := e - max (n + 1) 1; have c_1 := 16 * Numerics.stem i + size i; have k := if c_1 = c then x else respell (size i - 2) (Numerics.stem i) 0 ROOT; if n + 1 = 0 then w else if heft i < 1099511627776 ∧ isnodal i k = 1 then census (n + 1 - 1) e c_1 k (w + heft i + (if heft i > 65536 then 1 else 0) * 281474976710656) else fail i) = m
    --> l : m < 2 ^ 64 ∧ n + 1 ≤ e  ⊢ w ≤ m ∧ ∀ i < e, e ≤ i + (n + 1) → …
    simp -implicitDefEqProofs only [if_neg n.succ_ne_zero, Nat.add_sub_cancel, fail.eq_def] at f
    generalize I : e - _ = i at f
    --> i : ℕ;  I : e - max (n + 1) 1 = i
    --> f : (if heft i < 1099511627776 ∧ isnodal i (if 16 * Numerics.stem i + size i = c then x else …) = 1 then census n e (16 * Numerics.stem i + size i) (if 16 * Numerics.stem i + size i = c then x else respell (size i - 2) (Numerics.stem i) 0 ROOT) … else (i + 2) * 9223372036854775808) = m
    generalize K : @ite _ _ (_) x _ = k at f
    --> k : ℕ
    --> K : (if 16 * Numerics.stem i + size i = c then x else respell (size i - 2) (Numerics.stem i) 0 ROOT) = k
    --> f : (if heft i < 1099511627776 ∧ isnodal i k = 1 then census n e (16 * Numerics.stem i + size i) k … else (i + 2) * 9223372036854775808) = m
    obtain ⟨a, f⟩ := (ite_eq_iff.1 f).resolve_right fun h => by have := h.2; /-> h : ¬(heft i < 1099511627776 ∧ isnodal i k = 1) ∧ (i + 2) * 9223372036854775808 = m;  this : (i + 2) * 9223372036854775808 = m  ⊢ False -/ omega
    --> a : heft i < 1099511627776 ∧ isnodal i k = 1
    --> f : census n e (16 * Numerics.stem i + size i) k (w + heft i + (if heft i > 65536 then 1 else 0) * 281474976710656) = m
    have s := a.2
    --> s : isnodal i k = 1
    spell [isnodal] at s
    --> s : (if 0 < size i ∧ size i ≤ 12 ∧ ins i < 8192 ∧ knot i 0 = 16416 ∧ 8192 ≤ foot i ∧ alive (if size i > 1 then follow k (shin i) (foot i) else k) = 1 ∧ arrive (if size i > 1 then follow k (shin i) (foot i) else k) = i then 1 else 0) = 1
    obtain ⟨_, _, -⟩ := bit_iff.1 s
    --> left✝¹ : 0 < size i;  left✝ : size i ≤ 12
    have E : (16 * stem i + size i) % 16 = size i ∧ (16 * stem i + size i) / 16 = stem i := by omega
    rw [ite_eq_right_iff.2 fun e => by rw [h (by omega), ← e, E.1, E.2]] at K
    --> K : respell (size i - 2) (Numerics.stem i) 0 ROOT = k
    obtain ⟨v, ih⟩ := ih f (by omega) fun _ => by rw [E.1, E.2, K]
    --> v : w + heft i + (if heft i > 65536 then 1 else 0) * 281474976710656 ≤ m
    --> ih : ∀ i < e, e ≤ i + n → heft i < 2 ^ 40 ∧ isnodal i (respell (size i - 2) (Numerics.stem i) 0 ROOT) = 1 ∧ (65536 < heft i → 2 ^ 48 ≤ m)
    refine ⟨by omega, fun j l _ => ?_⟩
    --> j : ℕ;  l : j < e;  x✝ : e ≤ j + (n + 1)
    --> ⊢ heft j < 2 ^ 40 ∧ isnodal j (respell (size j - 2) (Numerics.stem j) 0 ROOT) = 1 ∧ (65536 < heft j → 2 ^ 48 ≤ m)
    obtain rfl | o : j = i ∨ e ≤ j + n := by omega
    exacts [⟨by omega, K ▸ a.2, fun h => by rw [if_pos h] at v; omega⟩, ih j l o]

structure Nodal (i : ℕ) : Prop where
  lt : i < NODES
  counts : 0 < size i ∧ size i ≤ 12 ∧ ins i < 8192
  top : knot i 0 = 16416
  span : 8192 ≤ foot i
  found : arrive (handle (gaps i) (size i - 1)) = i
  falls : ∀ k < size i - 1, knot i (k + 1) < knot i k ∧ knot i (k + 1) % 128 < 64
  lanes : ∀ j < ins i, misplaced i (inlane i j) = 0
  framed : Framed i (frameof i) (frameof i / 4294967296)
  heavy : 65536 < bulk i → 2 ^ 48 ≤ BULK (i / 512)

theorem Tables.nodal (T : Tables) (h : i < NODES) : Nodal i := by
  have e := chunkend.eq_def (i / 512)
  --> e : chunkend (i / 512) = min NODES (512 * (i / 512) + 512)
  obtain ⟨l, n, v⟩ := (census_spec (census_.eq ▸ BULK.eq_def (i / 512)).symm ⟨alive_iff.1 (T.census _ (by omega)), by omega⟩ (by omega)).2 i (by omega) (by omega)
  --> l : heft i < 2 ^ 40;  n : isnodal i (respell (size i - 2) (Numerics.stem i) 0 ROOT) = 1
  --> v : 65536 < heft i → 2 ^ 48 ≤ BULK (i / 512)
  rw [heft.eq_def, sum_ins fun u => mag u + misplaced i u * _, sum_add_distrib, ← sum_mul, ← sum_ins mag, ← bulk.eq_def] at l v
  --> l : bulk i + (∑ i_1 ∈ range (ins i), misplaced i (inlane i i_1)) * 1099511627776 < 2 ^ 40
  --> v : 65536 < bulk i + (∑ i_1 ∈ range (ins i), misplaced i (inlane i i_1)) * 1099511627776 → 2 ^ 48 ≤ BULK (i / 512)
  spell [isnodal] at n
  --> n : (if 0 < size i ∧ size i ≤ 12 ∧ ins i < 8192 ∧ knot i 0 = 16416 ∧ 8192 ≤ foot i ∧ alive (if size i > 1 then follow … (shin i) (foot i) else respell (size i - 2) (Numerics.stem i) 0 ROOT) = 1 ∧ arrive (if size i > 1 then follow (respell (size i - 2) (Numerics.stem i) 0 ROOT) (shin i) (foot i) else respell (size i - 2) (Numerics.stem i) 0 ROOT) = i then 1 else 0) = 1
  obtain ⟨a, b, c, t, s, z, r⟩ := bit_iff.1 n
  --> a : 0 < size i;  b : size i ≤ 12;  c : ins i < 8192;  t : knot i 0 = 16416;  s : 8192 ≤ foot i
  --> z : alive (if size i > 1 then follow (respell (size i - 2) (Numerics.stem i) 0 ROOT) (shin i) (foot i) else respell (size i - 2) (Numerics.stem i) 0 ROOT) = 1
  --> r : arrive (if size i > 1 then follow (respell (size i - 2) (Numerics.stem i) 0 ROOT) (shin i) (foot i) else respell (size i - 2) (Numerics.stem i) 0 ROOT) = i
  have S := Spelt.respell (i := i) (fun _ => ⟨(handle.eq_1 _).symm, by omega⟩) (zero_add _)
  --> S : Spelt i (size i - 2) (respell (size i - 2) (Numerics.stem i) 0 ROOT)
  generalize E : ite (size i > 1) _ _ = x at z r
  --> x : ℕ
  --> E : (if size i > 1 then follow (respell (size i - 2) (Numerics.stem i) 0 ROOT) (shin i) (foot i) else respell (size i - 2) (Numerics.stem i) 0 ROOT) = x
  --> z : alive x = 1;  r : arrive x = i
  replace S : Spelt i (size i - 1) x := E ▸ iteInduction (fun h => by rw [shin_eq h, foot_eq]; exact S.follow (by omega)) fun _ => by rwa [show size i - 1 = size i - 2 by omega]
  obtain ⟨e, g⟩ := S (alive_iff.1 z)
  --> e : x = handle (gaps i) (size i - 1)
  --> g : ∀ k < size i - 1, knot i (k + 1) < knot i k ∧ knot i (k + 1) % 128 < 64
  exact ⟨h, ⟨a, b, c⟩, t, s, e ▸ r, g, fun j h => (sum_eq_zero_iff (f := fun j => misplaced i (inlane i j))).1 (by omega) j (mem_range.2 h), T.framed h, by omega⟩

/-- The set of a node, with its last site at 0. -/
irreducible_def body (i : ℕ) : Finset Site := (range (size i)).image fun j => near (knot i j)

theorem mem_body : y ∈ body i ↔ ∃ j < size i, near (knot i j) = y := by simp only [body_def, mem_image, mem_range]

theorem knot_mem (h : j < size i) : near (knot i j) ∈ body i := mem_body.2 ⟨j, h, rfl⟩

theorem falling_unique {f g : ℕ → Site} (hf : ∀ j k, j < k → k < m → Prec (f k) (f j)) (hg : ∀ j k, j < k → k < n → Prec (g k) (g j))
    (h : (range m).image f = (range n).image g) : m = n ∧ ∀ j < n, f j = g j := by
  have : (List.range m).map f = (List.range n).map g := @List.Pairwise.eq_of_mem_iff _ (fun y z => Prec z y) ⟨fun _ _ => by coords⟩ ⟨fun _ => by coords⟩ _ _
    (by simp +contextual [List.pairwise_iff_getElem, hf]) (by simp +contextual [List.pairwise_iff_getElem, hg]) (by simpa [Finset.ext_iff] using h)
  obtain rfl : m = n := by simpa using congrArg List.length this
  --> ⊢ m = m ∧ ∀ j < m, f j = g j
  simpa using this

namespace Nodal
variable (N : Nodal i)
include N

theorem anti (h : j < k) (l : k < size i) : knot i k < knot i j := by
  induction h with
  --> l : j.succ < size i  ⊢ knot i j.succ < knot i j
  | refl => exact (N.falls _ (by omega)).1
  --> a✝ : j.succ.le m✝;  ih : m✝ < size i → knot i m✝ < knot i j;  l : m✝.succ < size i
  --> ⊢ knot i m✝.succ < knot i j
  | step _ ih => exact (N.falls _ (by omega)).1.trans (ih (by omega))

theorem mono (h : j ≤ k) (l : k < size i) : knot i k ≤ knot i j := h.eq_or_lt.elim (fun h => by rw [h]) fun h => (N.anti h l).le

theorem knots (h : j < size i) : Boxed (knot i j) ∧ 8192 ≤ foot i ∧ foot i ≤ knot i j ∧ knot i j ≤ 16416 := by
  refine ⟨⟨knot_lt .., ?_⟩, N.span, foot_eq i ▸ N.mono (by omega) (by omega), N.top ▸ N.mono j.zero_le h⟩
  --> ⊢ knot i j % 128 < 64
  cases j
  --> h : 0 < size i  ⊢ knot i 0 % 128 < 64
  exacts [by rw [N.top]; omega, (N.falls _ (by omega)).2]

theorem feet : Boxed (foot i) ∧ 8192 ≤ foot i ∧ foot i ≤ 16416 := by grid [N.knots (Nat.sub_one_lt N.counts.1.ne'), foot_eq i]

theorem inlanes (h : j < ins i) : Boxed (place (inlane i j) / 2) ∧ len (whence (inlane i j) - near (foot i)) ≤ 64 ∧
    place (inlane i j) / 2 % 128 ≤ foot i % 128 + 32 ∧ foot i % 128 < place (inlane i j) / 2 % 128 + 32 := by
  have l := N.lanes j h
  --> l : misplaced i (inlane i j) = 0
  simp -implicitDefEqProofs only [misplaced.eq_def, Nat.add_eq_zero_iff] at l
  --> l : place (inlane i j) % 256 / 128 * 128 = 0 ∧ (foot i + 40992 - place (inlane i j) / 2) % 128 / 64 * 64 = 0 ∧ (foot i + 40992 - place (inlane i j) / 2) % 32768 / 16384 * 16384 = 0
  rw [whence]
  --> ⊢ Boxed (place (inlane i j) / 2) ∧ len (near (place (inlane i j) / 2) - near (foot i)) ≤ 64 ∧ …
  grid [N.feet, place_lt (inlane i j)]

theorem outlanes (h : j < outs i) : inbox (widen (place (outlane i j) / 2)) = 1 := N.framed.window.inbox (N.framed.covers j h)

theorem zero_mem : 0 ∈ body i := mem_body.2 ⟨0, N.counts.1, by grid [N.top]⟩

theorem ne_empty : body i ≠ ∅ := ne_empty_of_mem N.zero_mem

theorem apex_body : apex (body i) = 0 := apex_eq N.zero_mem fun y m => by obtain ⟨j, h, rfl⟩ := mem_body.1 m; /-> j : ℕ;  h : j < size i;  m : near (knot i j) ∈ body i  ⊢ ¬Prec 0 (near (knot i j)) -/ grid [N.knots h]

theorem nadir_body : nadir (body i) = near (foot i) :=
  nadir_eq (foot_eq i ▸ knot_mem (Nat.sub_one_lt N.counts.1.ne')) fun y m => by obtain ⟨j, h, rfl⟩ := mem_body.1 m; /-> j : ℕ;  h : j < size i;  m : near (knot i j) ∈ body i  ⊢ ¬Prec (near (knot i j)) (near (foot i)) -/ grid [N.knots h]

theorem knot_inj (h : j < size i) (l : k < size i) : knot i j = knot i k ↔ j = k :=
  ⟨fun e => by have := N.anti (j := j) (k := k); have := N.anti (j := k) (k := j); omega, congrArg _⟩

theorem sum_body {M} [AddCommMonoid M] (f : Site → M) : ∑ y ∈ body i, f y = ∑ j ∈ range (size i), f (near (knot i j)) := by
  rw [body_def, sum_image fun j h k l e => (N.knot_inj (by simpa using h) (by simpa using l)).1 (near_inj.1 e)]

theorem card_body : #(body i) = size i := by simpa using N.sum_body (M := ℕ) 1

theorem prec (h : j < k) (l : k < size i) : Prec (-y + near (knot i k)) (-y + near (knot i j)) := by grid [N.anti h l]

omit N in
theorem _root_.Born.vadd_body : y +ᵥ body i = (range (size i)).image fun j => y + near (knot i j) := by rw [body_def, vadd_finset_def, image_image]; /-> ⊢ image ((fun x => y +ᵥ x) ∘ fun j => near (knot i j)) (range (size i)) = … -/ rfl

theorem unique (M : Nodal m) : -y +ᵥ body i = -z +ᵥ body m ↔ i = m ∧ y = z := by
  refine ⟨fun h => ?_, fun h => by rw [h.1, h.2]⟩
  --> h : -y +ᵥ body i = -z +ᵥ body m  ⊢ i = m ∧ y = z
  rw [vadd_body, vadd_body] at h
  --> h : image (fun j => -y + near (knot i j)) (range (size i)) = image (fun j => -z + near (knot m j)) (range (size m))
  obtain ⟨s, h⟩ := falling_unique (fun _ _ => N.prec) (fun _ _ => M.prec) h
  --> s : size i = size m;  h : ∀ j < size m, -y + near (knot i j) = -z + near (knot m j)
  obtain rfl : y = z := by simpa [N.top, M.top] using h 0 M.counts.1
  --> ⊢ i = m ∧ y = y
  simp only [add_right_inj, near_inj] at h
  --> h : ∀ j < size m, knot i j = knot m j
  refine ⟨N.found.symm.trans (.trans (congrArg arrive ?_) M.found), rfl⟩
  --> ⊢ handle (gaps i) (size i - 1) = handle (gaps m) (size m - 1)
  rw [s, handle_congr fun j l => ?_]
  --> j : ℕ;  l : j < size m - 1  ⊢ gaps i j = gaps m j
  rw [gaps, gaps, h j (by omega), h _ (by omega)]

theorem seat_knot (h : j < size i) (e : near (knot i j) = site x) : seat i x = j + 1 := by
  rw [seat.eq_def, show narrow x = knot i j by grid [e], if_pos (by grid [N.knots h, e]), sum_eq_single_of_mem j (mem_range.2 h)
    fun k l n => if_neg (mt (N.knot_inj (mem_range.1 l) h).1 n), if_pos rfl]

theorem seat_eq_zero : seat i x = 0 ↔ site x ∉ body i := by
  rw [mem_body]
  --> ⊢ seat i x = 0 ↔ ¬∃ j < size i, near (knot i j) = site x
  refine ⟨fun h ⟨j, l, e⟩ => by have := N.seat_knot l e; omega, fun h => ?_⟩
  --> h : ¬∃ j < size i, near (knot i j) = site x  ⊢ seat i x = 0
  rw [seat.eq_def, ite_eq_right_iff]
  --> ⊢ inbox x = 1 ∧ foot i ≤ narrow x → (∑ j ∈ range (size i), if knot i j = narrow x then j + 1 else 0) = 0
  exact fun b => sum_eq_zero fun j l => if_neg fun e => h ⟨j, mem_range.1 l, by grid [b.1, e]⟩

end Nodal
end
end Born
end

section -- Born.Table
/-! The polynomial `t0` that the nodes stand for, and its residual. -/

namespace Born
open Problem Finset Walsh Numerics Big
open scoped Pointwise symmDiff
noncomputable section

variable {i j m n x : ℕ} {y z : Site} {A : Finset Site}

def fld (i : ℕ) (y : Site) : ℝ := ∑ j ∈ range (ins i), force (inlane i j) y

def lump (u : ℕ) (y : Site) : ℝ := if whence u = y then charge u else 0

def come (i : ℕ) (y : Site) : ℝ := ∑ j ∈ range (ins i), lump (inlane i j) y

def gone (i : ℕ) (y : Site) : ℝ := ∑ j ∈ range (outs i), lump (outlane i j) y

def debt (i j : ℕ) : ℝ := amount (debit i j / 2 % 2147483648) (debit i j)

def coef (A : Finset Site) : ℝ := ∑ i ∈ range NODES, ∑ j ∈ range (ins i), if -whence (inlane i j) +ᵥ body i = A then charge (inlane i j) else 0

structure Valid : Prop extends Tables where
  agree (A : Finset Site) : coef (A ∆ {0}) = (if A = ∅ then (ONE : ℝ) else 0) + ∑ i ∈ range NODES,
    (∑ j ∈ range (outs i), (if -whence (outlane i j) +ᵥ body i = A ∧ 0 ∉ A then charge (outlane i j) else 0) +
      ∑ j ∈ range (size i), if -near (knot i j) +ᵥ body i = A then debt i j else 0)

def scale (A : Finset Site) : ℝ := 1.25 ^ (lev (nadir A) + lev (apex A))

def tilt (A : Finset Site) (y : Site) : ℝ := 1.25 ^ (min (max (lev y) (lev (nadir A))) (lev (apex A)) - lev y)

irreducible_def tab : Walsh.Poly :=
  ∑ i ∈ range NODES, ∑ j ∈ range (ins i), .single (-whence (inlane i j) +ᵥ body i) (scale (-whence (inlane i j) +ᵥ body i) / ONE * charge (inlane i j))

irreducible_def t0 : Walsh.Poly := tab + .single ∅ (conv Γ tab {0})

def s0 : Walsh.Poly := resid Γ t0

def res (A : Finset Site) : ℝ := ONE * (√(weight A) * s0 A)

def Absent (A : Finset Site) : Prop := ∀ i < NODES, ∀ y : Site, -y +ᵥ body i ≠ A

theorem tab_apply : tab A = scale A / ONE * coef A := by simp +contextual [tab_def, coef, Finsupp.single_apply, mul_sum]

theorem scale_vadd (h : A ≠ ∅) : scale (-y +ᵥ A) = scale A * 1.25 ^ (-2 * lev y) := by
  rw [scale, scale, ← zpow_add₀ (by norm_num), nadir_vadd h, apex_vadd h]; /-> ⊢ 1.25 ^ (lev (-y + nadir A) + lev (-y + apex A)) = 1.25 ^ (lev (nadir A) + lev (apex A) + -2 * lev y) -/ exact congrArg _ (by coords)

theorem tilt_pos (A y) : 0 < tilt A y := by rw [tilt]; /-> ⊢ 0 < 1.25 ^ (min (max (lev y) (lev (nadir A))) (lev (apex A)) - lev y) -/ positivity

theorem tilt_of_mem (h : y ∈ A) : tilt A y = 1 := by rw [tilt, ← zpow_zero (1.25 : ℝ)]; /-> ⊢ 1.25 ^ (min (max (lev y) (lev (nadir A))) (lev (apex A)) - lev y) = 1.25 ^ 0 -/ exact congrArg _ (by coords [le_apex h, nadir_le h])

theorem weight_scale (h : A ≠ ∅) : √(weight (-y +ᵥ A)) * scale (-y +ᵥ A) = tilt A y := by
  rw [weight, show (1.5625 : ℝ) = 1.25 * 1.25 by norm_num, mul_zpow, Real.sqrt_mul_self (by positivity), scale, tilt, ← zpow_add₀ (by norm_num),
    behind_eq (by simpa), ahead_eq (by simpa), nadir_vadd h, apex_vadd h]
  --> ⊢ 1.25 ^ (↑(0 - lev (-y + nadir A)).toNat - ↑(lev (-y + apex A) - 0).toNat + (lev (-y + nadir A) + lev (-y + apex A))) = 1.25 ^ (min (max (lev y) (lev (nadir A))) (lev (apex A)) - lev y)
  exact congrArg _ (by coords [le_apex (nadir_mem h)])

theorem toggle_vadd : (-y +ᵥ A) ∆ {0} = -y +ᵥ A ∆ {y} := by simp [vadd_finset_symmDiff]

theorem conv_empty (c : ℝ) : conv Γ (.single ∅ c : Walsh.Poly) = 0 := by
  ext A
  --> A : Finset Site  ⊢ ((conv Γ) fun₀ | ∅ => c) A = 0 A
  by_cases h : A = ∅
  --> h : A = ∅
  · simp [h]
  --> h : ¬A = ∅
  · simp [conv_apply, h]

theorem Absent.conv_tab (h : Absent A) : conv Γ tab A = 0 := by
  have (i) (l : i < NODES) (y z : Site) : -y +ᵥ body i ≠ -z +ᵥ A := by simpa [eq_neg_vadd_iff, vadd_vadd, ← sub_eq_add_neg] using h i l (y - z)
  simp +contextual [conv_apply, tab_apply, coef, this]

theorem Nodal.tilt_body (N : Nodal i) : tilt (body i) y = 1.25 ^ (min (max (lev y) (lev (near (foot i)))) 0 - lev y) := by rw [tilt, N.nadir_body, N.apex_body, lev_zero]

theorem Nodal.LAM_facet (N : Nodal i) (s : 1 < size i) (h : j < size i) : LAM (facet i j) = tilt (body i ∆ {near (knot i j)}) (near (knot i j)) := by
  have e {y} : y ∈ body i ∆ {near (knot i j)} ↔ ∃ k, (k < size i ∧ k ≠ j) ∧ near (knot i k) = y := by
    have (k) (l : k < size i) := near_inj.trans (N.knot_inj l h)
    --> this : ∀ k < size i, near (knot i k) = near (knot i j) ↔ k = j
    simp only [mem_symmDiff, mem_body, mem_singleton]
    --> ⊢ ((∃ j < size i, near (knot i j) = y) ∧ ¬y = near (knot i j) ∨ y = near (knot i j) ∧ ¬∃ j < size i, near (knot i j) = y) ↔ …
    generalize knot i = f, size i = n at h this
    --> f : ℕ → ℕ;  n : ℕ;  h : j < n;  this : ∀ k < n, near (f k) = near (f j) ↔ k = j
    --> ⊢ ((∃ j < n, near (f j) = y) ∧ ¬y = near (f j) ∨ y = near (f j) ∧ ¬∃ j < n, near (f j) = y) ↔ ∃ k, (k < n ∧ k ≠ j) ∧ near (f k) = y
    grind
  obtain ⟨a, b, k⟩ : ∃ a b, (j = 0 ∧ a = 1 ∧ b + 1 = size i) ∨ (0 < j ∧ j < b ∧ a = 0 ∧ b + 1 = size i) ∨ (j + 1 = size i ∧ a = 0 ∧ b = j - 1) :=
    ⟨1 - j, min (size i - 1) (2 * size i - 3 - j), by omega⟩
  rw [tilt, LAM_eq, apex_eq (e.2 ⟨a, by omega, rfl⟩), nadir_eq (e.2 ⟨b, by omega, rfl⟩), facet.eq_def]
  --> ⊢ 1.25 ^ (↑(if 0 < j ∧ j + 1 < size i then 512 else 512 + knot i (if j = 0 then 1 else j - 1) / 128 - knot i j / 128) - 512) = 1.25 ^ (min (max (lev (near (knot i j))) (lev (near (knot i b)))) (lev (near (knot i a))) - lev (near (knot i j)))
  · refine congrArg _ ?_
    --> ⊢ … - 512 = … - lev (near (knot i j))
    have := N.mono (j := a) (k := b) (by omega) (by omega)
    --> this : knot i b ≤ knot i a
    have := N.mono (j := a) (k := j); have := N.mono (j := j) (k := a); have := N.mono (j := b) (k := j); have := N.mono (j := j) (k := b)
    --> this✝² : a ≤ j → j < size i → knot i j ≤ knot i a;  this✝¹ : j ≤ a → a < size i → knot i a ≤ knot i j
    --> this✝ : b ≤ j → j < size i → knot i j ≤ knot i b;  this : j ≤ b → b < size i → knot i b ≤ knot i j
    obtain ⟨_, rfl, _⟩ | _ | ⟨_, _, rfl⟩ := k <;> split_ifs <;> grid [knot_lt i j]
  --> ⊢ ∀ z ∈ body i ∆ {near (knot i j)}, ¬Prec z (near (knot i b))
  all_goals intro y m; obtain ⟨k, l, rfl⟩ := e.1 m
  --> k : ℕ;  l : k < size i ∧ k ≠ j;  m : near (knot i k) ∈ body i ∆ {near (knot i j)}
  --> ⊢ ¬Prec (near (knot i k)) (near (knot i b))
  exacts [by grid [N.mono (j := k) (k := b) (by omega) (by omega)], by grid [N.mono (j := a) (by omega) l.1]]

namespace Valid
variable (V : Valid)
include V

theorem unique (h : i < NODES) (l : m < NODES) : -y +ᵥ body i = -z +ᵥ body m ↔ i = m ∧ y = z := (V.nodal h).unique (V.nodal l)

theorem coef_body (h : i < NODES) : coef (-y +ᵥ body i) = come i y := by simp +contextual [coef, come, lump, V.unique, h, ite_and]

theorem conv_tab (h : i < NODES) : conv Γ tab (-y +ᵥ body i) = scale (-y +ᵥ body i) / ONE * fld i y := by
  simp only [conv_apply, tab_apply, scale_vadd (A := -y +ᵥ body i) (by simpa using (V.nodal h).ne_empty)]
  --> ⊢ ∑ x ∈ Γ.support, Γ x * (scale (-y +ᵥ body i) * 1.25 ^ (-2 * lev x) / ↑ONE * coef (-x +ᵥ -y +ᵥ body i)) = …
  simp only [vadd_vadd, ← neg_add, V.coef_body h, come, fld, mul_sum, lump, ← sub_eq_iff_eq_add]
  --> ⊢ ∑ x ∈ Γ.support, ∑ i_1 ∈ range (ins i), Γ x * (… * if whence (inlane i i_1) - y = x then charge (inlane i i_1) else 0) = ∑ i_1 ∈ range (ins i), scale (-y +ᵥ body i) / ↑ONE * force (inlane i i_1) y
  rw [sum_comm]
  --> ⊢ ∑ y_1 ∈ range (ins i), ∑ x ∈ Γ.support, Γ x * (… * if whence (inlane i y_1) - y = x then charge (inlane i y_1) else 0) = …
  refine sum_congr rfl fun j _ => ?_
  --> j : ℕ;  x✝ : j ∈ range (ins i)
  --> ⊢ ∑ x ∈ Γ.support, Γ x * (… * if whence (inlane i j) - y = x then charge (inlane i j) else 0) = scale (-y +ᵥ body i) / ↑ONE * force (inlane i j) y
  rw [sum_eq_single (whence (inlane i j) - y) (fun _ _ h => by simp [h.symm]) (by simp +contextual), if_pos rfl, force, kernel]
  --> ⊢ Γ (whence (inlane i j) - y) * (scale (-y +ᵥ body i) * 1.25 ^ (-2 * lev (whence (inlane i j) - y)) / ↑ONE * charge (inlane i j)) = scale (-y +ᵥ body i) / ↑ONE * (charge (inlane i j) * (Γ (whence (inlane i j) - y) * 1.25 ^ (-2 * lev (whence (inlane i j) - y))))
  ring

theorem coef_knot (h : i < NODES) (l : j < size i) : coef ((-near (knot i j) +ᵥ body i) ∆ {0}) = debt i j := by
  simp +contextual [V.agree, V.unique, h, l, mem_shifted, knot_mem, (V.nodal h).ne_empty, ite_and, near_inj, (V.nodal h).knot_inj]

theorem coef_out (h : i < NODES) (l : y ∉ body i) : coef ((-y +ᵥ body i) ∆ {0}) = gone i y := by
  have (j) (h : j < size i) : near (knot i j) ≠ y := fun e => l (e ▸ knot_mem h)
  simp +contextual [V.agree, V.unique, h, l, mem_shifted, (V.nodal h).ne_empty, ite_and, sum_add_distrib, this, gone, lump]

theorem coef_absent (h : Absent A) : coef (A ∆ {0}) = if A = ∅ then ONE else 0 := by simp +contextual [V.agree, h _]

theorem tab_empty : tab ∅ = 0 := by simp +contextual [tab_apply, coef, fun i (h : i < NODES) => (V.nodal h).ne_empty]

theorem tab_origin : tab {0} = 1 := by
  have := V.coef_absent (A := ⊥) fun i h => by simp [(V.nodal h).ne_empty]
  --> this : coef (⊥ ∆ {0}) = ↑(if ⊥ = ∅ then ONE else 0)
  rw [bot_symmDiff] at this
  --> this : coef {0} = ↑(if ⊥ = ∅ then ONE else 0)
  simp [tab_apply, scale, this, V.one_pos.ne']

theorem s0_apply : s0 A = if A = ∅ ∨ A = {0} then 0 else conv Γ tab A - tab (A ∆ {0}) := by
  have : (∅ ∆ {0} : Finset Site) = {0} := bot_symmDiff _
  by_cases h : A = ∅ <;> by_cases e : A = {0} <;> simp [s0, resid, t0_def, conv_empty, Walsh.one, h, e, this, V.tab_origin, V.tab_empty]

theorem s0_empty : s0 ∅ = 0 := by simp [V.s0_apply]

theorem res_body (h : i < NODES) (n : body i ≠ {y}) : res (-y +ᵥ body i) = tilt (body i) y * fld i y - tilt (body i ∆ {y}) y * coef ((-y +ᵥ body i) ∆ {0}) := by
  have := V.one_pos
  --> this : 0 < ONE
  have e := (V.nodal h).ne_empty
  --> e : body i ≠ ∅
  rw [res, V.s0_apply, if_neg (by simp [neg_vadd_eq_iff, n, e]), V.conv_tab h, tab_apply, ← weight_scale e, ← weight_scale (by simpa), ← toggle_vadd, weight_toggle]
  --> ⊢ ↑ONE * (√(weight (-y +ᵥ body i)) * (scale (-y +ᵥ body i) / ↑ONE * fld i y - scale ((-y +ᵥ body i) ∆ {0}) / ↑ONE * coef ((-y +ᵥ body i) ∆ {0}))) = √(weight (-y +ᵥ body i)) * scale (-y +ᵥ body i) * fld i y - √(weight (-y +ᵥ body i)) * scale ((-y +ᵥ body i) ∆ {0}) * coef ((-y +ᵥ body i) ∆ {0})
  field_simp

theorem res_out (h : i < NODES) (l : y ∉ body i) : res (-y +ᵥ body i) = tilt (body i) y * fld i y - gone i y := by
  rw [V.res_body h fun e => by simp [e] at l, V.coef_out h l, tilt_of_mem (A := _ ∆ _) (by simp [mem_symmDiff, l]), one_mul]

theorem res_knot (h : i < NODES) (l : j < size i) : res (-near (knot i j) +ᵥ body i) = if size i = 1 then 0 else fld i (near (knot i j)) - LAM (facet i j) * debt i j := by
  have c := (V.nodal h).card_body
  --> c : #(body i) = size i
  split_ifs with s
  --> s : size i = 1  ⊢ res (-near (knot i j) +ᵥ body i) = 0
  · obtain ⟨y, e⟩ := card_eq_one.1 (c.trans s)
    --> y : Site;  e : body i = {y}
    simp [res, V.s0_apply, mem_singleton.1 (e ▸ knot_mem l), e]
  --> s : ¬size i = 1
  --> ⊢ res (-near (knot i j) +ᵥ body i) = fld i (near (knot i j)) - LAM (facet i j) * debt i j
  rw [V.res_body h fun e => s (by simp [← c, e]), V.coef_knot h l, (V.nodal h).LAM_facet (by omega) l, tilt_of_mem (knot_mem l), one_mul]

theorem gone_eq_zero (h : i < NODES) (z : zone (frameof i / 4294967296) x ≠ 4) : gone i (site x) = 0 :=
  sum_eq_zero fun j l => if_neg fun e => z <| by
    --> ⊢ zone (frameof i / 4294967296) x = 4
    rw [whence, near_def, site_inj] at e
    --> e : widen (place (outlane i j) / 2) = x
    exact e ▸ (V.nodal h).framed.covers j (mem_range.1 l)

theorem len_le_of_res (h : i < NODES) (n : res (-y +ᵥ body i) ≠ 0) : len (y - near (foot i)) ≤ 400 := by
  have N := V.nodal h
  --> N : Nodal i
  contrapose! n with l
  --> l : 400 < len (y - near (foot i))  ⊢ res (-y +ᵥ body i) = 0
  replace l := l.not_ge
  --> l : ¬len (y - near (foot i)) ≤ 400
  rw [V.res_out h fun e => by obtain ⟨j, k, rfl⟩ := mem_body.1 e; grid [l, N.knots k], fld, gone, sum_eq_zero, sum_eq_zero]; /-> ⊢ tilt (body i) y * 0 - 0 = 0 -/ simp
  --> ⊢ ∀ x ∈ range (outs i), lump (outlane i x) y = 0
  · exact fun j k => if_neg (by rw [whence]; /-> j : ℕ;  k : j ∈ range (outs i)  ⊢ ¬near (place (outlane i j) / 2) = y -/ grid [l, N.outlanes (mem_range.1 k), N.feet])
  --> ⊢ ∀ x ∈ range (ins i), force (inlane i x) y = 0
  · exact fun j k => mul_eq_zero_of_right _ (not_imp_comm.1 (V.len_kernel · |>.1) (by coords [l, (N.inlanes (mem_range.1 k)).2.1]))

theorem exists_body (h : s0 A ≠ 0) : ∃ i < NODES, ∃ y : Site, -y +ᵥ body i = A := by
  contrapose! h
  --> h : ∀ i < NODES, ∀ (y : Site), -y +ᵥ body i ≠ A  ⊢ s0 A = 0
  simp +contextual [V.s0_apply, Absent.conv_tab h, tab_apply, V.coef_absent h]

end Valid
end
end Born
end

section -- Born.Quick
/-! Residuals in integers, and the entries. -/

namespace Born
open Problem Finset Walsh Numerics Big
open scoped Pointwise
noncomputable section

variable {a i j k m n x g r e : ℕ} {y : Site} {A : Finset Site}

theorem sum_chunks {M} [AddCommMonoid M] (f : ℕ → M) : ∑ c ∈ range n, ∑ t ∈ range k, f (k * c + t) = ∑ i ∈ range (k * n), f i := by
  induction n <;> simp [mul_add, sum_range_add, *]

theorem sum_below {M} [AddCommMonoid M] (f : ℕ → M) (h : n ≤ k) : ∑ i ∈ range k, (if i < n then f i else 0) = ∑ i ∈ range n, f i := by
  rw [← sum_filter]; /-> ⊢ ∑ a ∈ range k with a < n, f a = ∑ i ∈ range n, f i -/ exact sum_congr (by grind) fun _ _ => rfl

theorem sum_nodes (f : ℕ → ℝ) : ∑ c ∈ range (NODES / 512 + 1), ∑ j ∈ range (chunkend c - 512 * c), f (512 * c + j) = ∑ i ∈ range NODES, f i := by
  rw [← sum_below (k := 512 * (NODES / 512 + 1)) f (by omega), ← sum_chunks]
  --> ⊢ … = ∑ c ∈ range (NODES / 512 + 1), ∑ t ∈ range 512, if 512 * c + t < NODES then f (512 * c + t) else 0
  simp only [← sum_filter, chunkend.eq_def]
  --> ⊢ ∑ j ∈ range (NODES / 512 + 1), ∑ j_1 ∈ range (min NODES (512 * j + 512) - 512 * j), f (512 * j + j_1) = ∑ j ∈ range (NODES / 512 + 1), ∑ a ∈ range 512 with 512 * j + a < NODES, f (512 * j + a)
  exact sum_congr rfl fun c _ => sum_congr (by grind) fun _ _ => rfl

theorem sum_bits (f : ℕ → ℝ) : ∑ k ∈ range (bitcount m), (if nthbit m k < n then f (nthbit m k) else 0) = ∑ j ∈ range n, if m / 2 ^ j % 2 = 1 then f j else 0 := by
  induction n generalizing m f with
  --> ⊢ (∑ k ∈ range (bitcount m), if nthbit m k < 0 then f (nthbit m k) else 0) = ∑ j ∈ range 0, …
  | zero => simp
  | succ n ih =>
    --> ih : ∀ {m : ℕ} (f : ℕ → ℝ), (∑ k ∈ range (bitcount m), if nthbit m k < n then f (nthbit m k) else 0) = ∑ j ∈ range n, if m / 2 ^ j % 2 = 1 then f j else 0
    --> ⊢ (∑ k ∈ range (bitcount m), if nthbit m k < n + 1 then f (nthbit m k) else 0) = ∑ j ∈ range (n + 1), …
    rw [bitcount.eq_def, add_comm]
    --> ⊢ (∑ k ∈ range (if m = 0 then 0 else m % 2 + bitcount (m / 2)), …) = …
    split; /-> h✝ : m = 0  ⊢ (∑ j ∈ range 0, if nthbit m j < n + 1 then f (nthbit m j) else 0) = … -/ simp [*]
    --> h✝ : ¬m = 0
    --> ⊢ (∑ j ∈ range (m % 2 + bitcount (m / 2)), if nthbit m j < n + 1 then f (nthbit m j) else 0) = …
    simp only [sum_range_succ', pow_succ', ← Nat.div_div_eq_div_mul, ← ih, sum_range_add, nthbit.eq_def m]
    rcases m.mod_two_eq_zero_or_one with h | h <;> simp [h, ‹¬ m = 0›, add_comm (f 0)]

theorem sum_debits (f : ℕ → ℕ → ℝ) (z : ∀ j, f j 0 = 0) :
    ∑ k ∈ range (debits i), (if debtor i k < n then f (debtor i k) (spend i (debtor i k)) else 0) = ∑ j ∈ range n, f j (debit i j) := by
  have (k : ℕ) : debtor i k = nthbit (spends i % 4096) k := by rw [debtor.eq_def, joined.seats, seatsvalue.eq_def, if_neg (by omega)]; /-> ⊢ nthbit ((spends i % 4096 + (k + 1) * 4096) % 4096) ((spends i % 4096 + (k + 1) * 4096) / 4096 - 1) = nthbit (spends i % 4096) k -/ exact congrArg₂ _ (by omega) (by omega)
  simp only [this, debit.eq_def, apply_ite (f _), z]
  --> ⊢ (∑ j ∈ range (debits i), if nthbit (spends i % 4096) j < n then f (nthbit (spends i % 4096) j) (spend i (nthbit (spends i % 4096) j)) else 0) = ∑ j ∈ range n, if spends i % 4096 / 2 ^ j % 2 = 1 then f j (spend i j) else 0
  rw [debits.eq_def, joined.seats, seatsvalue.eq_def, if_pos (by omega), ← sum_bits]

theorem sum_errors {f g h e : ℕ → ℝ} {a b : ℝ} (l : ∀ j < n, |f j - a * g j - b * h j| ≤ e j) :
    |∑ j ∈ range n, f j - a * ∑ j ∈ range n, g j - b * ∑ j ∈ range n, h j| ≤ ∑ j ∈ range n, e j := by
  simp only [mul_sum, ← sum_sub_distrib]
  --> ⊢ |∑ x ∈ range n, (f x - a * g x - b * h x)| ≤ ∑ j ∈ range n, e j
  exact (abs_sum_le_sum_abs ..).trans (sum_le_sum (by simpa))

theorem bulk_eq (i) : (bulk i : ℝ) = ∑ j ∈ range (ins i), (mag (inlane i j) : ℝ) := by rw [bulk.eq_def, sum_ins mag, Nat.cast_sum]

theorem narrow_spec (h : inbox x = 1) : Boxed (narrow x) ∧ narrow x < 28160 ∧ near (narrow x) = site x := by grid [h]

theorem isentry_iff : isentry a = 1 ↔ a / 8388608 < NODES ∧ len (site (a % 8388608)) ≤ 400 := by rw [isentry.eq_def, bit_iff, Tab.reach_len]

theorem isentry_zero : isentry 0 ≠ 1 := by rw [ne_eq, isentry_iff]; /-> ⊢ ¬(0 / 8388608 < NODES ∧ len (site (0 % 8388608)) ≤ 400) -/ coords

namespace Valid
variable (V : Valid)
include V

section
variable (h : i < NODES)
include h

theorem convolve_spec (b : Boxed x) : |convolve i x - 2 ^ 29 * bulk i - 2 ^ 31 * fld i (near x)| ≤ (1 / 2 + 1 / 2 ^ 32 : ℝ) * bulk i := by
  rw [convolve.eq_def, sum_ins (impulse · _), bulk_eq, Nat.cast_sum]
  --> ⊢ |∑ x_1 ∈ range (ins i), ↑(impulse (inlane i x_1) (vantage x)) - 2 ^ 29 * ∑ j ∈ range (ins i), ↑(mag (inlane i j)) - 2 ^ 31 * fld i (near x)| ≤ (1 / 2 + 1 / 2 ^ 32) * ∑ j ∈ range (ins i), ↑(mag (inlane i j))
  exact (sum_errors fun j l => V.impulse_spec ((V.nodal h).inlanes l).1 b).trans (mul_sum ..).ge

theorem refined_spec (b : Boxed x) : |refined i x - 2 ^ 29 * bulk i - 2 ^ 31 * fld i (near x)| ≤ (ins i * 2 : ℝ) := by
  rw [refined.eq_def, sum_ins (fineimpulse · _), bulk_eq, Nat.cast_sum]
  --> ⊢ |∑ x_1 ∈ range (ins i), ↑(fineimpulse (inlane i x_1) x) - 2 ^ 29 * ∑ j ∈ range (ins i), ↑(mag (inlane i j)) - 2 ^ 31 * fld i (near x)| ≤ ↑(ins i) * 2
  exact (sum_errors fun j k => V.fineimpulse_spec ((V.nodal h).inlanes k).1 b).trans (by simp)

theorem owing_spec (s : 1 < size i) (l : j < size i) : ∃ n, owing i j = 2 * n + spend i j % 2 ∧ |n - 2 ^ 31 * (LAM (facet i j) * (spend i j / 2 % 2147483648 : ℕ))| ≤ 2 := by
  refine ⟨_, owing.eq_def .., ?_⟩
  --> ⊢ |↑(owed i j (spend i j / 2 % 2147483648)) - 2 ^ 31 * (LAM (facet i j) * ↑(spend i j / 2 % 2147483648))| ≤ 2
  rw [owed.eq_def]
  --> ⊢ |↑(if 0 < j ∧ j + 1 < size i then spend i j / 2 % 2147483648 * 2147483648 else scaled (spend i j / 2 % 2147483648) (facet i j)) - …| ≤ 2
  split_ifs with c
  --> c : 0 < j ∧ j + 1 < size i
  --> ⊢ |↑(spend i j / 2 % 2147483648 * 2147483648) - 2 ^ 31 * (LAM (facet i j) * ↑(spend i j / 2 % 2147483648))| ≤ 2
  · rw [facet.eq_def, if_pos c, LAM_eq]; /-> ⊢ |… - 2 ^ 31 * (1.25 ^ (↑512 - 512) * ↑(spend i j / 2 % 2147483648))| ≤ 2 -/ norm_num [mul_comm]
  --> c : ¬(0 < j ∧ j + 1 < size i)  ⊢ |↑(scaled (spend i j / 2 % 2147483648) (facet i j)) - …| ≤ 2
  refine V.scaled_spec (by omega) ?_
  --> ⊢ facet i j < 613
  rw [facet.eq_def]
  --> ⊢ (if 0 < j ∧ j + 1 < size i then 512 else 512 + knot i (if j = 0 then 1 else j - 1) / 128 - knot i j / 128) < 613
  split_ifs <;> grid [(V.nodal h).knots s, (V.nodal h).knots l, (V.nodal h).knots (j := j - 1) (by omega)]

theorem holevalue_spec (s : 1 < size i) (l : j < size i) : |holevalue i j (bulk i) - 2 ^ 31 * (|res (-near (knot i j) +ᵥ body i)|)| ≤ (bulk i + 3 : ℝ) := by
  have c := V.convolve_spec h ((V.nodal h).knots l).1
  --> c : |↑(convolve i (knot i j)) - 2 ^ 29 * ↑(bulk i) - 2 ^ 31 * fld i (near (knot i j))| ≤ (1 / 2 + 1 / 2 ^ 32) * ↑(bulk i)
  obtain ⟨n, e, o⟩ := V.owing_spec h s l
  --> n : ℕ;  e : owing i j = 2 * n + spend i j % 2
  --> o : |↑n - 2 ^ 31 * (LAM (facet i j) * ↑(spend i j / 2 % 2147483648))| ≤ 2
  rw [V.res_knot h l, if_neg s.ne', debt, amount_eq]
  --> ⊢ |↑(holevalue i j (bulk i)) - 2 ^ 31 * |fld i (near (knot i j)) - LAM (facet i j) * ((-1) ^ (debit i j % 2) * ↑(debit i j / 2 % 2147483648))|| ≤ ↑(bulk i) + 3
  spell [holevalue, balance, debit]
  rw [ite_eq_right_iff.2 fun e => by simp [e], arrears.eq_def, e]
  split_ifs <;> first | omega | apply dist_spec
  swap; /-> h✝ : ¬spends i % 4096 / 2 ^ j % 2 = 1  ⊢ |↑(convolve i (knot i j) + 0 % 2 * 0) - ↑(bulk i * 536870912 + 0 / 2) - 2 ^ 31 * (fld i (near (knot i j)) - LAM (facet i j) * ((-1) ^ (0 % 2) * ↑(0 / 2 % 2147483648)))| ≤ ↑(bulk i) + 3 -/ errors
  --> h✝ : spends i % 4096 / 2 ^ j % 2 = 1
  --> ⊢ |↑(convolve i (knot i j) + (2 * n + spend i j % 2) % 2 * (2 * n + spend i j % 2)) - ↑(bulk i * 536870912 + (2 * n + spend i j % 2) / 2) - 2 ^ 31 * (fld i (near (knot i j)) - LAM (facet i j) * ((-1) ^ (spend i j % 2) * ↑(spend i j / 2 % 2147483648)))| ≤ ↑(bulk i) + 3
  rw [show (2 * n + _) / 2 = n by omega, Nat.mul_add_mod]
  --> ⊢ |↑(convolve i (knot i j) + spend i j % 2 % 2 * (2 * n + spend i j % 2)) - ↑(bulk i * 536870912 + n) - …| ≤ ↑(bulk i) + 3
  rcases (spend i j).mod_two_eq_zero_or_one with s | s <;> rw [s] <;> errors

theorem le_holebound (s : 1 < size i) (l : j < size i) : 64 * |res (-near (knot i j) +ᵥ body i)| ≤ holebound (holevalue i j (bulk i)) (bulk i) := by
  rw [holebound.eq_def]
  --> ⊢ 64 * |res (-near (knot i j) +ᵥ body i)| ≤ ↑((holevalue i j (bulk i) + (bulk i + 33554435)) / 33554432)
  errors [V.holevalue_spec h s l, div_bounds (holevalue i j (bulk i) + (bulk i + 33554435)) 33554432]

theorem unslant_spec (l : m < 2147483648) (b : x < 28160) : |unslant i m x - 2 ^ 17 * ((tilt (body i) (near x))⁻¹ * m)| ≤ 2 := by
  rw [unslant.eq_def]
  --> ⊢ |↑(scaled m (512 + x / 128 - min (max (x / 128) (foot i / 128)) 128) / 16384) - …| ≤ 2
  generalize k : 512 + x / 128 - _ = e
  --> e : ℕ;  k : 512 + x / 128 - min (max (x / 128) (foot i / 128)) 128 = e
  --> ⊢ |↑(scaled m e / 16384) - 2 ^ 17 * ((tilt (body i) (near x))⁻¹ * ↑m)| ≤ 2
  rw [show _⁻¹ = LAM e by rw [LAM_eq, (V.nodal h).tilt_body, ← zpow_neg]; /-> ⊢ 1.25 ^ (-(min (max (lev (near x)) (lev (near (foot i)))) 0 - lev (near x))) = 1.25 ^ (↑e - 512) -/ exact congrArg _ (by grid)]
  --> ⊢ |↑(scaled m e / 16384) - 2 ^ 17 * (LAM e * ↑m)| ≤ 2
  errors [V.scaled_spec (e := e) l (by omega), div_bounds (scaled m e) 16384]

theorem cell_spec (b : x < 32768) (n : near x ∉ body i) (l : |g - r - 2 ^ 17 * (fld i (near x) - (tilt (body i) (near x))⁻¹ * gone i (near x))| ≤ (e : ℝ)) :
    ((Numerics.dist g r - e) * (TILT (slant i x) - 2) / 134217728 : ℕ) ≤ 64 * |res (-near x +ᵥ body i)| ∧ 64 * |res (-near x +ᵥ body i)| ≤ cellbound g r e (TILT (slant i x)) := by
  have p := tilt_pos (body i) (near x)
  --> p : 0 < tilt (body i) (near x)
  have w : |65536 * tilt (body i) (near x) + 1 - TILT (slant i x)| ≤ 1 := by
    have := (V.nodal h).feet.2
    --> this : 8192 ≤ foot i ∧ foot i ≤ 16416
    rw [joined.tilt (by rw [slant.eq_def]; omega), tiltvalue.eq_def, show tilt .. = LAM _ from ?_]
    --> ⊢ |65536 * LAM ?m.158 + 1 - ↑(LAMUP (512 + min (if slant i x < 65536 then max (slant i x / 256) (slant i x % 256) else slant i x / 256 % 256) 128 - slant i x % 256))| ≤ 1
    exact V.lamup _ (by omega)
    --> ⊢ tilt (body i) (near x) = LAM (512 + min (if slant i x < 65536 then max (slant i x / 256) (slant i x % 256) else slant i x / 256 % 256) 128 - slant i x % 256)
    rw [(V.nodal h).tilt_body, slant.eq_def, LAM_eq, if_pos (by omega)]
    --> ⊢ 1.25 ^ (min (max (lev (near x)) (lev (near (foot i)))) 0 - lev (near x)) = 1.25 ^ (↑(512 + min (max ((foot i / 128 * 256 + x / 128) / 256) ((foot i / 128 * 256 + x / 128) % 256)) 128 - (foot i / 128 * 256 + x / 128) % 256) - 512)
    exact congrArg _ (by grid)
  rw [V.res_out h n, cellbound.eq_def, ← mul_inv_cancel_left₀ p.ne' (gone ..), ← mul_sub, abs_mul, abs_of_pos p]
  --> ⊢ … ≤ 64 * (tilt (body i) (near x) * |fld i (near x) - (tilt (body i) (near x))⁻¹ * gone i (near x)|) ∧ 64 * (tilt (body i) (near x) * |fld i (near x) - (tilt (body i) (near x))⁻¹ * gone i (near x)|) ≤ ↑(Numerics.dist g r * TILT (slant i x) / 134217728 + (e * TILT (slant i x) / 134217728 + 2))
  replace l := dist_spec l
  --> l : |↑(Numerics.dist g r) - 2 ^ 17 * |fld i (near x) - (tilt (body i) (near x))⁻¹ * gone i (near x)|| ≤ ↑e
  generalize fld .. - _ = v, TILT _ = t, Numerics.dist g r = d at *
  --> v : ℝ;  t d : ℕ;  w : |65536 * tilt (body i) (near x) + 1 - ↑t| ≤ 1;  l : |↑d - 2 ^ 17 * |v|| ≤ ↑e
  --> ⊢ ↑((d - e) * (t - 2) / 134217728) ≤ 64 * (tilt (body i) (near x) * |v|) ∧ 64 * (tilt (body i) (near x) * |v|) ≤ ↑(d * t / 134217728 + (e * t / 134217728 + 2))
  generalize tilt .. = q at p w
  --> q : ℝ;  p : 0 < q;  w : |65536 * q + 1 - ↑t| ≤ 1
  --> ⊢ ↑((d - e) * (t - 2) / 134217728) ≤ 64 * (q * |v|) ∧ 64 * (q * |v|) ≤ …
  have z := abs_nonneg v
  --> z : 0 ≤ |v|
  obtain ⟨a, b, c, f⟩ : |v| ≤ (d + e) / 2 ^ 17 ∧ 65536 * q ≤ t ∧ d ≤ 2 ^ 17 * |v| + e ∧ t ≤ 65536 * q + (2 : ℕ) := by generalize |v| = v at *; /-> l : |↑d - 2 ^ 17 * v| ≤ ↑e;  z : 0 ≤ v  ⊢ v ≤ (↑d + ↑e) / 2 ^ 17 ∧ 65536 * q ≤ ↑t ∧ ↑d ≤ 2 ^ 17 * v + ↑e ∧ ↑t ≤ 65536 * q + ↑2 -/ errors
  errors [mul_le_mul b a z t.cast_nonneg, mul_le_mul (cast_sub_le (by linarith) c) (cast_sub_le (by linarith) f) (Nat.cast_nonneg _) (by linarith),
    div_bounds (d * t) 134217728, div_bounds (e * t) 134217728, div_bounds ((d - e) * (t - 2)) 134217728]

theorem sent_eq : sent i x 0 - sent i x 1 = gone i (site x) := by
  spell [sent]
  --> ⊢ ↑(if inbox x = 1 then ∑ j ∈ range (outpairs i), loaded (outpair i j 0) (outpair i j 1) (held (outpair i j 0) (2 * narrow x + 0) + held (outpair i j 1) (2 * narrow x + 0)) else 0) - ↑(if inbox x = 1 then ∑ j ∈ range (outpairs i), loaded (outpair i j 0) (outpair i j 1) (held (outpair i j 0) (2 * narrow x + 1) + held (outpair i j 1) (2 * narrow x + 1)) else 0) = gone i (site x)
  split_ifs with b
  swap; /-> b : ¬inbox x = 1  ⊢ ↑0 - ↑0 = gone i (site x) -/ simp [V.gone_eq_zero h (mt (V.nodal h).framed.window.inbox b)]
  --> b : inbox x = 1  ⊢ ↑(∑ j ∈ range (outpairs i), …) - ↑(∑ j ∈ range (outpairs i), …) = gone i (site x)
  rw [sum_outs (held · _), sum_outs (held · _), gone, ← (narrow_spec b).2.2, Nat.cast_sum, Nat.cast_sum, ← sum_sub_distrib]
  --> ⊢ ∑ x_1 ∈ range (outs i), (↑(held (outlane i x_1) (2 * narrow x + 0)) - ↑(held (outlane i x_1) (2 * narrow x + 1))) = ∑ j ∈ range (outs i), lump (outlane i j) (near (narrow x))
  refine sum_congr rfl fun j _ => ?_
  --> j : ℕ;  x✝ : j ∈ range (outs i)
  --> ⊢ ↑(held (outlane i j) (2 * narrow x + 0)) - ↑(held (outlane i j) (2 * narrow x + 1)) = …
  simp -implicitDefEqProofs only [held.eq_def, lump, whence, near_inj, charge, amount.eq_def]
  --> ⊢ ↑(if place (outlane i j) = 2 * narrow x + 0 then mag (outlane i j) else 0) - ↑(if place (outlane i j) = 2 * narrow x + 1 then mag (outlane i j) else 0) = if place (outlane i j) / 2 = narrow x then if place (outlane i j) % 2 = 0 then ↑(mag (outlane i j)) else -↑(mag (outlane i j)) else 0
  split_ifs <;> first | omega | simp

theorem residual_eq : Numerics.residual i x = res (-site x +ᵥ body i) ∨ ¬ len (site x) ≤ 500 := by
  refine or_not_of_imp id |>.imp_left fun l => ?_
  --> l : len (site x) ≤ 500  ⊢ Numerics.residual i x = res (-site x +ᵥ body i)
  have N := V.nodal h
  --> N : Nodal i
  have f (j) (k : j < ins i) : pull (inlane i j) x = force (inlane i j) (site x) := by
    rw [pull.eq_def, dipole_eq, site_sub (by grid [l, (N.inlanes k).1]), force, whence, near_def, charge]
  spell [residual]
  --> ⊢ (if seat i x = 0 then LAM (expo i (x / 2568)) * ∑ k ∈ range (ins i), pull (inlane i k) x - (↑(sent i x 0) - ↑(sent i x 1)) else if size i = 1 then 0 else ∑ k ∈ range (ins i), pull (inlane i k) x - LAM (facet i (seat i x - 1)) * amount ((if seat i x > 0 then debit i (seat i x - 1) else 0) / 2 % 2147483648) (if seat i x > 0 then debit i (seat i x - 1) else 0)) = res (-site x +ᵥ body i)
  rw [sum_range_congr rfl f, ← fld]
  --> ⊢ (if seat i x = 0 then LAM (expo i (x / 2568)) * fld i (site x) - (↑(sent i x 0) - ↑(sent i x 1)) else if size i = 1 then 0 else fld i (site x) - …) = res (-site x +ᵥ body i)
  by_cases m : site x ∈ body i
  --> m : site x ∈ body i
  · obtain ⟨j, k, e⟩ := mem_body.1 m
    --> j : ℕ;  k : j < size i;  e : near (knot i j) = site x
    rw [N.seat_knot k e, if_neg j.succ_ne_zero, if_pos j.succ_pos, Nat.add_sub_cancel, ← e, V.res_knot h k, debt]
  --> m : site x ∉ body i
  rw [if_pos (N.seat_eq_zero.2 m), V.res_out h m, V.sent_eq h, N.tilt_body, LAM_eq, expo.eq_def]
  --> ⊢ 1.25 ^ (↑(512 + (foot i / 128 + 1472 - x / 2568) - (x / 2568 - 1600)) - 512) * fld i (site x) - gone i (site x) = 1.25 ^ (min (max (lev (site x)) (lev (near (foot i)))) 0 - lev (site x)) * fld i (site x) - gone i (site x)
  exact congrArg (fun e : ℤ => (1.25 : ℝ) ^ e * _ - _) (by grid [l, N.feet])

theorem entryat_spec (l : len (site x - near (foot i)) ≤ 400) : isentry (entryat i x) = 1 ∧ entryat i x / 8388608 = i ∧ walker (entryat i x) = x := by
  rw [near_def] at l
  --> l : len (site x - site (widen (foot i))) ≤ 400
  have s := site_sub (l.trans (by omega))
  --> s : site (x + 4110084 - widen (foot i)) = site x - site (widen (foot i))
  rw [isentry_iff, walker.eq_def, entryat.eq_def]
  --> ⊢ ((i * 8388608 + (x + 4110084 - widen (foot i))) / 8388608 < NODES ∧ len (site ((i * 8388608 + (x + 4110084 - widen (foot i))) % 8388608)) ≤ 400) ∧ (i * 8388608 + (x + 4110084 - widen (foot i))) / 8388608 = i ∧ (i * 8388608 + (x + 4110084 - widen (foot i))) % 8388608 - (4110084 - widen (foot ((i * 8388608 + (x + 4110084 - widen (foot i))) / 8388608))) = x
  generalize x + _ - _ = y at s
  --> y : ℕ;  s : site y = site x - site (widen (foot i))
  --> ⊢ ((i * 8388608 + y) / 8388608 < NODES ∧ len (site ((i * 8388608 + y) % 8388608)) ≤ 400) ∧ (i * 8388608 + y) / 8388608 = i ∧ (i * 8388608 + y) % 8388608 - (4110084 - widen (foot ((i * 8388608 + y) / 8388608))) = x
  have b : y < 8388608 := by coords [s ▸ l]
  rw [show (i * 8388608 + y) / 8388608 = i by omega, Nat.mul_add_mod_of_lt b, s]
  --> ⊢ (i < NODES ∧ len (site x - site (widen (foot i))) ≤ 400) ∧ i = i ∧ y - (4110084 - widen (foot i)) = x
  exact ⟨⟨h, l⟩, rfl, by grid [s, (V.nodal h).feet]⟩

end

section
variable (h : isentry a = 1)
include h

theorem site_walker : site (walker a) = site (a % 8388608) + near (foot (a / 8388608)) ∧ len (site (walker a)) ≤ 500 := by
  obtain ⟨h, l⟩ := isentry_iff.1 h
  --> h : a / 8388608 < NODES;  l : len (site (a % 8388608)) ≤ 400
  rw [walker.eq_def]; /-> ⊢ site (a % 8388608 - (4110084 - widen (foot (a / 8388608)))) = … ∧ len (site (a % 8388608 - (4110084 - widen (foot (a / 8388608))))) ≤ 500 -/ grid [l, (V.nodal h).feet]

theorem site_nth : site (nth k a) = -site (walker a) + near (knot (a / 8388608) (size (a / 8388608) - 1 - k)) ∧ len (site (nth k a)) ≤ 500 := by
  rw [(V.site_walker h).1, nth.eq_def, member.eq_def]
  --> ⊢ site (widen … + 4110084 - widen (foot (a / 8388608)) + 4110084 - a % 8388608) = -(site (a % 8388608) + near (foot (a / 8388608))) + near (knot (a / 8388608) (size (a / 8388608) - 1 - k)) ∧ len (site (widen (knot (a / 8388608) (size (a / 8388608) - 1 - k)) + 4110084 - widen (foot (a / 8388608)) + 4110084 - a % 8388608)) ≤ 500
  obtain ⟨h, l⟩ := isentry_iff.1 h
  --> h : a / 8388608 < NODES;  l : len (site (a % 8388608)) ≤ 400
  generalize a / 8388608 = i, a % 8388608 = x at *
  --> i x : ℕ;  h : i < NODES;  l : len (site x) ≤ 400
  --> ⊢ site (widen (knot i (size i - 1 - k)) + 4110084 - widen (foot i) + 4110084 - x) = -(site x + near (foot i)) + near (knot i (size i - 1 - k)) ∧ len (site (widen (knot i (size i - 1 - k)) + 4110084 - widen (foot i) + 4110084 - x)) ≤ 500
  have N := V.nodal h
  --> N : Nodal i
  have b : len (near (knot i (size i - 1 - k)) - near (foot i)) ≤ 100 := by grid [N.feet, N.knots (j := size i - 1 - k) (by have := N.counts; /-> this : 0 < size i ∧ size i ≤ 12 ∧ ins i < 8192  ⊢ size i - 1 - k < size i -/ omega)]
  simp only [near_def] at b ⊢
  --> b : len (site (widen (knot i (size i - 1 - k))) - site (widen (foot i))) ≤ 100
  --> ⊢ … = -(site x + site (widen (foot i))) + site (widen (knot i (size i - 1 - k))) ∧ …
  rw [site_sub] <;> rw [site_sub] <;> coords [b, l]

theorem sites_eq : Tab.sites a = -site (walker a) +ᵥ body (a / 8388608) := by
  rw [Tab.sites, Tab.listed, Numerics.card.eq_def, vadd_body]
  --> ⊢ image (fun i => site (nth i a)) (range (size (a / 8388608))) = image (fun j => -site (walker a) + near (knot (a / 8388608) j)) (range (size (a / 8388608)))
  conv_rhs => rw [← range_image_pred_top_sub, image_image]
  --> ⊢ … = image (… ∘ fun j => size (a / 8388608) - 1 - j) (range (size (a / 8388608)))
  exact image_congr fun k _ => (V.site_nth h).1

theorem card_sites : #(Tab.sites a) = Numerics.card a ∧ 0 < Numerics.card a ∧ Numerics.card a ≤ 12 := by
  have N := V.nodal (isentry_iff.1 h).1
  --> N : Nodal (a / 8388608)
  rw [V.sites_eq h, card_vadd_finset, Numerics.card.eq_def]
  --> ⊢ #(body (a / 8388608)) = size (a / 8388608) ∧ 0 < size (a / 8388608) ∧ size (a / 8388608) ≤ 12
  exact ⟨N.card_body, N.counts.1, N.counts.2.1⟩

theorem rho_eq : rho a = res (Tab.sites a) := by
  rw [rho.eq_def, V.sites_eq h, (V.residual_eq (isentry_iff.1 h).1).neg_resolve_right (V.site_walker h).2]

theorem has_eq (l : len (site x) ≤ 500) : has a x = if site x ∈ Tab.sites a then 1 else 0 := by
  refine (has.eq_def ..).trans (if_congr ?_ rfl rfl)
  --> ⊢ seat (a / 8388608) (x + walker a - 4110084) > 0 ↔ site x ∈ Tab.sites a
  rw [gt_iff_lt, Nat.pos_iff_ne_zero, ne_eq, (V.nodal (isentry_iff.1 h).1).seat_eq_zero, not_not, site_add (by coords [l, (V.site_walker h).2]), V.sites_eq h, mem_shifted, neg_neg, add_comm]

theorem gauge_spec : least a ≤ 64 * |rho a| ∧ (Numerics.bound a ≠ 1099511627776 → 64 * |rho a| ≤ Numerics.bound a) := by
  rw [V.rho_eq h, V.sites_eq h]
  --> ⊢ ↑(least a) ≤ 64 * |res (-site (walker a) +ᵥ body (a / 8388608))| ∧ (bound a ≠ 1099511627776 → 64 * |res (-site (walker a) +ᵥ body (a / 8388608))| ≤ ↑(bound a))
  obtain ⟨h, -⟩ := isentry_iff.1 h
  --> h : a / 8388608 < NODES
  spell [bound, least, gauge, linkgauge]
  generalize a / 8388608 = i, walker a = x at *
  --> i x : ℕ;  h : i < NODES  ⊢ (long)
  simp -implicitDefEqProofs only [if_true, if_neg Nat.zero_ne_one]
  by_cases m : site x ∈ body i
  --> m : site x ∈ body i  ⊢ (long)
  · obtain ⟨j, k, e⟩ := mem_body.1 m
    --> j : ℕ;  k : j < size i;  e : near (knot i j) = site x  ⊢ (long)
    simp -implicitDefEqProofs only [(V.nodal h).seat_knot k e, j.succ_pos, if_true, true_and, Nat.add_sub_cancel, ← e]
    --> ⊢ ↑(((if size i > 1 then holevalue i j (bulk i) else 0) - (bulk i + 3)) / 33554432) ≤ 64 * |res (-near (knot i j) +ᵥ body i)| ∧ (holebound (if size i > 1 then holevalue i j (bulk i) else 0) (bulk i) ≠ 1099511627776 → 64 * |res (-near (knot i j) +ᵥ body i)| ≤ ↑(holebound (if size i > 1 then holevalue i j (bulk i) else 0) (bulk i)))
    split_ifs with s
    swap; /-> s : ¬size i > 1  ⊢ ↑((0 - (bulk i + 3)) / 33554432) ≤ … ∧ (holebound 0 (bulk i) ≠ 1099511627776 → … ≤ ↑(holebound 0 (bulk i))) -/ simp [V.res_knot h k, show size i = 1 by omega]
    --> s : size i > 1
    --> ⊢ ↑((holevalue i j (bulk i) - (bulk i + 3)) / 33554432) ≤ … ∧ (holebound (holevalue i j (bulk i)) (bulk i) ≠ 1099511627776 → … ≤ ↑(holebound (holevalue i j (bulk i)) (bulk i)))
    refine ⟨?_, fun _ => V.le_holebound h s k⟩
    --> ⊢ ↑((holevalue i j (bulk i) - (bulk i + 3)) / 33554432) ≤ 64 * |res (-near (knot i j) +ᵥ body i)|
    grw [Nat.cast_div_le, div_le_iff₀ (by simp)]
    --> ⊢ ↑(holevalue i j (bulk i) - (bulk i + 3)) ≤ 64 * |res (-near (knot i j) +ᵥ body i)| * ↑33554432
    exact cast_sub_le (by simp) (by errors [V.holevalue_spec h s k])
  --> m : site x ∉ body i  ⊢ (long)
  simp -implicitDefEqProofs only [(V.nodal h).seat_eq_zero.2 m, lt_irrefl, if_true, if_false]
  split_ifs with n
  swap; /-> n : ¬(inbox x = 1 ∧ sent i x 0 + sent i x 1 < 2147483648)  ⊢ ↑(0 * 1099511627776) ≤ 64 * |res (-site x +ᵥ body i)| ∧ (1 * 1099511627776 ≠ 1099511627776 → 64 * |res (-site x +ᵥ body i)| ≤ ↑(1 * 1099511627776)) -/ simp
  --> n : inbox x = 1 ∧ sent i x 0 + sent i x 1 < 2147483648  ⊢ (long)
  obtain ⟨b, l, e⟩ := narrow_spec n.1
  --> b : Boxed (narrow x);  l : narrow x < 28160;  e : near (narrow x) = site x  ⊢ (long)
  rw [← e]
  refine (V.cell_spec h b.1 (e ▸ m) ?_).imp_right fun l _ => l
  --> ⊢ |↑(refined i (narrow x) / 16384 + unslant i (sent i x 1) (narrow x)) - ↑(bulk i * 32768 + unslant i (sent i x 0) (narrow x)) - 2 ^ 17 * (fld i (near (narrow x)) - (tilt (body i) (near (narrow x)))⁻¹ * gone i (near (narrow x)))| ≤ ↑6
  rw [congrArg (gone i) e, ← V.sent_eq h]
  --> ⊢ |… - 2 ^ 17 * (fld i (near (narrow x)) - (tilt (body i) (near (narrow x)))⁻¹ * (↑(sent i x 0) - ↑(sent i x 1)))| ≤ ↑6
  errors [V.unslant_spec (m := sent i x 0) h (by omega) l, V.unslant_spec (m := sent i x 1) h (by omega) l, V.refined_spec h b, div_bounds (refined i (narrow x)) 16384,
    Nat.cast_lt (α := ℝ).2 (V.nodal h).counts.2.2]

theorem least_le : least a ≤ 64 * |rho a| := (V.gauge_spec h).1

theorem le_bound : Numerics.bound a ≠ 1099511627776 → 64 * |rho a| ≤ Numerics.bound a := (V.gauge_spec h).2

theorem nth_succ (l : k + j + 2 = size (a / 8388608)) : nth k a < nth (k + 1) a ∧ descend x (nth (k + 1) a - nth k a) = Numerics.step x (gaps (a / 8388608) j) := by
  have N := V.nodal (isentry_iff.1 h).1
  --> N : Nodal (a / 8388608)
  have e := congrArg₂ (· - ·) (V.site_nth (k := k + 1) h).1 (V.site_nth (k := k) h).1
  --> e : site (nth (k + 1) a) - site (nth k a) = -site (walker a) + near (knot (a / 8388608) (size (a / 8388608) - 1 - (k + 1))) - (-site (walker a) + near (knot (a / 8388608) (size (a / 8388608) - 1 - k)))
  have b := (V.site_nth (k := k) h).2
  --> b : len (site (nth k a)) ≤ 500
  generalize a / 8388608 = i at *
  --> i : ℕ;  l : k + j + 2 = size i;  N : Nodal i
  --> e : … = -site (walker a) + near (knot i (size i - 1 - (k + 1))) - (-site (walker a) + near (knot i (size i - 1 - k)))
  --> ⊢ nth k a < nth (k + 1) a ∧ descend x (nth (k + 1) a - nth k a) = Numerics.step x (gaps i j)
  rw [show size i - 1 - k = j + 1 by omega, show size i - 1 - (k + 1) = j by omega, add_sub_add_left_eq_sub] at e
  --> e : site (nth (k + 1) a) - site (nth k a) = near (knot i j) - near (knot i (j + 1))
  have := N.anti j.lt_add_one (by omega)
  --> this : knot i (j + 1) < knot i j
  have : nth (k + 1) a + widen (knot i (j + 1)) = nth k a + widen (knot i j) := by grid [e]
  rw [descend.eq_def, gaps]
  --> ⊢ nth k a < nth (k + 1) a ∧ Numerics.step x (nth (k + 1) a - nth k a - 2440 * ((nth (k + 1) a - nth k a + 64) / 2568)) = Numerics.step x (knot i j - knot i (j + 1))
  refine ⟨?_, congrArg _ ?_⟩ <;> grid [this, (N.knots (j := j) (by omega)).1, (N.knots (j := j + 1) (by omega)).1]

theorem entry : Tab.Entry s0 a where
  pos := (V.card_sites h).2.1
  rising := Tab.rising_of_succ fun k l => (V.nth_succ (x := 0) (j := Numerics.card a - k - 2) h (by rw [← Numerics.card.eq_def]; omega)).1
  within y m := by obtain ⟨k, -, rfl⟩ := Tab.mem_listed.1 m; /-> k : ℕ;  m : site (nth k a) ∈ Tab.sites a  ⊢ len (site (nth k a)) ≤ 500 -/ exact (V.site_nth h).2
  rho_eq := V.rho_eq h
  rho_le l := V.le_bound h (by omega)
  found := by
    --> ⊢ (Tab.candidate (Numerics.card a) fun x => nth x a) = a
    obtain ⟨n, l⟩ := isentry_iff.1 h
    --> n : a / 8388608 < NODES;  l : len (site (a % 8388608)) ≤ 400
    have (k j) (e : k + j + 1 = size (a / 8388608)) : arrive (Tab.spelt (nth · a) k (handle (gaps (a / 8388608)) j)) = a / 8388608 := by
      induction k generalizing j with rw [Tab.spelt]
      --> e : 0 + j + 1 = size (a / 8388608)  ⊢ arrive (handle (gaps (a / 8388608)) j) = a / 8388608
      | zero => rw [show j = size (a / 8388608) - 1 by omega, (V.nodal n).found]
      --> ih : ∀ (j : ℕ), k + j + 1 = size (a / 8388608) → arrive (Tab.spelt (fun x => nth x a) k (handle (gaps (a / 8388608)) j)) = a / 8388608
      --> e : k + 1 + j + 1 = size (a / 8388608)
      --> ⊢ arrive (Tab.spelt (fun x => nth x a) k (descend (handle (gaps (a / 8388608)) j) (nth (k + 1) a - nth k a))) = a / 8388608
      | succ k ih => rw [(V.nth_succ (j := j) h (by omega)).2, ← handle, ih _ (by omega)]
    rw [Tab.candidate, Numerics.card.eq_def, ← handle.eq_1 (gaps (a / 8388608)), this (_ - 1) 0 (Nat.sub_add_cancel (V.nodal n).counts.1), nth.eq_def, member.eq_def, Nat.sub_zero, ← foot_eq]
    --> ⊢ a / 8388608 * 8388608 + (8220168 - (widen (foot (a / 8388608)) + 4110084 - widen (foot (a / 8388608)) + 4110084 - a % 8388608)) = a
    coords [l]

end

theorem sites_entryat (h : i < NODES) (l : len (site x - near (foot i)) ≤ 400) : Tab.sites (entryat i x) = -site x +ᵥ body i := by
  obtain ⟨a, b, c⟩ := V.entryat_spec h l
  --> a : isentry (entryat i x) = 1;  b : entryat i x / 8388608 = i;  c : walker (entryat i x) = x
  rw [V.sites_eq a, b, c]

theorem source : Tab.Source s0 where
  one_pos := V.one_pos
  bounded := ⟨NODES * 8388608, fun a h => by have := isentry_iff.1 h; /-> this : a / 8388608 < NODES ∧ len (site (a % 8388608)) ≤ 400  ⊢ a < NODES * 8388608 -/ omega⟩
  entry := V.entry
  support n := by
    --> ⊢ ∃ a, isentry a = 1 ∧ Tab.sites a = A✝
    obtain ⟨i, h, y, rfl⟩ := V.exists_body n
    --> i : ℕ;  h : i < NODES;  y : Site;  n : s0 (-y +ᵥ body i) ≠ 0
    --> ⊢ ∃ a, isentry a = 1 ∧ Tab.sites a = -y +ᵥ body i
    have l := V.len_le_of_res h (mul_ne_zero (by simp [V.one_pos.ne']) (mul_ne_zero (by rw [weight]; positivity) n))
    --> l : len (y - near (foot i)) ≤ 400
    obtain ⟨x, rfl⟩ : ∃ x, site x = y := ⟨_, site_spot (by grid [l, (V.nodal h).feet])⟩
    --> ⊢ ∃ a, isentry a = 1 ∧ Tab.sites a = -site x +ᵥ body i
    exact ⟨_, (V.entryat_spec h l).1, V.sites_entryat h l⟩

end Valid
end
end Born
end

section -- Born.Block
/-! The scans of the holes and of the window. -/

namespace Born
open Problem Finset Walsh Numerics Big
open scoped Pointwise
noncomputable section

variable {i j k m n p t x w r e c u : ℕ} {a b f g : ℕ → ℕ} {val D F G : ℕ → ℝ} {ε δ : ℝ} {R S : Finset ℕ}

/-- The codes of all sites at which a node can have a residual. -/
irreducible_def around (i : ℕ) : Finset ℕ := {x ∈ range (widen (foot i) + 1100000) | len (site x - near (foot i)) ≤ 400}

theorem mem_around : x ∈ around i ↔ len (site x - near (foot i)) ≤ 400 := by rw [around_def, mem_filter, mem_range, near_def, and_iff_right_iff_imp]; /-> ⊢ len (site x - site (widen (foot i))) ≤ 400 → x < widen (foot i) + 1100000 -/ coords

/-- Enough tickets for a site are worth `D` of it. -/
def Pays (val D : ℕ → ℝ) (i : ℕ) : Prop :=
  ∀ x, Boxed x → 0 < x → ∀ n : ℕ, 64 * |res (-near x +ᵥ body i)| ≤ n → Totals (fun s => val (65536 * s + x)) (D (widen x)) (square n)

def off (D : ℕ → ℝ) (i x : ℕ) : ℝ := if site x ∈ body i then 0 else D x

def Corner (x : ℕ) : Prop := 0 < x ∧ x < 27776 ∧ x % 128 < 61

def block (D : ℕ → ℝ) (i x : ℕ) : ℝ := ∑ c ∈ range 16, off D i (widen (cellsite x c))

theorem masked_sum (P : ℕ → Prop) [DecidablePred P] (h : c < 16) : masked (∑ k ∈ range 16, if P k then 2 ^ k else 0) (2 ^ c) j n = if P c then j else n := by
  have := Finset.ext_iff.1 (equivBitIndices.right_inv {k ∈ range 16 | P k}) c
  --> this : c ∈ equivBitIndices.toFun (equivBitIndices.invFun ({k ∈ range 16 | P k})) ↔ c ∈ {k ∈ range 16 | P k}
  simp [equivBitIndices, h, sum_filter, Nat.testBit_eq_decide_div_mod_eq] at this
  --> this : (∑ a ∈ range 16, if P a then 2 ^ a else 0) / 2 ^ c % 2 = 1 ↔ P c
  simp [masked.eq_def, ← this, ← Nat.mod_two_ne_zero, -Nat.mod_two_not_eq_zero]

theorem Scans.ite {c} [Decidable c] (a : c → Scans val f ε) (b : ¬ c → Scans val g ε) : Scans val (fun s => if c then f s else g s) ε := by
  split; /-> h✝ : c  ⊢ Scans val (fun s => f s) ε -/ exacts [a ‹_›, b ‹_›]

theorem inpair_eq (h : c < 2) : inpair i j c = inlane i (2 * j + c) := by rw [inlane.eq_def]; /-> ⊢ inpair i j c = inpair i ((2 * j + c) / 2) ((2 * j + c) % 2) -/ exact congrArg₂ _ (by omega) (by omega)
theorem outpair_eq (h : c < 2) : outpair i j c = outlane i (2 * j + c) := by rw [outlane.eq_def]; /-> ⊢ outpair i j c = outpair i ((2 * j + c) / 2) ((2 * j + c) % 2) -/ exact congrArg₂ _ (by omega) (by omega)

/-- The out-lanes from `m` to `n` miss the block `x`. -/
def Skips (i x n m : ℕ) : Prop := m ≤ n ∧ ∀ k < n, astray (outlane i k) x = 0 → k < m

theorem sighting_spec (h : 0 < n) (i x) : let c := sighting n i x; let j := 2 * ((n - 1) / 2)
    c = 2 ∧ Skips i x n j ∨ c < 2 ∧ Skips i x n (j + c + 1) ∧ astray (outlane i (j + c)) x = 0 := by
  rw [sighting.eq_def, outpair_eq one_lt_two, outpair_eq two_pos]
  --> ⊢ let c := if astray (outlane i (2 * ((n - 1) / 2) + 1)) x = 0 ∧ n % 2 = 0 then 1 else if astray (outlane i (2 * ((n - 1) / 2) + 0)) x = 0 then 0 else 2; …
  simp only [Skips]; split_ifs <;> grind

theorem nextlink_spec (n i x) : Skips i x n (nextlink n i x) ∧ (0 < nextlink n i x → astray (outlane i (nextlink n i x - 1)) x = 0) := by
  induction n using Nat.strong_induction_on with | _ n ih
  --> ih : ∀ m < n, Skips i x m (nextlink m i x) ∧ (0 < nextlink m i x → astray (outlane i (nextlink m i x - 1)) x = 0)
  have (h : 0 < n) := sighting_spec h i x
  --> this : 0 < n → have c := sighting n i x; have j := 2 * ((n - 1) / 2); c = 2 ∧ Skips i x n j ∨ c < 2 ∧ Skips i x n (j + c + 1) ∧ astray (outlane i (j + c)) x = 0
  specialize ih (2 * ((n - 1) / 2))
  --> ih : 2 * ((n - 1) / 2) < n → Skips i x (2 * ((n - 1) / 2)) (nextlink (2 * ((n - 1) / 2)) i x) ∧ (0 < nextlink (2 * ((n - 1) / 2)) i x → astray (outlane i (nextlink (2 * ((n - 1) / 2)) i x - 1)) x = 0)
  simp only [nextlink.eq_def n, Skips] at this ih ⊢
  --> ih : 2 * ((n - 1) / 2) < n → (nextlink (2 * ((n - 1) / 2)) i x ≤ 2 * ((n - 1) / 2) ∧ ∀ k < 2 * ((n - 1) / 2), astray (outlane i k) x = 0 → k < nextlink (2 * ((n - 1) / 2)) i x) ∧ …
  --> this : 0 < n → (sighting n i x = 2 ∧ 2 * ((n - 1) / 2) ≤ n ∧ ∀ k < n, astray (outlane i k) x = 0 → k < 2 * ((n - 1) / 2)) ∨ sighting n i x < 2 ∧ (2 * ((n - 1) / 2) + sighting n i x + 1 ≤ n ∧ ∀ k < n, astray (outlane i k) x = 0 → k < 2 * ((n - 1) / 2) + sighting n i x + 1) ∧ astray (outlane i (2 * ((n - 1) / 2) + sighting n i x)) x = 0
  --> ⊢ (long)
  split_ifs <;> grind

def heavy (i m k : ℕ) : Finset ℕ := {j ∈ range k | m ≤ pairmag i (j / 2)}

theorem nextheavy_spec (e : nextheavy k i m = j) : j ≤ k ∧ heavy i m k = heavy i m j ∧ (0 < j → m ≤ pairmag i ((j - 1) / 2)) := by
  induction k using Nat.strong_induction_on with | _ k ih
  --> ih : ∀ m_1 < k, nextheavy m_1 i m = j → j ≤ m_1 ∧ heavy i m m_1 = heavy i m j ∧ (0 < j → m ≤ pairmag i ((j - 1) / 2))
  rw [nextheavy.eq_def] at e
  --> e : (if k = 0 ∨ m ≤ pairmag i ((k - 1) / 2) then k else nextheavy ((k - 1) / 2 * 2) i m) = j
  split at e
  --> h✝ : k = 0 ∨ m ≤ pairmag i ((k - 1) / 2);  e : k = j
  · grind
  --> h✝ : ¬(k = 0 ∨ m ≤ pairmag i ((k - 1) / 2));  e : nextheavy ((k - 1) / 2 * 2) i m = j
  obtain ⟨a, b, c⟩ := ih _ (by omega) e
  --> a : j ≤ (k - 1) / 2 * 2;  b : heavy i m ((k - 1) / 2 * 2) = heavy i m j
  --> c : 0 < j → m ≤ pairmag i ((j - 1) / 2)
  exact ⟨by omega, .trans (by clear ih b; grind [heavy]) b, c⟩

/-- `G c - r` is the residual at the cell `c`, but for the in-lanes `S` and the first `n` out-lanes. -/
def Tally (i x : ℕ) (S : Finset ℕ) (n r : ℕ) (ε : ℝ) (G : ℕ → ℝ) : Prop := ∀ c < 16, ∀ y, y = near (cellsite x c) →
  |G c - r - 2 ^ 17 * (fld i y - ∑ j ∈ S, force (inlane i j) y - (tilt (body i) y)⁻¹ * (gone i y - ∑ j ∈ range n, lump (outlane i j) y))| ≤ ε

theorem Tally.mono (T : Tally i x S n r ε G) (s : S = R) (h : ∀ c, |F c - G c| ≤ δ - ε) : Tally i x R n r δ F := fun c k y e => by subst s; /-> ⊢ |F c - ↑r - 2 ^ 17 * (fld i y - ∑ j ∈ S, force (inlane i j) y - (tilt (body i) y)⁻¹ * (gone i y - ∑ j ∈ range n, lump (outlane i j) y))| ≤ δ -/ errors [T c k y e, h c]

theorem Tally.lane (T : Tally i x S n r ε G) (s : S = insert j R ∧ j ∉ R) (h : ∀ c < 16, |F c - G c - 2 ^ 15 * mag (inlane i j) - 2 ^ 17 * force (inlane i j) (near (cellsite x c))| ≤ δ - ε) :
    Tally i x R n (r + mag (inlane i j) * 32768) δ F := fun c k y e => by
  --> ⊢ |F c - ↑(r + mag (inlane i j) * 32768) - 2 ^ 17 * (fld i y - ∑ j ∈ R, force (inlane i j) y - (tilt (body i) y)⁻¹ * (gone i y - ∑ j ∈ range n, lump (outlane i j) y))| ≤ δ
  have := T c k y e
  --> this : |G c - ↑r - 2 ^ 17 * (fld i y - ∑ j ∈ S, force (inlane i j) y - (tilt (body i) y)⁻¹ * (gone i y - ∑ j ∈ range n, lump (outlane i j) y))| ≤ ε
  rw [s.1, sum_insert s.2] at this
  --> this : |G c - ↑r - 2 ^ 17 * (fld i y - (force (inlane i j) y + ∑ x ∈ R, force (inlane i x) y) - …)| ≤ ε
  subst e; errors [h c k]

def Packed (r : ℕ) (a g : ℕ → ℕ) : Prop := ∀ c < 8, a c = g c + g (c + 8) * 4294967296 ∧ g c ≤ 2 * r ∧ g (c + 8) ≤ 2 * r

theorem Packed.add (A : Packed r a g) (B : Packed k b f) (m) : Packed (r + m * k) (fun c => a c + m * b c) fun c => g c + m * f c := fun c l => by
  --> ⊢ (fun c => a c + m * b c) c = (fun c => g c + m * f c) c + (fun c => g c + m * f c) (c + 8) * 4294967296 ∧ (fun c => g c + m * f c) c ≤ 2 * (r + m * k) ∧ (fun c => g c + m * f c) (c + 8) ≤ 2 * (r + m * k)
  obtain ⟨a, b, c⟩ := A c l
  --> A : Packed r a✝ g;  B : Packed k b✝ f;  l : c✝ < 8;  a : a✝ c✝ = g c✝ + g (c✝ + 8) * 4294967296
  --> b : g c✝ ≤ 2 * r;  c : g (c✝ + 8) ≤ 2 * r
  --> ⊢ (fun c => a✝ c + m * b✝ c) c✝ = (fun c => g c + m * f c) c✝ + (fun c => g c + m * f c) (c✝ + 8) * 4294967296 ∧ (fun c => g c + m * f c) c✝ ≤ 2 * (r + m * k) ∧ (fun c => g c + m * f c) (c✝ + 8) ≤ 2 * (r + m * k)
  obtain ⟨x, y, z⟩ := B _ l
  --> x : b✝ c✝ = f c✝ + f (c✝ + 8) * 4294967296;  y : f c✝ ≤ 2 * k;  z : f (c✝ + 8) ≤ 2 * k
  beta_reduce
  --> ⊢ a✝ c✝ + m * b✝ c✝ = g c✝ + m * f c✝ + (g (c✝ + 8) + m * f (c✝ + 8)) * 4294967296 ∧ g c✝ + m * f c✝ ≤ 2 * (r + m * k) ∧ g (c✝ + 8) + m * f (c✝ + 8) ≤ 2 * (r + m * k)
  exact ⟨by rw [a, x]; ring, by grw [b, y]; linarith, by grw [c, z]; /-> ⊢ 2 * r + m * (2 * k) ≤ 2 * (r + m * k) -/ linarith⟩

theorem Packed.cellsum (A : Packed r a g) (h : r < 2147483648) (l : c < 16) : cellsum (a (c % 8)) c = g c := by
  have := A (c % 8) (by omega)
  --> this : a (c % 8) = g (c % 8) + g (c % 8 + 8) * 4294967296 ∧ g (c % 8) ≤ 2 * r ∧ g (c % 8 + 8) ≤ 2 * r
  rw [cellsum.eq_def]; split
  --> h✝ : c < 8  ⊢ a (c % 8) % 4294967296 = g c
  exacts [.trans (by omega) (congrArg g (show c % 8 = c by omega)), .trans (by omega) (congrArg g (show c % 8 + 8 = c by omega))]

theorem packed_spike (u x) : Packed 1 (spike u (vantage x)) (delta ((place u + vantage x) % 1024)) := fun c l => by
  --> ⊢ spike u (vantage x) c = delta ((place u + vantage x) % 1024) c + delta ((place u + vantage x) % 1024) (c + 8) * 4294967296 ∧ delta ((place u + vantage x) % 1024) c ≤ 2 * 1 ∧ delta ((place u + vantage x) % 1024) (c + 8) ≤ 2 * 1
  have e (p c) : delta p c ≤ 2 := by rw [delta.eq_def]; /-> ⊢ (if p / 2 = 128 * (c / 4) + c % 4 then 2 * (p % 2) else 1) ≤ 2 -/ split <;> omega
  rw [spike.eq_def, DELTA.eq_def]
  --> ⊢ (delta ((8 * ((place u + vantage x) % 1024) + c) / 8) ((8 * ((place u + vantage x) % 1024) + c) % 8) + delta ((8 * ((place u + vantage x) % 1024) + c) / 8) ((8 * ((place u + vantage x) % 1024) + c) % 8 + 8) * 4294967296) % 17179869184 = … ∧ …
  generalize _ % 1024 = p
  --> p : ℕ
  --> ⊢ (delta ((8 * p + c) / 8) ((8 * p + c) % 8) + delta ((8 * p + c) / 8) ((8 * p + c) % 8 + 8) * 4294967296) % 17179869184 = delta p c + delta p (c + 8) * 4294967296 ∧ delta p c ≤ 2 * 1 ∧ delta p (c + 8) ≤ 2 * 1
  rw [show (8 * p + c) / 8 = p by omega, show (8 * p + c) % 8 = c by omega]
  --> ⊢ (delta p c + delta p (c + 8) * 4294967296) % 17179869184 = … ∧ …
  grid [e p c, e p (c + 8)]

namespace Corner
variable (C : Corner x)
include C

theorem cell (h : c < 16) : Boxed (cellsite x c) ∧ 0 < cellsite x c ∧ cellsite x c < 28160 ∧ cellsite x c = x + 128 * (c / 4) + c % 4 := by
  rw [Corner] at C; /-> C : 0 < x ∧ x < 27776 ∧ x % 128 < 61 -/ grid [cellsite.eq_def x c]

theorem cellbit_eq : cellbit n x = ∑ c ∈ range 16, if cellsite x c = n then 2 ^ c else 0 := by
  rw [cellbit.eq_def, CELLBIT.eq_def]
  --> ⊢ (if (n + (32768 - x % 32768)) / 512 = 64 ∧ (n + (32768 - x % 32768)) % 128 < 4 then 2 ^ (4 * ((n + (32768 - x % 32768)) / 128 % 4) + (n + (32768 - x % 32768)) % 4) else 0) = …
  generalize e : n + _ = p
  --> p : ℕ;  e : n + (32768 - x % 32768) = p
  --> ⊢ (if p / 512 = 64 ∧ p % 128 < 4 then 2 ^ (4 * (p / 128 % 4) + p % 4) else 0) = …
  have (c) (h : c < 16) : cellsite x c = n ↔ (p / 512 = 64 ∧ p % 128 < 4) ∧ c = 4 * (p / 128 % 4) + p % 4 := by grid [C.2.1, (C.cell h).2.2.2]
  simp +contextual only [this, ite_and, sum_ite_irrel, sum_const_zero, sum_ite_eq', mem_range, show 4 * (p / 128 % 4) + p % 4 < 16 by omega, if_true]

theorem vantage_cell (h : c < 16) : vantage x = vantage (cellsite x c) + 256 * (c / 4) + 2 * (c % 4) ∧ vantage (cellsite x c) + 2 * cellsite x c = 65536 := by
  have := C.cell h
  --> this : Boxed (cellsite x c) ∧ 0 < cellsite x c ∧ cellsite x c < 28160 ∧ cellsite x c = x + 128 * (c / 4) + c % 4
  rw [vantage_eq, vantage_eq, Nat.mod_eq_of_lt this.1.1, Nat.mod_eq_of_lt (a := x)] <;> omega

theorem lump_eq_zero (h : c < 16) (l : astray u x ≠ 0) : lump u (near (cellsite x c)) = 0 := by
  spell [astray] at l
  --> l : (place u + vantage x) % 65536 / 1024 * 1024 + (place u + vantage x) % 256 / 8 * 8 ≠ 0
  have (a b) (h : a < 4) (l : b < 8) : (65536 + 256 * a + b) % 65536 / 1024 = 0 ∧ (65536 + 256 * a + b) % 256 / 8 = 0 := by interval_cases a <;> omega
  rw [lump, whence, if_neg (mt near_inj.1 fun e => l ?_)]
  --> e : place u / 2 = cellsite x c
  --> ⊢ (place u + vantage x) % 65536 / 1024 * 1024 + (place u + vantage x) % 256 / 8 * 8 = 0
  rw [show place u + vantage x = 65536 + 256 * (c / 4) + (2 * (c % 4) + place u % 2) by have := C.vantage_cell h; /-> this : vantage x = vantage (cellsite x c) + 256 * (c / 4) + 2 * (c % 4) ∧ vantage (cellsite x c) + 2 * cellsite x c = 65536 -/ omega]
  --> ⊢ (65536 + 256 * (c / 4) + (2 * (c % 4) + place u % 2)) % 65536 / 1024 * 1024 + (65536 + 256 * (c / 4) + (2 * (c % 4) + place u % 2)) % 256 / 8 * 8 = 0
  simp only [this (c / 4) (2 * (c % 4) + place u % 2) (by omega) (by omega)]

theorem delta_eq (h : c < 16) (l : astray u x = 0) : delta ((place u + vantage x) % 1024) c = if place u / 2 = cellsite x c then 2 * (place u % 2) else 1 := by
  spell [astray] at l
  --> l : (place u + vantage x) % 65536 / 1024 * 1024 + (place u + vantage x) % 256 / 8 * 8 = 0
  have : place u = 2 * x + (place u + vantage x) % 1024 := by grid [(Nat.add_eq_zero_iff.1 l).1, place_lt u, C.2.1]
  generalize _ % 1024 = p at this
  --> p : ℕ;  this : place u = 2 * x + p
  --> ⊢ delta p c = if place u / 2 = cellsite x c then 2 * (place u % 2) else 1
  rw [delta.eq_def, (C.cell h).2.2.2]
  --> ⊢ (if p / 2 = 128 * (c / 4) + c % 4 then 2 * (p % 2) else 1) = if place u / 2 = x + 128 * (c / 4) + c % 4 then 2 * (place u % 2) else 1
  exact if_congr (by omega) (by omega) rfl

theorem packed_pair (T : Tables) (b : Boxed (place u / 2)) :
    Packed 32768 (fun c => PAIR (place u + vantage x + (262 - 256 * (c / 4) - 2 * (c % 4))) / 65536) fun c => kernel16 (place u + vantage (cellsite x c)) := fun c h => by
  --> ⊢ (fun c => PAIR (place u + vantage x + (262 - 256 * (c / 4) - 2 * (c % 4))) / 65536) c = (fun c => kernel16 (place u + vantage (cellsite x c))) c + (fun c => kernel16 (place u + vantage (cellsite x c))) (c + 8) * 4294967296 ∧ (fun c => kernel16 (place u + vantage (cellsite x c))) c ≤ 2 * 32768 ∧ (fun c => kernel16 (place u + vantage (cellsite x c))) (c + 8) ≤ 2 * 32768
  have k (c l) := And.intro (T.kernel16_spec b (C.cell (c := c) l).1).1 (C.vantage_cell l).1
  --> k : ∀ c < 16, kernel16 (place u + vantage (cellsite x c)) < 65536 ∧ vantage x = vantage (cellsite x c) + 256 * (c / 4) + 2 * (c % 4)
  have := k c (by omega); have := k (c + 8) (by omega)
  --> this✝ : kernel16 (place u + vantage (cellsite x c)) < 65536 ∧ vantage x = vantage (cellsite x c) + 256 * (c / 4) + 2 * (c % 4)
  --> this : kernel16 (place u + vantage (cellsite x (c + 8))) < 65536 ∧ vantage x = vantage (cellsite x (c + 8)) + 256 * ((c + 8) / 4) + 2 * ((c + 8) % 4)
  beta_reduce
  --> ⊢ … = … + kernel16 (place u + vantage (cellsite x (c + 8))) * 4294967296 ∧ … ≤ 2 * 32768 ∧ kernel16 (place u + vantage (cellsite x (c + 8))) ≤ 2 * 32768
  rw [joined.pair (by grid [b]), pairvalue.eq_def, show _ - 262 = place u + vantage (cellsite x c) by omega, show _ - 774 = place u + vantage (cellsite x (c + 8)) by omega]
  --> ⊢ (… + …) * 65536 / 65536 = … + … * 4294967296 ∧ kernel16 (place u + vantage (cellsite x c)) ≤ 2 * 32768 ∧ kernel16 (place u + vantage (cellsite x (c + 8))) ≤ 2 * 32768
  omega

theorem skip (T : Tally i x S n r ε G) (s : Skips i x n m) : Tally i x S m r ε G := fun c k y e => by
  --> ⊢ |G c - ↑r - 2 ^ 17 * (fld i y - ∑ j ∈ S, force (inlane i j) y - (tilt (body i) y)⁻¹ * (gone i y - ∑ j ∈ range m, lump (outlane i j) y))| ≤ ε
  rw [sum_subset (range_mono s.1) fun j a b => e ▸ C.lump_eq_zero k (mt (s.2 j (mem_range.1 a)) (mt mem_range.2 b))]
  --> ⊢ |G c - ↑r - 2 ^ 17 * (… - (tilt (body i) y)⁻¹ * (gone i y - ∑ x ∈ range n, lump (outlane i x) y))| ≤ ε
  exact T c k y e

theorem link (V : Valid) (h : i < NODES) (T : Tally i x S (n + 1) r e (g ·)) (o : outlane i n = u) (z : astray u x = 0) :
    Tally i x S n (r + linkweight i u) (e + 2 : ℕ) fun c => (g c + linkweight i u * delta ((place u + vantage x) % 1024) c : ℕ) := by
  rintro c k _ rfl
  --> c : ℕ;  k : c < 16
  --> ⊢ |(fun c => …) c - ↑(r + linkweight i u) - 2 ^ 17 * (fld i (near (cellsite x c)) - ∑ j ∈ S, force (inlane i j) (near (cellsite x c)) - (tilt (body i) (near (cellsite x c)))⁻¹ * (gone i (near (cellsite x c)) - ∑ j ∈ range n, lump (outlane i j) (near (cellsite x c))))| ≤ ↑(e + 2)
  have l := T c k _ rfl
  --> l : |(fun x => ↑(g x)) c - ↑r - 2 ^ 17 * (fld i (near (cellsite x c)) - ∑ j ∈ S, force (inlane i j) (near (cellsite x c)) - (tilt (body i) (near (cellsite x c)))⁻¹ * (gone i (near (cellsite x c)) - ∑ j ∈ range (n + 1), lump (outlane i j) (near (cellsite x c))))| ≤ ↑e
  rw [sum_range_succ, o, lump] at l
  --> l : |(fun x => ↑(g x)) c - ↑r - 2 ^ 17 * (… - … * (gone i (near (cellsite x c)) - (∑ x_1 ∈ range n, lump (outlane i x_1) (near (cellsite x c)) + if whence u = near (cellsite x c) then charge u else 0)))| ≤ ↑e
  simp only [C.delta_eq k z, whence, near_inj, charge, amount_eq] at l ⊢
  --> l : |↑(g c) - ↑r - 2 ^ 17 * (… - … * (gone i (near (cellsite x c)) - (… + if place u / 2 = cellsite x c then (-1) ^ (place u % 2) * ↑(mag u) else 0)))| ≤ ↑e
  --> ⊢ |↑(g c + linkweight i u * if place u / 2 = cellsite x c then 2 * (place u % 2) else 1) - ↑(r + linkweight i u) - …| ≤ ↑(e + 2)
  split_ifs at l ⊢ with s
  swap; /-> s : ¬place u / 2 = cellsite x c;  l : |↑(g c) - ↑r - 2 ^ 17 * (… - … * (gone i (near (cellsite x c)) - (… + 0)))| ≤ ↑e  ⊢ |↑(g c + linkweight i u * 1) - ↑(r + linkweight i u) - …| ≤ ↑(e + 2) -/ errors
  --> s : place u / 2 = cellsite x c
  --> l : |↑(g c) - ↑r - 2 ^ 17 * (… - … * (gone i (near (cellsite x c)) - (… + (-1) ^ (place u % 2) * ↑(mag u))))| ≤ ↑e
  --> ⊢ |↑(g c + linkweight i u * (2 * (place u % 2))) - ↑(r + linkweight i u) - …| ≤ ↑(e + 2)
  rw [linkweight.eq_def, s]
  --> ⊢ |↑(g c + unslant i (mag u) (cellsite x c) * (2 * (place u % 2))) - ↑(r + unslant i (mag u) (cellsite x c)) - …| ≤ ↑(e + 2)
  rcases (place u).mod_two_eq_zero_or_one with p | p <;> rw [p] at l ⊢ <;> errors [V.unslant_spec h (mag_lt u) (C.cell k).2.2.1]

end Corner

theorem byte_page (o : 0 < outs i) (hw : frameof i / 4294967296 = w) (e : area w - 8 * k = n) :
    byte (weighpage i k) t = if t < min n 8 then encode (traversed (scanblock (n - t) i w 4611686018427387904)) else 0 := by
  rw [frameof.eq_def, if_pos o] at hw
  --> hw : FRAME i / 4294967296 = w
  spell [weighpage]
  --> ⊢ byte (if outs i > 0 then weighblocks (min (area (FRAME i / 4294967296) - 8 * k) 8) (area (FRAME i / 4294967296) - 8 * k) i (FRAME i / 4294967296) 0 else 0) t = …
  rw [if_pos o, hw, e, byte_horner (F := (weighblocks · n i w)) (f := fun t => encode (traversed (scanblock (n - t) i w 4611686018427387904)))
    (weighblocks.eq_def · n i w) fun _ => encode_lt _, byte, Nat.zero_div, Nat.zero_mod]

theorem lt_holecount (h : j < holecount i) : holecount i = size i ∧ 1 < size i ∧ j < size i := by have := holecount.eq_def i; /-> this : holecount i = if size i > 1 then size i else 0 -/ split at this <;> omega

namespace Valid
variable (V : Valid) (h : i < NODES) (P : Pays val D i)
include V h P

theorem scans_holes : Scans val (enterholes i) (∑ j ∈ range (holecount i), D (widen (knot i j))) := by
  have N := V.nodal h
  --> N : Nodal i
  rw [funext (enterholes.eq_def i), holecount.eq_def]
  --> ⊢ Scans val (fun x => if size i > 1 then scanholes (size i) i (spends i % 4096) x else x) (∑ j ∈ range (if size i > 1 then size i else 0), D (widen (knot i j)))
  split_ifs with o
  swap; /-> o : ¬size i > 1  ⊢ Scans val (fun x => x) (∑ j ∈ range 0, D (widen (knot i j))) -/ exact ⟨_, .id fun _ => rfl⟩
  --> o : size i > 1
  --> ⊢ Scans val (fun x => scanholes (size i) i (spends i % 4096) x) (∑ j ∈ range (size i), D (widen (knot i j)))
  have T (j) (l : j < size i) := Scan.take 65536 _ (P _ (N.knots l).1 (by grid [N.knots l]) _ (V.le_holebound h o l) _ le_rfl)
  --> T : ∀ j < size i, Scan val (fun x => take 65536 x (knot i j) (square (holebound (holevalue i j (bulk i)) (bulk i)))) (D (widen (knot i j))) (square (holebound (holevalue i j (bulk i)) (bulk i)))
  suffices ∀ n j, j + n = size i ∧ 0 < n → Scans val (scanholes n i (spends i % 4096 / 2 ^ j)) (∑ k ∈ range n, D (widen (knot i (j + k)))) by
    --> this : ∀ (n j : ℕ), j + n = size i ∧ 0 < n → Scans val (scanholes n i (spends i % 4096 / 2 ^ j)) (∑ k ∈ range n, D (widen (knot i (j + k))))
    simpa only [pow_zero, Nat.div_one, zero_add] using this (size i) 0 (by omega)
  intro n j l
  --> n j : ℕ;  l : j + n = size i ∧ 0 < n
  induction n using Nat.strong_induction_on generalizing j with | _ n ih
  --> ih : ∀ m < n, ∀ (j : ℕ), j + m = size i ∧ 0 < m → Scans val (scanholes m i (spends i % 4096 / 2 ^ j)) (∑ k ∈ range m, D (widen (knot i (j + k))))
  have e : knot i (j + 1) < knot i j ↔ 1 < n :=
    ⟨fun h => by_contra fun _ => by rw [knot.eq_def, knot.eq_def, if_neg, if_neg] at h <;> omega, fun _ => N.anti (by omega) (by omega)⟩
  have F (s x y v w) := fold_eq (twoholes · i s x y v w) (twoholes.eq_def · i s x y v w)
  rw [funext (scanholes.eq_def _ _ _), show _ % 16 = j by grid [N.counts]]
  --> ⊢ Scans val (fun x => have j_1 := j; have a := twoholes (inpairs i) i x (knot i j_1) (knot i (j_1 + 1)) (arrears i j_1 (spends i % 4096 / 2 ^ j)) (arrears i (j_1 + 1) (spends i % 4096 / 2 ^ j / 2)) 0 0 0; if n ≤ 2 ∨ a ≥ 9223372036854775808 then a else scanholes (n - 2) i (spends i % 4096 / 2 ^ j / 4) a) …
  simp -implicitDefEqProofs only [F, Nat.add_sub_cancel, zero_add, fun x => sum_ins (i := i) (impulse · x), sum_ins mag, e]
  simp -implicitDefEqProofs only [holevalue.eq_def, convolve.eq_def, bulk.eq_def, fun x => sum_ins (i := i) (impulse · x), sum_ins mag, ← takehole.eq_def] at T
  obtain rfl | ⟨n, rfl⟩ : n = 1 ∨ ∃ k, n = 2 + k := or_iff_not_imp_left.2 fun _ => ⟨n - 2, by omega⟩
  · simp -implicitDefEqProofs only [lt_irrefl, if_false, one_le_two, true_or, if_true, sum_range_one, add_zero]
    --> ⊢ Scans val (fun x => takehole x (knot i j) (arrears i j (spends i % 4096 / 2 ^ j)) (∑ j_1 ∈ range (ins i), impulse (inlane i j_1) (vantage (knot i j))) (∑ j ∈ range (ins i), mag (inlane i j))) (D (widen (knot i j)))
    exact ⟨_, T j (by omega)⟩
  obtain ⟨_, S⟩ := Scans.ite (c := 0 < n) (g := (·)) (fun _ => ih n (by omega) (j + 2) (by omega)) fun _ => by rw [show n = 0 by omega]; /-> x✝ : ¬0 < n  ⊢ Scans val (fun x => x) (∑ k ∈ range 0, D (widen (knot i (j + 2 + k)))) -/ exact ⟨_, .id fun _ => rfl⟩
  --> S : Scan val (fun s => if 0 < n then scanholes n i (spends i % 4096 / 2 ^ (j + 2)) s else s) (∑ k ∈ range n, D (widen (knot i (j + 2 + k)))) w✝
  --> ⊢ (long)
  simp -implicitDefEqProofs only [sum_range_add _ 2, sum_range_succ _ 1, sum_range_one, add_zero, ← add_assoc j, if_pos (by omega : 1 < 2 + n), Nat.div_div_eq_div_mul, ← pow_succ,
    Nat.add_sub_cancel_left, show 2 ^ j * 4 = 2 ^ (j + 2) by ring]
  refine ⟨_, ((T j (by omega)).comp (T (j + 1) (by omega)) (fun s l => by rw [takehole.eq_def, take.eq_def, if_pos l]) fun _ _ => rfl).bind S (·) (fun _ l => ⟨l, rfl⟩) fun s _ => ?_⟩
  --> s : ℕ;  x✝ : s < 9223372036854775808  ⊢ (long)
  split_ifs <;> omega

variable (C : Corner x)
include C

theorem scans_cells (g : ℕ → ℕ) (l : Tally i x ∅ 0 r e (g ·)) :
    Scans val (fun s => spread 16 (scancells i x s r e) g) (block D i x) := by
  have M : ∑ j ∈ range (size i), cellbit (knot i j) x = ∑ c ∈ range 16, if near (cellsite x c) ∈ body i then 2 ^ c else 0 := by
    simp only [C.cellbit_eq]
    --> ⊢ (∑ j ∈ range (size i), ∑ c ∈ range 16, if cellsite x c = knot i j then 2 ^ c else 0) = …
    exact sum_comm.trans (sum_congr rfl fun c _ => by rw [← sum_ite_eq _ _ fun _ => 2 ^ c, (V.nodal h).sum_body]; /-> c : ℕ;  x✝ : c ∈ range 16  ⊢ (∑ x_1 ∈ range (size i), if cellsite x c = knot i x_1 then 2 ^ c else 0) = ∑ j ∈ range (size i), if near (cellsite x c) = near (knot i j) then 2 ^ c else 0 -/ simp only [near_inj])
  generalize E : ∑ j ∈ range (size i), cellbit (knot i j) x = mask at M
  --> mask : ℕ;  E : ∑ j ∈ range (size i), cellbit (knot i j) x = mask
  --> M : mask = ∑ c ∈ range 16, if near (cellsite x c) ∈ body i then 2 ^ c else 0
  have S := scan_takes (val := val) (n := 16) (k := 65536) (g := cellsite x) (v := fun c => off D i (widen (cellsite x c)))
    (m := fun c => square (masked mask (2 ^ c) 0 (cellbound (g c) r e (TILT (slant i x + c / 4))))) fun c k => ?_
  swap
  --> c : ℕ;  k : c < 16
  --> ⊢ Sums (fun s => val (65536 * s + cellsite x c)) (off D i (widen (cellsite x c))) (square (masked mask (2 ^ c) 0 (cellbound (g c) r e (TILT (slant i x + c / 4)))))
  · obtain ⟨b, p, -, s⟩ := C.cell k
    --> b : Boxed (cellsite x c);  p : 0 < cellsite x c;  s : cellsite x c = x + 128 * (c / 4) + c % 4
    rw [M, masked_sum _ k, off, ← near_def, show slant i x + c / 4 = slant i (cellsite x c) by spell [slant]; /-> ⊢ foot i / 128 * 256 + x / 128 + c / 4 = foot i / 128 * 256 + cellsite x c / 128 -/ grid [C.2.2]]
    --> ⊢ Sums … (if near (cellsite x c) ∈ body i then 0 else D (widen (cellsite x c))) (square (if near (cellsite x c) ∈ body i then 0 else cellbound (g c) r e (TILT (slant i (cellsite x c)))))
    split_ifs with m
    --> m : near (cellsite x c) ∈ body i  ⊢ Sums (fun s => val (65536 * s + cellsite x c)) 0 (square 0)
    exacts [by simp [Sums, square.eq_def], P _ b p _ (V.cell_spec h b.1 m (by simpa using l c k _ rfl)).2 _ le_rfl]
  --> S : Scan val (fun s => List.foldl (fun s c => take 65536 s (cellsite x c) (square (masked mask (2 ^ c) 0 (cellbound (g c) r e (TILT (slant i x + c / 4)))))) s (List.range 16)) (∑ c ∈ range 16, off D i (widen (cellsite x c))) (∑ c ∈ range 16, square (masked mask (2 ^ c) 0 (cellbound (g c) r e (TILT (slant i x + c / 4)))))
  refine S.skip fun s => ?_
  --> s : ℕ
  --> ⊢ … = if ∑ c ∈ range 16, square (masked mask (2 ^ c) 0 (cellbound (g c) r e (TILT (slant i x + c / 4)))) ≤ s ∧ s < 9223372036854775808 then s - ∑ c ∈ range 16, square (masked mask (2 ^ c) 0 (cellbound (g c) r e (TILT (slant i x + c / 4)))) else List.foldl (fun s c => take 65536 s (cellsite x c) (square (masked mask (2 ^ c) 0 (cellbound (g c) r e (TILT (slant i x + c / 4)))))) s (List.range 16)
  simp -implicitDefEqProofs only [scancells.eq_def, E, sum_range_succ, sum_range_zero, List.range_succ, List.range_zero, List.foldl_append, List.foldl_cons, List.foldl_nil,
    add_assoc, Nat.reducePow, Nat.reduceDiv, add_zero, zero_add]

theorem scans_heavylinks (g : ℕ → ℕ) (l : Tally i x ∅ n r e (g ·)) : Scans val (fun s => spread 16 (heavylinks n i x s r e) g) (block D i x) := by
  induction n using Nat.strong_induction_on generalizing g r e with | _ n ih
  --> ih : ∀ m < n, ∀ {r e : ℕ} (g : ℕ → ℕ), (Tally i x ∅ m r ↑e fun x => ↑(g x)) → Scans val (fun s => heavylinks m i x s r e (g 0) (g 1) (g 2) (g 3) (g 4) (g 5) (g 6) (g 7) (g 8) (g 9) (g 10) (g 11) (g 12) (g 13) (g 14) (g 15)) (block D i x)
  simp -implicitDefEqProofs only [heavylinks.eq_def n, nextlink_.eq, spiked.eq_def]
  obtain ⟨s, z⟩ := nextlink_spec n i x
  --> s : Skips i x n (nextlink n i x)
  --> z : 0 < nextlink n i x → astray (outlane i (nextlink n i x - 1)) x = 0  ⊢ (long)
  generalize nextlink n i x = j at s z
  --> j : ℕ;  s : Skips i x n j;  z : 0 < j → astray (outlane i (j - 1)) x = 0  ⊢ (long)
  obtain _ | j := j <;> simp only [lt_irrefl, Nat.succ_pos, s.1, and_true, if_true, if_false, Nat.add_sub_cancel]
  --> s : Skips i x n 0;  z : 0 < 0 → astray (outlane i (0 - 1)) x = 0
  --> ⊢ Scans val (fun s => scancells i x s r e (g 0) (g 1) (g 2) (g 3) (g 4) (g 5) (g 6) (g 7) (g 8) (g 9) (g 10) (g 11) (g 12) (g 13) (g 14) (g 15)) (block D i x)
  · exact V.scans_cells h P C g (C.skip l s)
  --> s : Skips i x n (j + 1);  z : 0 < j + 1 → astray (outlane i (j + 1 - 1)) x = 0  ⊢ (long)
  exact (ih j s.1 _ (C.link V h (C.skip l s) rfl (z j.succ_pos)) :)

theorem scans_heavylanes (g : ℕ → ℕ) (K : k ≤ ins i) (l : Tally i x (heavy i m k) n r (e + (ins i - k) / 8192) (g · / 16384)) :
    Scans val (fun s => spread 16 (heavylanes k n i x s m r e) g) (block D i x) := by
  induction k using Nat.strong_induction_on generalizing g r with | _ k ih
  --> ih : ∀ m_1 < k, ∀ {r : ℕ} (g : ℕ → ℕ), m_1 ≤ ins i → (Tally i x (heavy i m m_1) n r (↑e + (↑(ins i) - ↑m_1) / 8192) fun x => ↑(g x) / 16384) → Scans val (fun s => heavylanes m_1 n i x s m r e (g 0) (g 1) (g 2) (g 3) (g 4) (g 5) (g 6) (g 7) (g 8) (g 9) (g 10) (g 11) (g 12) (g 13) (g 14) (g 15)) (block D i x)
  simp -implicitDefEqProofs only [heavylanes.eq_def k]
  generalize J : nextheavy k i m = j
  --> j : ℕ;  J : nextheavy k i m = j  ⊢ (long)
  obtain ⟨s, E, z⟩ := nextheavy_spec J
  --> s : j ≤ k;  E : heavy i m k = heavy i m j;  z : 0 < j → m ≤ pairmag i ((j - 1) / 2)  ⊢ (long)
  obtain _ | j := j <;> simp only [lt_irrefl, Nat.succ_pos, s, and_true, if_true, if_false, Nat.add_sub_cancel]
  --> J : nextheavy k i m = 0;  s : 0 ≤ k;  E : heavy i m k = heavy i m 0
  --> z : 0 < 0 → m ≤ pairmag i ((0 - 1) / 2)
  --> ⊢ Scans val (fun s => heavylinks n i x s r (e + 2) (g 0 / 16384) (g 1 / 16384) (g 2 / 16384) (g 3 / 16384) (g 4 / 16384) (g 5 / 16384) (g 6 / 16384) (g 7 / 16384) (g 8 / 16384) (g 9 / 16384) (g 10 / 16384) (g 11 / 16384) (g 12 / 16384) (g 13 / 16384) (g 14 / 16384) (g 15 / 16384)) (block D i x)
  · exact V.scans_heavylinks h P C (g · / 16384) (l.mono E fun c => by errors [div_bounds (g c) 16384, k.cast_nonneg (α := ℝ), Nat.cast_lt (α := ℝ).2 (V.nodal h).counts.2.2])
  --> J : nextheavy k i m = j + 1;  s : j + 1 ≤ k;  E : heavy i m k = heavy i m (j + 1)
  --> z : 0 < j + 1 → m ≤ pairmag i ((j + 1 - 1) / 2)  ⊢ (long)
  generalize p : place _ + _ = q
  --> q : ℕ;  p : place (inlane i j) + vantage (cellsite x 15) = q  ⊢ (long)
  have := ih j s (fun c => g c + kick (mag (inlane i j)) (q + (774 - 256 * (c / 4) - 2 * (c % 4)))) (by omega) (l.lane (j := j) (by rw [E]; clear * - z; grind [heavy]) fun c b => by
    --> c : ℕ;  b : c < 16
    --> ⊢ |↑(g c + kick (mag (inlane i j)) (q + (774 - 256 * (c / 4) - 2 * (c % 4)))) / 16384 - ↑(g c) / 16384 - 2 ^ 15 * ↑(mag (inlane i j)) - 2 ^ 17 * force (inlane i j) (near (cellsite x c))| ≤ ↑e + (↑(ins i) - ↑j) / 8192 - (↑e + (↑(ins i) - ↑k) / 8192)
    rw [show q + _ = place (inlane i j) + vantage (cellsite x c) by have := C.vantage_cell b; have := C.vantage_cell (c := 15); omega, ← fineimpulse.eq_def]
    --> ⊢ |↑(g c + fineimpulse (inlane i j) (cellsite x c)) / 16384 - ↑(g c) / 16384 - 2 ^ 15 * ↑(mag (inlane i j)) - …| ≤ …
    errors [V.fineimpulse_spec ((V.nodal h).inlanes (s.trans K)).1 (C.cell b).1, Nat.cast_le (α := ℝ).2 s])
  simpa -implicitDefEqProofs only [Nat.reduceDiv, Nat.reduceMod, Nat.reduceMul, Nat.reduceSub, add_zero] using this

theorem scans_links (K : k ≤ ins i) (R : r < 2147483648) (A : Packed r a g) (l : Tally i x (heavy i (lanecap i x % 32768) k) n r e (g ·)) :
    Scans val (fun s => spread 8 (scanlinks n k i x s r e) a) (block D i x) := by
  induction n using Nat.strong_induction_on generalizing a g r e with | _ n ih
  --> ih : ∀ m < n, ∀ {r e : ℕ} {a g : ℕ → ℕ}, r < 2147483648 → Packed r a g → (Tally i x (heavy i (lanecap i x % 32768) k) m r ↑e fun x => ↑(g x)) → Scans val (fun s => scanlinks m k i x s r e (a 0) (a 1) (a 2) (a 3) (a 4) (a 5) (a 6) (a 7)) (block D i x)
  have S (h : 0 < n) := sighting_spec h i x
  --> S : 0 < n → have c := sighting n i x; have j := 2 * ((n - 1) / 2); c = 2 ∧ Skips i x n j ∨ c < 2 ∧ Skips i x n (j + c + 1) ∧ astray (outlane i (j + c)) x = 0
  simp -implicitDefEqProofs only [scanlinks.eq_def n] at S ⊢
  --> S : 0 < n → sighting n i x = 2 ∧ Skips i x n (2 * ((n - 1) / 2)) ∨ sighting n i x < 2 ∧ Skips i x n (2 * ((n - 1) / 2) + sighting n i x + 1) ∧ astray (outlane i (2 * ((n - 1) / 2) + sighting n i x)) x = 0
  --> ⊢ (long)
  generalize sighting n i x = c at S
  --> c : ℕ
  --> S : 0 < n → c = 2 ∧ Skips i x n (2 * ((n - 1) / 2)) ∨ c < 2 ∧ Skips i x n (2 * ((n - 1) / 2) + c + 1) ∧ astray (outlane i (2 * ((n - 1) / 2) + c)) x = 0
  --> ⊢ (long)
  refine .ite (fun o => ih _ (by omega) R A (C.skip l ((S (by omega)).resolve_right (by omega)).2)) fun _ => .ite (fun o => ?_) fun _ => ?_
  --> x✝ : ¬(c = 2 ∧ 2 * ((n - 1) / 2) < n)
  --> o : c < 2 ∧ 2 * ((n - 1) / 2) + c < n ∧ (r + 2 * if c < 2 then linkweight i (if c < 2 then outpair i ((n - 1) / 2) c else 0) else 0) < 2147483648
  --> ⊢ (long)
  · obtain ⟨b, s, z⟩ := (S (by omega)).resolve_left (by omega)
    --> b : c < 2;  s : Skips i x n (2 * ((n - 1) / 2) + c + 1)
    --> z : astray (outlane i (2 * ((n - 1) / 2) + c)) x = 0  ⊢ (long)
    simp -implicitDefEqProofs only [if_pos b, outpair_eq b] at o ⊢
    --> o : c < 2 ∧ 2 * ((n - 1) / 2) + c < n ∧ r + 2 * linkweight i (outlane i (2 * ((n - 1) / 2) + c)) < 2147483648
    --> ⊢ (long)
    rw [Nat.mod_eq_of_lt (by omega)]
    generalize E : outlane .. = u at o z ⊢
    --> u : ℕ;  E : outlane i (2 * ((n - 1) / 2) + c) = u
    --> o : c < 2 ∧ 2 * ((n - 1) / 2) + c < n ∧ r + 2 * linkweight i u < 2147483648;  z : astray u x = 0
    --> ⊢ (long)
    replace A := A.add (packed_spike u x) (linkweight i u)
    --> A : Packed (r + linkweight i u * 1) (fun c => a c + linkweight i u * spike u (vantage x) c) fun c => g c + linkweight i u * delta ((place u + vantage x) % 1024) c
    --> ⊢ (long)
    rw [mul_one] at A
    --> A : Packed (r + linkweight i u) … …  ⊢ (long)
    exact (ih _ s.1 (by omega) A (C.link V h (C.skip l s) E z) :)
  --> x✝¹ : ¬(c = 2 ∧ 2 * ((n - 1) / 2) < n)
  --> x✝ : ¬(c < 2 ∧ 2 * ((n - 1) / 2) + c < n ∧ (r + 2 * if c < 2 then linkweight i (if c < 2 then outpair i ((n - 1) / 2) c else 0) else 0) < 2147483648)
  --> ⊢ (long)
  replace l : Tally i x _ n r e fun c => cellsum (a (c % 8)) c := fun c k => by simpa only [A.cellsum R k] using l c k
  --> l : Tally i x (heavy i (lanecap i x % 32768) k) n r ↑e fun c => ↑(cellsum (a (c % 8)) c)  ⊢ (long)
  refine .ite (fun o => ?_) fun _ => V.scans_heavylanes h P C (fun c => cellsum (a (c % 8)) c * 16384) K (l.mono rfl fun c => by errors [Nat.cast_le (α := ℝ).2 K])
  --> o : k + n = 0
  --> ⊢ Scans val (fun s => scancells i x s r e (cellsum (a 0) 0) (cellsum (a 1) 1) (cellsum (a 2) 2) (cellsum (a 3) 3) (cellsum (a 4) 4) (cellsum (a 5) 5) (cellsum (a 6) 6) (cellsum (a 7) 7) (cellsum (a 0) 8) (cellsum (a 1) 9) (cellsum (a 2) 10) (cellsum (a 3) 11) (cellsum (a 4) 12) (cellsum (a 5) 13) (cellsum (a 6) 14) (cellsum (a 7) 15)) (block D i x)
  obtain ⟨rfl, rfl⟩ := Nat.add_eq_zero_iff.1 o
  --> K : 0 ≤ ins i
  --> S : 0 < 0 → c = 2 ∧ Skips i x 0 (2 * ((0 - 1) / 2)) ∨ c < 2 ∧ Skips i x 0 (2 * ((0 - 1) / 2) + c + 1) ∧ astray (outlane i (2 * ((0 - 1) / 2) + c)) x = 0
  --> x✝¹ : ¬(c = 2 ∧ 2 * ((0 - 1) / 2) < 0)
  --> x✝ : ¬(c < 2 ∧ 2 * ((0 - 1) / 2) + c < 0 ∧ (r + 2 * if c < 2 then linkweight i (if c < 2 then outpair i ((0 - 1) / 2) c else 0) else 0) < 2147483648)
  --> ih : ∀ m < 0, ∀ {r e : ℕ} {a g : ℕ → ℕ}, r < 2147483648 → Packed r a g → (Tally i x (heavy i (lanecap i x % 32768) 0) m r ↑e fun x => ↑(g x)) → Scans val (fun s => scanlinks m 0 i x s r e (a 0) (a 1) (a 2) (a 3) (a 4) (a 5) (a 6) (a 7)) (block D i x)
  --> l : Tally i x (heavy i (lanecap i x % 32768) 0) 0 r ↑e fun c => ↑(cellsum (a (c % 8)) c)
  --> o : 0 + 0 = 0
  exact V.scans_cells h P C (fun c => cellsum (a (c % 8)) c) l

theorem scans_lanes (M : lanecap i x % 32768 = m) (K : max k (2 * j) ≤ ins i) (A : Packed r a g)
    (l : Tally i x (range (2 * j) ∪ heavy i m k) (outs i) r ((1 / 2 ^ 16 + 1 / 2 ^ 61) * r) (g ·)) : Scans val (fun s => spread 8 (scanlanes j k i x s m r) a) (block D i x) := by
  induction j using Nat.strong_induction_on generalizing a g r k with | _ j ih
  --> ih : ∀ m_1 < j, ∀ {k r : ℕ} {a g : ℕ → ℕ}, max k (2 * m_1) ≤ ins i → Packed r a g → (Tally i x (range (2 * m_1) ∪ heavy i m k) (outs i) r ((1 / 2 ^ 16 + 1 / 2 ^ 61) * ↑r) fun x => ↑(g x)) → Scans val (fun s => scanlanes m_1 k i x s m r (a 0) (a 1) (a 2) (a 3) (a 4) (a 5) (a 6) (a 7)) (block D i x)
  simp -implicitDefEqProofs only [scanlanes.eq_def j]
  refine .ite (fun o => .ite (fun b => ?_) fun b => ih _ (by omega) (by omega) A (l.mono (by clear * - o b; grind [heavy]) (by simp))) fun o => .ite (fun b => ?_) fun _ =>
    V.scans_heavylanes h P C (fun _ => 0) le_rfl (by simp [Tally, heavy, fld, gone])
  swap
  --> o : ¬j > 0;  b : r < 2147483648
  --> ⊢ Scans val (fun s => scanlinks (outs i) k i x s r (r / 65536 + 2) (a 0) (a 1) (a 2) (a 3) (a 4) (a 5) (a 6) (a 7)) (block D i x)
  · exact V.scans_links h P C (by omega) b A (l.mono (by simp [M, show j = 0 by omega]) fun c => by errors [div_bounds r 65536, Nat.cast_lt (α := ℝ).2 b])
  --> o : j > 0;  b : pairmag i (j - 1) < m  ⊢ (long)
  have L {r a g S} (A : Packed r a g) (l : Tally i x S (outs i) r ((1 / 2 ^ 16 + 1 / 2 ^ 61) * r) (g ·)) (j) (s : j ∈ S) (b : j < ins i ∧ mag (inlane i j) < 32768) :
      let r := r + mag (inlane i j) * 32768; ∃ g, Packed r (fun c => a c + twocells (inlane i j) x c) g ∧ Tally i x (S.erase j) (outs i) r ((1 / 2 ^ 16 + 1 / 2 ^ 61) * r) (g ·) := by
    have B := ((V.nodal h).inlanes b.1).1
    --> B : Boxed (place (inlane i j) / 2)
    simp -implicitDefEqProofs only [twocells.eq_def, Nat.mod_eq_of_lt b.2]
    --> ⊢ ∃ g, Packed (r + mag (inlane i j) * 32768) (fun c => a c + mag (inlane i j) * (PAIR (place (inlane i j) + vantage x + (262 - 256 * (c / 4) - 2 * (c % 4))) / 65536)) g ∧ Tally i x (S.erase j) (outs i) (r + mag (inlane i j) * 32768) ((1 / 2 ^ 16 + 1 / 2 ^ 61) * ↑(r + mag (inlane i j) * 32768)) fun x => ↑(g x)
    exact ⟨_, A.add (C.packed_pair V.1 B) _, l.lane (by simp [s]) fun c k => by errors [(V.kernel16_spec B (C.cell k).1).2]⟩
  have e := pairmag.eq_def i (j - 1)
  --> e : pairmag i (j - 1) = mag (inpair i (j - 1) 0) + mag (inpair i (j - 1) 1)  ⊢ (long)
  rw [inpair_eq two_pos, inpair_eq one_lt_two] at e ⊢
  --> e : pairmag i (j - 1) = mag (inlane i (2 * (j - 1) + 0)) + mag (inlane i (2 * (j - 1) + 1))  ⊢ (long)
  obtain ⟨g, A, l⟩ := L A l (2 * (j - 1) + 0) (by clear * - o; grind) (by omega)
  --> A✝ : Packed r a g✝
  --> l✝ : Tally i x (range (2 * j) ∪ heavy i m k) (outs i) r ((1 / 2 ^ 16 + 1 / 2 ^ 61) * ↑r) fun x => ↑(g✝ x)
  --> A : Packed (r + mag (inlane i (2 * (j - 1) + 0)) * 32768) (fun c => a c + twocells (inlane i (2 * (j - 1) + 0)) x c) g
  --> l : Tally i x ((range (2 * j) ∪ heavy i m k).erase (2 * (j - 1) + 0)) (outs i) (r + mag (inlane i (2 * (j - 1) + 0)) * 32768) ((1 / 2 ^ 16 + 1 / 2 ^ 61) * ↑(r + mag (inlane i (2 * (j - 1) + 0)) * 32768)) fun x => ↑(g x)
  --> ⊢ (long)
  obtain ⟨g, A, l⟩ := L A l (2 * (j - 1) + 1) (by clear * - o; grind) (by omega)
  --> A✝¹ : Packed r a g✝¹
  --> l✝¹ : Tally i x (range (2 * j) ∪ heavy i m k) (outs i) r ((1 / 2 ^ 16 + 1 / 2 ^ 61) * ↑r) fun x => ↑(g✝¹ x)
  --> A✝ : Packed (r + mag (inlane i (2 * (j - 1) + 0)) * 32768) (fun c => a c + twocells (inlane i (2 * (j - 1) + 0)) x c) g✝
  --> l✝ : Tally i x ((range (2 * j) ∪ heavy i m k).erase (2 * (j - 1) + 0)) (outs i) (r + mag (inlane i (2 * (j - 1) + 0)) * 32768) ((1 / 2 ^ 16 + 1 / 2 ^ 61) * ↑(r + mag (inlane i (2 * (j - 1) + 0)) * 32768)) fun x => ↑(g✝ x)
  --> A : Packed (r + … + mag (inlane i (2 * (j - 1) + 1)) * 32768) (fun c => … + twocells (inlane i (2 * (j - 1) + 1)) x c) g
  --> l : Tally i x (….erase (2 * (j - 1) + 1)) (outs i) (r + … + mag (inlane i (2 * (j - 1) + 1)) * 32768) ((1 / 2 ^ 16 + 1 / 2 ^ 61) * ↑(r + … + mag (inlane i (2 * (j - 1) + 1)) * 32768)) fun x => ↑(g x)
  --> ⊢ (long)
  simp -implicitDefEqProofs only [Nat.add_assoc, ← Nat.add_mul, ← e] at A l
  --> A : Packed (r + pairmag i (j - 1) * 32768) (fun c => a c + (… + …)) g
  --> l : Tally i x … (outs i) (r + pairmag i (j - 1) * 32768) ((1 / 2 ^ 16 + 1 / 2 ^ 61) * ↑(r + pairmag i (j - 1) * 32768)) fun x => ↑(g x)
  --> ⊢ (long)
  exact ih _ (by omega) (by omega) A (l.mono (by clear * - o b; grind [heavy]) (by simp))

end Valid

theorem Window.corner (W : Window w) (h : n < strips w * files w) : Corner (corner w n) ∧ ∃ a < strips w, ∃ b < files w, n = files w * a + b ∧ w ≠ 0 ∧
    flank w + strips w + 4 * files w ≤ 65 ∧ corner w n = 128 * rear w + flank w + 513 * a + 4 * b := by
  have a := Nat.div_lt_of_lt_mul (mul_comm (files w) _ ▸ h)
  --> a : n / files w < strips w
  have b := n.mod_lt (Nat.pos_of_lt_mul_left h)
  --> b : n % files w < files w
  have z : w ≠ 0 := by rintro rfl; /-> W : Window 0;  h : n < strips 0 * files 0;  a : n / files 0 < strips 0;  b : n % files 0 < files 0  ⊢ False -/ simp [files.eq_def] at h
  have W := W.resolve_left z
  --> W : 36 ≤ rear w ∧ front w ≤ 220 ∧ flank w + strips w + 4 * files w ≤ 65
  refine ⟨?_, _, a, _, b, (n.div_add_mod _).symm, z, W.2.2, corner.eq_def ..⟩
  --> ⊢ Corner (Numerics.corner w n)
  rw [Corner, corner.eq_def]
  --> ⊢ 0 < 128 * rear w + flank w + 513 * (n / files w) + 4 * (n % files w) ∧ 128 * rear w + flank w + 513 * (n / files w) + 4 * (n % files w) < 27776 ∧ (128 * rear w + flank w + 513 * (n / files w) + 4 * (n % files w)) % 128 < 61
  generalize n / _ = p, n % _ = q at *
  --> p q : ℕ;  a : p < strips w;  b : q < files w
  --> ⊢ 0 < 128 * rear w + flank w + 513 * p + 4 * q ∧ 128 * rear w + flank w + 513 * p + 4 * q < 27776 ∧ (128 * rear w + flank w + 513 * p + 4 * q) % 128 < 61
  grid [W]

theorem Valid.scans_pages (V : Valid) (h : i < NODES) (P : Pays val D i) (z : val 0 = 0) (o : 0 < outs i) (hw : frameof i / 4294967296 = w)
    (c) (e : area w - 8 * c = n) (q : c = 0 ∧ p = i ∨ 0 < c ∧ 0 < n ∧ p = shelf i + (c - 1)) : Scans val (scanpages n p i w) (∑ b ∈ range n, block D i (corner w b)) := by
  have W := hw ▸ (V.nodal h).framed.window
  --> W : Window w
  have I : i < INNER ∧ INNER ≤ shelf i := ⟨(V.alive_frame h).2.2.resolve_left o.ne', le_self_add.trans shelf_eq.ge⟩
  have B (n) (l : n < area w) : Scans val (fun s => scanblock (n + 1) i w s) (block D i (corner w n)) := by
    simp -implicitDefEqProofs only [scanblock.eq_def, Nat.add_sub_cancel]
    --> ⊢ Scans val (fun s => scanlanes (inpairs i) 0 i (corner w n) s (lanecap i (corner w n) % 32768) 0 0 0 0 0 0 0 0 0) (block D i (corner w n))
    exact V.scans_lanes (a := fun _ => 0) (g := fun _ => 0) h P (W.corner (l.trans_eq (area.eq_def w))).1 rfl (by simp [ins.eq_def]) (by simp [Packed]) (by simp [Tally, heavy, fld, gone, ins.eq_def])
  induction n using Nat.strong_induction_on generalizing p c with | _ n ih
  --> ih : ∀ m < n, ∀ {p : ℕ} (c : ℕ), area w - 8 * c = m → c = 0 ∧ p = i ∨ 0 < c ∧ 0 < m ∧ p = shelf i + (c - 1) → Scans val (scanpages m p i w) (∑ b ∈ range m, block D i (corner w b))
  rw [show ∑ b ∈ range n, _ = _ from sub_eq_iff_eq_add.1 (sum_range_sub' (fun t => ∑ b ∈ range (n - t), block D i (corner w b)) 8).symm]
  --> ⊢ Scans val (scanpages n p i w) (∑ i_1 ∈ range 8, (∑ b ∈ range (n - i_1), block D i (corner w b) - ∑ b ∈ range (n - (i_1 + 1)), block D i (corner w b)) + ∑ b ∈ range (n - 8), block D i (corner w b))
  refine Scans.pick (x := weighpage i c) (.ite (c := n > 8) (g := (·)) (fun _ => ih (p := if p < INNER then shelf i else p + 1) _ (by omega) (c + 1) (by omega) (by split <;> omega))
    fun _ => by rw [show n - 8 = 0 by omega]; exact ⟨_, .id fun _ => rfl⟩) (fun t s => max (scanblock (n - t) i w s) FOUND) (fun _ _ => le_max_right ..) (fun s => ?_) fun t l => ?_
  --> s : ℕ
  --> ⊢ scanpages n p i w s = if pick (weighpage i c) s ≥ 9223372036854775808 then max (scanblock (n - pick (weighpage i c) s % 8) i w ((pick (weighpage i c) s - 9223372036854775808) / 8)) 9223372036854775808 else if n > 8 then scanpages (n - 8) (if p < INNER then shelf i else p + 1) i w (pick (weighpage i c) s) else pick (weighpage i c) s
  · rw [scanpages.eq_def, show PAGE p = weighpage i c from ?_]
    --> ⊢ PAGE p = weighpage i c
    obtain ⟨a, b⟩ | ⟨a, _, b⟩ := q <;> rw [b]
    --> a : c = 0;  b : p = i  ⊢ PAGE i = weighpage i c
    exacts [by rw [PAGE.eq_def, if_pos I.1, weighpage_.eq, a], by rw [PAGE_eq h (by rw [frameof.eq_def, if_pos o] at hw; rw [pages.eq_def, hw]; omega), Nat.sub_add_cancel a]]
  --> t : ℕ;  l : t < 8
  --> ⊢ Sums (fun s => val (max (scanblock (n - t) i w s) 9223372036854775808 - 9223372036854775808)) (∑ b ∈ range (n - t), block D i (corner w b) - ∑ b ∈ range (n - (t + 1)), block D i (corner w b)) (LENGTH (byte (weighpage i c) t))
  rw [byte_page o hw e]
  --> ⊢ Sums … … (LENGTH (if t < min n 8 then encode (traversed (scanblock (n - t) i w 4611686018427387904)) else 0))
  split_ifs
  --> h✝ : t < min n 8  ⊢ Sums … … (LENGTH (encode …))
  · simp only [max_sub, show n - t = n - (t + 1) + 1 by omega, sum_range_succ_sub_sum]
    --> ⊢ Sums (fun s => val (scanblock (n - (t + 1) + 1) i w s - 9223372036854775808)) (block D i (corner w (n - (t + 1)))) (LENGTH (encode (traversed (scanblock (n - (t + 1) + 1) i w 4611686018427387904))))
    exact V.sums ((B _ (by omega)).reports z)
  --> h✝ : ¬t < min n 8  ⊢ Sums … … (LENGTH 0)
  · exact fun _ => by rw [V.length, sum_range_zero, show n - t = n - (t + 1) by omega, sub_self]

theorem Window.sum_blocks (W : Window w) (N : Nodal i) : ∑ b ∈ range (strips w * files w), block D i (Numerics.corner w b) = ∑ x ∈ around i with zone w x = 4, off D i x := by
  simp only [block, ← sum_product']
  --> ⊢ ∑ x ∈ range (strips w * files w) ×ˢ range 16, off D i (widen (cellsite (Numerics.corner w x.1) x.2)) = …
  refine sum_bij (fun p _ => widen (cellsite (Numerics.corner w p.1) p.2)) ?_ ?_ ?_ fun _ _ => rfl <;>
    simp only [mem_product, mem_range, mem_filter, mem_around, Prod.forall, Prod.exists, and_imp, Prod.mk_inj]
  --> ⊢ ∀ (a b : ℕ), a < strips w * files w → b < 16 → len (site (widen (cellsite (Numerics.corner w a) b)) - near (foot i)) ≤ 400 ∧ zone w (widen (cellsite (Numerics.corner w a) b)) = 4
  · intro n c h k
    --> n c : ℕ;  h : n < strips w * files w;  k : c < 16
    --> ⊢ len (site (widen (cellsite (Numerics.corner w n) c)) - near (foot i)) ≤ 400 ∧ zone w (widen (cellsite (Numerics.corner w n) c)) = 4
    obtain ⟨C, a, p, b, q, -, z, l, e⟩ := W.corner h
    --> C : Corner (Numerics.corner w n);  a : ℕ;  p : a < strips w;  b : ℕ;  q : b < files w;  z : w ≠ 0
    --> l : flank w + strips w + 4 * files w ≤ 65
    --> e : Numerics.corner w n = 128 * rear w + flank w + 513 * a + 4 * b
    rw [zone_iff]
    obtain ⟨B, -, -, s⟩ := C.cell k
    --> B : Boxed (cellsite (Numerics.corner w n) c)
    --> s : cellsite (Numerics.corner w n) c = Numerics.corner w n + 128 * (c / 4) + c % 4  ⊢ (long)
    generalize cellsite .. = x at B s
    --> x : ℕ;  B : Boxed x;  s : x = Numerics.corner w n + 128 * (c / 4) + c % 4
    --> ⊢ len (site (widen x) - near (foot i)) ≤ 400 ∧ w ≠ 0 ∧ rear w + 1472 ≤ widen x / 2568 ∧ widen x / 2568 < front w + 1472 ∧ 4 * flank w + widen x / 2568 + 3533 ≤ 4 * (widen x % 2568) + rear w ∧ 4 * (widen x % 2568) + rear w < 4 * flank w + 16 * files w + widen x / 2568 + 3533
    have : x / 128 = rear w + 4 * a + c / 4 := by omega
    exact ⟨by grid [N.feet, B], by grid⟩
  --> ⊢ ∀ (a b : ℕ), a < strips w * files w → b < 16 → ∀ (a_3 b_1 : ℕ), a_3 < strips w * files w → b_1 < 16 → widen (cellsite (Numerics.corner w a) b) = widen (cellsite (Numerics.corner w a_3) b_1) → a = a_3 ∧ b = b_1
  · intro n c h k n' c' h' k' s
    --> n c : ℕ;  h : n < strips w * files w;  k : c < 16;  n' c' : ℕ;  h' : n' < strips w * files w
    --> k' : c' < 16
    --> s : widen (cellsite (Numerics.corner w n) c) = widen (cellsite (Numerics.corner w n') c')
    --> ⊢ n = n' ∧ c = c'
    obtain ⟨C, a, p, b, q, rfl, -, l, e⟩ := W.corner h
    --> a : ℕ;  p : a < strips w;  b : ℕ;  q : b < files w;  h : files w * a + b < strips w * files w
    --> s : widen (cellsite (Numerics.corner w (files w * a + b)) c) = widen (cellsite (Numerics.corner w n') c')
    --> C : Corner (Numerics.corner w (files w * a + b));  l : flank w + strips w + 4 * files w ≤ 65
    --> e : Numerics.corner w (files w * a + b) = 128 * rear w + flank w + 513 * a + 4 * b
    --> ⊢ files w * a + b = n' ∧ c = c'
    obtain ⟨C', a', p', b', q', rfl, -, -, e'⟩ := W.corner h'
    --> a' : ℕ;  p' : a' < strips w;  b' : ℕ;  q' : b' < files w;  h' : files w * a' + b' < strips w * files w
    --> s : … = widen (cellsite (Numerics.corner w (files w * a' + b')) c')
    --> C' : Corner (Numerics.corner w (files w * a' + b'))
    --> e' : Numerics.corner w (files w * a' + b') = 128 * rear w + flank w + 513 * a' + 4 * b'
    --> ⊢ files w * a + b = files w * a' + b' ∧ c = c'
    rw [← site_inj, ← near_def, ← near_def, near_inj, (C.cell k).2.2.2, (C'.cell k').2.2.2, e, e'] at s
    --> s : 128 * rear w + flank w + 513 * a + 4 * b + 128 * (c / 4) + c % 4 = 128 * rear w + flank w + 513 * a' + 4 * b' + 128 * (c' / 4) + c' % 4
    obtain rfl : a = a' := by omega
    --> ⊢ files w * a + b = files w * a + b' ∧ c = c'
    omega
  --> ⊢ ∀ (b : ℕ), len (site b - near (foot i)) ≤ 400 → zone w b = 4 → ∃ a b_1, ∃ (_ : a < strips w * files w ∧ b_1 < 16), widen (cellsite (Numerics.corner w a) b_1) = b
  · intro x _ z
    --> x : ℕ;  a✝ : len (site x - near (foot i)) ≤ 400;  z : zone w x = 4
    --> ⊢ ∃ a b, ∃ (_ : a < strips w * files w ∧ b < 16), widen (cellsite (Numerics.corner w a) b) = x
    have B := W.inbox z
    --> B : Numerics.inbox x = 1
    rw [zone_iff, front_eq] at z
    --> z : w ≠ 0 ∧ rear w + 1472 ≤ x / 2568 ∧ x / 2568 < rear w + 4 * strips w + 1472 ∧ 4 * flank w + x / 2568 + 3533 ≤ 4 * (x % 2568) + rear w ∧ 4 * (x % 2568) + rear w < 4 * flank w + 16 * files w + x / 2568 + 3533
    obtain ⟨a, b, c, p, q, k, e, s⟩ : ∃ a b c, a < strips w ∧ b < files w ∧ c < 16 ∧ x / 2568 = rear w + 1472 + 4 * a + c / 4 ∧ x % 2568 = flank w + 1252 + a + 4 * b + c % 4 := by
      generalize x / 2568 = l, x % 2568 = y at z ⊢
      --> l y : ℕ
      --> z : w ≠ 0 ∧ rear w + 1472 ≤ l ∧ l < rear w + 4 * strips w + 1472 ∧ 4 * flank w + l + 3533 ≤ 4 * y + rear w ∧ 4 * y + rear w < 4 * flank w + 16 * files w + l + 3533
      --> ⊢ ∃ a b c, a < strips w ∧ b < files w ∧ c < 16 ∧ l = rear w + 1472 + 4 * a + c / 4 ∧ y = flank w + 1252 + a + 4 * b + c % 4
      obtain ⟨l, rfl⟩ := Nat.exists_eq_add_of_le z.2.1
      --> z : w ≠ 0 ∧ rear w + 1472 ≤ rear w + 1472 + l ∧ rear w + 1472 + l < rear w + 4 * strips w + 1472 ∧ 4 * flank w + (rear w + 1472 + l) + 3533 ≤ 4 * y + rear w ∧ 4 * y + rear w < 4 * flank w + 16 * files w + (rear w + 1472 + l) + 3533
      --> ⊢ ∃ a b c, a < strips w ∧ b < files w ∧ c < 16 ∧ rear w + 1472 + l = rear w + 1472 + 4 * a + c / 4 ∧ …
      obtain ⟨y, rfl⟩ := Nat.exists_eq_add_of_le (show flank w + 1252 + l / 4 ≤ y by omega)
      --> z : w ≠ 0 ∧ rear w + 1472 ≤ rear w + 1472 + l ∧ … ∧ … ≤ 4 * (flank w + 1252 + l / 4 + y) + rear w ∧ 4 * (flank w + 1252 + l / 4 + y) + rear w < …
      --> ⊢ ∃ a b c, a < strips w ∧ b < files w ∧ c < 16 ∧ … ∧ flank w + 1252 + l / 4 + y = flank w + 1252 + a + 4 * b + c % 4
      exact ⟨l / 4, y / 4, 4 * (l % 4) + y % 4, by omega⟩
    have h : files w * a + b < strips w * files w := Nat.mul_add_lt_mul_of_lt_of_lt p q
    refine ⟨_, c, ⟨h, k⟩, ?_⟩
    --> ⊢ widen (cellsite (Numerics.corner w (files w * a + b)) c) = x
    rw [← site_inj, ← (narrow_spec B).2.2, ← near_def, near_inj, ((W.corner h).1.cell k).2.2.2, corner.eq_def, Nat.mul_add_div (by omega), Nat.mul_add_mod,
      Nat.div_eq_of_lt q, Nat.mod_eq_of_lt q, narrow_eq, e, s]
    --> ⊢ 128 * rear w + flank w + 513 * (a + 0) + 4 * b + 128 * (c / 4) + c % 4 = 128 * (rear w + 1472 + 4 * a + c / 4 - 1472) + (flank w + 1252 + a + 4 * b + c % 4) - 1252
    omega

end
end Born
end

section -- Born.Action
/-! The action of `t0`, as a sum over pairs of mirror images. -/

namespace Born
open Problem Finset Walsh Numerics Big
open scoped Pointwise symmDiff
noncomputable section

variable {i j k m n p s u g c : ℕ} {y z : Site} {A : Finset Site}

structure Mirror (i m : ℕ) : Prop where
  left : Nodal i
  right : Nodal m
  size_eq : size m = size i
  knots (j k : ℕ) : j + k + 1 = size i → knot m j + knot i k = foot i + 16416

open Classical in
def opposite (F : ℕ → ℕ → ℝ) (i : ℕ) : ℝ := ∑ m ∈ range NODES, if Mirror i m then F i m else 0

def direct (i m : ℕ) : ℝ := ∑ j ∈ range (ins i), charge (inlane i j) * fld m (near (foot i) - whence (inlane i j))

def cross (n i m : ℕ) : ℝ := ∑ k ∈ range n, LAM (facet i k) * debt i k * come m (near (foot i) - near (knot i k))

def bond (i m : ℕ) : ℝ := direct i m - cross (holecount m) m i - cross (holecount i) i m

def toll (i m k s : ℕ) : ℝ := LAM (facet i k) * amount (s / 2 % 2147483648) s * come m (near (foot i) - near (knot i k))

def stake (i : ℕ) : ℝ := 2 ^ 23 * (SIDE - 1) * opposite bond i

def rewound (i : ℕ) : ℕ → ℕ := handle fun j => gaps i (size i - 2 - j)

def reward (i m c : ℕ) : ℝ := if mismatch i m = 0 ∧ bulk i ≤ 65536 then c * (pairingNat i m (bulk i) - 2 ^ 57) else 0

def waiting (j p : ℕ) : ℝ := reward (hops j p / 4 % 1073741824) (arrive (hops j p / 4294967296)) (p % 4)

theorem le_enqueue (e : i + n = m) (g : ℕ → ℕ) :
    k + ∑ j ∈ range 14, waiting c (g j) + ∑ j ∈ range n, waiting (size (i + j) - 3) (setoff (i + j)) ≤ spread 14 (enqueue n m c k) g := by
  have R {v : ℝ} {n p : ℕ} (h : v ≤ n) : v + waiting 0 p ≤ served n p := by
    rw [waiting, hops.eq_def, if_pos rfl, reward]; spell [served]
    obtain z | z := (p % 4).eq_zero_or_pos <;> simp -implicitDefEqProofs only [z, true_and]
    --> z : p % 4 = 0  ⊢ (long)
    · simp [h]
    --> z : p % 4 > 0  ⊢ (long)
    split_ifs
    --> h✝² : mismatch (p / 4 % 1073741824) (arrive (p / 4294967296)) = 0 ∧ bulk (p / 4 % 1073741824) ≤ 65536
    --> h✝¹ : mismatch (p / 4 % 1073741824) (arrive (p / 4294967296)) = 0
    --> h✝ : bulk (p / 4 % 1073741824) ≤ 65536
    --> ⊢ v + ↑(p % 4) * (↑(pairingNat (p / 4 % 1073741824) (arrive (p / 4294967296)) (bulk (p / 4 % 1073741824))) - 2 ^ 57) ≤ ↑(n + p % 4 * pairingNat (p / 4 % 1073741824) (arrive (p / 4294967296)) (bulk (p / 4 % 1073741824)) - p % 4 * 144115188075855872)
    all_goals first | omega | linarith | (grw [← le_cast_sub]; errors)
  have S (c k : ℕ) (g : ℕ → ℕ) : k + ∑ j ∈ range 14, waiting c (g j) ≤ spread 14 (serve c k) g := by
    induction c generalizing g with (rw [serve.eq_def]; simp -implicitDefEqProofs only [if_true, Nat.succ_ne_zero, if_false, Nat.add_sub_cancel])
    --> ⊢ ↑k + ∑ j ∈ range 14, waiting 0 (g j) ≤ ↑(served (served (served (served (served (served (served (served (served (served (served (served (served (served k (g 0)) (g 1)) (g 2)) (g 3)) (g 4)) (g 5)) (g 6)) (g 7)) (g 8)) (g 9)) (g 10)) (g 11)) (g 12)) (g 13))
    | zero => (iterate 14 rw [sum_range_succ, ← add_assoc (k : ℝ)]; apply R); /-> ⊢ ↑k + ∑ x ∈ range 0, waiting 0 (g x) ≤ ↑k -/ simp
    | succ c ih =>
      --> ih : ∀ (g : ℕ → ℕ), ↑k + ∑ j ∈ range 14, waiting c (g j) ≤ ↑(serve c k (g 0) (g 1) (g 2) (g 3) (g 4) (g 5) (g 6) (g 7) (g 8) (g 9) (g 10) (g 11) (g 12) (g 13))
      --> ⊢ ↑k + ∑ j ∈ range 14, waiting (c + 1) (g j) ≤ ↑(serve c k (hop c (g 0)) (hop c (g 1)) (hop c (g 2)) (hop c (g 3)) (hop c (g 4)) (hop c (g 5)) (hop c (g 6)) (hop c (g 7)) (hop c (g 8)) (hop c (g 9)) (hop c (g 10)) (hop c (g 11)) (hop c (g 12)) (hop c (g 13)))
      grw [← ih fun j => hop c (g j), sum_le_sum fun j _ => ?_]
      --> j : ℕ;  x✝ : j ∈ range 14  ⊢ waiting (c + 1) (g j) ≤ waiting c (hop c (g j))
      rw [waiting, waiting, hops.eq_def (c + 1), if_neg c.succ_ne_zero, Nat.add_sub_cancel, show hop c (g j) % 4 = g j % 4 by rw [hop.eq_def]; /-> ⊢ (Numerics.step (g j / 4294967296) (trunk (Numerics.stem (g j / 4 % 1073741824)) c % 32768 - trunk (Numerics.stem (g j / 4 % 1073741824)) (c + 1) % 32768) * 4294967296 + g j % 4294967296) % 4 = g j % 4 -/ omega]
  induction n generalizing i k g c with rw [enqueue.eq_def]
  --> e : i + 0 = m  ⊢ (long)
  | zero => simp -implicitDefEqProofs only [if_true, sum_range_zero, add_zero]; /-> ⊢ … ≤ ↑(serve c k (g 0) (g 1) (g 2) (g 3) (g 4) (g 5) (g 6) (g 7) (g 8) (g 9) (g 10) (g 11) (g 12) (g 13)) -/ exact S c k g
  | succ n ih =>
    --> ih : ∀ {i k c : ℕ}, i + n = m → ∀ (g : ℕ → ℕ), ↑k + ∑ j ∈ range 14, waiting c (g j) + ∑ j ∈ range n, waiting (size (i + j) - 3) (setoff (i + j)) ≤ ↑(enqueue n m c k (g 0) (g 1) (g 2) (g 3) (g 4) (g 5) (g 6) (g 7) (g 8) (g 9) (g 10) (g 11) (g 12) (g 13))
    --> e : i + (n + 1) = m  ⊢ (long)
    simp -implicitDefEqProofs only [if_neg n.succ_ne_zero, Nat.add_sub_cancel, show m - max (n + 1) 1 = i by omega, sum_range_succ' _ n]
    replace ih (c k) := @ih (i + 1) k c (by omega)
    --> ih : ∀ (c k : ℕ) (g : ℕ → ℕ), … + ∑ j ∈ range n, waiting (size (i + 1 + j) - 3) (setoff (i + 1 + j)) ≤ …
    --> ⊢ (long)
    simp only [add_right_comm i 1, add_assoc i, add_zero] at ih ⊢
    --> ih : ∀ (c k : ℕ) (g : ℕ → ℕ), … + ∑ j ∈ range n, waiting (size (i + (j + 1)) - 3) (setoff (i + (j + 1))) ≤ …
    --> ⊢ (long)
    have z (c) : waiting c 0 = 0 := by simp [waiting, reward]
    obtain a | a := (duty i).eq_zero_or_pos
    --> a : duty i = 0  ⊢ (long)
    · grw [if_pos a, ← ih c k g]; /-> ⊢ … + (∑ k ∈ range n, waiting (size (i + (k + 1)) - 3) (setoff (i + (k + 1))) + waiting (size i - 3) (setoff i)) ≤ ↑k + ∑ j ∈ range 14, waiting c (g j) + ∑ j ∈ range n, waiting (size (i + (j + 1)) - 3) (setoff (i + (j + 1))) -/ simp [waiting.eq_1 _ (setoff i), reward, show setoff i % 4 = 0 by spell [setoff]; /-> ⊢ ((if size i > 2 then Numerics.step (if size i > 1 then Numerics.step ROOT (shin i - foot i) else ROOT) (trunk (Numerics.stem i) (size i - 3) % 32768 - shin i) else if size i > 1 then Numerics.step ROOT (shin i - foot i) else ROOT) * 4294967296 + (4 * i + duty i)) % 4 = 0 -/ omega]
    --> a : duty i > 0  ⊢ (long)
    rw [if_neg a.ne', if_pos a]
    split_ifs with b
    --> b : g 13 = 0 ∧ c = size i - 3
    --> ⊢ … + (∑ k ∈ range n, waiting (size (i + (k + 1)) - 3) (setoff (i + (k + 1))) + waiting (size i - 3) (setoff i)) ≤ ↑(enqueue n m c k (setoff i) (g 0) (g 1) (g 2) (g 3) (g 4) (g 5) (g 6) (g 7) (g 8) (g 9) (g 10) (g 11) (g 12))
    · refine le_trans ?_ (ih c k fun j => if j = 0 then setoff i else g (j - 1))
      --> ⊢ … ≤ ↑k + ∑ j ∈ range 14, waiting c (if j = 0 then setoff i else g (j - 1)) + ∑ j ∈ range n, waiting (size (i + (j + 1)) - 3) (setoff (i + (j + 1)))
      simp [sum_range_succ, b, z]; linarith
    --> b : ¬(g 13 = 0 ∧ c = size i - 3)
    --> ⊢ … + (∑ k ∈ range n, waiting (size (i + (k + 1)) - 3) (setoff (i + (k + 1))) + waiting (size i - 3) (setoff i)) ≤ ↑(enqueue n m (size i - 3) (serve c k (g 0) (g 1) (g 2) (g 3) (g 4) (g 5) (g 6) (g 7) (g 8) (g 9) (g 10) (g 11) (g 12) (g 13)) (setoff i) 0 0 0 0 0 0 0 0 0 0 0 0 0)
    · refine le_trans ?_ (ih _ _ fun j => if j = 0 then setoff i else 0)
      --> ⊢ … ≤ ↑… + ∑ j ∈ range 14, waiting (size i - 3) (if j = 0 then setoff i else 0) + ∑ j ∈ range n, waiting (size (i + (j + 1)) - 3) (setoff (i + (j + 1)))
      simp [apply_ite (waiting _), z]; /-> ⊢ … ≤ … + waiting (size i - 3) (setoff i) + … -/ linarith [S c k g]

theorem hops_setoff (h : i < 1073741824) : hops (size i - 3) (setoff i) = rewound i (size i - 1) * 4294967296 + (4 * i + duty i) ∧ duty i < 4 := by
  have d : duty i < 4 := by spell [duty, tiebreak]; split_ifs <;> omega
  suffices ∀ n ≤ size i - 3, hops n (rewound i (size i - 1 - n) * 4294967296 + (4 * i + duty i)) = _ by
    --> this : ∀ n ≤ size i - 3, hops n (rewound i (size i - 1 - n) * 4294967296 + (4 * i + duty i)) = ?m.189 n
    refine ⟨.trans (congrArg _ ?_) (this _ le_rfl), d⟩
    --> this : ∀ n ≤ size i - 3, … = rewound i (size i - 1) * 4294967296 + (4 * i + duty i)
    --> ⊢ setoff i = rewound i (size i - 1 - (size i - 3)) * 4294967296 + (4 * i + duty i)
    spell [setoff]
    --> ⊢ (if size i > 2 then Numerics.step (if size i > 1 then Numerics.step ROOT (shin i - foot i) else ROOT) (trunk (Numerics.stem i) (size i - 3) % 32768 - shin i) else if size i > 1 then Numerics.step ROOT (shin i - foot i) else ROOT) * 4294967296 + (4 * i + duty i) = …
    congr 2
    --> ⊢ (if size i > 2 then Numerics.step (if size i > 1 then Numerics.step ROOT (shin i - foot i) else ROOT) (trunk (Numerics.stem i) (size i - 3) % 32768 - shin i) else if size i > 1 then Numerics.step ROOT (shin i - foot i) else ROOT) = rewound i (size i - 1 - (size i - 3))
    split_ifs with a b b <;> try omega
    --> a : size i > 2;  b : size i > 1  ⊢ Numerics.step (Numerics.step ROOT (shin i - foot i)) … = …
    · rw [show size i - 1 - _ = 2 by omega, rewound, handle, handle, handle, gaps, gaps, trunk_eq (by omega), shin_eq b, foot_eq]; /-> ⊢ Numerics.step (Numerics.step ROOT (knot i (size i - 2) - knot i (size i - 1))) (knot i (size i - 3) - knot i (size i - 2)) = Numerics.step (Numerics.step ROOT (knot i (size i - 2 - 0) - knot i (size i - 2 - 0 + 1))) (knot i (size i - 2 - 1) - knot i (size i - 2 - 1 + 1)) -/ grind
    --> a : ¬size i > 2;  b : size i > 1
    --> ⊢ Numerics.step ROOT (shin i - foot i) = rewound i (size i - 1 - (size i - 3))
    · rw [show size i - 1 - _ = 1 by omega, rewound, handle, handle, gaps, shin_eq b, foot_eq]; /-> ⊢ Numerics.step ROOT (knot i (size i - 2) - knot i (size i - 1)) = Numerics.step ROOT (knot i (size i - 2 - 0) - knot i (size i - 2 - 0 + 1)) -/ grind
    --> a : ¬size i > 2;  b : ¬size i > 1  ⊢ ROOT = rewound i (size i - 1 - (size i - 3))
    · rw [show size i - 1 - _ = 0 by omega, rewound, handle]
  --> ⊢ ∀ n ≤ size i - 3, hops n (rewound i (size i - 1 - n) * 4294967296 + (4 * i + duty i)) = …
  intro n l
  --> n : ℕ;  l : n ≤ size i - 3
  induction n with rw [hops.eq_def]
  --> l : 0 ≤ size i - 3
  --> ⊢ (if 0 = 0 then rewound i (size i - 1 - 0) * 4294967296 + (4 * i + duty i) else hops (0 - 1) (hop (0 - 1) (rewound i (size i - 1 - 0) * 4294967296 + (4 * i + duty i)))) = …
  | zero => rw [if_pos rfl, Nat.sub_zero]
  | succ n ih =>
    --> ih : n ≤ size i - 3 → hops n (rewound i (size i - 1 - n) * 4294967296 + (4 * i + duty i)) = rewound i (size i - 1) * 4294967296 + (4 * i + duty i)
    --> l : n + 1 ≤ size i - 3
    --> ⊢ (if n + 1 = 0 then rewound i (size i - 1 - (n + 1)) * 4294967296 + (4 * i + duty i) else hops (n + 1 - 1) (hop (n + 1 - 1) (rewound i (size i - 1 - (n + 1)) * 4294967296 + (4 * i + duty i)))) = …
    rw [if_neg n.succ_ne_zero, Nat.add_sub_cancel, ← ih (by omega), hop.eq_def]
    simp only [fun h => show let q := h * 4294967296 + (4 * i + duty i); q / 4294967296 = h ∧ q / 4 % 1073741824 = i ∧ q % 4294967296 = 4 * i + duty i by omega]
    --> ⊢ hops n (Numerics.step (rewound i (size i - 1 - (n + 1))) (trunk (Numerics.stem i) n % 32768 - trunk (Numerics.stem i) (n + 1) % 32768) * 4294967296 + (4 * i + duty i)) = hops n (rewound i (size i - 1 - n) * 4294967296 + (4 * i + duty i))
    rw [show size i - 1 - n = size i - 1 - (n + 1) + 1 by omega, rewound, handle, trunk_eq (by omega), trunk_eq (by omega), show size i - 2 - _ = n by omega, gaps]

def drain (A : Finset Site) : ℝ := if 0 ∈ A then tab (A ∆ {0}) else 0

theorem neg_body : -(-y +ᵥ body i) = (range (size i)).image fun j => y - near (knot i (size i - 1 - j)) := by
  conv_lhs => rw [vadd_body, ← range_image_pred_top_sub, neg_def, image_image, image_image]
  --> ⊢ image (((fun x => -x) ∘ fun j => -y + near (knot i j)) ∘ fun j => size i - 1 - j) (range (size i)) = …
  exact image_congr fun _ _ => by simp [neg_add_eq_sub]

theorem hasSum_tab (G : Finset Site → ℝ) : HasSum (fun A => tab A * G A)
    (∑ i ∈ range NODES, ∑ j ∈ range (ins i), scale (-whence (inlane i j) +ᵥ body i) / ONE * charge (inlane i j) * G (-whence (inlane i j) +ᵥ body i)) := by
  convert show HasSum _ (Finsupp.linearCombination ℝ G tab) from hasSum_mul tab G
  --> ⊢ ∑ i ∈ range NODES, … = (Finsupp.linearCombination ℝ G) tab
  simp only [tab_def, map_sum, Finsupp.linearCombination_single, smul_eq_mul]

namespace Mirror

theorem of_eq (N : Nodal i) (M : Nodal m) (h : -z +ᵥ body m = -(-y +ᵥ body i)) : Mirror i m := by
  rw [neg_body, vadd_body] at h
  --> h : image (fun j => -z + near (knot m j)) (range (size m)) = image (fun j => y - near (knot i (size i - 1 - j))) (range (size i))
  obtain ⟨s, h⟩ := falling_unique (fun _ _ => M.prec) (fun j k _ _ => by grid [N.anti (j := size i - 1 - k) (k := size i - 1 - j) (by omega) (by omega)]) h
  --> s : size m = size i;  h : ∀ j < size i, -z + near (knot m j) = y - near (knot i (size i - 1 - j))
  refine ⟨N, M, s, fun j k e => ?_⟩
  --> j k : ℕ;  e : j + k + 1 = size i  ⊢ knot m j + knot i k = foot i + 16416
  have := congrArg₂ (· - ·) (h j (by omega)) (h 0 (by omega))
  --> this : -z + near (knot m j) - (-z + near (knot m 0)) = y - near (knot i (size i - 1 - j)) - (y - near (knot i (size i - 1 - 0)))
  rw [M.top, Nat.sub_zero, ← Born.foot_eq, show size i - 1 - j = k by omega, add_sub_add_left_eq_sub, sub_sub_sub_cancel_left] at this
  --> this : near (knot m j) - near 16416 = near (foot i) - near (knot i k)
  grid [this]

variable (M : Mirror i m)
include M

theorem foot_eq : foot m = foot i := by rw [Born.foot_eq, M.size_eq]; /-> ⊢ knot m (size i - 1) = foot i -/ grid [M.knots (size i - 1) 0, M.left.top, M.left.counts]

theorem symm : Mirror m i := ⟨M.2, M.1, M.3.symm, fun j k e => by rw [M.foot_eq, add_comm, M.knots k j (by grid [M.3])]⟩

theorem near_eq (e : j + k + 1 = size i) : near (knot m j) = near (foot i) - near (knot i k) := by
  grid [M.knots j k e, (M.1.knots (j := k) (by omega)).1.2, (M.2.knots (j := j) (by grid [M.3])).1.2, M.1.feet.1.2]

theorem neg_eq : -(-y +ᵥ body i) = -(near (foot i) - y) +ᵥ body m := by
  rw [neg_body, vadd_body, M.3]
  --> ⊢ image (fun j => y - near (knot i (size i - 1 - j))) (range (size i)) = image (fun j => -(near (foot i) - y) + near (knot m j)) (range (size i))
  exact image_congr fun j l => by beta_reduce; rw [M.near_eq (k := size i - 1 - j) (by grid [mem_range.1 l])]; /-> j : ℕ;  l : j ∈ ↑(range (size i))  ⊢ y - near (knot i (size i - 1 - j)) = -(near (foot i) - y) + (near (foot i) - near (knot i (size i - 1 - j))) -/ abel

theorem gaps_eq (e : j + k + 2 = size i) : gaps m j = gaps i k := by rw [gaps, gaps]; /-> ⊢ knot m j - knot m (j + 1) = knot i k - knot i (k + 1) -/ grid [M.knots j (k + 1) (by omega), M.knots (j + 1) k (by omega)]

theorem duty_add : (duty i + duty m : ℝ) = 2 := by
  have := M.1.counts
  --> this : 0 < size i ∧ size i ≤ 12 ∧ ins i < 8192
  suffices tiebreak i + tiebreak m = 2 by
    --> this : tiebreak i + tiebreak m = 2
    have e {i m} (M : Mirror i m) (s : 3 < size i) : 16416 - trunk (stem i) 1 % 32768 = shin m - foot m := by
      have := M.3
      --> this : size m = size i
      rw [trunk_eq (by omega), shin_eq (by omega), M.foot_eq]; /-> ⊢ 16416 - knot i 1 = knot m (size m - 2) - foot i -/ grid [M.knots (size m - 2) 1 (by omega)]
    norm_cast; spell [duty]; rw [M.3]
    by_cases s : 3 < size i
    --> s : 3 < size i  ⊢ (long)
    exacts [by rw [e M s, e M.symm (M.3 ▸ s)]; split_ifs <;> omega, by simpa only [s, and_false, if_false]]
  spell [tiebreak]; rw [M.3]
  generalize e : (size i - 3) / 2 = k
  --> k : ℕ;  e : (size i - 3) / 2 = k
  --> ⊢ ((if knot i (size i - 2 - k) - knot i (size i - 1 - k) < knot i k - knot i (k + 1) then 1 else 0) + if knot i (size i - 2 - k) - knot i (size i - 1 - k) ≤ knot i k - knot i (k + 1) then 1 else 0) + ((if knot m (size i - 2 - k) - knot m (size i - 1 - k) < knot m k - knot m (k + 1) then 1 else 0) + if knot m (size i - 2 - k) - knot m (size i - 1 - k) ≤ knot m k - knot m (k + 1) then 1 else 0) = 2
  by_cases s : size i = 1
  --> s : size i = 1
  · simp [knot.eq_def, M.3, s]
  --> s : ¬size i = 1
  obtain ⟨j, e, a, b⟩ : ∃ j, j + k + 2 = size i ∧ size i - 2 - k = j ∧ size i - 1 - k = j + 1 := ⟨size i - 2 - k, by grid [M.1.counts.1]⟩
  simp only [a, b, ← gaps.eq_1, M.gaps_eq e, M.gaps_eq (add_comm j k ▸ e)]
  --> ⊢ ((if gaps i j < gaps i k then 1 else 0) + if gaps i j ≤ gaps i k then 1 else 0) + ((if gaps i k < gaps i j then 1 else 0) + if gaps i k ≤ gaps i j then 1 else 0) = 2
  split_ifs <;> omega

theorem unspell_eq : arrive (rewound i (size i - 1)) = m := by
  rw [rewound, handle_congr fun j _ => (M.gaps_eq (j := j) (by omega)).symm, ← M.3, M.2.found]

theorem opposite_eq (F) : opposite F i = F i m :=
  (sum_eq_single_of_mem m (mem_range.2 M.2.lt) fun _ _ n => if_neg fun K => n ((unspell_eq K).symm.trans M.unspell_eq)).trans (if_pos M)

end Mirror

theorem opposite_none (h : ¬ ∃ m, Mirror i m) (F) : opposite F i = 0 := sum_eq_zero fun m _ => if_neg (not_exists.1 h m)

theorem sum_opposite {F G : ℕ → ℕ → ℝ} (h : ∀ i m, Mirror i m → F i m + F m i = G i m + G m i) : ∑ i ∈ range NODES, opposite F i = ∑ i ∈ range NODES, opposite G i := by
  have (F : ℕ → ℕ → ℝ) : ∑ i ∈ range NODES, ∑ m ∈ range NODES, F i m = (∑ i ∈ range NODES, ∑ m ∈ range NODES, (F i m + F m i)) / 2 := by
    simp only [sum_add_distrib, sum_comm (f := F), add_self_div_two]
  refine (this _).trans (.trans (congrArg (· / 2) (sum_congr rfl fun i _ => sum_congr rfl fun m _ => ?_)) (this _).symm)
  --> i : ℕ;  x✝¹ : i ∈ range NODES;  m : ℕ;  x✝ : m ∈ range NODES
  --> ⊢ ((if Mirror i m then F i m else 0) + if Mirror m i then F m i else 0) = (if Mirror i m then G i m else 0) + if Mirror m i then G m i else 0
  by_cases M : Mirror i m
  --> M : Mirror i m
  exacts [by simp [M, M.symm, h], by simp [M, mt Mirror.symm M]]

theorem le_echo (σ : SIDE = 0 ∨ SIDE = 2) : k - (SIDE - 1) * (-1) ^ (s % 2) * come m (near p) ≤ echo (inpairs m) m p (s % 2) k := by
  have A (k u : ℕ) : k - (SIDE - 1) * (-1) ^ (s % 2) * lump u (near p) ≤ agreed k u p (s % 2) := by
    simp -implicitDefEqProofs only [agreed.eq_def, lump, whence, near_inj, charge, amount_eq, fun u s t => show (u + s + t + 1) % 2 = (u % 2 + s + (t + 1)) % 2 by omega]
    --> ⊢ (↑k - (↑SIDE - 1) * (-1) ^ (s % 2) * if place u / 2 = p then (-1) ^ (place u % 2) * ↑(mag u) else 0) ≤ ↑(if place u / 2 ≠ p then k else k + 2 * mag u * ((place u % 2 + s % 2 + (SIDE / 2 + 1)) % 2) - mag u)
    generalize place _ = u, mag _ = a, SIDE = t at σ
    --> a t : ℕ;  σ : t = 0 ∨ t = 2
    --> ⊢ (↑k - (↑t - 1) * (-1) ^ (s % 2) * if u / 2 = p then (-1) ^ (u % 2) * ↑a else 0) ≤ ↑(if u / 2 ≠ p then k else k + 2 * a * ((u % 2 + s % 2 + (t / 2 + 1)) % 2) - a)
    by_cases h : u / 2 = p
    swap; /-> h : ¬u / 2 = p -/ simp [h]
    --> h : u / 2 = p
    grw [if_neg (not_not.2 h), ← le_cast_sub]
    --> ⊢ … ≤ ↑(k + …) - ↑a
    rcases σ with rfl | rfl <;> rcases s.mod_two_eq_zero_or_one with s | s <;> rcases u.mod_two_eq_zero_or_one with u | u <;> simp [s, u, h] <;> linarith
  simp only [come, ins.eq_def, inlane.eq_def, ← sum_pairs fun j h => lump (inpair m j h) (near p)]
  --> ⊢ ↑k - (↑SIDE - 1) * (-1) ^ (s % 2) * ∑ j ∈ range (inpairs m), (lump (inpair m j 0) (near p) + lump (inpair m j 1) (near p)) ≤ ↑(echo (inpairs m) m p (s % 2) k)
  induction inpairs m generalizing k with rw [echo.eq_def]
  --> ⊢ ↑k - (↑SIDE - 1) * (-1) ^ (s % 2) * ∑ j ∈ range 0, … ≤ ↑(if 0 = 0 then k else echo (0 - 1) m p (s % 2) (agreed (agreed k (inpair m (0 - 1) 0) p (s % 2)) (inpair m (0 - 1) 1) p (s % 2)))
  | zero => simp
  --> n : ℕ
  --> ih : ∀ {k : ℕ}, ↑k - (↑SIDE - 1) * (-1) ^ (s % 2) * ∑ j ∈ range n, (lump (inpair m j 0) (near p) + lump (inpair m j 1) (near p)) ≤ ↑(echo n m p (s % 2) k)
  --> ⊢ ↑k - (↑SIDE - 1) * (-1) ^ (s % 2) * ∑ j ∈ range (n + 1), … ≤ ↑(if n + 1 = 0 then k else echo (n + 1 - 1) m p (s % 2) (agreed (agreed k (inpair m (n + 1 - 1) 0) p (s % 2)) (inpair m (n + 1 - 1) 1) p (s % 2)))
  | succ n ih => grw [if_neg n.succ_ne_zero, Nat.add_sub_cancel, ← ih, ← A, ← A, sum_range_succ]; /-> ⊢ ↑k - (↑SIDE - 1) * (-1) ^ (s % 2) * (∑ x ∈ range n, (lump (inpair m x 0) (near p) + lump (inpair m x 1) (near p)) + (lump (inpair m n 0) (near p) + lump (inpair m n 1) (near p))) ≤ ↑k - (↑SIDE - 1) * (-1) ^ (s % 2) * lump (inpair m n 0) (near p) - (↑SIDE - 1) * (-1) ^ (s % 2) * lump (inpair m n 1) (near p) - (↑SIDE - 1) * (-1) ^ (s % 2) * ∑ j ∈ range n, … -/ linarith

theorem le_oriented (σ : SIDE = 0 ∨ SIDE = 2) {v : ℝ} (h : |g - 2 ^ 29 * n - 2 ^ 31 * v| ≤ (c : ℝ)) :
    2 ^ 21 * n * mag u + 2 ^ 23 * (SIDE - 1) * (charge u * v) ≤ mag u * oriented u g (n * 536870912) c := by
  suffices 2 ^ 21 * n + 2 ^ 23 * (SIDE - 1) * (-1) ^ (place u % 2) * v ≤ oriented u g (n * 536870912) c by grw [← this, charge, amount_eq]; /-> this : 2 ^ 21 * ↑n + 2 ^ 23 * (↑SIDE - 1) * (-1) ^ (place u % 2) * v ≤ ↑(oriented u g (n * 536870912) c)  ⊢ 2 ^ 21 * ↑n * ↑(mag u) + 2 ^ 23 * (↑SIDE - 1) * ((-1) ^ (place u % 2) * ↑(mag u) * v) ≤ ↑(mag u) * (2 ^ 21 * ↑n + 2 ^ 23 * (↑SIDE - 1) * (-1) ^ (place u % 2) * v) -/ linarith
  rw [oriented.eq_def]
  --> ⊢ … ≤ ↑(((if (place u + SIDE / 2) % 2 = 1 then g else 2 * (n * 536870912) - g) + c + 255) / 256)
  generalize place u = p, SIDE = t at σ
  --> p t : ℕ;  σ : t = 0 ∨ t = 2
  --> ⊢ 2 ^ 21 * ↑n + 2 ^ 23 * (↑t - 1) * (-1) ^ (p % 2) * v ≤ ↑(((if (p + t / 2) % 2 = 1 then g else 2 * (n * 536870912) - g) + c + 255) / 256)
  rcases σ with rfl | rfl <;> rcases p.mod_two_eq_zero_or_one with e | e <;> rw [e] <;> split <;> first
    | omega
    | errors [div_bounds (g + c + 255) 256, div_bounds (2 * (n * 536870912) - g + c + 255) 256, le_cast_sub (2 * (n * 536870912)) g]

namespace Valid
variable (V : Valid)
include V

theorem drain_body (h : i < NODES) :
    drain (-y +ᵥ body i) = scale (-y +ᵥ body i) / ONE * ∑ k ∈ range (holecount i), if near (knot i k) = y then LAM (facet i k) * debt i k else 0 := by
  have N := V.nodal h
  --> N : Nodal i
  simp only [drain, mem_shifted, neg_neg, add_zero, holecount.eq_def]
  --> ⊢ (if y ∈ body i then tab ((-y +ᵥ body i) ∆ {0}) else 0) = scale (-y +ᵥ body i) / ↑ONE * ∑ j ∈ range (if size i > 1 then size i else 0), if near (knot i j) = y then LAM (facet i j) * debt i j else 0
  split_ifs with m s
  --> m : y ∈ body i;  s : size i > 1
  --> ⊢ tab ((-y +ᵥ body i) ∆ {0}) = scale (-y +ᵥ body i) / ↑ONE * ∑ j ∈ range (size i), …
  · obtain ⟨j, l, rfl⟩ := mem_body.1 m
    --> j : ℕ;  l : j < size i;  m : near (knot i j) ∈ body i
    --> ⊢ tab ((-near (knot i j) +ᵥ body i) ∆ {0}) = scale (-near (knot i j) +ᵥ body i) / ↑ONE * ∑ j_1 ∈ range (size i), if near (knot i j_1) = near (knot i j) then LAM (facet i j_1) * debt i j_1 else 0
    simp +contextual only [near_inj, N.knot_inj, l, sum_ite_eq', mem_range, if_true]
    --> ⊢ … = … * (LAM (facet i j) * debt i j)
    rw [tab_apply, V.coef_knot h l, N.LAM_facet s l, ← weight_scale (by simpa using fun e => by simp [← N.card_body, e] at s), ← toggle_vadd, weight_toggle]
    --> ⊢ scale … / ↑ONE * debt i j = … * (√(weight (-near (knot i j) +ᵥ body i)) * scale ((-near (knot i j) +ᵥ body i) ∆ {0}) * debt i j)
    grind [(weight_scale N.ne_empty).trans (tilt_of_mem m)]
  --> m : y ∈ body i;  s : ¬size i > 1
  --> ⊢ tab ((-y +ᵥ body i) ∆ {0}) = scale (-y +ᵥ body i) / ↑ONE * ∑ j ∈ range 0, …
  · obtain ⟨z, e⟩ := card_eq_one.1 (N.card_body.trans (by grid [N.counts]))
    --> z : Site;  e : body i = {z}
    simp [mem_singleton.1 (e ▸ m), e, V.tab_empty]
  --> m : y ∉ body i;  h✝ : size i > 1  ⊢ 0 = scale (-y +ᵥ body i) / ↑ONE * ∑ j ∈ range (size i), …
  · rw [sum_eq_zero fun j l => if_neg fun e => m (mem_body.2 ⟨j, mem_range.1 l, e⟩), mul_zero]
  --> m : y ∉ body i;  h✝ : ¬size i > 1
  --> ⊢ 0 = scale (-y +ᵥ body i) / ↑ONE * ∑ j ∈ range 0, if near (knot i j) = y then LAM (facet i j) * debt i j else 0
  · simp

theorem action_eq : action Γ t0 * ONE ^ 2 = ∑ i ∈ range NODES, opposite (fun i m => duty i * bond i m) i := by
  have e : action Γ t0 = pair tab (conv Γ tab) - pair tab (xi tab) := by
    simp [action, t0_def, conv_empty, Walsh.pair_comm tab (.single _ _), show (∅ ∆ {0} : Finset Site) = {0} from bot_symmDiff _, V.tab_origin, V.tab_empty]; /-> ⊢ 2 * ((conv Γ) tab) {0} + ((pair tab) ((conv Γ) tab) - ((pair tab) (xi tab) + ((conv Γ) tab) {0}) + -((conv Γ) tab) {0}) = … -/ ring
  have s := hasSum_tab (drain <| -·)
  --> s : HasSum (fun A => tab A * drain (-A)) (∑ i ∈ range NODES, ∑ j ∈ range (ins i), scale (-whence (inlane i j) +ᵥ body i) / ↑ONE * charge (inlane i j) * drain (-(-whence (inlane i j) +ᵥ body i)))
  rw [e, (hasSum_pair ..).unique (hasSum_tab _), (hasSum_pair ..).unique ((s.add (s.mirror.toggle {0})).congr_fun fun A => by
    --> A : Finset Site  ⊢ tab A * (xi tab) (-A) = tab A * drain (-A) + tab (-A ∆ {0}) * drain (- -A ∆ {0})
    by_cases h : 0 ∈ A <;> simp [drain, neg_symmDiff, mem_symmDiff, h, mul_comm]),
    sum_opposite (G := fun i m => direct i m - 2 * cross (holecount m) m i) fun i m M => ?_]
  swap
  --> i m : ℕ;  M : Mirror i m
  --> ⊢ ↑(duty i) * bond i m + ↑(duty m) * bond m i = direct i m - 2 * cross (holecount m) m i + (direct m i - 2 * cross (holecount i) i m)
  · have : direct m i = direct i m := by
      simp only [direct, fld, force, mul_sum, M.foot_eq]
      --> ⊢ ∑ j ∈ range (ins m), ∑ i_1 ∈ range (ins i), charge (inlane m j) * (charge (inlane i i_1) * kernel (whence (inlane i i_1) - (near (foot i) - whence (inlane m j)))) = ∑ j ∈ range (ins i), ∑ i_1 ∈ range (ins m), charge (inlane i j) * (charge (inlane m i_1) * kernel (whence (inlane m i_1) - (near (foot i) - whence (inlane i j))))
      exact sum_comm.trans (sum_congr rfl fun _ _ => sum_congr rfl fun _ _ => by rw [mul_left_comm, sub_sub_eq_add_sub, sub_sub_eq_add_sub, add_comm])
    rw [bond, bond, this, eq_sub_of_add_eq M.duty_add]; /-> ⊢ (2 - ↑(duty m)) * (direct i m - cross (holecount m) m i - cross (holecount i) i m) + ↑(duty m) * (direct i m - cross (holecount i) i m - cross (holecount m) m i) = … + (direct i m - 2 * cross (holecount i) i m) -/ ring
  simp only [← sum_add_distrib, ← sum_sub_distrib, sum_mul]
  refine sum_range_congr rfl fun i h => ?_
  --> i : ℕ;  h : i < NODES  ⊢ (long)
  by_cases M : ∃ m, Mirror i m
  swap
  --> M : ¬∃ m, Mirror i m  ⊢ (long)
  · have a (y : Site) : Absent (-(-y +ᵥ body i)) := fun m l z e => M ⟨m, .of_eq (V.nodal h) (V.nodal l) e⟩
    refine (sum_eq_zero fun j _ => ?_).trans (opposite_none M _).symm
    --> j : ℕ;  x✝ : j ∈ range (ins i)
    --> ⊢ (scale (-whence (inlane i j) +ᵥ body i) / ↑ONE * charge (inlane i j) * ((conv Γ) tab) (-(-whence (inlane i j) +ᵥ body i)) - (scale (-whence (inlane i j) +ᵥ body i) / ↑ONE * charge (inlane i j) * drain (-(-whence (inlane i j) +ᵥ body i)) + scale (-whence (inlane i j) +ᵥ body i) / ↑ONE * charge (inlane i j) * drain (-(-whence (inlane i j) +ᵥ body i)))) * ↑ONE ^ 2 = 0
    rw [(a _).conv_tab, drain, tab_apply, V.coef_absent (a _)]
    --> ⊢ (… * 0 - ((… * if 0 ∈ -(-whence (inlane i j) +ᵥ body i) then scale ((-(-whence (inlane i j) +ᵥ body i)) ∆ {0}) / ↑ONE * ↑(if -(-whence (inlane i j) +ᵥ body i) = ∅ then ONE else 0) else 0) + … * if 0 ∈ -(-whence (inlane i j) +ᵥ body i) then scale ((-(-whence (inlane i j) +ᵥ body i)) ∆ {0}) / ↑ONE * ↑(if -(-whence (inlane i j) +ᵥ body i) = ∅ then ONE else 0) else 0)) * ↑ONE ^ 2 = 0
    simp [(V.nodal h).ne_empty]
  --> M : ∃ m, Mirror i m  ⊢ (long)
  obtain ⟨m, M⟩ := M
  --> m : ℕ;  M : Mirror i m  ⊢ (long)
  simp only [M.opposite_eq, direct, cross, come, mul_sum]
  rw [sum_comm, ← sum_sub_distrib]
  refine sum_congr rfl fun j _ => ?_
  --> j : ℕ;  x✝ : j ∈ range (ins i)  ⊢ (long)
  have n (A) : scale A = (scale (-A))⁻¹ := by simp [scale, ← zpow_neg]
  have p (A) : 0 < scale A := by rw [scale]; /-> ⊢ 0 < 1.25 ^ (lev (nadir A) + lev (apex A)) -/ positivity
  have l (u y) (c : ℝ) : c * lump u (near (foot m) - y) = charge u * if y = near (foot i) - whence u then c else 0 := by rw [lump, M.foot_eq]; clear * -; /-> ⊢ (c * if whence u = near (foot i) - y then charge u else 0) = … -/ grind
  rw [n, M.neg_eq, V.conv_tab M.2.lt, V.drain_body M.2.lt]
  simp only [l, ← mul_sum]
  field_simp [(p _).ne', V.one_pos.ne']
  ring

theorem mismatch_iff (h : i < NODES) : mismatch i m = 0 ↔ Mirror i m := by
  rw [mismatch.eq_def]
  --> ⊢ (if m < NODES ∧ size m = size i ∧ foot m = foot i then ∑ j ∈ range (size i - 2), if trunk (Numerics.stem m) (j + 1) % 32768 + trunk (Numerics.stem i) (size i - 2 - j) % 32768 ≠ foot i + 16416 then 1 else 0 else 1) = 0 ↔ Mirror i m
  split_ifs with c
  swap; /-> c : ¬(m < NODES ∧ size m = size i ∧ foot m = foot i)  ⊢ False ↔ Mirror i m -/ exact iff_of_false id fun M => c ⟨M.2.lt, M.3, M.foot_eq⟩
  --> c : m < NODES ∧ size m = size i ∧ foot m = foot i  ⊢ (∑ j ∈ range (size i - 2), …) = 0 ↔ Mirror i m
  rw [sum_range_congr rfl fun j _ => by rw [trunk_eq (by omega), trunk_eq (by omega)]]
  --> ⊢ (∑ j ∈ range (size i - 2), if knot m (j + 1) + knot i (size i - 2 - j) ≠ foot i + 16416 then 1 else 0) = 0 ↔ Mirror i m
  simp only [sum_eq_zero_iff, mem_range, ite_eq_right_iff, one_ne_zero, imp_false, not_not]
  --> ⊢ (∀ i_1 < size i - 2, knot m (i_1 + 1) + knot i (size i - 2 - i_1) = foot i + 16416) ↔ Mirror i m
  refine ⟨fun e => ⟨V.nodal h, V.nodal c.1, c.2.1, fun j k _ => ?_⟩, fun M j _ => M.knots _ _ (by omega)⟩
  --> e : ∀ i_1 < size i - 2, knot m (i_1 + 1) + knot i (size i - 2 - i_1) = foot i + 16416;  j k : ℕ
  --> x✝ : j + k + 1 = size i  ⊢ knot m j + knot i k = foot i + 16416
  obtain rfl | rfl | _ : j = 0 ∨ k = 0 ∨ 0 < j ∧ 0 < k := by omega
  --> ⊢ knot m 0 + knot i k = foot i + 16416
  · rw [(V.nodal c.1).top, foot_eq, show size i - 1 = k by omega, add_comm]
  --> ⊢ knot m j + knot i 0 = foot i + 16416
  · rw [(V.nodal h).top, ← c.2.2, foot_eq, show size m - 1 = j by omega]
  rw [← e (j - 1) (by omega), show size i - 2 - _ = k by omega, Nat.sub_add_cancel (by omega)]

variable (σ : SIDE = 0 ∨ SIDE = 2)
include σ

theorem le_crossed (M : Mirror i m) (h : n < holecount i) (v : ℝ) (w : ℕ) :
    v - 2 ^ 23 * (SIDE - 1) * toll i m n (spend i n) ≤ crossedReal i m (bulk m) n (owing i n) v ∧ w - 2 ^ 23 * (SIDE - 1) * toll i m n (spend i n) ≤ crossedNat i m (bulk m) n (owing i n) w := by
  obtain ⟨-, o, l⟩ := lt_holecount h
  --> o : 1 < size i;  l : n < size i
  have k : size i - 1 - n + n + 1 = size i := by omega
  obtain ⟨t, e, o⟩ := V.owing_spec M.1.lt o l
  --> t : ℕ;  e : owing i n = 2 * t + spend i n % 2
  --> o : |↑t - 2 ^ 31 * (LAM (facet i n) * ↑(spend i n / 2 % 2147483648))| ≤ 2
  spell [crossedReal, crossedNat, mirrored]
  --> ⊢ … ≤ v + ↑(owing i n / 512 + 2) * ↑(echo (inpairs m) m ((foot i + 49184 - knot i n) % 32768) (owing i n % 2) (bulk m)) + ↑(bulk m) - ↑(owing i n / 512) * ↑(bulk m) ∧ … ≤ ↑(w + (owing i n / 512 + 2) * echo (inpairs m) m ((foot i + 49184 - knot i n) % 32768) (owing i n % 2) (bulk m) + bulk m - owing i n / 512 * bulk m)
  rw [show _ % 32768 = knot m (size i - 1 - n) by grid [M.knots _ _ k, knot_lt m (size i - 1 - n)], show _ / 512 = t / 256 by omega, show _ % 2 = spend i n % 2 by omega,
    toll, ← M.near_eq k, amount_eq]
  generalize knot m _ = p, spend i n / 2 % _ = c at o ⊢
  --> p c : ℕ;  o : |↑t - 2 ^ 31 * (LAM (facet i n) * ↑c)| ≤ 2
  --> ⊢ v - 2 ^ 23 * (↑SIDE - 1) * (LAM (facet i n) * ((-1) ^ (spend i n % 2) * ↑c) * come m (near p)) ≤ v + ↑(t / 256 + 2) * ↑(echo (inpairs m) m p (spend i n % 2) (bulk m)) + ↑(bulk m) - ↑(t / 256) * ↑(bulk m) ∧ ↑w - 2 ^ 23 * (↑SIDE - 1) * (LAM (facet i n) * ((-1) ^ (spend i n % 2) * ↑c) * come m (near p)) ≤ ↑(w + (t / 256 + 2) * echo (inpairs m) m p (spend i n % 2) (bulk m) + bulk m - t / 256 * bulk m)
  obtain ⟨a, b⟩ : 2 ^ 23 * (LAM (facet i n) * c) ≤ (t / 256 : ℕ) + 2 ∧ (t / 256 : ℕ) - 1 ≤ 2 ^ 23 * (LAM (facet i n) * c) := by errors [div_bounds t 256]
  have : 0 < LAM (facet i n) := by rw [LAM_eq]; /-> ⊢ 0 < 1.25 ^ (↑(facet i n) - 512) -/ positivity
  grw [← le_cast_sub]; push_cast
  --> ⊢ … ≤ v + (↑(t / 256) + 2) * … + ↑(bulk m) - ↑(t / 256) * ↑(bulk m) ∧ … ≤ ↑w + (↑(t / 256) + 2) * ↑(echo (inpairs m) m p (spend i n % 2) (bulk m)) + ↑(bulk m) - ↑(t / 256) * ↑(bulk m)
  constructor <;> linear_combination (echo (inpairs m) m p (spend i n % 2) (bulk m) : ℝ) * a + (bulk m : ℝ) * b + 2 ^ 23 * (LAM (facet i n) * c) * @le_echo (bulk m) m p (spend i n) σ

theorem le_crossing (M : Mirror i m) (v : ℝ) (w : ℕ) : v - 2 ^ 23 * (SIDE - 1) * cross (holecount i) i m ≤ crossingReal (debits i) i m (bulk m) v ∧
    w - 2 ^ 23 * (SIDE - 1) * cross (holecount i) i m ≤ crossingNat (debits i) i m (bulk m) w := by
  simp only [cross, debt, ← toll.eq_1, ← sum_debits (toll i m) (by simp [toll, amount_eq])]
  --> ⊢ (v - 2 ^ 23 * (↑SIDE - 1) * ∑ k ∈ range (debits i), if debtor i k < holecount i then toll i m (debtor i k) (spend i (debtor i k)) else 0) ≤ … ∧ (↑w - 2 ^ 23 * (↑SIDE - 1) * ∑ k ∈ range (debits i), if debtor i k < holecount i then toll i m (debtor i k) (spend i (debtor i k)) else 0) ≤ …
  induction debits i generalizing v w with rw [crossingReal.eq_def, crossingNat.eq_def]
  | zero => simp only [if_true, sum_range_zero, mul_zero, sub_zero, le_refl, and_self]
  | succ n ih =>
    --> n : ℕ
    --> ih : ∀ (v : ℝ) (w : ℕ), (v - 2 ^ 23 * (↑SIDE - 1) * ∑ k ∈ range n, if debtor i k < holecount i then toll i m (debtor i k) (spend i (debtor i k)) else 0) ≤ crossingReal n i m (bulk m) v ∧ (↑w - 2 ^ 23 * (↑SIDE - 1) * ∑ k ∈ range n, if debtor i k < holecount i then toll i m (debtor i k) (spend i (debtor i k)) else 0) ≤ ↑(crossingNat n i m (bulk m) w)
    --> ⊢ (long)
    rw [if_neg n.succ_ne_zero, if_neg n.succ_ne_zero, Nat.add_sub_cancel, sum_range_succ_comm, mul_add, ← sub_sub, ← sub_sub]
    refine (ih _ _).imp (sub_le_sub_right ?_ _).trans (sub_le_sub_right ?_ _).trans <;> split_ifs with e
    --> e : debtor i n < holecount i
    --> ⊢ v - 2 ^ 23 * (↑SIDE - 1) * toll i m (debtor i n) (spend i (debtor i n)) ≤ crossedReal i m (bulk m) (debtor i n) (owing i (debtor i n)) v
    exacts [(V.le_crossed σ M e v w).1, by simp, (V.le_crossed σ M e v w).2, by simp]

theorem le_replies (M : Mirror i m) {f : ℕ → ℝ} (h : ∀ u, f u = finereply m (bulk m) u ∨ f u = reply u (convolve m (mirrored m (place u / 2))) (bulk m)) :
    2 ^ 21 * bulk m * bulk i + 2 ^ 23 * (SIDE - 1) * direct i m ≤ ∑ j ∈ range (ins i), f (inlane i j) := by
  rw [bulk_eq i, direct, mul_sum, mul_sum, ← sum_add_distrib]
  --> ⊢ ∑ x ∈ range (ins i), (2 ^ 21 * ↑(bulk m) * ↑(mag (inlane i x)) + 2 ^ 23 * (↑SIDE - 1) * (charge (inlane i x) * fld m (near (foot i) - whence (inlane i x)))) ≤ ∑ j ∈ range (ins i), f (inlane i j)
  refine sum_le_sum fun j l => ?_
  --> j : ℕ;  l : j ∈ range (ins i)
  --> ⊢ 2 ^ 21 * ↑(bulk m) * ↑(mag (inlane i j)) + 2 ^ 23 * (↑SIDE - 1) * (charge (inlane i j) * fld m (near (foot i) - whence (inlane i j))) ≤ f (inlane i j)
  have b := (M.1.inlanes (mem_range.1 l)).2
  --> b : len (whence (inlane i j) - near (foot i)) ≤ 64 ∧ place (inlane i j) / 2 % 128 ≤ foot i % 128 + 32 ∧ foot i % 128 < place (inlane i j) / 2 % 128 + 32
  generalize inlane i j = u at b
  --> u : ℕ
  --> b : len (whence u - near (foot i)) ≤ 64 ∧ place u / 2 % 128 ≤ foot i % 128 + 32 ∧ foot i % 128 < place u / 2 % 128 + 32
  --> ⊢ 2 ^ 21 * ↑(bulk m) * ↑(mag u) + 2 ^ 23 * (↑SIDE - 1) * (charge u * fld m (near (foot i) - whence u)) ≤ f u
  obtain ⟨b, e⟩ : Boxed (mirrored m (place u / 2)) ∧ near (foot i) - whence u = near (mirrored m (place u / 2)) := by
    have : mirrored m (place u / 2) = 128 * (foot i / 128 + 128 - place u / 2 / 128) + (foot i % 128 + 32 - place u / 2 % 128) := by
      rw [mirrored.eq_def, M.foot_eq]; rw [whence] at b; /-> b : len (near (place u / 2) - near (foot i)) ≤ 64 ∧ …  ⊢ (foot i + 49184 - place u / 2) % 32768 = … -/ grid [b, M.1.feet]
    rw [whence] at b ⊢; /-> b : len (near (place u / 2) - near (foot i)) ≤ 64 ∧ …  ⊢ Boxed (mirrored m (place u / 2)) ∧ near (foot i) - near (place u / 2) = near (mirrored m (place u / 2)) -/ grid [b]
  rcases h u with h | h <;> rw [h, e] <;> spell [finereply, reply] <;> (try rw [Nat.cast_mul]) <;> apply le_oriented σ
  --> h : f u = finereply m (bulk m) u
  --> ⊢ |↑(refined m (mirrored m (place u / 2))) - 2 ^ 29 * ↑(bulk m) - 2 ^ 31 * fld m (near (mirrored m (place u / 2)))| ≤ ↑(2 * ins m)
  · errors [V.refined_spec M.2.lt b]
  --> h : f u = ↑(reply u (convolve m (mirrored m (place u / 2))) (bulk m))
  --> ⊢ |↑(convolve m (mirrored m (place u / 2))) - 2 ^ 29 * ↑(bulk m) - 2 ^ 31 * fld m (near (mirrored m (place u / 2)))| ≤ ↑(bulk m / 2 + bulk m / 4294967296 + 2)
  · errors [V.convolve_spec M.2.lt b, div_bounds (bulk m) 2, div_bounds (bulk m) 4294967296]

theorem le_pairing (M : Mirror i m) : stake i ≤ pairingReal i m (bulk i) - 2 ^ 57 ∧ stake i ≤ pairingNat i m (bulk i) - 2 ^ 57 := by
  rw [stake, M.opposite_eq, bond]
  --> ⊢ 2 ^ 23 * (↑SIDE - 1) * (direct i m - cross (holecount m) m i - cross (holecount i) i m) ≤ pairingReal i m (bulk i) - 2 ^ 57 ∧ 2 ^ 23 * (↑SIDE - 1) * (direct i m - cross (holecount m) m i - cross (holecount i) i m) ≤ ↑(pairingNat i m (bulk i)) - 2 ^ 57
  spell [pairingReal, pairingNat, directReal, directNat]
  have F (u w n) := fold_eq (fun j a b _ => replies j m (bulk m) u w a b) (h := id) (fun _ _ _ _ => replies.eq_def ..) n 0 0 0
  simp -implicitDefEqProofs only [F, Nat.add_sub_cancel, zero_add, ← convolve.eq_def, ← inlane.eq_def, ← ins.eq_def,
    sum_pairs fun j h => reply (inpair i j h) (convolve m (mirrored m (place (inpair i j h) / 2))) (bulk m)]
  grw [← (V.le_crossing σ M _ 0).1, ← (V.le_crossing σ M.symm _ 0).1, ← (V.le_crossing σ M 0 _).2, ← (V.le_crossing σ M.symm 0 _).2, ← le_cast_sub]
  errors [V.le_replies σ M fun _ => .inl rfl, V.le_replies σ M fun _ => .inr rfl]

theorem le_waiting (h : i < NODES) : duty i * stake i ≤ heavyshare i + waiting (size i - 3) (setoff i) := by
  have l := h.trans V.nodes
  --> l : i < 1073741824
  obtain ⟨e, d⟩ := hops_setoff l
  --> e : hops (size i - 3) (setoff i) = rewound i (size i - 1) * 4294967296 + (4 * i + duty i)
  --> d : duty i < 4
  spell [heavyshare]
  rw [waiting, reward, show setoff i % 4 = duty i by spell [setoff]; omega, show _ % 1073741824 = i by omega, show _ / 4294967296 = rewound i (size i - 1) by omega]
  obtain z | z := (duty i).eq_zero_or_pos
  --> z : duty i = 0  ⊢ (long)
  · simp [z]
  --> z : duty i > 0  ⊢ (long)
  generalize E : arrive _ = m
  --> m : ℕ;  E : arrive (rewound i (size i - 1)) = m
  --> ⊢ ↑(duty i) * stake i ≤ (if (if bulk i > 65536 ∧ duty i > 0 then m else NODES) < NODES ∧ mismatch i (if bulk i > 65536 ∧ duty i > 0 then m else NODES) = 0 then ↑(duty i) * (pairingReal i (if bulk i > 65536 ∧ duty i > 0 then m else NODES) (bulk i) - 144115188075855872) else 0) + if mismatch i m = 0 ∧ bulk i ≤ 65536 then ↑(duty i) * (↑(pairingNat i m (bulk i)) - 2 ^ 57) else 0
  have K {c} {_ : Decidable c} {v} (e : c ↔ Mirror i m) (l : Mirror i m → stake i ≤ v) : duty i * stake i ≤ if c then duty i * v else 0 :=
    iteInduction (fun h => by grw [l (e.1 h)]) fun h => by rw [stake, opposite_none fun ⟨_, M⟩ => h (by rwa [e, ← E, M.unspell_eq]), mul_zero, mul_zero]
  by_cases b : bulk i ≤ 65536
  --> b : bulk i ≤ 65536
  · rw [if_neg (c := bulk i > _ ∧ _) (by omega), if_neg (by omega), zero_add]
    --> ⊢ ↑(duty i) * stake i ≤ …
    exact K (by rw [V.mismatch_iff h, and_iff_left b]) (V.le_pairing σ · |>.2)
  --> b : ¬bulk i ≤ 65536
  rw [if_pos (c := bulk i > _ ∧ _) (by omega), if_neg (c := _ = _ ∧ _) (by omega), add_zero]
  --> ⊢ ↑(duty i) * stake i ≤ if m < NODES ∧ mismatch i m = 0 then ↑(duty i) * (pairingReal i m (bulk i) - 144115188075855872) else 0
  exact K (by rw [V.mismatch_iff h, and_iff_right_of_imp (·.2.lt)]) fun M => by linarith [(V.le_pairing σ M).1]

theorem le_actionchunk (h : c < NODES / 512 + 1) : ∑ j ∈ range (chunkend c - 512 * c), duty (512 * c + j) * stake (512 * c + j) ≤ actionchunk c := by
  have e := chunkend.eq_def c
  --> e : chunkend c = min NODES (512 * c + 512)
  spell [actionchunk, enqueue_]
  --> ⊢ … ≤ ∑ j ∈ range ((chunkend c - 512 * c) * if BULK c ≥ 281474976710656 then 1 else 0), heavyshare (512 * c + j) + ↑(enqueue (chunkend c - 512 * c) (chunkend c) (size (512 * c) - 3) 4611686018427387904 0 0 0 0 0 0 0 0 0 0 0 0 0 0) - 4611686018427387904
  grw [← le_enqueue (i := 512 * c) (by omega) fun _ => 0, sum_le_sum fun j l => V.le_waiting σ (by grid [mem_range.1 l]), sum_add_distrib,
    sum_subset (s₁ := range (_ * _)) (s₂ := range (chunkend c - 512 * c)) (by split <;> simp) fun j l n => ?_]
  --> ⊢ ∑ x ∈ range (chunkend c - 512 * c), heavyshare (512 * c + x) + ∑ x ∈ range (chunkend c - 512 * c), waiting (size (512 * c + x) - 3) (setoff (512 * c + x)) ≤ ∑ x ∈ range (chunkend c - 512 * c), heavyshare (512 * c + x) + (↑4611686018427387904 + ∑ j ∈ range 14, waiting (size (512 * c) - 3) 0 + ∑ j ∈ range (chunkend c - 512 * c), waiting (size (512 * c + j) - 3) (setoff (512 * c + j))) - 4611686018427387904
  · simp [waiting.eq_1 _ 0, reward]; /-> ⊢ … ≤ … + (4611686018427387904 + ∑ x ∈ range (chunkend c - 512 * c), waiting (size (512 * c + x) - 3) (setoff (512 * c + x))) - 4611686018427387904 -/ linarith
  --> j : ℕ;  l : j ∈ range (chunkend c - 512 * c)
  --> n : j ∉ range ((chunkend c - 512 * c) * if BULK c ≥ 281474976710656 then 1 else 0)
  --> ⊢ heavyshare (512 * c + j) = 0
  rw [mem_range] at l n
  --> l : j < chunkend c - 512 * c
  --> n : ¬j < (chunkend c - 512 * c) * if BULK c ≥ 281474976710656 then 1 else 0
  have := (V.nodal (i := 512 * c + j) (by omega)).heavy
  --> this : 65536 < bulk (512 * c + j) → 2 ^ 48 ≤ BULK ((512 * c + j) / 512)
  rw [show _ / 512 = c by omega] at this
  --> this : 65536 < bulk (512 * c + j) → 2 ^ 48 ≤ BULK c
  simp -implicitDefEqProofs only [heavyshare.eq_def, show ¬ bulk (512 * c + j) > 65536 by split at n <;> omega, false_and, if_false, lt_irrefl]

theorem action_le : (SIDE - 1) * action Γ t0 ≤ (SIDE - 1) * ACTION := by
  have e : ∑ i ∈ range NODES, duty i * stake i = 2 ^ 23 * (SIDE - 1) * (action Γ t0 * ONE ^ 2) := by
    simp +contextual only [V.action_eq, stake, opposite, if_true, mul_sum, mul_ite, mul_zero, mul_left_comm (duty _ : ℝ)]
  have := sum_le_sum fun c h => V.le_actionchunk σ (mem_range.1 h)
  --> this : ∑ i ∈ range (NODES / 512 + 1), ∑ j ∈ range (chunkend i - 512 * i), ↑(duty (512 * i + j)) * stake (512 * i + j) ≤ ∑ i ∈ range (NODES / 512 + 1), actionchunk i
  rw [sum_nodes fun i => duty i * stake i, e] at this
  --> this : 2 ^ 23 * (↑SIDE - 1) * (action Γ t0 * ↑ONE ^ 2) ≤ ∑ i ∈ range (NODES / 512 + 1), actionchunk i
  have p := V.one_pos
  --> p : 0 < ONE
  rw [ACTION.eq_def, mul_div, mul_div, le_div_iff₀ (by positivity)]
  --> ⊢ (↑SIDE - 1) * action Γ t0 * ↑ONE ^ 2 ≤ (↑SIDE - 1) * ((↑SIDE - 1) * ∑ c ∈ range (NODES / 512 + 1), actionchunk c) / 8388608
  rcases σ with σ | σ <;> rw [σ] at this ⊢ <;> errors [this]

end Valid
end
end Born
end

section -- Born.Tails
/-! What a ticket is worth, and the scans of the tails. -/

namespace Born
open Problem Finset Walsh Numerics Big
open scoped Pointwise
noncomputable section

variable {i j k l n t w x y z a r f c s : ℕ} {μ : ℕ → ℝ}

def clamp (v : ℝ) : ℝ := max 0 (min 1 v)

theorem sum_clamp {v s c : ℝ} (p : 0 < c) : c * ∑ o ∈ range n, clamp ((v - (s + c * o)) / c) = min v (s + c * n) - min v s := by
  induction n with
  --> ⊢ c * ∑ o ∈ range 0, clamp ((v - (s + c * ↑o)) / c) = min v (s + c * ↑0) - min v s
  | zero => simp
  | succ n ih =>
    --> ih : c * ∑ o ∈ range n, clamp ((v - (s + c * ↑o)) / c) = min v (s + c * ↑n) - min v s
    --> ⊢ c * ∑ o ∈ range (n + 1), clamp ((v - (s + c * ↑o)) / c) = min v (s + c * ↑(n + 1)) - min v s
    rw [sum_range_succ, mul_add, ih, clamp, mul_max_of_nonneg _ _ p.le, mul_min_of_nonneg _ _ p.le, mul_div_cancel₀ _ p.ne', Nat.cast_succ, mul_add]
    --> ⊢ min v (s + c * ↑n) - min v s + max (c * 0) (min (c * 1) (v - (s + c * ↑n))) = min v (s + (c * ↑n + c * 1)) - min v s
    grind

def mass (i x : ℕ) : ℝ := (64 * res (-site x +ᵥ body i)) ^ 2

def due (μ : ℕ → ℝ) (i x : ℕ) : ℝ := mass i x * μ (entryat i x)

irreducible_def payout (μ : ℕ → ℝ) (i c s : ℕ) : ℝ := (∑ r ∈ range FOUND, worth i (frameof i) c s r * μ (land i (frameof i) c r)) / 9223372036854775808

def pay (μ : ℕ → ℝ) (i c : ℕ) : ℝ := payout μ i (c % 65536) (c / 65536)

def queue (t i w j x : ℕ) : ℝ := ∑ k ∈ range j, (lanenorm t i w k : ℝ) * queued t i w k x FOUND

theorem le_leeway (e : f / 4294967296 = w) : 9223372036854775808 * (n - leeway j t i f x r n : ℝ) ≤ (queue t i w j x + lanenorm t i w j * queued t i w j x r) * tailroot t f := by
  have L (n a b c : ℕ) : 9223372036854775808 * (n - (n - a * (b * (c / 8796093022208)) / 1048576 : ℕ) : ℝ) ≤ b * c * a := by
    grw [← le_cast_sub, Nat.cast_div_le]; push_cast; grw [Nat.cast_div_le]; push_cast; /-> ⊢ 9223372036854775808 * (↑n - (↑n - ↑a * (↑b * (↑c / 8796093022208)) / 1048576)) ≤ ↑b * ↑c * ↑a -/ linarith
  induction j generalizing r n with (rw [leeway.eq_def, queue, e]; simp -implicitDefEqProofs only [true_or, if_true, sum_range_zero, zero_add, L])
  | succ j ih =>
    --> ih : ∀ {n r : ℕ}, 9223372036854775808 * (↑n - ↑(leeway j t i f x r n)) ≤ (queue t i w j x + ↑(lanenorm t i w j) * ↑(queued t i w j x r)) * ↑(tailroot t f)
    --> ⊢ (long)
    specialize L n (tailroot t f) (lanenorm t i w (j + 1)) (queued t i w (j + 1) x r)
    --> L : 9223372036854775808 * (↑n - ↑(n - tailroot t f * (lanenorm t i w (j + 1) * (queued t i w (j + 1) x r / 8796093022208)) / 1048576)) ≤ ↑(lanenorm t i w (j + 1)) * ↑(queued t i w (j + 1) x r) * ↑(tailroot t f)
    --> ⊢ (long)
    generalize n - _ / _ = m at L ⊢
    --> m : ℕ
    --> L : 9223372036854775808 * (↑n - ↑m) ≤ ↑(lanenorm t i w (j + 1)) * ↑(queued t i w (j + 1) x r) * ↑(tailroot t f)
    --> ⊢ 9223372036854775808 * (↑n - ↑(if j + 1 = 0 ∨ m = 0 then m else leeway (j + 1 - 1) t i f x 9223372036854775808 m)) ≤ (∑ k ∈ range (j + 1), ↑(lanenorm t i w k) * ↑(queued t i w k x 9223372036854775808) + ↑(lanenorm t i w (j + 1)) * ↑(queued t i w (j + 1) x r)) * ↑(tailroot t f)
    by_cases h : j + 1 = 0 ∨ m = 0 <;> simp -implicitDefEqProofs only [h, if_true, if_false]
    --> h : j + 1 = 0 ∨ m = 0  ⊢ 9223372036854775808 * (↑n - ↑m) ≤ …
    · exact L.trans (by gcongr; /-> ⊢ … ≤ ∑ k ∈ range (j + 1), ↑(lanenorm t i w k) * ↑(queued t i w k x 9223372036854775808) + ↑(lanenorm t i w (j + 1)) * ↑(queued t i w (j + 1) x r) -/ exact le_add_of_nonneg_left (by positivity))
    --> h : ¬(j + 1 = 0 ∨ m = 0)
    --> ⊢ 9223372036854775808 * (↑n - ↑(leeway (j + 1 - 1) t i f x 9223372036854775808 m)) ≤ …
    rw [sum_range_succ, ← queue, Nat.add_sub_cancel]
    --> ⊢ 9223372036854775808 * (↑n - ↑(leeway j t i f x 9223372036854775808 m)) ≤ (queue t i w j x + ↑(lanenorm t i w j) * ↑(queued t i w j x 9223372036854775808) + …) * ↑(tailroot t f)
    linarith [ih (n := m) (r := FOUND)]

theorem mass_nonneg (i x) : 0 ≤ mass i x := sq_nonneg _

theorem mass_le (h : 64 * |res (-site x +ᵥ body i)| ≤ n) : mass i x ≤ square n := by
  grw [square.eq_def, Nat.cast_mul, ← sq, ← h, mass, mul_pow, mul_pow, sq_abs]

theorem pay_eq (h : x < 65536) : pay μ i (65536 * s + x) = payout μ i x s := by rw [pay]; /-> ⊢ payout μ i ((65536 * s + x) % 65536) ((65536 * s + x) / 65536) = payout μ i x s -/ exact congrArg₂ _ (by omega) (by omega)

theorem pay_zero : pay μ i 0 = 0 := by simp -implicitDefEqProofs [pay, payout_def, worth.eq_def, land.eq_def]

theorem lanenorm_pos (t i w j) : 0 < lanenorm t i w j := by spell [lanenorm, tailnorm]; /-> ⊢ 0 < mag (inlane i j) * (TAILROOT (tailrow t w (place (inlane i j) / 256) (place (inlane i j) / 2 % 128)) % 4294967296) * TILT (tailtilt t w (foot i / 128) * 256 + place (inlane i j) / 256) / 549755813888 + 1 -/ omega

theorem Window.lanerow_lt (W : Window w) (b : Boxed (place (inlane i j) / 2)) : lanerow t i w j < 5120 := by
  rw [Window] at W
  --> W : w = 0 ∨ 36 ≤ rear w ∧ front w ≤ 220 ∧ flank w + strips w + 4 * files w ≤ 65
  spell [lanerow, tailrow]; /-> ⊢ (if w = 0 then 3071 else if t = 0 then 512 + rear w - place (inlane i j) / 256 else if t = 2 then 2557 + 4 * flank w + place (inlane i j) / 256 - (rear w + 4 * (place (inlane i j) / 2 % 128)) else if t = 3 then 3588 + rear w + 4 * (place (inlane i j) / 2 % 128) - (4 * flank w + 16 * files w + place (inlane i j) / 256) else (if front w < 128 then 1537 else 4609) + place (inlane i j) / 256 - front w) < 5120 -/ split_ifs <;> grid [b, W]

theorem Window.depth_lt (W : Window w) (h : zone w x = t) (b : t < 4 ∧ l < 256 ∧ y < 64) (e : k = if t = 1 ∧ 128 ≤ front w then 4 else t)
    (s : z / 2568 + l = x / 2568 + 128 ∧ z % 2568 + y = x % 2568 + 32 ∧ 4 * (z % 2568) < z / 2568 + 4000) :
    1024 * k + depth k z < tailrow t w l y ∧ tailrow t w l y < 1024 * k + 1024 := by
  spell [zone, tailrow, depth] at h ⊢
  --> h : (if w = 0 then 2 else if x / 2568 < rear w + 1472 then 0 else if front w + 1472 ≤ x / 2568 then 1 else if 4 * (x % 2568) + rear w + 3 < 4 * flank w + x / 2568 + 3536 then 2 else if 4 * (x % 2568) + rear w + 3 < 4 * flank w + 16 * files w + x / 2568 + 3536 then 4 else 3) = t
  --> ⊢ (long)
  rw [Window] at W
  --> W : w = 0 ∨ 36 ≤ rear w ∧ front w ≤ 220 ∧ flank w + strips w + 4 * files w ≤ 65  ⊢ (long)
  have := @front_eq w
  --> this : front w = rear w + 4 * strips w  ⊢ (long)
  generalize x / 2568 = p, x % 2568 = q, z / 2568 = u, z % 2568 = v at *
  --> p q u v : ℕ;  s : u + l = p + 128 ∧ v + y = q + 32 ∧ 4 * v < u + 4000
  --> h : (if w = 0 then 2 else if p < rear w + 1472 then 0 else if front w + 1472 ≤ p then 1 else if 4 * q + rear w + 3 < 4 * flank w + p + 3536 then 2 else if 4 * q + rear w + 3 < 4 * flank w + 16 * files w + p + 3536 then 4 else 3) = t
  --> ⊢ (long)
  by_cases o : w = 0
  --> o : w = 0  ⊢ (long)
  · obtain rfl : k = 2 := by rw [if_pos o] at h; /-> h : 2 = t -/ split at e <;> omega
    simp only [o, Nat.reduceEqDiff, if_true, if_false]; /-> ⊢ 1024 * 2 + (4 * v - (u + 3024)) < 3071 ∧ 3071 < 1024 * 2 + 1024 -/ omega
  --> o : ¬w = 0  ⊢ (long)
  by_cases f : 128 ≤ front w <;> split_ifs at h <;> subst h e <;> simp only [o, f, ← not_le (b := front w), Nat.reduceEqDiff, ite_not, if_true, if_false, true_and, false_and] <;> omega

theorem tailtilt_spec {e : ℤ} (h : zone w x = t) (b : t < 4 ∧ a ≤ 128) (hn : n = if t = 1 ∧ 128 ≤ front w then 4 else t) (hk : tailtilt t w a = k) (s : z + l = x / 2568 + 128 ∧ z ≤ 1900)
    (he : e + (2112 - if n % 4 = 0 then z else min z 1600 : ℕ) + (x / 2568 : ℕ) = (min (max (x / 2568) (a + 1472)) 1600 + 512 : ℕ)) :
    k < 256 ∧ e + l ≤ min (max k l) 128 ∨ 256 ≤ k ∧ k < 385 ∧ e + l ≤ min (k % 256) 128 := by
  replace h : t = 0 → x / 2568 < rear w + 1472 := by clear * - h; spell [zone] at h; /-> h : (if w = 0 then 2 else if x / 2568 < rear w + 1472 then 0 else if front w + 1472 ≤ x / 2568 then 1 else if 4 * (x % 2568) + rear w + 3 < 4 * flank w + x / 2568 + 3536 then 2 else if 4 * (x % 2568) + rear w + 3 < 4 * flank w + 16 * files w + x / 2568 + 3536 then 4 else 3) = t -/ split_ifs at h <;> omega
  rw [tailtilt.eq_def] at hk
  --> hk : (if t = 0 then 256 + max (rear w - 1) a - (rear w - 129) else if t = 1 ∧ 128 ≤ front w then 384 else a) = k
  rw [and_iff_right (a := k < 385) (by clear * - hk b; /-> ⊢ k < 385 -/ split_ifs at hk <;> omega)]
  --> ⊢ k < 256 ∧ e + ↑l ≤ ↑(min (max k l) 128) ∨ 256 ≤ k ∧ e + ↑l ≤ ↑(min (k % 256) 128)
  split_ifs at hk hn he <;> omega

namespace Valid
variable (V : Valid) (h : i < NODES)
include V h

theorem entry_mass (l : x ∈ around i) : entryat i x ≠ 0 ∧ walker (entryat i x) = x ∧ (64 * rho (entryat i x)) ^ 2 = mass i x := by
  rw [mem_around] at l
  --> l : len (site x - near (foot i)) ≤ 400
  obtain ⟨a, -, b⟩ := V.entryat_spec h l
  --> a : isentry (entryat i x) = 1;  b : walker (entryat i x) = x
  exact ⟨fun e => isentry_zero ((congrArg isentry e).symm.trans a), b, by rw [V.rho_eq a, V.sites_entryat h l, mass]⟩

theorem pays : Pays (pay μ i) (due μ i) i := fun x b p n l j o _ => by
  --> ⊢ ∑ s ∈ range j, (fun s => pay μ i (65536 * s + x)) s = due μ i (widen x)
  have k := b.1
  --> k : x < 32768
  rw [near_def] at l
  --> l : 64 * |res (-site (widen x) +ᵥ body i)| ≤ ↑n
  have e : ¬ 32768 ≤ x ∧ x < 65536 := by omega
  have m := V.entry_mass (x := widen x) h (mem_around.2 (by grid [b, (V.nodal h).feet]))
  --> m : entryat i (widen x) ≠ 0 ∧ walker (entryat i (widen x)) = widen x ∧ (64 * rho (entryat i (widen x))) ^ 2 = mass i (widen x)
  have := sum_clamp (n := j) (v := mass i (widen x)) (s := 0) one_pos
  --> this : 1 * ∑ o ∈ range j, clamp ((mass i (widen x) - (0 + 1 * ↑o)) / 1) = min (mass i (widen x)) (0 + 1 * ↑j) - min (mass i (widen x)) 0
  simp only [zero_add, one_mul, div_one, min_eq_left ((mass_le l).trans (Nat.cast_le.2 o)), min_eq_right (mass_nonneg ..), sub_zero, clamp] at this
  --> this : ∑ o ∈ range j, max 0 (min 1 (mass i (widen x) - ↑o)) = mass i (widen x)
  rw [due, ← this, sum_mul]
  --> ⊢ … = ∑ i_1 ∈ range j, max 0 (min 1 (mass i (widen x) - ↑i_1)) * μ (entryat i (widen x))
  refine sum_congr rfl fun s _ => ?_
  --> s : ℕ;  x✝ : s ∈ range j
  --> ⊢ (fun s => pay μ i (65536 * s + x)) s = max 0 (min 1 (mass i (widen x) - ↑s)) * μ (entryat i (widen x))
  beta_reduce
  --> ⊢ pay μ i (65536 * s + x) = max 0 (min 1 (mass i (widen x) - ↑s)) * μ (entryat i (widen x))
  rw [pay_eq e.2, payout_def, sum_eq_card_nsmul fun r _ => ?_, card_range, nsmul_eq_mul, Nat.cast_ofNat, mul_div_cancel_left₀ _ (by norm_num)]
  --> r : ℕ;  x✝ : r ∈ range 9223372036854775808
  --> ⊢ worth i (frameof i) x s r * μ (land i (frameof i) x r) = …
  simp -implicitDefEqProofs only [worth.eq_def, land.eq_def, e, p, m, if_true, if_false]

theorem le_tailbound (b : inbox x = 1) (m : site x ∉ body i) (z : zone (frameof i / 4294967296) x ≠ 4) : mass i x ≤ square (tailbound i (narrow x)) := by
  obtain ⟨b, -, e⟩ := narrow_spec b
  --> b : Boxed (narrow x);  e : near (narrow x) = site x
  have z := V.gone_eq_zero h z
  --> z : gone i (site x) = 0
  apply mass_le
  --> ⊢ 64 * |res (-site x +ᵥ body i)| ≤ ↑(tailbound i (narrow x))
  rw [← e] at m z ⊢
  --> m : near (narrow x) ∉ body i;  z : gone i (near (narrow x)) = 0
  --> ⊢ 64 * |res (-near (narrow x) +ᵥ body i)| ≤ ↑(tailbound i (narrow x))
  rw [tailbound.eq_def, fold_eq (fun j a b _ => tailfield j i (narrow x) a b) (h := id) (fun _ _ _ _ => tailfield.eq_def ..) _ 0 0 0]
  simp -implicitDefEqProofs only [Nat.add_sub_cancel, zero_add, ← convolve.eq_def, ← bulk.eq_def]
  --> ⊢ … ≤ ↑(cellbound (convolve i (narrow x) / 16384) (bulk i * 32768) (bulk i / 16384 + 2) (TILT (slant i (narrow x))))
  refine (V.cell_spec h b.1 m ?_).2
  --> ⊢ |↑(convolve i (narrow x) / 16384) - ↑(bulk i * 32768) - 2 ^ 17 * (fld i (near (narrow x)) - (tilt (body i) (near (narrow x)))⁻¹ * gone i (near (narrow x)))| ≤ ↑(bulk i / 16384 + 2)
  rw [z]
  --> ⊢ |… - 2 ^ 17 * (fld i (near (narrow x)) - (tilt (body i) (near (narrow x)))⁻¹ * 0)| ≤ ↑(bulk i / 16384 + 2)
  errors [V.convolve_spec h b, div_bounds (convolve i (narrow x)) 16384, div_bounds (bulk i) 16384]

theorem lane_le (l : j < ins i) (W : Window w) (m : x ∈ around i) (e : zone w x = t) (k : t < 4) :
    9223372036854775808 * (64 * (tilt (body i) (site x) * force (inlane i j) (site x))) ^ 2 ≤ lanenorm t i w j ^ 2 * queued t i w j x FOUND := by
  have N := V.nodal h
  --> N : Nodal i
  have b := (N.inlanes l).1
  --> b : Boxed (place (inlane i j) / 2)
  have R := W.lanerow_lt (t := t) b
  --> R : lanerow t i w j < 5120
  spell [lanenorm, queued, lanerow, tailnorm] at R ⊢
  --> R : tailrow t w (place (inlane i j) / 256) (place (inlane i j) / 2 % 128) < 5120
  --> ⊢ … ≤ ↑(mag (inlane i j) * (TAILROOT (tailrow t w (place (inlane i j) / 256) (place (inlane i j) / 2 % 128)) % 4294967296) * TILT (tailtilt t w (foot i / 128) * 256 + place (inlane i j) / 256) / 549755813888 + 1) ^ 2 * ↑(earlier (tailrow t w (place (inlane i j) / 256) (place (inlane i j) / 2 % 128)) (x + 4110084 - widen (place (inlane i j) / 2)) 9223372036854775808)
  generalize inlane i j = u at *
  --> u : ℕ;  b : Boxed (place u / 2);  R : tailrow t w (place u / 256) (place u / 2 % 128) < 5120
  --> ⊢ 9223372036854775808 * (64 * (tilt (body i) (site x) * force u (site x))) ^ 2 ≤ ↑(mag u * (TAILROOT (tailrow t w (place u / 256) (place u / 2 % 128)) % 4294967296) * TILT (tailtilt t w (foot i / 128) * 256 + place u / 256) / 549755813888 + 1) ^ 2 * ↑(earlier (tailrow t w (place u / 256) (place u / 2 % 128)) (x + 4110084 - widen (place u / 2)) 9223372036854775808)
  have s := site_sub (x := x) (z := widen (place u / 2)) (by grid [mem_around.1 m, b, N.feet])
  --> s : site (x + 4110084 - widen (place u / 2)) = site x - site (widen (place u / 2))
  generalize x + _ - _ = z, hn : tailrow .. = n, hk : tailtilt .. = c at s R ⊢
  --> z n c : ℕ;  hn : tailrow t w (place u / 256) (place u / 2 % 128) = n
  --> hk : tailtilt t w (foot i / 128) = c;  s : site z = site x - site (widen (place u / 2));  R : n < 5120
  --> ⊢ … ≤ ↑(mag u * (TAILROOT n % 4294967296) * TILT (c * 256 + place u / 256) / 549755813888 + 1) ^ 2 * ↑(earlier n z 9223372036854775808)
  rw [force, whence, near_def, ← neg_sub, ← s]
  --> ⊢ 9223372036854775808 * (64 * (tilt (body i) (site x) * (charge u * kernel (-site z)))) ^ 2 ≤ …
  by_cases K : kernel (-site z) = 0
  --> K : kernel (-site z) = 0
  · simp only [K, mul_zero, zero_pow two_ne_zero]; /-> ⊢ 0 ≤ ↑(mag u * (TAILROOT n % 4294967296) * TILT (c * 256 + place u / 256) / 549755813888 + 1) ^ 2 * ↑(earlier n z 9223372036854775808) -/ positivity
  --> K : ¬kernel (-site z) = 0
  replace K := V.len_kernel K
  --> K : len (-site z) ≤ 300 ∧ (-site z).2.natAbs < 128 ∧ (lev (-site z) - 2 * (-site z).2).natAbs < 128
  have d := W.depth_lt (z := z) (l := place u / 256) (y := place u / 2 % 128) e (by grid [b]) rfl (by clear * - s K; /-> ⊢ z / 2568 + place u / 256 = x / 2568 + 128 ∧ z % 2568 + place u / 2 % 128 = x % 2568 + 32 ∧ 4 * (z % 2568) < z / 2568 + 4000 -/ grid [s, K])
  --> d : (1024 * if t = 1 ∧ 128 ≤ front w then 4 else t) + depth (if t = 1 ∧ 128 ≤ front w then 4 else t) z < tailrow t w (place u / 256) (place u / 2 % 128) ∧ tailrow t w (place u / 256) (place u / 2 % 128) < (1024 * if t = 1 ∧ 128 ≤ front w then 4 else t) + 1024
  generalize hκ : (if t = 1 ∧ 128 ≤ front w then 4 else t) = κ at d
  --> κ : ℕ;  hκ : (if t = 1 ∧ 128 ≤ front w then 4 else t) = κ
  --> d : 1024 * κ + depth κ z < … ∧ … < 1024 * κ + 1024
  obtain ⟨rfl, d⟩ : κ = n / 1024 ∧ depth κ z < n % 1024 := by omega
  generalize E : 2112 - (if n / 1024 % 4 = 0 then z / 2568 else min (z / 2568) 1600) = o
  --> o : ℕ;  E : (2112 - if n / 1024 % 4 = 0 then z / 2568 else min (z / 2568) 1600) = o
  have T := tailtilt_spec (z := z / 2568) (l := place u / 256) (e := min (max (lev (site x)) (lev (near (foot i)))) 0 - lev (site x) - (o - 512)) e (by grid [N.feet]) hκ.symm hk
    (by grid [s, K.1]) (by rw [E]; clear * -; /-> ⊢ min (max (lev (site x)) (lev (near (foot i)))) 0 - lev (site x) - (↑o - 512) + ↑o + ↑(x / 2568) = ↑(min (max (x / 2568) (foot i / 128 + 1472)) 1600 + 512) -/ grid)
  --> T : c < 256 ∧ min (max (lev (site x)) (lev (near (foot i)))) 0 - lev (site x) - (↑o - 512) + ↑(place u / 256) ≤ ↑(min (max c (place u / 256)) 128) ∨ 256 ≤ c ∧ c < 385 ∧ min (max (lev (site x)) (lev (near (foot i)))) 0 - lev (site x) - (↑o - 512) + ↑(place u / 256) ≤ ↑(min (c % 256) 128)
  replace d := V.le_earlier R (by clear * - K; coords [K]) (by grid [K.1]) d
  --> d : 9223372036854775808 * leapmass (n / 1024) z ≤ ↑(TAILROOT n % 4294967296) ^ 2 * ↑(earlier n z 9223372036854775808)
  replace T := V.le_TILT (by grid [b]) T
  --> T : 65536 * 1.25 ^ (… - (↑o - 512)) ≤ ↑(TILT (c * 256 + place u / 256))
  rw [leapmass.eq_def, E, dipole_eq, site_neg (by coords [K])] at d
  --> d : 9223372036854775808 * (536870912 * LAM o * kernel (-site z)) ^ 2 ≤ …
  rw [zpow_sub₀ (by norm_num), ← N.tilt_body, ← LAM_eq] at T
  --> T : 65536 * (tilt (body i) (site x) / LAM o) ≤ ↑(TILT (c * 256 + place u / 256))
  have p := tilt_pos (body i) (site x)
  --> p : 0 < tilt (body i) (site x)
  have q : 0 < LAM o := by rw [LAM_eq]; /-> ⊢ 0 < 1.25 ^ (↑o - 512) -/ positivity
  generalize TAILROOT n % _ = a, TILT _ = v at d T ⊢
  --> a v : ℕ
  --> d : 9223372036854775808 * (536870912 * LAM o * kernel (-site z)) ^ 2 ≤ ↑a ^ 2 * ↑(earlier n z 9223372036854775808)
  --> T : 65536 * (tilt (body i) (site x) / LAM o) ≤ ↑v
  --> ⊢ … ≤ ↑(mag u * a * v / 549755813888 + 1) ^ 2 * ↑(earlier n z 9223372036854775808)
  have : mag u * a * v / 2 ^ 39 ≤ ((mag u * a * v / 549755813888 + 1 : ℕ) : ℝ) := by clear * -; errors [div_bounds (mag u * a * v) 549755813888]
  grw [← this, ← T]
  --> ⊢ … ≤ (↑(mag u) * ↑a * (65536 * (tilt (body i) (site x) / LAM o)) / 2 ^ 39) ^ 2 * ↑(earlier n z 9223372036854775808)
  convert mul_le_mul_of_nonneg_left d (sq_nonneg (mag u * tilt (body i) (site x) / LAM o / 2 ^ 23)) using 1
  --> ⊢ … = (↑(mag u) * tilt (body i) (site x) / LAM o / 2 ^ 23) ^ 2 * (9223372036854775808 * (536870912 * LAM o * kernel (-site z)) ^ 2)
  · simp only [charge, amount_eq, mul_pow, pow_right_comm (-1 : ℝ) _ 2]; field_simp; norm_num; /-> ⊢ 4096 * ↑(mag u) ^ 2 * kernel (-site z) ^ 2 * 70368744177664 = ↑(mag u) ^ 2 * kernel (-site z) ^ 2 * 288230376151711744 -/ ring
  --> ⊢ … = (↑(mag u) * tilt (body i) (site x) / LAM o / 2 ^ 23) ^ 2 * (↑a ^ 2 * ↑(earlier n z 9223372036854775808))
  · ring

theorem le_queue (W : Window w) (F : ∑ j ∈ range (ins i), lanenorm t i w j ≤ r) (m : x ∈ around i) (e : zone w x = t) (k : t < 4) (n : site x ∉ body i) (z : gone i (site x) = 0) :
    9223372036854775808 * mass i x ≤ r * queue t i w (ins i) x := by
  rw [queue]
  --> ⊢ 9223372036854775808 * mass i x ≤ ↑r * ∑ k ∈ range (ins i), ↑(lanenorm t i w k) * ↑(queued t i w k x 9223372036854775808)
  grw [← F]
  --> ⊢ 9223372036854775808 * mass i x ≤ ↑(∑ j ∈ range (ins i), lanenorm t i w j) * …
  rw [mass, V.res_out h n, z, sub_zero, fld, mul_sum, mul_sum, Nat.cast_sum, ← le_div_iff₀' (by norm_num), mul_div_assoc, sum_div]
  --> ⊢ (∑ i_1 ∈ range (ins i), 64 * (tilt (body i) (site x) * force (inlane i i_1) (site x))) ^ 2 ≤ (∑ x ∈ range (ins i), ↑(lanenorm t i w x)) * ∑ i_1 ∈ range (ins i), ↑(lanenorm t i w i_1) * ↑(queued t i w i_1 x 9223372036854775808) / 9223372036854775808
  refine sum_sq_le_sum_mul_sum_of_sq_le_mul _ (fun _ _ => by positivity) (fun _ _ => by positivity) fun j l => ?_
  --> j : ℕ;  l : j ∈ range (ins i)
  --> ⊢ (64 * (tilt (body i) (site x) * force (inlane i j) (site x))) ^ 2 ≤ ↑(lanenorm t i w j) * (↑(lanenorm t i w j) * ↑(queued t i w j x 9223372036854775808) / 9223372036854775808)
  linarith [V.lane_le h (mem_range.1 l) W m e k]

variable (hf : frameof i = f) (hw : f / 4294967296 = w) (ht : t < 4)
include hf hw ht

theorem payout_tail (l : j < ins i) : lanenorm t i w j * pay μ i (65536 * s + (32768 + 4 * j + t)) = ∑ x ∈ around i with zone w x = t ∧ site x ∉ body i,
    (min (9223372036854775808 * mass i x / tailroot t f) (queue t i w (j + 1) x) - min (9223372036854775808 * mass i x / tailroot t f) (queue t i w j x)) * μ (entryat i x) / 9223372036854775808 := by
  have N := V.nodal h
  --> N : Nodal i
  have b := N.inlanes l
  --> b : Boxed (place (inlane i j) / 2) ∧ len (whence (inlane i j) - near (foot i)) ≤ 64 ∧ place (inlane i j) / 2 % 128 ≤ foot i % 128 + 32 ∧ foot i % 128 < place (inlane i j) / 2 % 128 + 32
  have := N.counts
  --> this : 0 < size i ∧ size i ≤ 12 ∧ ins i < 8192
  rw [whence] at b
  --> b : Boxed (place (inlane i j) / 2) ∧ len (near (place (inlane i j) / 2) - near (foot i)) ≤ 64 ∧ …
  rw [pay_eq (by omega), payout_def]
  --> ⊢ ↑(lanenorm t i w j) * ((∑ r ∈ range 9223372036854775808, worth i (frameof i) (32768 + 4 * j + t) s r * μ (land i (frameof i) (32768 + 4 * j + t) r)) / 9223372036854775808) = …
  generalize E : 32768 + _ + t = c
  --> c : ℕ;  E : 32768 + 4 * j + t = c
  --> ⊢ ↑(lanenorm t i w j) * ((∑ r ∈ range 9223372036854775808, worth i (frameof i) c s r * μ (land i (frameof i) c r)) / 9223372036854775808) = …
  replace E : c % 4 = t ∧ (c - 32768) / 4 = j ∧ c ≥ 32768 := by omega
  simp -implicitDefEqProofs only [worth.eq_def, land.eq_def, E, if_true, hf]
  --> ⊢ ↑(lanenorm t i w j) * ((∑ j_1 ∈ range 9223372036854775808, (if scatter t i f j j_1 = 0 then 0 else max 0 (min 1 (surplus t i f j j_1 (walker (scatter t i f j j_1)) ((64 * rho (scatter t i f j j_1)) ^ 2)))) * μ (scatter t i f j j_1)) / 9223372036854775808) = …
  rw [V.sum_leapto (n := lanerow t i w j) (u := widen (place (inlane i j) / 2)) (X := around i)
    (fun x o => if zone w x = t ∧ site x ∉ body i then clamp ((9223372036854775808 * mass i x / tailroot t f - (queue t i w j x + lanenorm t i w j * o)) / lanenorm t i w j) * μ (entryat i x) else 0)
    (by rw [← hw, ← hf]; exact N.framed.window.lanerow_lt b.1) (by grid [b.1]) (fun x l => mem_around.2 (by grid [b.2.1, l]))
    (fun r e => by simp -implicitDefEqProofs only [scatter.eq_def, hw, e, lt_irrefl, false_and, if_false, if_true, zero_mul]) fun r a x m e => ?_]
  --> ⊢ ↑(lanenorm t i w j) * ((∑ x ∈ around i, ∑ o ∈ range (earlier (lanerow t i w j) (x + 4110084 - widen (place (inlane i j) / 2)) 9223372036854775808), if zone w x = t ∧ site x ∉ body i then clamp ((9223372036854775808 * mass i x / ↑(tailroot t f) - (queue t i w j x + ↑(lanenorm t i w j) * ↑o)) / ↑(lanenorm t i w j)) * μ (entryat i x) else 0) / 9223372036854775808) = …
  · simp only [sum_ite_irrel, sum_const_zero, ← sum_filter, ← sum_mul, ← sum_div, ← mul_div_assoc, mul_sum (filter ..), ← mul_assoc,
      sum_clamp (Nat.cast_pos.2 (lanenorm_pos ..)), queue, sum_range_succ, ← queued.eq_def]
  --> r : ℕ;  a : leapto (lanerow t i w j) r < lanerow t i w j * 256;  x : ℕ;  m : x ∈ around i
  --> e : widen (place (inlane i j) / 2) + leap (leapto (lanerow t i w j) r) - 4110084 = x  ⊢ (long)
  have Q : queue t i w j x + lanenorm t i w j * queued t i w j x r = ∑ k ∈ range (j + 1), (lanenorm t i w k : ℝ) * queued t i w k x (if k = j then r else FOUND) := by
    simp +contextual only [queue, sum_range_succ, if_true, Nat.ne_of_lt, if_false]
  have S := scatter.eq_def t i f j r
  --> S : scatter t i f j r = have n := lanerow t i (f / 4294967296) j; have c := leapto n r; have x := widen (place (inlane i j) / 2) + leap c - 4110084; if c < n * 256 ∧ zone (f / 4294967296) x = t ∧ (inbox x = 0 ∨ TILT (slant i (narrow x)) > 68719476736 ∨ leeway j t i f x r (square (tailbound i (narrow x))) > 0) ∧ seat i x = 0 then entryat i x else 0
  --> ⊢ (long)
  simp -implicitDefEqProofs only [hw, e, a, true_and, N.seat_eq_zero] at S
  --> S : scatter t i f j r = if zone w x = t ∧ … ∧ site x ∉ body i then entryat i x else 0  ⊢ (long)
  rw [← queued.eq_def]
  --> ⊢ (if scatter t i f j r = 0 then 0 else max 0 (min 1 (surplus t i f j r (walker (scatter t i f j r)) ((64 * rho (scatter t i f j r)) ^ 2)))) * μ (scatter t i f j r) = if zone w x = t ∧ site x ∉ body i then clamp ((9223372036854775808 * mass i x / ↑(tailroot t f) - (queue t i w j x + ↑(lanenorm t i w j) * ↑(queued t i w j x r))) / ↑(lanenorm t i w j)) * μ (entryat i x) else 0
  split at S <;> rename_i C <;> rw [S]
  --> C : zone w x = t ∧ (inbox x = 0 ∨ TILT (slant i (narrow x)) > 68719476736 ∨ leeway j t i f x r (square (tailbound i (narrow x))) > 0) ∧ site x ∉ body i
  --> S : scatter t i f j r = entryat i x
  --> ⊢ (if entryat i x = 0 then 0 else max 0 (min 1 (surplus t i f j r (walker (entryat i x)) ((64 * rho (entryat i x)) ^ 2)))) * μ (entryat i x) = …
  · simp -implicitDefEqProofs only [V.entry_mass h m, if_false, if_pos (And.intro C.1 C.2.2), surplus.eq_def, Q, hw, clamp]
  --> C : ¬(zone w x = t ∧ (inbox x = 0 ∨ TILT (slant i (narrow x)) > 68719476736 ∨ leeway j t i f x r (square (tailbound i (narrow x))) > 0) ∧ site x ∉ body i)
  --> S : scatter t i f j r = 0
  --> ⊢ (if 0 = 0 then 0 else max 0 (min 1 (surplus t i f j r (walker 0) ((64 * rho 0) ^ 2)))) * μ 0 = …
  rw [if_pos rfl, zero_mul, right_eq_ite_iff]
  --> ⊢ zone w x = t ∧ site x ∉ body i → 0 = …
  intro z
  --> z : zone w x = t ∧ site x ∉ body i
  simp only [z, not_false_eq_true, true_and, and_true, not_or, not_lt, Nat.le_zero] at C
  --> C : ¬inbox x = 0 ∧ TILT (slant i (narrow x)) ≤ 68719476736 ∧ … = 0
  have l := V.le_tailbound h (by rw [inbox.eq_def] at C ⊢; exact if_pos (ite_ne_right_iff.1 C.1).1) z.2 (by rw [hf, hw]; /-> ⊢ zone w x ≠ 4 -/ omega)
  --> l : mass i x ≤ ↑(square (tailbound i (narrow x)))
  refine .symm (mul_eq_zero_of_left (max_eq_left (min_le_of_right_le (div_nonpos_of_nonpos_of_nonneg (sub_nonpos.2 ?_) (Nat.cast_nonneg _)))) _)
  --> ⊢ … ≤ queue t i w j x + …
  refine div_le_of_le_mul₀ (Nat.cast_nonneg _) (by clear * -; rw [queue]; positivity) (le_trans ?_ (le_leeway (n := square (tailbound i (narrow x))) hw))
  --> ⊢ 9223372036854775808 * mass i x ≤ 9223372036854775808 * (↑(square (tailbound i (narrow x))) - ↑(leeway j t i f x r (square (tailbound i (narrow x)))))
  grw [C.2.2, l, Nat.cast_zero, sub_zero]

theorem sums_tail (z : w = 0 → t = 2) : Sums (fun s => pay μ i (entertail t i f s - FOUND)) (∑ x ∈ around i with zone w x = t, off (due μ i) i x) (square (tailroot t f)) := fun b => by
  --> ⊢ ∑ s ∈ range (square (tailroot t f)), (fun s => pay μ i (entertail t i f s - 9223372036854775808)) s = ∑ x ∈ around i with zone w x = t, off (due μ i) i x
  have F := (hw ▸ hf ▸ (V.nodal h).framed).le_root t ht z b
  --> F : ∑ j ∈ range (ins i), lanenorm t i w j ≤ tailroot t f
  let v (j) := ∑ s ∈ range (tailroot t f * lanenorm t i w j), pay μ i (65536 * s + (32768 + 4 * j + t))
  have S := scan_loop (n := ins i) (val := pay μ i) (F := (scantail · t i w (tailroot t f))) (v := fun j => v (ins i - 1 - j))
    (f := fun n s => take 65536 s (32768 + 4 * (ins i - n) + t) (tailroot t f * lanenorm t i w (ins i - n))) (fun _ _ _ => scantail.eq_def ..)
    fun k _ => .take _ _ fun _ => by rw [Nat.sub_right_comm, Nat.sub_sub]
  --> S : Scan (pay μ i) (scantail (ins i) t i w (tailroot t f)) (∑ k ∈ range (ins i), v (ins i - 1 - k)) (∑ k ∈ range (ins i), tailroot t f * lanenorm t i w (ins i - (k + 1)))
  simp -implicitDefEqProofs only [entertail.eq_def, max_sub, hw]
  --> ⊢ ∑ j ∈ range (square (tailroot t f)), pay μ i (scantail (ins i) t i w (tailroot t f) j - 9223372036854775808) = …
  refine (S.reports pay_zero _ ?_ b).trans (.symm ?_)
  --> ⊢ ∑ k ∈ range (ins i), tailroot t f * lanenorm t i w (ins i - (k + 1)) ≤ square (tailroot t f)
  · grw [square.eq_def, ← mul_sum, ← Nat.mul_le_mul_left _ F, ← sum_range_reflect (lanenorm t i w)]
    --> ⊢ tailroot t f * ∑ i_1 ∈ range (ins i), lanenorm t i w (ins i - (i_1 + 1)) ≤ tailroot t f * ∑ j ∈ range (ins i), lanenorm t i w (ins i - 1 - j)
    simp only [Nat.sub_sub, add_comm 1, le_refl]
  --> ⊢ ∑ x ∈ around i with zone w x = t, off (due μ i) i x = ∑ k ∈ range (ins i), v (ins i - 1 - k)
  have e (j) (l : j < ins i) : v j = tailroot t f * _ := mul_left_cancel₀ (Nat.cast_ne_zero.2 (lanenorm_pos t i w j).ne') <|
    (mul_sum ..).trans <| (sum_congr rfl fun _ _ => V.payout_tail h hf hw ht l).trans <| (sum_const _).trans <| (nsmul_eq_mul ..).trans <|
      (congrArg (· * _) (by rw [card_range, mul_comm, Nat.cast_mul])).trans (mul_assoc ..)
  --> e : ∀ j < ins i, v j = ↑(tailroot t f) * ∑ x ∈ around i with zone w x = t ∧ site x ∉ body i, (min (9223372036854775808 * mass i x / ↑(tailroot t f)) (queue t i w (j + 1) x) - min (9223372036854775808 * mass i x / ↑(tailroot t f)) (queue t i w j x)) * μ (entryat i x) / 9223372036854775808
  rw [sum_range_reflect, sum_range_congr rfl e, ← mul_sum, sum_comm, mul_sum, ← filter_filter, sum_filter (s := filter ..)]
  --> ⊢ … = ∑ a ∈ around i with zone w a = t, if site a ∉ body i then ↑(tailroot t f) * ∑ x ∈ range (ins i), (min (9223372036854775808 * mass i a / ↑(tailroot t f)) (queue t i w (x + 1) a) - min (9223372036854775808 * mass i a / ↑(tailroot t f)) (queue t i w x a)) * μ (entryat i a) / 9223372036854775808 else 0
  refine sum_congr rfl fun x m => ?_
  --> x : ℕ;  m : x ∈ {x ∈ around i | zone w x = t}
  --> ⊢ off (due μ i) i x = if site x ∉ body i then ↑(tailroot t f) * ∑ x_1 ∈ range (ins i), (min (9223372036854775808 * mass i x / ↑(tailroot t f)) (queue t i w (x_1 + 1) x) - min (9223372036854775808 * mass i x / ↑(tailroot t f)) (queue t i w x_1 x)) * μ (entryat i x) / 9223372036854775808 else 0
  rw [mem_filter] at m
  --> m : x ∈ around i ∧ zone w x = t
  rw [off, ite_not]
  --> ⊢ (if site x ∈ body i then 0 else due μ i x) = if site x ∈ body i then 0 else …
  refine ite_congr rfl (fun _ => rfl) fun n => ?_
  --> n : site x ∉ body i  ⊢ due μ i x = …
  have p := mass_nonneg i x
  --> p : 0 ≤ mass i x
  have l := V.le_queue h (hw ▸ hf ▸ (V.nodal h).framed.window) F m.1 m.2 ht n (V.gone_eq_zero h (by rw [hf, hw]; omega))
  --> l : 9223372036854775808 * mass i x ≤ ↑(tailroot t f) * queue t i w (ins i) x
  rw [← sum_div, ← sum_mul, sum_range_sub fun j => min _ (queue t i w j x), min_eq_left (div_le_of_le_mul₀ (by positivity) (by rw [queue]; positivity) (by linarith)),
    queue, sum_range_zero, min_eq_right (by positivity), due]
  --> ⊢ mass i x * μ (entryat i x) = ↑(tailroot t f) * ((9223372036854775808 * mass i x / ↑(tailroot t f) - 0) * μ (entryat i x) / 9223372036854775808)
  obtain z | z := eq_or_ne (tailroot t f : ℝ) 0
  --> z : ↑(tailroot t f) = 0
  · simp [show mass i x = 0 by rw [z] at l; /-> l : 9223372036854775808 * mass i x ≤ 0 * queue t i w (ins i) x -/ linarith]
  --> z : ↑(tailroot t f) ≠ 0
  · field_simp; /-> ⊢ mass i x * μ (entryat i x) * 9223372036854775808 = μ (entryat i x) * (mass i x * 9223372036854775808 - ↑(tailroot t f) * 0) -/ ring

end Valid
end
end Born
end

section -- Born.Line
/-! The law of a draw. -/

namespace Born
open Problem Finset Walsh Numerics Big
open scoped Pointwise
noncomputable section

variable {i k n t c p r : ℕ} {μ : ℕ → ℝ}

def demand (A : Finset Site) : ℝ := RATE (2 * #A + if 0 ∈ A then 1 else 0) * (64 * res A) ^ 2

def share (μ : ℕ → ℝ) (i : ℕ) : ℝ := ∑ x ∈ around i, demand (-site x +ᵥ body i) * μ (entryat i x)

theorem omega_mem (p r) : 0 ≤ Numerics.omega p r ∧ Numerics.omega p r ≤ 1 := by
  spell [omega, worth]
  exact iteInduction (motive := fun x : ℝ => 0 ≤ x ∧ x ≤ 1) (fun _ => by simp only [le_refl, zero_le_one, and_self]) fun _ => ⟨le_max_left .., max_le zero_le_one (min_le_left ..)⟩

theorem Tables.RATE_pos (T : Tables) (h : k < 30) : 0 < RATE k := by
  have := Nat.div_pos_iff.1 ((T.rate (k / 2) (by omega)).1.trans_eq (holerate.eq_def _))
  --> this : 0 < RATE (2 * (k / 2)) ∧ RATE (2 * (k / 2)) ≤ RATE (2 * (k / 2) + 1)
  obtain e | e : 2 * (k / 2) = k ∨ 2 * (k / 2) + 1 = k := by omega
  all_goals rw [e] at this; omega

namespace Valid
variable (V : Valid)
include V

section
variable (h : i < NODES)
include h

theorem scan_outside {f} (hf : frameof i = f) (e : (if outs i > 0 then traversed (scanwindow i f 4611686018427387904) else square f) = n) : ∃ m, (n < FOUND → m ≤ n) ∧
    Scan (pay μ i) (fun s => if outs i > 0 then scanwindow i f s else if s < square f then entertail 2 i f s else s - square f) (∑ x ∈ around i, off (due μ i) i x) m := by
  obtain ⟨⟨W, F, -⟩, -⟩ : Framed i f (f / 4294967296) := hf ▸ (V.nodal h).framed
  generalize hw : f / 4294967296 = w at F W
  --> w : ℕ;  hw : f / 4294967296 = w;  F : w = 0 ↔ outs i = 0;  W : Window w
  split at e <;> rename_i o <;> subst e <;> simp -implicitDefEqProofs only [o, if_true, if_false]
  swap
  --> o : ¬outs i > 0
  --> ⊢ ∃ m, (square f < 9223372036854775808 → m ≤ square f) ∧ Scan (pay μ i) (fun s => …) (∑ x ∈ around i, off (due μ i) i x) m
  · have := V.sums_tail (μ := μ) (t := 2) h hf hw (by omega) fun _ => rfl
    --> this : Sums (fun s => pay μ i (entertail 2 i f s - 9223372036854775808)) (∑ x ∈ around i with zone w x = 2, off (due μ i) i x) (square (tailroot 2 f))
    rw [tailroot.eq_def, if_pos (by omega), filter_true_of_mem fun _ _ => (zone.eq_def ..).trans (if_pos (by omega))] at this
    --> this : Sums … (∑ x ∈ around i, off (due μ i) i x) (square f)
    exact ⟨_, fun _ => le_rfl, fun s _ => by rw [entertail.eq_def]; split <;> omega, fun b => (sum_range_congr rfl fun s l => by simp only [if_pos l]).trans (this b)⟩
  --> o : outs i > 0
  --> ⊢ ∃ m, (traversed (scanwindow i f 4611686018427387904) < 9223372036854775808 → m ≤ traversed (scanwindow i f 4611686018427387904)) ∧ Scan (pay μ i) (fun s => scanwindow i f s) (∑ x ∈ around i, off (due μ i) i x) m
  suffices Scans (pay μ i) (scanwindow i f) _ from this.imp fun _ S => ⟨S.le_traversed, S⟩
  --> ⊢ Scans (pay μ i) (scanwindow i f) (∑ x ∈ around i, off (due μ i) i x)
  rw [← sum_fiberwise_of_maps_to (g := zone w) fun _ _ => mem_range_succ_iff.2 zone_le, sum_range_succ, ← sum_below (k := 8) _ (by omega),
    ← W.sum_blocks (V.nodal h), ← area.eq_def]
  --> ⊢ Scans (pay μ i) (scanwindow i f) ((∑ i_1 ∈ range 8, if i_1 < 4 then ∑ i_2 ∈ around i with zone w i_2 = i_1, off (due μ i) i i_2 else 0) + ∑ b ∈ range (area w), block (due μ i) i (corner w b))
  refine (V.scans_pages h (V.pays h) pay_zero o (hf ▸ hw) 0 (Nat.sub_zero _) (.inl ⟨rfl, rfl⟩)).pick (x := f % 4294967296) (entertail · i f)
    (fun _ _ => by rw [entertail.eq_def]; omega) (fun s => by rw [scanwindow.eq_def, hw]) fun t l => ?_
  --> t : ℕ;  l : t < 8
  --> ⊢ Sums (fun s => pay μ i (entertail t i f s - 9223372036854775808)) (if t < 4 then ∑ i_1 ∈ around i with zone w i_1 = t, off (due μ i) i i_1 else 0) (LENGTH (byte (f % 4294967296) t))
  rw [show byte (f % 4294967296) t = if t < 4 then byte f t else 0 by clear * - l; unfold byte; /-> ⊢ f % 4294967296 / 256 ^ t % 256 = if t < 4 then f / 256 ^ t % 256 else 0 -/ split <;> interval_cases t <;> omega]
  --> ⊢ Sums … … (LENGTH (if t < 4 then byte f t else 0))
  split_ifs with k
  --> k : t < 4  ⊢ Sums … (∑ i_1 ∈ around i with zone w i_1 = t, off (due μ i) i i_1) (LENGTH (byte f t))
  · rw [LENGTH_byte k (by omega)]; /-> ⊢ Sums … … (square (tailroot t f)) -/ exact V.sums_tail h hf hw k (by omega)
  --> k : ¬t < 4  ⊢ Sums (fun s => pay μ i (entertail t i f s - 9223372036854775808)) 0 (LENGTH 0)
  · exact fun _ => by rw [V.length, sum_range_zero]

theorem sum_holes : ∑ j ∈ range (holecount i), due μ i (widen (knot i j)) = ∑ x ∈ around i with site x ∈ body i, due μ i x := by
  have N := V.nodal h
  --> N : Nodal i
  have : {x ∈ around i | site x ∈ body i} = (range (size i)).image fun j => widen (knot i j) := by
    ext x
    --> x : ℕ
    --> ⊢ x ∈ {x ∈ around i | site x ∈ body i} ↔ x ∈ image (fun j => widen (knot i j)) (range (size i))
    simp only [mem_filter, mem_body, near_def, site_inj, mem_image, mem_range, and_iff_right_iff_imp]
    --> ⊢ (∃ j < size i, widen (knot i j) = x) → x ∈ around i
    rintro ⟨j, l, rfl⟩
    --> j : ℕ;  l : j < size i  ⊢ widen (knot i j) ∈ around i
    exact mem_around.2 (by grid [N.knots l])
  rw [this, sum_image fun j a k b e => (N.knot_inj (by simpa using a) (by simpa using b)).1 (by beta_reduce at e; grid [e]), holecount.eq_def]
  --> ⊢ ∑ j ∈ range (if size i > 1 then size i else 0), due μ i (widen (knot i j)) = ∑ x ∈ range (size i), due μ i (widen (knot i x))
  split
  --> h✝ : size i > 1
  --> ⊢ ∑ j ∈ range (size i), due μ i (widen (knot i j)) = ∑ j ∈ range (size i), due μ i (widen (knot i j))
  · rfl
  --> h✝ : ¬size i > 1
  --> ⊢ ∑ j ∈ range 0, due μ i (widen (knot i j)) = ∑ j ∈ range (size i), due μ i (widen (knot i j))
  exact (sum_eq_zero fun j l => by rw [mem_range] at l; rw [due, mass, ← near_def, V.res_knot h l, if_pos (by omega)]; ring).symm

theorem sums_node : Sums (fun s => pay μ i (scannode i (frameof i) (s / RATE (2 * size i)) - FOUND)) (share μ i) (LENGTH (weighnode i)) := by
  have N := V.nodal h
  --> N : Nodal i
  have := N.counts
  --> this : 0 < size i ∧ size i ≤ 12 ∧ ins i < 8192
  have R := V.rate (size i) (by omega)
  --> R : 0 < holerate (size i) ∧ RATE (2 * size i + 1) = RATE (2 * size i) * holerate (size i)
  obtain ⟨m, l, S⟩ := V.scan_outside (μ := μ) h rfl rfl
  --> m : ℕ
  --> l : (if outs i > 0 then traversed (scanwindow i (frameof i) 4611686018427387904) else square (frameof i)) < 9223372036854775808 → m ≤ if outs i > 0 then traversed (scanwindow i (frameof i) 4611686018427387904) else square (frameof i)
  --> S : Scan (pay μ i) (fun s => if outs i > 0 then scanwindow i (frameof i) s else if s < square (frameof i) then entertail 2 i (frameof i) s else s - square (frameof i)) (∑ x ∈ around i, off (due μ i) i x) m
  spell [weighnode]
  --> ⊢ Sums … (share μ i) (LENGTH (if alive (frameof i) = 1 ∧ alive (if outs i > 0 then traversed (scanwindow i (frameof i) 4611686018427387904) else square (frameof i)) = 1 ∧ (outs i = 0 ∨ i < INNER) then encode (RATE (2 * size i) * ((if outs i > 0 then traversed (scanwindow i (frameof i) 4611686018427387904) else square (frameof i)) + holerate (size i) * traversed (enterholes i 4611686018427387904))) else 255))
  rw [if_pos (V.alive_frame h)]
  --> ⊢ Sums … (share μ i) (LENGTH (encode …))
  have T := S.totals (K := fun s => pay μ i (scannode i (frameof i) s - FOUND)) (((V.scans_holes h (V.pays (μ := μ) h)).reports pay_zero).div R.1) fun s _ => by
    --> s : ℕ;  x✝ : s < 9223372036854775808  ⊢ (long)
    spell [scannode]; exact apply_ite (fun s => pay μ i (s - FOUND)) ..
  --> T : Totals (fun s => pay μ i (scannode i (frameof i) s - 9223372036854775808)) (∑ x ∈ around i, off (due μ i) i x + ↑(holerate (size i)) * ∑ j ∈ range (holecount i), due μ i (widen (knot i j))) (m + holerate (size i) * traversed (enterholes i 4611686018427387904))
  refine fun b => (V.sums ((T.mono (by omega)).div (V.RATE_pos (by omega))) b).trans ?_
  --> b : LENGTH (encode (RATE (2 * size i) * ((if outs i > 0 then traversed (scanwindow i (frameof i) 4611686018427387904) else square (frameof i)) + holerate (size i) * traversed (enterholes i 4611686018427387904)))) < 9223372036854775808
  --> ⊢ ↑(RATE (2 * size i)) * (∑ x ∈ around i, off (due μ i) i x + ↑(holerate (size i)) * ∑ j ∈ range (holecount i), due μ i (widen (knot i j))) = share μ i
  rw [V.sum_holes h, sum_filter, mul_sum, ← sum_add_distrib, mul_sum, share]
  --> ⊢ ∑ i_1 ∈ around i, ↑(RATE (2 * size i)) * (off (due μ i) i i_1 + ↑(holerate (size i)) * if site i_1 ∈ body i then due μ i i_1 else 0) = ∑ x ∈ around i, demand (-site x +ᵥ body i) * μ (entryat i x)
  refine sum_congr rfl fun x _ => ?_
  --> x : ℕ;  x✝ : x ∈ around i
  --> ⊢ ↑(RATE (2 * size i)) * (off (due μ i) i x + ↑(holerate (size i)) * if site x ∈ body i then due μ i x else 0) = …
  simp only [off, demand, due, mass, card_vadd_finset, N.card_body, mem_shifted, neg_neg, add_zero]
  --> ⊢ ↑(RATE (2 * size i)) * ((if site x ∈ body i then 0 else (64 * res (-site x +ᵥ body i)) ^ 2 * μ (entryat i x)) + ↑(holerate (size i)) * if site x ∈ body i then (64 * res (-site x +ᵥ body i)) ^ 2 * μ (entryat i x) else 0) = ↑(RATE (2 * size i + if site x ∈ body i then 1 else 0)) * (64 * res (-site x +ᵥ body i)) ^ 2 * μ (entryat i x)
  split <;> simp only [R.2, add_zero, Nat.cast_mul] <;> ring

end

theorem sum_line (μ : ℕ → ℝ) : ∑ p ∈ range LINE, (∑ r ∈ range FOUND, Numerics.omega p r * μ (drawn p r)) / 9223372036854775808 = ∑ i ∈ range NODES, share μ i := by
  spell [omega, drawn]
  simp only [← payout_def]
  rw [LINE.eq_def, sum_cumulative CUM_zero CUM_succ, ← sum_below (n := NODES) (k := 8 * (NODES / 8 + 1)) _ (by omega), ← sum_chunks]
  refine sum_range_congr rfl fun c l => ?_
  --> c : ℕ;  l : c < NODES / 8 + 1  ⊢ (long)
  have b : ∑ t ∈ range 8, LENGTH (byte (OCTET c) t) < FOUND := by grid [V.line, LINE.eq_def, CUM_succ c, @CUM_mono (c + 1) _ l]
  have S := scan_pick (x := OCTET c) (val := fun a => let i := 8 * c + a % 8; pay μ i (scannode i (frameof i) (a / 8 / RATE (2 * size i)) - FOUND))
    (v := fun t => if 8 * c + t < NODES then share μ (8 * c + t) else 0) fun t k => by
      --> t : ℕ;  k : t < 8
      --> ⊢ Sums (fun s => let i := 8 * c + (8 * s + t) % 8; pay μ i (scannode i (frameof i) ((8 * s + t) / 8 / RATE (2 * size i)) - 9223372036854775808)) (if 8 * c + t < NODES then share μ (8 * c + t) else 0) (LENGTH (byte (OCTET c) t))
      simp -implicitDefEqProofs only [byte_OCTET k, fun s => show (8 * s + t) % 8 = t ∧ (8 * s + t) / 8 = s by omega]
      --> ⊢ Sums (fun s => pay μ (8 * c + t) (scannode (8 * c + t) (frameof (8 * c + t)) (s / RATE (2 * size (8 * c + t))) - 9223372036854775808)) … (LENGTH (if 8 * c + t < NODES then weighnode (8 * c + t) else 0))
      split_ifs with h
      --> h : 8 * c + t < NODES  ⊢ Sums … (share μ (8 * c + t)) (LENGTH (weighnode (8 * c + t)))
      exacts [V.sums_node h, fun _ => by rw [V.length, sum_range_zero]]
  --> S : Scan (fun a => let i := 8 * c + a % 8; pay μ i (scannode i (frameof i) (a / 8 / RATE (2 * size i)) - 9223372036854775808)) (pick (OCTET c)) (∑ t ∈ range 8, if 8 * c + t < NODES then share μ (8 * c + t) else 0) (∑ t ∈ range 8, LENGTH (byte (OCTET c) t))
  --> ⊢ (long)
  refine .trans (sum_range_congr rfl fun o k => ?_) (S.sums b)
  --> o : ℕ;  k : o < ∑ t ∈ range 8, LENGTH (byte (OCTET c) t)  ⊢ (long)
  have : FOUND ≤ pick (OCTET c) o := by have := S.moves o; /-> this : o < 9223372036854775808 → o < ∑ t ∈ range 8, LENGTH (byte (OCTET c) t) ∧ 9223372036854775808 ≤ pick (OCTET c) o ∨ ∑ t ∈ range 8, LENGTH (byte (OCTET c) t) ≤ o ∧ pick (OCTET c) o = o - ∑ t ∈ range 8, LENGTH (byte (OCTET c) t) -/ omega
  spell [seek]
  rw [find_eq (F := (findoctet · _)) (findoctet.eq_def · _) CUM_mono CUM_zero le_self_add (by rw [CUM_succ]; omega) (by omega), Nat.add_sub_cancel_left]
  generalize e : pick _ o = a at this
  --> a : ℕ;  e : pick (OCTET c) o = a;  this : 9223372036854775808 ≤ a  ⊢ (long)
  rw [mod_found this, pay, locate.eq_def]

theorem isentry_drawn (h : p < LINE) (l : r < FOUND) (e : Numerics.omega p r ≠ 0) : isentry (drawn p r) = 1 := by
  have s := (V.sum_line fun a => if isentry a = 1 then 0 else 1).trans <| sum_eq_zero fun i h => sum_eq_zero fun x m =>
    mul_eq_zero_of_right _ (if_pos (V.entryat_spec (mem_range.1 h) (mem_around.1 m)).1)
  --> s : ∑ p ∈ range LINE, (∑ r ∈ range 9223372036854775808, omega p r * if isentry (drawn p r) = 1 then 0 else 1) / 9223372036854775808 = 0
  have n (p r) : 0 ≤ Numerics.omega p r * if isentry (drawn p r) = 1 then 0 else 1 := mul_nonneg (omega_mem p r).1 (ite_nonneg le_rfl zero_le_one)
  rw [← sum_div, div_eq_zero_iff, or_iff_left (by norm_num), ← sum_product', sum_eq_zero_iff_of_nonneg fun _ _ => n ..] at s
  --> s : ∀ i ∈ range LINE ×ˢ range 9223372036854775808, (omega i.1 i.2 * if isentry (drawn i.1 i.2) = 1 then 0 else 1) = 0
  by_contra z
  --> z : ¬isentry (drawn p r) = 1  ⊢ False
  exact e (by simpa only [if_neg z, mul_one] using s (p, r) (mk_mem_product (mem_range.2 h) (mem_range.2 l)))

theorem law_drawn (μ : Finset Site → ℝ) :
    ∑ p ∈ range LINE, (∑ r ∈ range FOUND, Numerics.omega p r * μ (Tab.sites (drawn p r))) / 9223372036854775808 = ∑ A ∈ s0.support, demand A * μ A := by
  have (i) (h : i < NODES) : share (fun a => μ (Tab.sites a)) i = ∑ x ∈ around i, demand (-site x +ᵥ body i) * μ (-site x +ᵥ body i) :=
    sum_congr rfl fun x m => by rw [← V.sites_entryat h (mem_around.1 m)]
  rw [V.sum_line fun a => μ (Tab.sites a), sum_range_congr rfl this, sum_sigma']
  --> ⊢ ∑ x ∈ (range NODES).sigma around, demand (-site x.snd +ᵥ body x.fst) * μ (-site x.snd +ᵥ body x.fst) = ∑ A ∈ s0.support, demand A * μ A
  refine sum_bij_ne_zero (fun p _ _ => -site p.2 +ᵥ body p.1) (fun _ _ e => Finsupp.mem_support_iff.2 fun z => e (by simp [demand, res, z]))
    (fun p a _ q b _ e => ?_) (fun A m z => ?_) fun _ _ _ => rfl
  --> p : (_ : ℕ) × ℕ;  a : p ∈ (range NODES).sigma around
  --> x✝¹ : demand (-site p.snd +ᵥ body p.fst) * μ (-site p.snd +ᵥ body p.fst) ≠ 0;  q : (_ : ℕ) × ℕ
  --> b : q ∈ (range NODES).sigma around
  --> x✝ : demand (-site q.snd +ᵥ body q.fst) * μ (-site q.snd +ᵥ body q.fst) ≠ 0
  --> e : -site p.snd +ᵥ body p.fst = -site q.snd +ᵥ body q.fst  ⊢ p = q
  · simpa [V.unique (mem_range.1 (mem_sigma.1 a).1) (mem_range.1 (mem_sigma.1 b).1), Sigma.ext_iff] using e
  --> A : Finset Site;  m : A ∈ s0.support;  z : demand A * μ A ≠ 0
  --> ⊢ ∃ a, ∃ (_ : a ∈ (range NODES).sigma around) (_ : demand (-site a.snd +ᵥ body a.fst) * μ (-site a.snd +ᵥ body a.fst) ≠ 0), -site a.snd +ᵥ body a.fst = A
  obtain ⟨a, h, rfl⟩ := V.source.support (Finsupp.mem_support_iff.1 m)
  --> a : ℕ;  h : isentry a = 1;  m : Tab.sites a ∈ s0.support
  --> z : demand (Tab.sites a) * μ (Tab.sites a) ≠ 0
  --> ⊢ ∃ a_1, ∃ (_ : a_1 ∈ (range NODES).sigma around) (_ : demand (-site a_1.snd +ᵥ body a_1.fst) * μ (-site a_1.snd +ᵥ body a_1.fst) ≠ 0), -site a_1.snd +ᵥ body a_1.fst = Tab.sites a
  rw [V.sites_eq h] at z ⊢
  --> z : demand (-site (walker a) +ᵥ body (a / 8388608)) * μ (-site (walker a) +ᵥ body (a / 8388608)) ≠ 0
  --> ⊢ ∃ a_1, ∃ (_ : a_1 ∈ (range NODES).sigma around) (_ : …), -site a_1.snd +ᵥ body a_1.fst = -site (walker a) +ᵥ body (a / 8388608)
  refine ⟨⟨a / 8388608, walker a⟩, ?_, z, rfl⟩
  --> ⊢ ⟨a / 8388608, walker a⟩ ∈ (range NODES).sigma around
  simpa only [mem_sigma, mem_range, mem_around, (V.site_walker h).1, add_sub_cancel_right] using isentry_iff.1 h

end Valid
end
end Born
end

section -- Born.Zeros
/-! A random hash of multisets, under which a nonzero combination of small multisets rarely has a given sum. -/

namespace Born
open Chance TT Finset MvPolynomial
open scoped Classical
noncomputable section

variable {ι : Type} {s : Finset ι} {n D E M : ℕ} {f g : (ℕ → ℝ) → ℝ} {a b : ℝ} {P Q : Draw → Prop}

/-- `f` is a polynomial of degree at most `D` in the first `n` variables. -/
def Low (n D : ℕ) (f : (ℕ → ℝ) → ℝ) : Prop := ∃ p : MvPolynomial (Fin n) ℝ, p.totalDegree ≤ D ∧ ∀ x, f x = eval (fun j : Fin n => x j) p

theorem Low.const (a : ℝ) : Low n D fun _ => a := ⟨C a, by simp, by simp⟩

theorem Low.var {j : ℕ} (h : j < n) : Low n 1 (· j) := ⟨X ⟨j, h⟩, by simp, by simp⟩

theorem Low.add : Low n D f → Low n D g → Low n D fun x => f x + g x
  | ⟨p, a, e⟩, ⟨q, b, h⟩ => ⟨p + q, (totalDegree_add ..).trans (max_le a b), by simp [e, h]⟩

theorem Low.mul (l : D + E ≤ M) : Low n D f → Low n E g → Low n M fun x => f x * g x
  | ⟨p, a, e⟩, ⟨q, b, h⟩ => ⟨p * q, (totalDegree_mul ..).trans (by omega), by simp [e, h]⟩

theorem Low.sum {f : ι → (ℕ → ℝ) → ℝ} (h : ∀ i ∈ s, Low n D (f i)) : Low n D fun x => ∑ i ∈ s, f i x :=
  sum_fn s f ▸ sum_induction f (Low n D) (fun _ _ => .add) (.const 0) h

theorem Low.monomial {m : Multiset ℕ} (h : ∀ j ∈ m, j < n) : Low n m.card fun x => (m.map x).prod := by
  induction m using Multiset.induction with
  --> h : ∀ j ∈ 0, j < n  ⊢ Low n (Multiset.card 0) fun x => (Multiset.map x 0).prod
  | empty => exact .const 1
  --> j : ℕ;  ih : (∀ j ∈ m, j < n) → Low n m.card fun x => (Multiset.map x m).prod
  --> h : ∀ j_1 ∈ j ::ₘ m, j_1 < n  ⊢ Low n (j ::ₘ m).card fun x => (Multiset.map x (j ::ₘ m)).prod
  | cons j m ih => simpa using (Low.var (h j (by simp))).mul (add_comm ..).le (ih (by simp_all))

def Rare (P : Draw → Prop) (a : ℝ) : Prop := MeanLe .univ (fun d => if P d then 1 else 0) a

theorem Rare.const (h : 0 ≤ a) (e : ∀ d, P d → 1 ≤ a) : Rare P a := (MeanLe.const h).mono le_rfl (by grind) le_rfl

theorem Rare.law_le (h : Rare P a) (i : ℕ) (e : ∀ d, Q d → P (part d i)) : law.real {d | Q d} ≤ a := by
  obtain ⟨G, -, n, p, m⟩ := MeanLe.part (i := i) h (Set.mem_univ _)
  --> G : Draw → ℝ;  n : MeasureTheory.Integrable G law
  --> p : ∀ (d : Draw), 0 ≤ G d ∧ (fun d => if P (part d i) then 1 else 0) d ≤ G d
  --> m : ∫ (d : Draw), G d ∂law ≤ a
  refine le_trans ?_ ((MeasureTheory.mul_meas_ge_le_integral_of_nonneg (.of_forall fun d => (p d).1) n 1).trans m)
  --> ⊢ law.real {d | Q d} ≤ 1 * law.real {x | 1 ≤ G x}
  rw [one_mul]
  --> ⊢ law.real {d | Q d} ≤ law.real {x | 1 ≤ G x}
  exact MeasureTheory.measureReal_mono fun d q => by simpa [e d q] using (p d).2

theorem meanLe_sum {F : ι → Draw → ℝ} {c : ι → ℝ} (h : ∀ k ∈ s, MeanLe .univ (F k) (c k)) : MeanLe .univ (fun d => ∑ k ∈ s, F k d) (∑ k ∈ s, c k) := by
  choose! G u n p m using h
  --> G : ι → Draw → ℝ;  u : ∀ k ∈ s, Uses Set.univ (G k);  n : ∀ k ∈ s, MeasureTheory.Integrable (G k) law
  --> p : ∀ k ∈ s, ∀ (d : Draw), 0 ≤ G k d ∧ F k d ≤ G k d;  m : ∀ k ∈ s, ∫ (d : Draw), G k d ∂law ≤ c k
  exact ⟨_, Finset.measurable_fun_sum s u, MeasureTheory.integrable_finsetSum s n, fun d => ⟨sum_nonneg fun k h => (p k h d).1, sum_le_sum fun k h => (p k h d).2⟩,
    (MeasureTheory.integral_finsetSum s n).trans_le (sum_le_sum m)⟩

theorem meanLe_digits {x : Fin n → ℕ} (h : ∀ j, x j < M) (s : Finset (Fin n)) :
    MeanLe {k | ∃ j ∈ s, k = 2 * j} (fun d => ∏ j ∈ s, if randint d j M = x j then 1 else 0) ((1 / M) ^ #s) := by
  induction s using Finset.induction with
  --> ⊢ MeanLe {k | ∃ j ∈ ∅, k = 2 * ↑j} (fun d => ∏ j ∈ ∅, if randint d (↑j) M = x j then 1 else 0) ((1 / ↑M) ^ #∅)
  | empty => exact .const zero_le_one
  | insert j s e ih =>
    --> j : Fin n;  e : j ∉ s
    --> ih : MeanLe {k | ∃ j ∈ s, k = 2 * ↑j} (fun d => ∏ j ∈ s, if randint d (↑j) M = x j then 1 else 0) ((1 / ↑M) ^ #s)
    --> ⊢ MeanLe {k | ∃ j_1 ∈ insert j s, k = 2 * ↑j_1} (fun d => ∏ j ∈ insert j s, …) ((1 / ↑M) ^ #(insert j s))
    exact (ih.mul (.indicator (j := j) (h j)) (by simpa [Fin.val_inj]) fun _ => by positivity).mono (by grind)
      (fun d => by rw [prod_insert e, mul_comm]) (by rw [card_insert_of_notMem e, pow_succ])

def digits (n M : ℕ) (d : Draw) (j : ℕ) : ℕ := if j < n then randint d j M else 0

/-- The Schwartz-Zippel lemma, followed by further chances. -/
theorem Low.rare (L : Low n D f) (z : ∃ x, f x ≠ 0) {φ : ℕ → ℝ} (i : φ.Injective) (hM : 0 < M) (hb : 0 ≤ b) (P : (ℕ → ℕ) → Draw → Prop)
    (h : ∀ x, (∀ j, x j < M) → Rare (P x) (a + if f (φ ∘ x) = 0 then b else 0)) : Rare (fun d => P (digits n M d) (part d 0)) (a + D / M * b) := by
  obtain ⟨p, l, e⟩ := L
  --> p : MvPolynomial (Fin n) ℝ;  l : p.totalDegree ≤ D;  e : ∀ (x : ℕ → ℝ), f x = (eval fun j => x ↑j) p
  let X := Fintype.piFinset fun _ : Fin n => range M
  have m (x) (hx : x ∈ X) (j) : x j < M := by simp_all [X]
  refine (meanLe_sum (s := X) fun x hx => ((meanLe_digits (m x hx) univ).mul (MeanLe.part (i := 0) (L := {1})
    (h (fun j => if h : j < n then x ⟨j, h⟩ else 0) (by grind)) rfl) (by grind) fun _ => by positivity).mono le_top (fun _ => le_rfl) le_rfl).mono le_rfl (fun d => ?_) ?_
  --> d : Draw
  --> ⊢ (if … d then 1 else 0) ≤ ∑ k ∈ X, (∏ j, if randint d (↑j) M = k j then 1 else 0) * if P (fun j => if h : j < n then k ⟨j, h⟩ else 0) (part d 0) then 1 else 0
  · refine le_trans ?_ (single_le_sum (a := fun j : Fin n => randint d j M) (fun _ _ => by positivity) (by simp [X, randint_lt, hM]))
    --> ⊢ … ≤ (∏ j, if randint d (↑j) M = (fun j => randint d (↑j) M) j then 1 else 0) * if P (fun j => if h : j < n then (fun j => randint d (↑j) M) ⟨j, h⟩ else 0) (part d 0) then 1 else 0
    simp; /-> ⊢ (if P (digits n M d) (part d 0) then 1 else 0) ≤ if P (fun j => if j < n then randint d j M else 0) (part d 0) then 1 else 0 -/ rfl
  --> ⊢ ∑ k ∈ X, (1 / ↑M) ^ #univ * (a + if f (φ ∘ fun j => if h : j < n then k ⟨j, h⟩ else 0) = 0 then b else 0) ≤ a + ↑D / ↑M * b
  have sz := NNRat.cast_mono (K := ℝ) (schwartz_zippel_totalDegree (p := p) (by rintro rfl; simp [e] at z) ((range M).image φ))
  --> sz : ↑(↑(#({f ∈ Fintype.piFinset fun x => image φ (range M) | (eval f) p = 0})) / ↑(#(image φ (range M))) ^ n) ≤ ↑(↑p.totalDegree / ↑(#(image φ (range M))))
  rw [Fintype.piFinset_image (fun _ => φ), filter_image, card_image_of_injective _ i, card_image_of_injective _ (by exact i.comp_left)] at sz
  --> sz : ↑(↑(#({a ∈ Fintype.piFinset fun x => range M | (eval fun a_1 => φ (a a_1)) p = 0})) / ↑(#(range M)) ^ n) ≤ ↑(↑p.totalDegree / ↑(#(range M)))
  have c : (#X : ℝ) = M ^ n := by simp [X]
  simp only [e, Function.comp, Fin.is_lt, dite_true, ← mul_sum, sum_add_distrib, ← sum_filter, sum_const, nsmul_eq_mul, c, one_div_pow, card_fin]
  --> ⊢ 1 / ↑M ^ n * (↑M ^ n * a + ↑(#({a ∈ X | (eval fun j => φ (a ⟨↑j, ⋯⟩)) p = 0})) * b) ≤ a + ↑D / ↑M * b
  push_cast [card_range] at sz
  --> sz : … / ↑M ^ n ≤ ↑p.totalDegree / ↑M
  grw [← l, ← sz]
  --> ⊢ … ≤ a + ↑(#({a ∈ Fintype.piFinset fun x => range M | (eval fun a_1 => φ (a a_1)) p = 0})) / ↑M ^ n * b
  exact le_of_eq (by field_simp; /-> ⊢ ↑M ^ n * a + … = ↑M ^ n * a + b * ↑(#({x ∈ Fintype.piFinset fun x => range M | (eval fun a => φ (x a)) p = 0})) -/ rw [mul_comm b])

def deeper (d : Draw) : ℕ → Draw
  | 0 => d
  | c + 1 => deeper (part d 0) c

theorem Low.rare_iterate (L : Low n D f) (z : ∃ x, f x ≠ 0) {φ : ℕ → ℝ} (i : φ.Injective) (hM : 0 < M) (k : ℕ) (hb : 0 ≤ b) (P : (Fin k → ℕ → ℕ) → Draw → Prop)
    (h : ∀ x, (∀ c j, x c j < M) → Rare (P x) (a + if ∀ c, f (φ ∘ x c) = 0 then b else 0)) :
    Rare (fun d => P (fun c => digits n M (deeper d c)) (deeper d k)) (a + (D / M) ^ k * b) := by
  induction k generalizing b with
  --> P : (Fin 0 → ℕ → ℕ) → Draw → Prop
  --> h : ∀ (x : Fin 0 → ℕ → ℕ), (∀ (c : Fin 0) (j : ℕ), x c j < M) → Rare (P x) (a + if ∀ (c : Fin 0), f (φ ∘ x c) = 0 then b else 0)
  --> ⊢ Rare (fun d => P (fun c => digits n M (deeper d ↑c)) (deeper d 0)) (a + (↑D / ↑M) ^ 0 * b)
  | zero => convert h default (by simp) <;> simp [deeper]
  | succ k ih =>
    --> ih : ∀ {b : ℝ}, 0 ≤ b → ∀ (P : (Fin k → ℕ → ℕ) → Draw → Prop), (∀ (x : Fin k → ℕ → ℕ), (∀ (c : Fin k) (j : ℕ), x c j < M) → Rare (P x) (a + if ∀ (c : Fin k), f (φ ∘ x c) = 0 then b else 0)) → Rare (fun d => P (fun c => digits n M (deeper d ↑c)) (deeper d k)) (a + (↑D / ↑M) ^ k * b)
    --> P : (Fin (k + 1) → ℕ → ℕ) → Draw → Prop
    --> h : ∀ (x : Fin (k + 1) → ℕ → ℕ), (∀ (c : Fin (k + 1)) (j : ℕ), x c j < M) → Rare (P x) (a + if ∀ (c : Fin (k + 1)), f (φ ∘ x c) = 0 then b else 0)
    --> ⊢ Rare (fun d => P (fun c => digits n M (deeper d ↑c)) (deeper d (k + 1))) (a + (↑D / ↑M) ^ (k + 1) * b)
    rw [pow_succ', mul_assoc]
    --> ⊢ Rare (fun d => P (fun c => digits n M (deeper d ↑c)) (deeper d (k + 1))) (a + ↑D / ↑M * ((↑D / ↑M) ^ k * b))
    conv => enter [1, d, 1]; rw [← Fin.cons_self_tail fun c : Fin (k + 1) => digits n M (deeper d c)]
    --> ⊢ Rare (fun d => P (Fin.cons (digits n M (deeper d ↑0)) (Fin.tail fun c => digits n M (deeper d ↑c))) (deeper d (k + 1))) (a + ↑D / ↑M * ((↑D / ↑M) ^ k * b))
    refine L.rare z i hM (by positivity) (fun x d => P (Fin.cons x fun c => digits n M (deeper d c)) (deeper d k)) fun x hx => ?_
    --> x : ℕ → ℕ;  hx : ∀ (j : ℕ), x j < M
    --> ⊢ Rare (fun d => P (Fin.cons x fun c => digits n M (deeper d ↑c)) (deeper d k)) (a + if f (φ ∘ x) = 0 then (↑D / ↑M) ^ k * b else 0)
    convert ih (b := if f (φ ∘ x) = 0 then b else 0) (by positivity) (fun y => P (Fin.cons x y)) fun y hy => ?_
    --> ⊢ (if f (φ ∘ x) = 0 then (↑D / ↑M) ^ k * b else 0) = (↑D / ↑M) ^ k * if f (φ ∘ x) = 0 then b else 0
    · simp
    --> y : Fin k → ℕ → ℕ;  hy : ∀ (c : Fin k) (j : ℕ), y c j < M
    --> ⊢ Rare (P (Fin.cons x y)) (a + if ∀ (c : Fin k), f (φ ∘ y c) = 0 then if f (φ ∘ x) = 0 then b else 0 else 0)
    simpa [Fin.forall_fin_succ, ← ite_and, and_comm] using h (Fin.cons x y) (Fin.cases hx hy)

def digest (d : Draw) (m : Multiset ℕ) : ℕ := ∑ c : Fin 4, randint (deeper d 4) (65536 * c + (m.map (digits 131072 4096 (deeper d c))).sum) 2147483648

def Short : Set (Multiset ℕ) := {m | m.card ≤ 16 ∧ ∀ j ∈ m, j < 131072}

theorem sum_short {m : Multiset ℕ} (h : m ∈ Short) {x : ℕ → ℕ} (hx : ∀ j, x j < 4096) : (m.map x).sum < 65536 :=
  (Multiset.sum_le_card_nsmul _ 4095 (by simp; grind)).trans_lt (by have := h.1; simp; /-> this : m.card ≤ 16  ⊢ m.card * 4095 < 65536 -/ omega)

theorem exists_eval_ne {e : Multiset ℕ →₀ ℝ} (h : e ≠ 0) : ∃ x : ℕ → ℝ, ∑ m ∈ e.support, e m * (m.map x).prod ≠ 0 := by
  contrapose! h
  --> h : ∀ (x : ℕ → ℝ), ∑ m ∈ e.support, e m * (Multiset.map x m).prod = 0  ⊢ e = 0
  have : ∑ m ∈ e.support, monomial m.toFinsupp (e m) = 0 := MvPolynomial.funext fun x => by
    --> x : ℕ → ℝ  ⊢ (eval x) (∑ m ∈ e.support, (monomial (Multiset.toFinsupp m)) (e m)) = (eval x) 0
    simpa [eval_monomial, Finsupp.prod, prod_multiset_map_count] using h x
  ext m
  --> m : Multiset ℕ  ⊢ e m = 0 m
  simpa [coeff_sum] using congrArg (coeff m.toFinsupp) this

theorem rare_digest {e : Multiset ℕ →₀ ℝ} (he : e ∈ Finsupp.supported ℝ ℝ Short) (h : e ≠ 0) (v : ℝ) :
    Rare (fun d => ∑ m ∈ e.support, e m * digest d m + v = 0) (1 / 10 ^ 9) := by
  have L : Low 131072 16 fun x => ∑ m ∈ e.support, e m * (m.map x).prod := .sum fun m h => (Low.const (D := 0) _).mul (by simpa using (he h).1) (.monomial (he h).2)
  let F (x : Fin 4 → ℕ → ℕ) (T : ℕ → ℝ) := ∑ m ∈ e.support, e m * ∑ c : Fin 4, T (65536 * c + (m.map (x c)).sum) + v
  refine MeanLe.mono (L.rare_iterate (a := 1 / 2147483648) (M := 4096) (exists_eval_ne h) (pow_right_injective₀ two_pos (by simp)) (by simp) 4 zero_le_one
    (fun x d => F x (randint d · 2147483648) = 0) fun x hx => ?_) le_rfl (fun d => by simp [F, digest]) (by norm_num)
  --> x : Fin 4 → ℕ → ℕ;  hx : ∀ (c : Fin 4) (j : ℕ), x c j < 4096
  --> ⊢ Rare (fun d => (F x fun x => ↑(randint d x 2147483648)) = 0) (1 / 2147483648 + if ∀ (c : Fin 4), ∑ m ∈ e.support, e m * (Multiset.map ((fun x => 2 ^ x) ∘ x c) m).prod = 0 then 1 else 0)
  split_ifs with b
  --> b : ∀ (c : Fin 4), ∑ m ∈ e.support, e m * (Multiset.map ((fun x => 2 ^ x) ∘ x c) m).prod = 0
  --> ⊢ Rare (fun d => (F x fun x => ↑(randint d x 2147483648)) = 0) (1 / 2147483648 + 1)
  · exact .const (by norm_num) (by simp)
  --> b : ¬∀ (c : Fin 4), ∑ m ∈ e.support, e m * (Multiset.map ((fun x => 2 ^ x) ∘ x c) m).prod = 0
  --> ⊢ Rare (fun d => (F x fun x => ↑(randint d x 2147483648)) = 0) (1 / 2147483648 + 0)
  obtain ⟨c, b⟩ := not_forall.1 b
  --> c : Fin 4;  b : ¬∑ m ∈ e.support, e m * (Multiset.map ((fun x => 2 ^ x) ∘ x c) m).prod = 0
  have s (m) (h : m ∈ e.support) (c) := sum_short (he h) (hx c)
  --> s : ∀ m ∈ e.support, ∀ (c : Fin 4), (Multiset.map (x c) m).sum < 65536
  have L : Low 262144 1 (F x) := .add (.sum fun m h => (Low.const (D := 0) _).mul le_rfl (.sum fun c _ => .var (by have := s m h c; omega))) (.const v)
  refine MeanLe.mono (L.rare (a := 0) (M := 2147483648) ?_ Nat.cast_injective (by simp) zero_le_one (fun T _ => F x (Nat.cast ∘ T) = 0)
    fun T _ => .const (by positivity) (by simp +contextual)) le_rfl (fun d => ?_) (by simp)
  --> ⊢ ∃ x_1, F x x_1 ≠ 0
  · contrapose! b
    --> b : ∀ (x_1 : ℕ → ℝ), F x x_1 = 0
    --> ⊢ ∑ m ∈ e.support, e m * (Multiset.map ((fun x => 2 ^ x) ∘ x c) m).prod = 0
    obtain rfl : v = 0 := by simpa [F] using b 0
    refine .trans (sum_congr rfl fun m h => ?_) ((add_zero _).symm.trans (b fun k => if k / 65536 = c then 2 ^ (k % 65536) else 0))
    --> m : Multiset ℕ;  h : m ∈ e.support
    --> ⊢ … = e m * ∑ c_1, (fun k => if k / 65536 = ↑c then 2 ^ (k % 65536) else 0) (65536 * ↑c_1 + (Multiset.map (x c_1) m).sum)
    simp [Nat.mul_add_div, Nat.div_eq_of_lt, Nat.mod_eq_of_lt, s m h, Fin.val_inj]
    --> ⊢ (Multiset.map (fun x_1 => 2 ^ x c x_1) m).prod = 2 ^ (Multiset.map (x c) m).sum ∨ e m = 0
    exact .inl (Multiset.induction (by simp) (by simp +contextual [pow_add]) m)
  --> d : Draw
  --> ⊢ (if … d then 1 else 0) ≤ if (fun d => F x (Nat.cast ∘ digits 262144 2147483648 d) = 0) d then 1 else 0
  have : F x (Nat.cast ∘ digits 262144 2147483648 d) = F x (randint d · 2147483648) :=
    congrArg (· + v) (sum_congr rfl fun m h => congrArg _ (sum_congr rfl fun c _ => congrArg _ (if_pos (by have := s m h c; /-> b : ¬∑ m ∈ e.support, e m * (Multiset.map ((fun x => 2 ^ x) ∘ x c✝) m).prod = 0;  m : Multiset ℕ;  h : m ∈ e.support;  x✝ : c ∈ univ;  this : (Multiset.map (x c) m).sum < 65536  ⊢ 65536 * ↑c + (Multiset.map (x c) m).sum < 262144 -/ omega))))
  simp [this]

end
end Born
end

section -- Born.Print
/-! Unless the two copies of every value agree, the fingerprint rarely vanishes. -/

namespace Born
open Problem Finset Walsh Numerics Big Chance
open scoped Pointwise symmDiff
noncomputable section

variable {i j p o : ℕ} {M : Multiset ℕ} {A : Finset Site}

/-- The salts of the sites `M`, seen from `p`. -/
def token (M : Multiset ℕ) (p o : ℕ) : Multiset ℕ := (2 * p + vantage o + 1) ::ₘ M.map (2 * · + vantage o)

def untoken (m : Multiset ℕ) : Multiset Site :=
  (m.filter (· % 2 = 0)).map fun v => -((m.filter (· % 2 = 1)).map fun v => near (v / 2 + 64)).sum + near (v / 2 + 64)

def beads (i : ℕ) : Multiset ℕ := (range (size i)).val.map (knot i)

def anchor (i : ℕ) (c : Prop) [Decidable c] : ℕ := if c then knot i 1 else 16416

def intoken (i u : ℕ) : Multiset ℕ := token (beads i) (place u / 2) (anchor i (place u / 2 = 16416))

def outtoken (i u : ℕ) : Multiset ℕ := token ((place u / 2) ::ₘ beads i) (place u / 2) 16416

def spenttoken (i j : ℕ) : Multiset ℕ := token ((beads i).erase (knot i j)) (knot i j) (anchor i (j = 0))

def account {V} [AddCommGroup V] [Module ℝ V] (φ : Multiset ℕ → V) (i : ℕ) : V :=
  ∑ j ∈ range (ins i), charge (inlane i j) • φ (intoken i (inlane i j)) - ∑ j ∈ range (outs i), charge (outlane i j) • φ (outtoken i (outlane i j)) -
  ∑ j ∈ range (size i), debt i j • φ (spenttoken i j)

def ledger {V} [AddCommGroup V] [Module ℝ V] (φ : Multiset ℕ → V) : V := ∑ i ∈ range NODES, account φ i - (ONE : ℝ) • φ (token {0} 0 0)

def mark (e m s : ℕ) (v : ℝ) : ℝ := portion e m * (2 ^ 34 - (-1) ^ s * v)

def marks (φ : Multiset ℕ → ℝ) (i e : ℕ) : ℝ :=
  ∑ j ∈ range (ins i), mark e (mag (inlane i j)) (place (inlane i j)) (φ (intoken i (inlane i j))) +
  ∑ j ∈ range (outs i), mark e (mag (outlane i j)) (place (outlane i j) + 1) (φ (outtoken i (outlane i j))) +
  ∑ j ∈ range (size i), mark e (debit i j / 2 % 2147483648) (debit i j + 1) (φ (spenttoken i j))

theorem marks_halves (φ i) : marks φ i 1 + 65536 * marks φ i 2 = marks φ i 0 := by
  have e (m s v) : mark 0 m s v = mark 1 m s v + 65536 * mark 2 m s v := by
    rw [mark, mark, mark, show portion 0 m = portion 1 m + 65536 * portion 2 m by simp [portion.eq_def, Nat.mod_add_div]]; push_cast; /-> ⊢ (↑(portion 1 m) + 65536 * ↑(portion 2 m)) * (2 ^ 34 - (-1) ^ s * v) = ↑(portion 1 m) * (2 ^ 34 - (-1) ^ s * v) + 65536 * (↑(portion 2 m) * (2 ^ 34 - (-1) ^ s * v)) -/ ring
  simp only [marks, e, sum_add_distrib, ← mul_sum]; ring

theorem marks_eq (φ i) : marks φ i 0 = marks 0 i 0 - account φ i := by
  have e (m s t) : mark 0 m s (φ t) = mark 0 m s 0 - (-1) ^ s * m * φ t := by simp [mark, portion.eq_def]; /-> ⊢ ↑m * (2 ^ 34 - (-1) ^ s * φ t) = ↑m * 2 ^ 34 - (-1) ^ s * ↑m * φ t -/ ring
  simp only [marks, account, e, charge, debt, amount_eq, ← neg_one_pow_eq_pow_mod_two]
  simp [pow_succ, sum_add_distrib]; ring

theorem mem_beads : p ∈ beads i ↔ ∃ j < size i, knot i j = p := by simp [beads]

theorem ledger_eq (φ : Multiset ℕ → ℝ) : ledger φ = Finsupp.linearCombination ℝ φ (ledger (.single · 1)) := by
  simp only [ledger, account, map_sub, map_sum, map_smul, Finsupp.linearCombination_single, one_smul]

def Names (t : Multiset ℕ) (S : Multiset Site) : Prop := t ∈ Short ∧ untoken t = S

theorem val_vadd (y : Site) : (y +ᵥ A).val = A.val.map (y + ·) := image_val_of_injOn (add_right_injective y).injOn

theorem cons_eq_toggle {B : Finset Site} : 0 ::ₘ B.val = (A ∆ {0}).val ↔ B = A ∧ 0 ∉ A := by
  by_cases h : 0 ∈ B
  --> h : 0 ∈ B
  · exact iff_of_false (fun e => (e ▸ nodup _).notMem h) (by grind)
  --> h : 0 ∉ B
  rw [← insert_val_of_notMem h, val_inj, show insert 0 B = B ∆ {0} by grind [mem_symmDiff], symmDiff_left_inj]
  --> ⊢ B = A ↔ B = A ∧ 0 ∉ A
  grind

theorem names_token (h : M.card < 16 ∧ ∀ q ∈ M, Boxed q) (b : Boxed p) (l : Boxed o) : Names (token M p o) ((M.map near).map (-near p + ·)) := by
  have e (q) : (2 * q + vantage o + 1) % 2 = 1 ∧ (2 * q + vantage o) % 2 = 0 := by grid
  have n (q s) (b : Boxed q) (h : s < 2) : near ((2 * q + vantage o + s) / 2 + 64) = near 32832 - near o + near q := by
    rw [show _ / 2 + 64 = 128 * (q / 128 + 256 - o / 128) + (q % 128 + 64 - o % 128) by grid [l]]; /-> ⊢ near (128 * (q / 128 + 256 - o / 128) + (q % 128 + 64 - o % 128)) = near 32832 - near o + near q -/ grid [b, l]
  refine ⟨⟨by simpa [token] using h.1, Multiset.forall_mem_cons.2 ⟨by grid [b], Multiset.forall_mem_map_iff.2 fun q m => by grid [h.2 q m]⟩⟩, ?_⟩
  --> ⊢ untoken (token M p o) = Multiset.map (fun x => -near p + x) (Multiset.map near M)
  simp only [untoken, token, Multiset.filter_cons, Multiset.filter_map, Function.comp, e, zero_ne_one, one_ne_zero, if_true, if_false]
  --> ⊢ Multiset.map (fun v => -(Multiset.map (fun v => near (v / 2 + 64)) ({2 * p + vantage o + 1} + Multiset.map (fun x => 2 * x + vantage o) (Multiset.filter (fun x => False) M))).sum + near (v / 2 + 64)) (0 + Multiset.map (fun x => 2 * x + vantage o) (Multiset.filter (fun x => True) M)) = …
  simpa using Multiset.map_congr rfl fun q m => show -near _ + near ((2 * q + vantage o + 0) / 2 + 64) = -near p + near q by rw [n q 0 (h.2 q m) two_pos, n p 1 b one_lt_two]; /-> ⊢ -(near 32832 - near o + near p) + (near 32832 - near o + near q) = -near p + near q -/ abel

namespace Nodal
variable (N : Nodal i)
include N

theorem beads_spec : (beads i).card ≤ 12 ∧ (∀ q ∈ beads i, Boxed q) ∧ (beads i).map near = (body i).val := by
  refine ⟨by simpa [beads] using N.counts.2.1, by simp +contextual [mem_beads, N.knots], ?_⟩
  --> ⊢ Multiset.map near (beads i) = (body i).val
  rw [← sum_multiset_singleton (body i), N.sum_body, ← Multiset.sum_map_singleton (.map ..), beads, Multiset.map_map, Multiset.map_map]; /-> ⊢ (Multiset.map (((fun a => {a}) ∘ near) ∘ knot i) (range (size i)).val).sum = ∑ j ∈ range (size i), {near (knot i j)} -/ rfl

theorem boxed_anchor {c} [Decidable c] : Boxed (anchor i c) := by
  refine iteInduction (fun _ => if h : 1 < size i then (N.knots h).1 else ?_) fun _ => by grid
  --> x✝ : c;  h : ¬1 < size i  ⊢ Boxed (knot i 1)
  rw [knot.eq_def, if_neg (by omega), ← foot.eq_def]
  --> ⊢ Boxed (foot i)
  exact N.feet.1

theorem foldl_beads (f : ℕ → ℕ) : (List.range 11).foldl (fun k j => if j + 1 < size i then k + f (if j + 1 < size i then trunk (stem i) j % 32768 else 0) else k)
    (f (foot i)) = ((beads i).map f).sum := by
  have e (n k) : (List.range n).foldl (fun k j => if j + 1 < size i then k + f (knot i j) else k) k = ∑ j ∈ range n, (if j < size i - 1 then f (knot i j) else 0) + k := by
    induction n <;> simp [List.range_succ, sum_range_succ, *]; /-> a✝ : List.foldl (fun k j => if j + 1 < size i then k + f (knot i j) else k) k (List.range n✝) = (∑ j ∈ range n✝, if j < size i - 1 then f (knot i j) else 0) + k  ⊢ (if n✝ + 1 < size i then (∑ j ∈ range n✝, …) + k + f (knot i n✝) else (∑ j ∈ range n✝, if j < size i - 1 then f (knot i j) else 0) + k) = ((∑ j ∈ range n✝, if j < size i - 1 then f (knot i j) else 0) + if n✝ < size i - 1 then f (knot i n✝) else 0) + k -/ split_ifs <;> omega
  obtain ⟨a, b, -⟩ := N.counts
  --> a : 0 < size i;  b : size i ≤ 12
  simp +contextual only [if_true, trunk_eq]
  --> ⊢ List.foldl (fun k j => if j + 1 < size i then k + f (knot i j) else k) (f (foot i)) (List.range 11) = (Multiset.map f (beads i)).sum
  rw [e, sum_below _ (by omega), beads, Multiset.map_map, sum_map_val, foot_eq, ← sum_range_succ, Nat.sub_add_cancel a, Function.comp_def]

theorem names_in (h : j < ins i) : Names (intoken i (inlane i j)) (-whence (inlane i j) +ᵥ body i).val := by
  obtain ⟨a, b, c⟩ := N.beads_spec
  --> a : (beads i).card ≤ 12;  b : ∀ q ∈ beads i, Boxed q;  c : Multiset.map near (beads i) = (body i).val
  rw [val_vadd, ← c]
  --> ⊢ Names (intoken i (inlane i j)) (Multiset.map (fun x => -whence (inlane i j) + x) (Multiset.map near (beads i)))
  exact names_token ⟨by omega, b⟩ (N.inlanes h).1 N.boxed_anchor

theorem names_out (h : j < outs i) : Names (outtoken i (outlane i j)) (0 ::ₘ (-whence (outlane i j) +ᵥ body i).val) := by
  obtain ⟨a, b, c⟩ := N.beads_spec
  --> a : (beads i).card ≤ 12;  b : ∀ q ∈ beads i, Boxed q;  c : Multiset.map near (beads i) = (body i).val
  have l : Boxed (place (outlane i j) / 2) := by grid [N.outlanes h]
  rw [val_vadd, ← c, ← neg_add_cancel (whence (outlane i j)), ← Multiset.map_cons (-_ + ·), whence, ← Multiset.map_cons]
  --> ⊢ Names (outtoken i (outlane i j)) (Multiset.map (fun x => -near (place (outlane i j) / 2) + x) (Multiset.map near (place (outlane i j) / 2 ::ₘ beads i)))
  exact names_token ⟨by simp; omega, Multiset.forall_mem_cons.2 ⟨l, b⟩⟩ l (by grid)

theorem names_spent (h : j < size i) : Names (spenttoken i j) ((-near (knot i j) +ᵥ body i) ∆ {0}).val := by
  obtain ⟨a, b, c⟩ := N.beads_spec
  --> a : (beads i).card ≤ 12;  b : ∀ q ∈ beads i, Boxed q;  c : Multiset.map near (beads i) = (body i).val
  refine (names_token ⟨Multiset.card_erase_le.trans_lt (by omega), fun q m => b q (Multiset.mem_of_mem_erase m)⟩ (N.knots h).1 N.boxed_anchor).imp_right (·.trans ?_)
  --> x✝ : untoken (token ((beads i).erase (knot i j)) (knot i j) (anchor i (j = 0))) = Multiset.map (fun x => -near (knot i j) + x) (Multiset.map near ((beads i).erase (knot i j)))
  --> ⊢ Multiset.map (fun x => -near (knot i j) + x) (Multiset.map near ((beads i).erase (knot i j))) = …
  rw [← Multiset.cons_inj_right 0, cons_eq_toggle.2 ⟨rfl, by simp [mem_symmDiff, mem_shifted, knot_mem h]⟩, symmDiff_symmDiff_cancel_right, val_vadd, ← c]
  --> ⊢ 0 ::ₘ … = Multiset.map (fun x => -near (knot i j) + x) (Multiset.map near (beads i))
  conv_rhs => rw [← Multiset.cons_erase (mem_beads.2 ⟨j, h, rfl⟩), Multiset.map_cons, Multiset.map_cons, neg_add_cancel]

end Nodal

theorem names_one : Names (token {0} 0 0) (⊥ ∆ {0} : Finset Site).val := by
  simpa [↓bot_symmDiff, Boxed] using @names_token 0 0 {0}

namespace Tables
variable (T : Tables)
include T

theorem ledger_short : ledger (.single · 1) ∈ Finsupp.supported ℝ ℝ Short := by
  have s {t S} (h : Names t S) {c : ℝ} := Submodule.smul_mem _ c (Finsupp.single_mem_supported ℝ (1 : ℝ) h.1)
  --> s : ∀ {t : Multiset ℕ} {S : Multiset Site}, Names t S → ∀ {c : ℝ}, (c • fun₀ | t => 1) ∈ Finsupp.supported ℝ ℝ Short
  refine sub_mem (sum_mem fun i h => ?_) (s names_one)
  --> i : ℕ;  h : i ∈ range NODES  ⊢ account (fun x => fun₀ | x => 1) i ∈ Finsupp.supported ℝ ℝ Short
  have N := T.nodal (mem_range.1 h)
  --> N : Nodal i
  refine sub_mem (sub_mem ?_ ?_) ?_ <;> refine sum_mem fun j l => ?_ <;> rw [mem_range] at l
  --> j : ℕ;  l : j < ins i
  --> ⊢ charge (inlane i j) • (fun x => fun₀ | x => 1) (intoken i (inlane i j)) ∈ Finsupp.supported ℝ ℝ Short
  exacts [s (N.names_in l), s (N.names_out l), s (N.names_spent l)]

theorem valid (h : ledger (Finsupp.single · (1 : ℝ)) = 0) : Valid := by
  refine ⟨T, fun A => ?_⟩
  --> A : Finset Site
  --> ⊢ coef (A ∆ {0}) = (if A = ∅ then ↑ONE else 0) + ∑ i ∈ range NODES, ((∑ j ∈ range (outs i), if -whence (outlane i j) +ᵥ body i = A ∧ 0 ∉ A then charge (outlane i j) else 0) + ∑ j ∈ range (size i), if -near (knot i j) +ᵥ body i = A then debt i j else 0)
  have := ledger_eq fun t => if untoken t = (A ∆ {0}).val then 1 else 0
  --> this : (ledger fun t => if untoken t = (A ∆ {0}).val then 1 else 0) = (Finsupp.linearCombination ℝ fun t => if untoken t = (A ∆ {0}).val then 1 else 0) (ledger fun x => fun₀ | x => 1)
  rw [h, map_zero, ledger, sub_eq_zero] at this
  --> this : ∑ i ∈ range NODES, account (fun t => …) i = ↑ONE • if untoken (token {0} 0 0) = (A ∆ {0}).val then 1 else 0
  rw [← sub_eq_iff_eq_add, coef, ← sum_sub_distrib]
  --> ⊢ ∑ x ∈ range NODES, ((∑ j ∈ range (ins x), if -whence (inlane x j) +ᵥ body x = A ∆ {0} then charge (inlane x j) else 0) - ((∑ j ∈ range (outs x), if -whence (outlane x j) +ᵥ body x = A ∧ 0 ∉ A then charge (outlane x j) else 0) + ∑ j ∈ range (size x), if -near (knot x j) +ᵥ body x = A then debt x j else 0)) = if A = ∅ then ↑ONE else 0
  refine (sum_range_congr rfl fun i h => ?_).trans (this.trans ?_)
  --> i : ℕ;  h : i < NODES
  --> ⊢ (∑ j ∈ range (ins i), if -whence (inlane i j) +ᵥ body i = A ∆ {0} then charge (inlane i j) else 0) - ((∑ j ∈ range (outs i), if -whence (outlane i j) +ᵥ body i = A ∧ 0 ∉ A then charge (outlane i j) else 0) + ∑ j ∈ range (size i), if -near (knot i j) +ᵥ body i = A then debt i j else 0) = account (fun t => if untoken t = (A ∆ {0}).val then 1 else 0) i
  · have N := T.nodal h
    --> N : Nodal i
    simp +contextual only [account, fun j h => (N.names_in (j := j) h).2, fun j h => (N.names_out (j := j) h).2, fun j h => (N.names_spent (j := j) h).2,
      cons_eq_toggle, val_inj, symmDiff_left_inj, smul_eq_mul, mul_boole, sub_sub]
  --> ⊢ (↑ONE • if untoken (token {0} 0 0) = (A ∆ {0}).val then 1 else 0) = if A = ∅ then ↑ONE else 0
  · simp only [names_one.2, val_inj, symmDiff_left_inj, smul_eq_mul, mul_boole, bot_eq_empty, eq_comm (b := A)]

theorem fingerprint_eq (d : Draw) : fingerprint d = ledger (fun t => (digest d t : ℝ)) +
    (2 ^ 35 * ∑ c ∈ range (NODES / 512 + 1), ((BULK c % 281474976710656 : ℕ) : ℝ) - ∑ i ∈ range NODES, marks 0 i 0 - 2 ^ 34 * ONE) := by
  rw [fingerprint.eq_def]
  extract_lets HASH salt stamp stamps chunk
  --> HASH : ℕ → ℕ;  salt : ℕ → ℕ → ℕ → ℕ;  stamp stamps chunk : ℕ → ℕ → ℕ
  --> ⊢ ∑ c ∈ range (NODES / 512 + 1), (34359738368 * ↑(BULK c % 281474976710656) - if BULK c % 281474976710656 > 67108864 then ↑(chunk c 1) + 65536 * ↑(chunk c 2) else ↑(chunk c 0)) - ↑ONE * ↑(stamp 1 (salt 0 0 0 + salt 0 0 1)) = …
  have key {M p o S} (h : Names (token M p o) S) {k} (e : k = (M.map (salt · o 0)).sum) (s) : (stamp s (k + salt p o 1) : ℝ) = 2 ^ 34 - (-1) ^ s * digest d (token M p o) := by
    rw [show k + salt p o 1 = ((token M p o).map fun v => HASH (v + 262144)).sum by
      simp -implicitDefEqProofs only [e, token, Multiset.map_cons, Multiset.sum_cons, Multiset.map_map, salt, Function.comp_def, add_zero]; /-> ⊢ (Multiset.map (fun x => HASH (2 * x + vantage o + 262144)) M).sum + HASH (2 * p + vantage o + 1 + 262144) = HASH (2 * p + vantage o + 1 + 262144) + (Multiset.map (fun x => HASH (2 * x + vantage o + 262144)) M).sum -/ exact add_comm ..]
    --> ⊢ ↑(stamp s (Multiset.map (fun v => HASH (v + 262144)) (token M p o)).sum) = …
    generalize token M p o = t at h
    --> t : Multiset ℕ;  h : Names t S
    --> ⊢ ↑(stamp s (Multiset.map (fun v => HASH (v + 262144)) t).sum) = 2 ^ 34 - (-1) ^ s * ↑(digest d t)
    have l (d) := sum_short (x := digits 131072 4096 d) h.1 fun j => by rw [digits]; split; /-> j : ℕ;  h✝ : j < 131072  ⊢ randint d j 4096 < 4096 -/ exacts [randint_lt _ _ (by omega), by omega]
    --> l : ∀ (d : Draw), (Multiset.map (digits 131072 4096 d) t).sum < 65536
    have m (d) : t.map (digits 131072 4096 d) = t.map (randint d · 4096) := Multiset.map_congr rfl fun j m => if_pos (h.1.2 j m)
    have f (x y z w : ℕ) (_ : x < 65536) (_ : y < 65536) (_ : z < 65536) (_ : w < 65536) (k) (_ : x + y * 65536 + z * 4294967296 + w * 281474976710656 = k) :
      k % 65536 = x ∧ k / 65536 % 65536 = y ∧ k / 4294967296 % 65536 = z ∧ k / 281474976710656 % 65536 = w := by omega
    replace f := f _ _ _ _ (l (deeper d 0)) (l (deeper d 1)) (l (deeper d 2)) (l (deeper d 3)) (t.map fun v => HASH (v + 262144)).sum (by
      --> ⊢ (Multiset.map (digits 131072 4096 (deeper d 0)) t).sum + (Multiset.map (digits 131072 4096 (deeper d 1)) t).sum * 65536 + (Multiset.map (digits 131072 4096 (deeper d 2)) t).sum * 4294967296 + (Multiset.map (digits 131072 4096 (deeper d 3)) t).sum * 281474976710656 = …
      simp -implicitDefEqProofs only [m, HASH, (Nat.le_add_left ..).not_gt, if_false, Nat.add_sub_cancel, deeper, Multiset.sum_map_add, Multiset.sum_map_mul_right])
    have g : digest d t ≤ 8589934592 := sum_le_card_nsmul univ _ _ fun _ _ => (randint_lt _ _ (by omega)).le
    have c (a v) (h : a ≤ 196608) : HASH (a + v % 65536) % 4294967296 = randint (deeper d 4) (a + v % 65536) 2147483648 :=
      (congrArg (· % _) (if_pos (by omega))).trans (Nat.mod_eq_of_lt ((randint_lt _ _ (by omega)).trans (by omega)))
    rw [show stamp s _ = 17179869184 - digest d t + 2 * (digest d t * (s % 2)) by
      simp -implicitDefEqProofs (disch := decide) only [stamp, ↓c, f, digest, Fin.sum_univ_four, Fin.coe_ofNat_eq_mod, Nat.reduceMod, Nat.reduceMul],
      neg_one_pow_eq_pow_mod_two, Nat.cast_add, Nat.cast_sub (by omega)]
    --> ⊢ ↑17179869184 - ↑(digest d t) + ↑(2 * (digest d t * (s % 2))) = 2 ^ 34 - (-1) ^ (s % 2) * ↑(digest d t)
    rcases s.mod_two_eq_zero_or_one with e | e <;> rw [e] <;> push_cast <;> ring
  clear_value stamp salt
  have R (i) (h : i < NODES) (e) : stamps i e = marks (digest d ·) i e := by
    have N := T.nodal h
    --> N : Nodal i
    have z : portion e 0 = 0 := by simp [portion.eq_def]
    unfold stamps
    extract_lets
    rename_i k l instamp outstamp spentstamp
    --> k l : ℕ;  instamp outstamp : ℕ → ℕ;  spentstamp : ℕ → ℕ → ℕ  ⊢ (long)
    have K : k = _ := N.foldl_beads (salt · 16416 0)
    --> K : k = (Multiset.map (fun x => salt x 16416 0) (beads i)).sum  ⊢ (long)
    have L (c) [Decidable c] : (if c then l else k) = ((beads i).map (salt · (anchor i c) 0)).sum := by rw [anchor]; split; /-> h✝ : c  ⊢ l = (Multiset.map (fun x => salt x (knot i 1) 0) (beads i)).sum -/ exacts [N.foldl_beads (salt · _ 0), K]
    rw [ite_eq_right_iff.2 fun h => by simp [h, sum_range_succ, loaded.eq_def, show instamp (inpair i 1 1) = 0 by simp only [instamp, h, z, zero_mul]],
      ite_eq_left_iff.2 fun h => by rw [debits.eq_def, Nat.eq_zero_of_not_pos h, joined.seats, seatsvalue.eq_def, bitcount.eq_def]; simp, sum_ins, sum_outs]
    --> ⊢ ↑(∑ j ∈ range (ins i), instamp (inlane i j) + ∑ j ∈ range (outs i), outstamp (outlane i j) + ∑ k ∈ range (debits i), if debtor i k < size i then spentstamp (debtor i k) (spend i (debtor i k)) else 0) = marks (fun x => ↑(digest d x)) i e
    push_cast
    --> ⊢ (∑ x ∈ range (ins i), ↑(instamp (inlane i x)) + ∑ x ∈ range (outs i), ↑(outstamp (outlane i x)) + ∑ j ∈ range (debits i), if debtor i j < size i then ↑(spentstamp (debtor i j) (spend i (debtor i j))) else 0) = marks (fun x => ↑(digest d x)) i e
    rw [sum_debits (spentstamp · ·) (by simp [spentstamp, z]), marks]
    --> ⊢ … + ∑ j ∈ range (size i), ↑(spentstamp j (debit i j)) = ∑ j ∈ range (ins i), mark e (mag (inlane i j)) (place (inlane i j)) ↑(digest d (intoken i (inlane i j))) + ∑ j ∈ range (outs i), mark e (mag (outlane i j)) (place (outlane i j) + 1) ↑(digest d (outtoken i (outlane i j))) + ∑ j ∈ range (size i), mark e (debit i j / 2 % 2147483648) (debit i j + 1) ↑(digest d (spenttoken i j))
    refine congrArg₂ _ (congrArg₂ _ ?_ ?_) ?_ <;> refine sum_range_congr rfl fun j l => (Nat.cast_mul ..).trans (congrArg (_ * ·) ?_)
    --> L : ∀ (c : Prop) [inst : Decidable c], (if c then l✝ else k) = …;  j : ℕ;  l : j < ins i
    --> ⊢ ↑(stamp (place (inlane i j)) ((if place (inlane i j) / 2 = 16416 then l✝ else k) + salt (place (inlane i j) / 2) (if place (inlane i j) / 2 = 16416 then o✝ else 16416) 1)) = 2 ^ 34 - (-1) ^ place (inlane i j) * …
    · exact key (N.names_in l) (L _) _
    --> L : ∀ (c : Prop) [inst : Decidable c], (if c then l✝ else k) = …;  j : ℕ;  l : j < outs i
    --> ⊢ ↑(stamp (place (outlane i j) + 1) (k + salt (place (outlane i j) / 2) 16416 0 + salt (place (outlane i j) / 2) 16416 1)) = 2 ^ 34 - (-1) ^ (place (outlane i j) + 1) * …
    · exact key (N.names_out l) (by rw [Multiset.map_cons, Multiset.sum_cons, K, add_comm]) _
    --> L : ∀ (c : Prop) [inst : Decidable c], (if c then l✝ else k) = …;  j : ℕ;  l : j < size i
    --> ⊢ ↑(stamp (debit i j + 1) ((if j = 0 then l✝ else k) - salt (knot i j) (if j = 0 then o✝ else 16416) 0 + salt (knot i j) (if j = 0 then o✝ else 16416) 1)) = 2 ^ 34 - (-1) ^ (debit i j + 1) * ↑(digest d (spenttoken i j))
    · exact key (N.names_spent l) (by rw [L, ← Multiset.sum_map_erase (mem_beads.2 ⟨j, l, rfl⟩)]; exact Nat.add_sub_cancel_left ..) _
  have B (c e) : chunk c e = ∑ j ∈ range (chunkend c - 512 * c), marks (digest d ·) (512 * c + j) e :=
    (Nat.cast_sum ..).trans (sum_range_congr rfl fun j l => R _ (by grid [chunkend.eq_def c]) e)
  simp only [B, mul_sum _ _ (65536 : ℝ), ← sum_add_distrib, marks_halves, ite_self]
  --> ⊢ ∑ j ∈ range (NODES / 512 + 1), (34359738368 * ↑(BULK j % 281474976710656) - ∑ j_1 ∈ range (chunkend j - 512 * j), marks (fun x => ↑(digest d x)) (512 * j + j_1) 0) - … = (ledger fun x => ↑(digest d x)) + …
  rw [sum_sub_distrib, sum_nodes (marks _ · 0), sum_congr rfl fun i _ => marks_eq _ i, key names_one (by simp), sum_sub_distrib, ← mul_sum, ledger, smul_eq_mul]
  --> ⊢ 34359738368 * ∑ i ∈ range (NODES / 512 + 1), ↑(BULK i % 281474976710656) - (∑ x ∈ range NODES, marks 0 x 0 - ∑ x ∈ range NODES, account (fun x => ↑(digest d x)) x) - ↑ONE * (2 ^ 34 - (-1) ^ 1 * ↑(digest d (token {0} 0 0))) = ∑ i ∈ range NODES, account (fun x => ↑(digest d x)) i - ↑ONE * ↑(digest d (token {0} 0 0)) + …
  ring

/-- The check passes on the draws `P`. -/
theorem valid_of_likely {P : Draw → Prop} (h : (1 : ℝ) / 10 ^ 9 < law.real {d | P d}) (e : ∀ d, P d → fingerprint_ (part d i) = 0) : Valid := by
  refine T.valid (by_contra fun n => h.not_ge ((rare_digest T.ledger_short n _).law_le i fun d p => .trans (.trans (congrArg (· + _) ?_) (T.fingerprint_eq _).symm) (fingerprint_.eq ▸ e d p)))
  --> n : ¬(ledger fun x => fun₀ | x => 1) = 0;  d : Draw;  p : P d
  --> ⊢ ∑ m ∈ (ledger fun x => fun₀ | x => 1).support, (ledger fun x => fun₀ | x => 1) m * ↑(digest (part d i) m) = ledger fun t => ↑(digest (part d i) t)
  exact (ledger_eq _).symm

end Tables

end
end Born
end

section -- Born.Main
/-! The big table.  With `V := valid H`, the rest of the proof uses `V.source`, `V.action_le`, `V.law_drawn`, `V.isentry_drawn`, `omega_mem`,
`V.RATE_pos`, `V.s0_empty`, `V.card_sites`, `V.has_eq`, `V.rho_eq` and `V.le_bound`. -/

namespace Born
open Numerics

theorem valid (H : Facts) : Valid := by
  have T := tables H
  --> T : Tables
  unfold Facts at H
  casesm* _ ∧ _
  --> left✝²⁹ : ∀ n < 16, n / 4 + n % 4 = 1 ∨ n / 4 + n % 4 = 2 ∨ psd 512 fun i j => lmiEntry (n / 4) (n % 4) i j
  --> left✝²⁸ : ∑ i ∈ Finset.range 256, ∑ j ∈ Finset.range 256, |greenDefect i j| * (1.25 ^ (384 - (i + 2 * j) + 384) / 1.25 ^ (i + 2 * j)) ≤ 5e-18
  --> left✝²⁷ : ∀ i < 1048576, isjump (2799894 + 2568 * (i / 1024) + i % 1024) = 1 ∧ (TJUMPS ≤ i ∨ isranked i (tjump i) = 1) ∧ (18109 ≤ i ∨ isscale i (i / 91 + 1501) = 1)
  --> left✝²⁶ : 0 < TENTRIES;  left✝²⁵ : ∀ p < TBYTE TENTRIES, TBYTES p ≤ 18446744073709551615
  --> left✝²⁴ : TNODES ≤ TENTRIES
  --> left✝²³ : ∀ e < TENTRIES, isedge e (tsrc e) (tend e) (tnode e) = 1 ∧ (TNODES ≤ e ∨ isnode e (tsize e) = 1) ∧ isfiled e (tclass e) = 1 ∧ iscovered (tsrc e) (tend e) = 1
  --> left✝²² : tend 0 = 4110084
  --> left✝²¹ : ∀ p < 131072, (613 ≤ p ∨ |4294967296 * (2147483648 * LAM p - ↑(LAMHI p)) - ↑(LAMLO p % 4294967296)| ≤ 1) ∧ (641 ≤ p ∨ |65536 * LAM p + 1 - ↑(LAMUP p)| ≤ 1) ∧ (65536 ≤ p ∨ Numerics.dist (p / 256 + 2 * (p % 256)) 384 ≤ 300 ∨ gam (p / 256) (p % 256) = 0) ∧ |kernelvalue p - ↑(KERNEL62 p)| ≤ 1 ∧ KERNEL62 p + 35184372088832 < 4611686018427387904
  --> left✝²⁰ : tsign 0 = 0;  left✝¹⁹ : tmag 0 = 2147483648
  --> left✝¹⁸ : ∀ c < 1310720, (300 < reach (leap c) ∨ leapmass (c / 262144) (leap c) ≤ ↑(LEAPODDS c)) ∧ (5120 ≤ c ∨ 9223372036854775808 ≤ ↑(TAILROOT c % 4294967296) ^ 2 * ↑(STRIDE c))
  --> right✝⁴ : (if greenHead 0 0 = 0 then 1 else 0) = 1;  left✝¹⁷ : tsize TEMPTY = 0
  --> right✝³ : TJUMPS ≤ 1048576;  left✝¹⁶ : ∀ c < NODES / 512 + 1, alive (BULK c) = 1
  --> left✝¹⁵ : ∀ n < TNODES, TRESIDUE n < 1099511627776
  --> left✝¹⁴ : ∀ k < 15, 0 < holerate k ∧ RATE (2 * k + 1) = RATE (2 * k) * holerate k
  --> left✝¹³ : LINE < 9223372036854775808;  left✝¹² : runstart 0 = 0
  --> left✝¹¹ : 1 / 10 ^ 9 < Chance.law.real {d | Passes d};  right✝² : True
  --> left✝¹⁰ : 9223372036854775808 ≤ LENGTH 255;  left✝⁹ : runof 0 = 0;  left✝⁸ : LENGTH 0 = 0
  --> left✝⁷ : isstocked_ 0 = 1;  left✝⁶ : 0 < ONE;  right✝¹ : NODES < 1073741824;  left✝⁵ : 0 < FSUPPLY
  --> left✝⁴ : gapvalue 0 = 0;  left✝³ : NODES ≤ arrive 0;  left✝¹ : 0 < STAKE;  left✝ : 0 < STRATUM
  --> right✝ : STAKE * ↑STRATUM ≤ 0.999 * FSUPPLY * ↑(ONE * 67108864) ^ 2
  apply T.valid_of_likely (P := Passes) (by with_reducible assumption)
  --> ⊢ ∀ (d : Chance.Draw), Passes d → fingerprint_ (Chance.part d ?m.244) = 0
  intro d h
  --> d : Chance.Draw;  h : Passes d
  unfold Passes at h
  --> h : fingerprint_ (Chance.part d 0) = 0 ∧ 20.73 < wealth 400 (Chance.part d 1) ∧ True
  repeat first | with_reducible exact h.1 | replace h := h.2

end Born
end

section -- Floor.Sweep
/-! Masks, digests and merges of sorted lists of sites.  The proofs sweep down through all the numbers that could be sites. -/

namespace Floor
open Numerics Tab

def Hits (n : ℕ) (g : ℕ → ℕ) (x : ℕ) : Prop := ∃ i < n, g i = x

instance (n g x) : Decidable (Hits n g x) := Nat.decidableExistsLT n

scoped notation "InEntry" a:max => Hits (Numerics.card a) fun i => nth i a
scoped notation "InNode" n:max => Hits (tsize n) (tsite n)
scoped notation "InBin" c:max => Hits (binsize c) (binkey c)

/-- `g 1 < .. < g n` are the members of `Q` from 1 to `x`. -/
inductive Sweep (g : ℕ → ℕ) (Q : ℕ → Prop) : (x n : ℕ) → Prop
  | zero : Sweep g Q 0 0
  | hit {x n} : Sweep g Q x n → Q (x + 1) → g (n + 1) = x + 1 → Sweep g Q (x + 1) (n + 1)
  | miss {x n} : Sweep g Q x n → ¬ Q (x + 1) → g n ≤ x → Sweep g Q (x + 1) n

variable {g F G : ℕ → ℕ} {A B M N Q : ℕ → Prop} {a b c f h i j k l m n s u v w x y z : ℕ}

theorem Sweep.eq_zero (H : Sweep g Q 0 n) : n = 0 := by cases H; /-> ⊢ 0 = 0 -/ rfl

theorem Sweep.pop (H : Sweep g Q w n) (e : x + 1 = w) : ∃ m, Sweep g Q x m ∧
    (m + 1 = n ∧ Q w ∧ g n = w ∨ m = n ∧ ¬ Q w ∧ g n ≠ w ∧ w ≠ g n ∧ g n ≤ w ∧ ¬ w ≤ g n) := by
  subst e; /-> H : Sweep g Q (x + 1) n  ⊢ ∃ m, Sweep g Q x m ∧ (m + 1 = n ∧ Q (x + 1) ∧ g n = x + 1 ∨ m = n ∧ ¬Q (x + 1) ∧ g n ≠ x + 1 ∧ x + 1 ≠ g n ∧ g n ≤ x + 1 ∧ ¬x + 1 ≤ g n) -/ cases H <;> exact ⟨_, ‹_›, by grind⟩

theorem sweep (z : g 0 = 0) (r : ∀ i < n, g i < g (i + 1)) (l : g n ≤ x) (e : ∀ y ≤ x, 0 < y → (Q y ↔ ∃ i ≤ n, g i = y)) : Sweep g Q x n := by
  induction x generalizing n with
  --> l : g n ≤ 0;  e : ∀ y ≤ 0, 0 < y → (Q y ↔ ∃ i ≤ n, g i = y)  ⊢ Sweep g Q 0 n
  | zero => obtain _ | n := n; /-> r : ∀ i < 0, g i < g (i + 1);  l : g 0 ≤ 0;  e : ∀ y ≤ 0, 0 < y → (Q y ↔ ∃ i ≤ 0, g i = y)  ⊢ Sweep g Q 0 0 -/ exacts [.zero, by grind]
  | succ x ih =>
    --> ih : ∀ {n : ℕ}, (∀ i < n, g i < g (i + 1)) → g n ≤ x → (∀ y ≤ x, 0 < y → (Q y ↔ ∃ i ≤ n, g i = y)) → Sweep g Q x n
    --> l : g n ≤ x + 1;  e : ∀ y ≤ x + 1, 0 < y → (Q y ↔ ∃ i ≤ n, g i = y)  ⊢ Sweep g Q (x + 1) n
    have (i) (h : i < n) : g i < g n := rising_of_succ (by simpa using r) i n h n.lt_add_one
    by_cases h : g n ≤ x
    --> h : g n ≤ x
    · exact (ih r h fun y h => e y (by omega)).miss (by clear ih r; grind) h
    --> h : ¬g n ≤ x
    obtain _ | n := n; /-> r : ∀ i < 0, g i < g (i + 1);  l : g 0 ≤ x + 1;  e : ∀ y ≤ x + 1, 0 < y → (Q y ↔ ∃ i ≤ 0, g i = y);  this : ∀ i < 0, g i < g 0;  h : ¬g 0 ≤ x  ⊢ Sweep g Q (x + 1) 0 -/ omega
    --> r : ∀ i < n + 1, g i < g (i + 1);  l : g (n + 1) ≤ x + 1
    --> e : ∀ y ≤ x + 1, 0 < y → (Q y ↔ ∃ i ≤ n + 1, g i = y);  this : ∀ i < n + 1, g i < g (n + 1)
    --> h : ¬g (n + 1) ≤ x  ⊢ Sweep g Q (x + 1) (n + 1)
    refine (ih (fun i h => r i (by omega)) ?_ fun y h p => (e y (by omega) p).trans (exists_congr fun i => ?_)).hit ((e _ le_rfl x.succ_pos).2 ⟨_, le_rfl, ?_⟩) ?_
    --> ⊢ g n ≤ x
    all_goals clear ih r e; grind

theorem seat_spec (H : ∀ i, F i = if i = 0 ∨ g (i - 1) = z then i else F (i - 1)) (n) : (0 < F n ↔ Hits n g z) ∧ F n ≤ n := by
  induction n <;> rw [H] <;> clear H <;> simp only [Hits, Nat.exists_lt_succ_right] at * <;> grind

@[simp] theorem entryseat_pos : 0 < entryseat i a z ↔ Hits i (nth · a) z := (seat_spec (g := (nth · a)) (entryseat.eq_def · a z) i).1
@[simp] theorem nodeseat_pos : 0 < nodeseat i n z ↔ Hits i (tsite n) z := (seat_spec (nodeseat.eq_def · n z) i).1
@[simp] theorem binseat_pos : 0 < binseat i c z ↔ Hits i (binkey c) z := (seat_spec (binseat.eq_def · c z) i).1

theorem mask_spec (g P : ℕ → ℕ) (H : ∀ i, F i = if i = 0 ∨ g (i - 1) = z then i else F (i - 1))
    (I : ∀ i, G i = if i = 0 then 0 else 2 * G (i - 1) + if P (g (i - 1)) > 0 then 1 else 0) (n) :
    G n < 2 ^ n ∧ F n ≤ n ∧ (G n / 2 ^ (n - F n) % 2 = 1 ↔ 0 < F n ∧ 0 < P z) := by
  induction n with (rw [H, I]; clear H I)
  --> ⊢ (if 0 = 0 then 0 else 2 * G (0 - 1) + if P (g (0 - 1)) > 0 then 1 else 0) < 2 ^ 0 ∧ (if 0 = 0 ∨ g (0 - 1) = z then 0 else F (0 - 1)) ≤ 0 ∧ ((if 0 = 0 then 0 else 2 * G (0 - 1) + if P (g (0 - 1)) > 0 then 1 else 0) / 2 ^ (0 - if 0 = 0 ∨ g (0 - 1) = z then 0 else F (0 - 1)) % 2 = 1 ↔ (0 < if 0 = 0 ∨ g (0 - 1) = z then 0 else F (0 - 1)) ∧ 0 < P z)
  | zero => simp
  | succ n ih =>
    --> ih : G n < 2 ^ n ∧ F n ≤ n ∧ (G n / 2 ^ (n - F n) % 2 = 1 ↔ 0 < F n ∧ 0 < P z)  ⊢ (long)
    by_cases e : g n = z
    --> e : g n = z  ⊢ (long)
    · grind
    --> e : ¬g n = z  ⊢ (long)
    simp [e, Nat.succ_sub ih.2.1, pow_succ', ← Nat.div_div_eq_div_mul, Nat.mul_add_div, apply_ite (· / 2), ih]; /-> ⊢ (2 * G n + if 0 < P (g n) then 1 else 0) < 2 * 2 ^ n ∧ F n ≤ n + 1 -/ grind

theorem keymask_spec (n c a z) : keymask n c a < 2 ^ n ∧ binseat n c z ≤ n ∧
    (keymask n c a / 2 ^ (n - binseat n c z) % 2 = 1 ↔ 0 < binseat n c z ∧ 0 < entryseat (card a) a z) :=
  mask_spec _ _ (binseat.eq_def · c z) (keymask.eq_def · c a) n

theorem entrymask_spec (n a c z) : entrymask n a c < 2 ^ n ∧ entryseat n a z ≤ n ∧
    (entrymask n a c / 2 ^ (n - entryseat n a z) % 2 = 1 ↔ 0 < entryseat n a z ∧ 0 < binseat (binsize c) c z) :=
  mask_spec (nth · a) _ (entryseat.eq_def · a z) (entrymask.eq_def · a c) n

@[simp] theorem fones_eq_zero : fones m = 0 ↔ m = 0 := by fun_induction fones m <;> omega
@[simp] theorem fones_zero : fones 0 = 0 := by simp
@[simp] theorem fones_even : fones (2 * m) = fones m := by rw [fones]; /-> ⊢ (if 2 * m = 0 then 0 else 2 * m % 2 + fones (2 * m / 2)) = fones m -/ simp +contextual
@[simp] theorem fones_odd : fones (2 * m + 1) = fones m + 1 := by rw [fones, add_comm _ (fones _)]; /-> ⊢ (if 2 * m + 1 = 0 then 0 else fones ((2 * m + 1) / 2) + (2 * m + 1) % 2) = fones m + 1 -/ simp [Nat.mul_add_div]

theorem fones_div (m k) : fones (m / 2 ^ k) ≤ fones m := by
  induction k with
  --> ⊢ fones (m / 2 ^ 0) ≤ fones m
  | zero => simp
  --> ih : fones (m / 2 ^ k) ≤ fones m  ⊢ fones (m / 2 ^ (k + 1)) ≤ fones m
  | succ k ih => grw [← ih, pow_succ, ← Nat.div_div_eq_div_mul, fones.eq_def (m / _)]; /-> ⊢ fones (m / 2 ^ k / 2) ≤ if m / 2 ^ k = 0 then 0 else m / 2 ^ k % 2 + fones (m / 2 ^ k / 2) -/ split <;> simp only [*, Nat.zero_div, fones_zero, le_refl, Nat.le_add_left]

theorem fones_keymask : fones (keymask i c a) = Nat.count (fun i => (InEntry a) (binkey c i)) i := by
  induction i <;> rw [keymask] <;> simp [Nat.count_succ]; /-> a✝ : fones (keymask n✝ c a) = Nat.count (fun i => Hits (card a) (fun i => nth i a) (binkey c i)) n✝  ⊢ fones (2 * keymask n✝ c a + if Hits (card a) (fun x => nth x a) (binkey c n✝) then 1 else 0) = Nat.count … n✝ + if Hits (card a) (fun x => nth x a) (binkey c n✝) then 1 else 0 -/ split <;> simpa

theorem bindigest_succ : bindigest (i + 1) c m x = bindigest i c (m / 2) (if m % 2 = 1 then fdigest x (binkey c i) else x) := by
  rw [bindigest]; simp; rintro rfl; rw [bindigest]; /-> ⊢ x = if i = 0 ∨ 0 / 2 = 0 then if 0 % 2 = 1 then fdigest x (binkey c i) else x else bindigest (i - 1) c (0 / 2 / 2) (if 0 / 2 % 2 = 1 then fdigest (if 0 % 2 = 1 then fdigest x (binkey c i) else x) (binkey c (i - 1)) else if 0 % 2 = 1 then fdigest x (binkey c i) else x) -/ simp

theorem entrydigest_succ : entrydigest (i + 1) a m x = entrydigest i a (m / 2) (if m % 2 = 1 then fdigest x (nth i a) else x) := by
  rw [entrydigest]; simp; rintro rfl; rw [entrydigest]; /-> ⊢ x = if i = 0 ∨ 0 / 2 = 0 then if 0 % 2 = 1 then fdigest x (nth i a) else x else entrydigest (i - 1) a (0 / 2 / 2) (if 0 / 2 % 2 = 1 then fdigest (if 0 % 2 = 1 then fdigest x (nth i a) else x) (nth (i - 1) a) else if 0 % 2 = 1 then fdigest x (nth i a) else x) -/ simp

theorem fore_digest (hA : Sweep F (InEntry a) x i) (hC : Sweep G (InBin c) x l) (hF : ∀ i, nth i a = F (i + 1)) (hG : ∀ i, binkey c i = G (i + 1)) :
    fones (entrymask i a c) = fones (keymask l c a) ∧ ∀ u, entrydigest i a (entrymask i a c) u = bindigest l c (keymask l c a) u := by
  induction x generalizing i l with
  --> hA : Sweep F (Hits (card a) fun i => nth i a) 0 i;  hC : Sweep G (Hits (binsize c) (binkey c)) 0 l
  | zero => rw [hA.eq_zero, hC.eq_zero]; unfold entrydigest bindigest entrymask keymask; simp
  | succ x ih =>
    --> ih : ∀ {i l : ℕ}, Sweep F (Hits (card a) fun i => nth i a) x i → Sweep G (Hits (binsize c) (binkey c)) x l → fones (entrymask i a c) = fones (keymask l c a) ∧ ∀ (u : ℕ), entrydigest i a (entrymask i a c) u = bindigest l c (keymask l c a) u
    --> hA : Sweep F (Hits (card a) fun i => nth i a) (x + 1) i
    --> hC : Sweep G (Hits (binsize c) (binkey c)) (x + 1) l
    obtain ⟨i, sA, ⟨rfl, p⟩ | ⟨rfl, p⟩⟩ := hA.pop rfl <;> obtain ⟨l, sC, ⟨rfl, q⟩ | ⟨rfl, q⟩⟩ := hC.pop rfl <;>
      simp [entrymask.eq_def (i + 1), keymask.eq_def (l + 1), bindigest_succ, entrydigest_succ, hF i, hG l, p, q, ih sA sC, Nat.mul_add_div]

open scoped Classical in
theorem viewmask_lt (hA : Sweep (abead s a 4110084) A x i) (hN : Sweep (nbead s n 4110084) N x j) (hf : i + j ≤ f) :
    ∃ k, viewmask f s a n i j c y z < 2 ^ k ∧ k + 2 * Nat.count (fun x => A (x + 1) ∧ N (x + 1)) x = i + j := by
  induction x generalizing f i j with
  --> hA : Sweep (abead s a 4110084) A 0 i;  hN : Sweep (nbead s n 4110084) N 0 j
  --> ⊢ ∃ k, viewmask f s a n i j c y z < 2 ^ k ∧ k + 2 * Nat.count (fun x => A (x + 1) ∧ N (x + 1)) 0 = i + j
  | zero => rw [hA.eq_zero, hN.eq_zero, viewmask]; simp
  | succ x ih =>
    --> ih : ∀ {f i j : ℕ}, Sweep (abead s a 4110084) A x i → Sweep (nbead s n 4110084) N x j → i + j ≤ f → ∃ k, viewmask f s a n i j c y z < 2 ^ k ∧ k + 2 * Nat.count (fun x => A (x + 1) ∧ N (x + 1)) x = i + j
    --> hA : Sweep (abead s a 4110084) A (x + 1) i;  hN : Sweep (nbead s n 4110084) N (x + 1) j
    --> ⊢ ∃ k, viewmask f s a n i j c y z < 2 ^ k ∧ k + 2 * Nat.count (fun x => A (x + 1) ∧ N (x + 1)) (x + 1) = i + j
    rw [Nat.count_succ]
    --> ⊢ ∃ k, viewmask f s a n i j c y z < 2 ^ k ∧ k + 2 * (Nat.count (fun x => A (x + 1) ∧ N (x + 1)) x + if A (x + 1) ∧ N (x + 1) then 1 else 0) = i + j
    generalize e : x + 1 = w at *
    --> w : ℕ;  e : x + 1 = w;  hA : Sweep (abead s a 4110084) A w i;  hN : Sweep (nbead s n 4110084) N w j
    --> ⊢ ∃ k, viewmask f s a n i j c y z < 2 ^ k ∧ k + 2 * (… + if A w ∧ N w then 1 else 0) = i + j
    obtain ⟨i, sA, ⟨rfl, p⟩ | ⟨rfl, p⟩⟩ := hA.pop e <;> obtain ⟨j, sN, ⟨rfl, q⟩ | ⟨rfl, q⟩⟩ := hN.pop e
    on_goal 4 => simpa [p] using ih sA sN hf
    --> sA : Sweep (abead s a 4110084) A x i;  hA : Sweep (abead s a 4110084) A w (i + 1)
    --> p : A w ∧ abead s a 4110084 (i + 1) = w;  sN : Sweep (nbead s n 4110084) N x j
    --> hN : Sweep (nbead s n 4110084) N w (j + 1);  hf : i + 1 + (j + 1) ≤ f
    --> q : N w ∧ nbead s n 4110084 (j + 1) = w
    --> ⊢ ∃ k, viewmask f s a n (i + 1) (j + 1) c y z < 2 ^ k ∧ … = i + 1 + (j + 1)
    all_goals
      obtain ⟨k, _, _⟩ := ih (f := f - 1) sA sN (by omega)
      use if A w ∧ N w then k else k + 1
      rw [viewmask]; simp [p, q, show f ≠ 0 by omega]; first | omega | split <;> omega

/-- Two digests of the same keys of `c`, from frames in which `y` and `z` are the same site.  There are none if `p`. -/
def Akin (c y z : ℕ) (p : Prop) (u v : ℕ) : Prop :=
  u / 8388608 = v / 8388608 ∧ (p → u = 0 ∧ v = 0) ∧ (¬ p → u % 8388608 + z = v % 8388608 + y ∧ (InBin c) (v % 8388608))

theorem Akin.next {p} (H : Akin c y z p u v) (e : w + z = x + y) (hw : w < 8388608) (hx : x < 8388608) (h : (InBin c) x) :
    Akin c y z False (fdigest u w) (fdigest v x) := by
  have : u % 8388608 - w = v % 8388608 - x := by obtain e | e := (em p).imp H.2.1 H.2.2 <;> omega
  simp only [Akin, fdigest, this, H.1, Nat.mul_add_mod_of_lt, hw, hx, h, e]; /-> ⊢ (fshuffle (v / 8388608) (v % 8388608 - x) * 8388608 + w) / 8388608 = (fshuffle (v / 8388608) (v % 8388608 - x) * 8388608 + x) / 8388608 ∧ (False → fshuffle (v / 8388608) (v % 8388608 - x) * 8388608 + w = 0 ∧ fshuffle (v / 8388608) (v % 8388608 - x) * 8388608 + x = 0) ∧ (¬False → True ∧ True) -/ grind

theorem viewdigest_zero : viewdigest f s a n i j 0 u = u + 1 := by rw [viewdigest]; /-> ⊢ (if 0 = 0 then u + 1 else if f = 0 ∨ i + j = 0 then 0 else viewdigest (f - 1) s a n (i - if nbead s n 4110084 j ≤ abead s a 4110084 i then 1 else 0) (j - if abead s a 4110084 i ≤ nbead s n 4110084 j then 1 else 0) (if abead s a 4110084 i = nbead s n 4110084 j then 0 else 0 / 2) (if abead s a 4110084 i ≠ nbead s n 4110084 j ∧ 0 % 2 = 1 then fdigest u (max (abead s a 4110084 i) (nbead s n 4110084 j)) else u)) = u + 1 -/ exact if_pos rfl

theorem back_digest (hA : Sweep (abead s a 4110084) A x i) (hN : Sweep (nbead s n 4110084) N x j) (hC : Sweep G (fun x => (InBin c) (x + z - y)) x l)
    (hG : ∀ i, G (i + 1) = binkey c i + y - z) (E : ∀ x, (InBin c) (x + z - y) → y < x + z ∧ x + z - y < 8388608 ∧ ((InEntry b) (x + z - y) ↔ (A x ↔ N x)))
    (hx : x < 8388608) (hf : i + j ≤ f) (hm : viewmask f s a n i j c y z = m) : fones m + fones (keymask l c b) = l ∧ ∀ p u v, Akin c y z p u v →
      ∃ w, viewdigest f s a n i j m u = w + 1 ∧ Akin c y z (p ∧ m = 0) w (bindigest l c (2 ^ l - 1 - keymask l c b) v) := by
  induction x generalizing f i j l m with
  | zero =>
    --> hA : Sweep (abead s a 4110084) A 0 i;  hN : Sweep (nbead s n 4110084) N 0 j
    --> hC : Sweep G (fun x => Hits (binsize c) (binkey c) (x + z - y)) 0 l;  hx : 0 < 8388608
    cases hA; cases hN; cases hC
    --> hf : 0 + 0 ≤ f;  hm : viewmask f s a n 0 0 c y z = m
    --> ⊢ fones m + fones (keymask 0 c b) = 0 ∧ ∀ (p : Prop) (u v : ℕ), Akin c y z p u v → ∃ w, viewdigest f s a n 0 0 m u = w + 1 ∧ Akin c y z (p ∧ m = 0) w (bindigest 0 c (2 ^ 0 - 1 - keymask 0 c b) v)
    rw [viewmask, if_pos (.inr rfl)] at hm
    --> hm : 0 = m
    unfold bindigest keymask; simp [← hm, viewdigest_zero]
  | succ x ih =>
    --> ih : ∀ {f i j l m : ℕ}, Sweep (abead s a 4110084) A x i → Sweep (nbead s n 4110084) N x j → Sweep G (fun x => Hits (binsize c) (binkey c) (x + z - y)) x l → x < 8388608 → i + j ≤ f → viewmask f s a n i j c y z = m → fones m + fones (keymask l c b) = l ∧ ∀ (p : Prop) (u v : ℕ), Akin c y z p u v → ∃ w, viewdigest f s a n i j m u = w + 1 ∧ Akin c y z (p ∧ m = 0) w (bindigest l c (2 ^ l - 1 - keymask l c b) v)
    --> hA : Sweep (abead s a 4110084) A (x + 1) i;  hN : Sweep (nbead s n 4110084) N (x + 1) j
    --> hC : Sweep G (fun x => Hits (binsize c) (binkey c) (x + z - y)) (x + 1) l;  hx : x + 1 < 8388608
    generalize e : x + 1 = w at *
    --> w : ℕ;  e : x + 1 = w;  hA : Sweep (abead s a 4110084) A w i;  hN : Sweep (nbead s n 4110084) N w j
    --> hC : Sweep G (fun x => Hits (binsize c) (binkey c) (x + z - y)) w l;  hx : w < 8388608
    specialize E w
    --> E : Hits (binsize c) (binkey c) (w + z - y) → y < w + z ∧ w + z - y < 8388608 ∧ (Hits (card b) (fun i => nth i b) (w + z - y) ↔ (A w ↔ N w))
    obtain ⟨i', sA, p⟩ := hA.pop e; obtain ⟨j', sN, q⟩ := hN.pop e; obtain ⟨l', sC, r⟩ := hC.pop e
    --> i' : ℕ;  sA : Sweep (abead s a 4110084) A x i'
    --> p : i' + 1 = i ∧ A w ∧ abead s a 4110084 i = w ∨ i' = i ∧ ¬A w ∧ abead s a 4110084 i ≠ w ∧ w ≠ abead s a 4110084 i ∧ abead s a 4110084 i ≤ w ∧ ¬w ≤ abead s a 4110084 i
    --> j' : ℕ;  sN : Sweep (nbead s n 4110084) N x j'
    --> q : j' + 1 = j ∧ N w ∧ nbead s n 4110084 j = w ∨ j' = j ∧ ¬N w ∧ nbead s n 4110084 j ≠ w ∧ w ≠ nbead s n 4110084 j ∧ nbead s n 4110084 j ≤ w ∧ ¬w ≤ nbead s n 4110084 j
    --> l' : ℕ;  sC : Sweep G (fun x => Hits (binsize c) (binkey c) (x + z - y)) x l'
    --> r : l' + 1 = l ∧ Hits (binsize c) (binkey c) (w + z - y) ∧ G l = w ∨ l' = l ∧ ¬Hits (binsize c) (binkey c) (w + z - y) ∧ G l ≠ w ∧ w ≠ G l ∧ G l ≤ w ∧ ¬w ≤ G l
    obtain ⟨f', m', hf, hm, S⟩ : ∃ f' m', i' + j' ≤ f' ∧ viewmask f' s a n i' j' c y z = m' ∧ ∃ t ≤ 1, (t = 1 ↔ ¬ (A w ↔ N w) ∧ (InBin c) (w + z - y)) ∧
        fones m = fones m' + t ∧ ∀ u, viewdigest f s a n i j m u = viewdigest f' s a n i' j' m' (if t = 1 then fdigest u w else u) := by
      clear * - p q hm hf
      obtain ⟨rfl, p⟩ | ⟨rfl, p⟩ := p <;> obtain ⟨rfl, q⟩ | ⟨rfl, q⟩ := q
      on_goal 4 => exact ⟨f, m, hf, hm, 0, by simp [p, q]⟩
      --> p : A w ∧ abead s a 4110084 (i' + 1) = w;  hf : i' + 1 + (j' + 1) ≤ f
      --> hm : viewmask f s a n (i' + 1) (j' + 1) c y z = m;  q : N w ∧ nbead s n 4110084 (j' + 1) = w
      --> ⊢ ∃ f' m', i' + j' ≤ f' ∧ viewmask f' s a n i' j' c y z = m' ∧ ∃ t ≤ 1, … ∧ fones m = fones m' + t ∧ ∀ (u : ℕ), viewdigest f s a n (i' + 1) (j' + 1) m u = …
      all_goals
        refine ⟨f - 1, _, by omega, rfl, ?_⟩
        by_cases h : (InBin c) (w + z - y) <;> simp +contextual [← hm, viewmask.eq_def f, viewdigest.eq_def f, p, q, h, show f ≠ 0 by omega,
          Nat.mul_add_div, viewdigest_zero]
    obtain ⟨t, _, T, o, S⟩ := S
    --> t : ℕ;  left✝ : t ≤ 1;  T : t = 1 ↔ ¬(A w ↔ N w) ∧ Hits (binsize c) (binkey c) (w + z - y)
    --> o : fones m = fones m' + t
    --> S : ∀ (u : ℕ), viewdigest f s a n i j m u = viewdigest f' s a n i' j' m' (if t = 1 then fdigest u w else u)
    obtain ⟨_, ih⟩ := ih sA sN sC (by omega) hf hm
    --> left✝ : fones m' + fones (keymask l' c b) = l'
    --> ih : ∀ (p : Prop) (u v : ℕ), Akin c y z p u v → ∃ w, viewdigest f' s a n i' j' m' u = w + 1 ∧ Akin c y z (p ∧ m' = 0) w (bindigest l' c (2 ^ l' - 1 - keymask l' c b) v)
    have k := (keymask_spec l' c b 0).1
    --> k : keymask l' c b < 2 ^ l'
    have : m = 0 ↔ m' = 0 ∧ t ≠ 1 := by rw [← fones_eq_zero, ← @fones_eq_zero m']; /-> ⊢ fones m = 0 ↔ fones m' = 0 ∧ t ≠ 1 -/ omega
    simp only [S, this]; clear p q S this
    --> ⊢ fones m + fones (keymask l c b) = l ∧ ∀ (p : Prop) (u v : ℕ), Akin c y z p u v → ∃ w_1, viewdigest f' s a n i' j' m' (if t = 1 then fdigest u w else u) = w_1 + 1 ∧ Akin c y z (p ∧ m' = 0 ∧ t ≠ 1) w_1 …
    obtain ⟨rfl, r, g⟩ | ⟨rfl, r, -⟩ := r
    swap; obtain rfl : t = 0 := by simp [r] at T; /-> hC : Sweep G (fun x => Hits (binsize c) (binkey c) (x + z - y)) w l';  r : ¬Hits (binsize c) (binkey c) (w + z - y);  T : ¬t = 1 -/ omega
    --> hC : Sweep G (fun x => Hits (binsize c) (binkey c) (x + z - y)) w l'
    --> r : ¬Hits (binsize c) (binkey c) (w + z - y)
    --> ⊢ fones m + fones (keymask l' c b) = l' ∧ ∀ (p : Prop) (u v : ℕ), Akin c y z p u v → ∃ w_1, viewdigest f' s a n i' j' m' (if 0 = 1 then fdigest u w else u) = w_1 + 1 ∧ Akin c y z (p ∧ m' = 0 ∧ 0 ≠ 1) w_1 (bindigest l' c (2 ^ l' - 1 - keymask l' c b) v)
    exact ⟨by omega, by simpa using ih⟩
    --> hC : Sweep G (fun x => Hits (binsize c) (binkey c) (x + z - y)) w (l' + 1)
    --> r : Hits (binsize c) (binkey c) (w + z - y);  g : G (l' + 1) = w
    --> ⊢ fones m + fones (keymask (l' + 1) c b) = l' + 1 ∧ ∀ (p : Prop) (u v : ℕ), Akin c y z p u v → ∃ w_1, … ∧ Akin c y z (p ∧ m' = 0 ∧ t ≠ 1) w_1 (bindigest (l' + 1) c (2 ^ (l' + 1) - 1 - keymask (l' + 1) c b) v)
    obtain ⟨_, _, E⟩ := E r
    --> left✝¹ : y < w + z;  left✝ : w + z - y < 8388608
    --> E : Hits (card b) (fun i => nth i b) (w + z - y) ↔ (A w ↔ N w)
    rw [show w + z - y = binkey c l' by have := hG l'; omega] at r E T
    --> T : t = 1 ↔ ¬(A w ↔ N w) ∧ Hits (binsize c) (binkey c) (binkey c l')
    --> r : Hits (binsize c) (binkey c) (binkey c l')
    --> E : Hits (card b) (fun i => nth i b) (binkey c l') ↔ (A w ↔ N w)
    simp only [← E, r, and_true, @iff_not_comm (t = 1)] at T
    --> T : Hits (card b) (fun i => nth i b) (binkey c l') ↔ ¬t = 1
    simp only [keymask.eq_def (l' + 1), bindigest_succ, Nat.add_one_ne_zero, Nat.add_sub_cancel, gt_iff_lt, entryseat_pos, T, ↓reduceIte]
    --> ⊢ fones m + fones (2 * keymask l' c b + if ¬t = 1 then 1 else 0) = l' + 1 ∧ ∀ (p : Prop) (u v : ℕ), Akin c y z p u v → ∃ w_1, … ∧ Akin c y z (p ∧ m' = 0 ∧ t ≠ 1) w_1 (bindigest l' c ((2 ^ (l' + 1) - 1 - (2 * keymask l' c b + if ¬t = 1 then 1 else 0)) / 2) (if (2 ^ (l' + 1) - 1 - (2 * keymask l' c b + if ¬t = 1 then 1 else 0)) % 2 = 1 then fdigest v (binkey c l') else v))
    have := hG l'
    --> this : G (l' + 1) = binkey c l' + y - z
    by_cases h : t = 1 <;> simp only [h, not_true, not_false_iff, ↓reduceIte, add_zero, fones_even, fones_odd] <;> refine ⟨by omega, fun p u v R => ?_⟩ <;>
      rw [show _ / 2 = 2 ^ l' - 1 - keymask l' c b from ?_] <;> try omega
    --> h : t = 1;  p : Prop;  u v : ℕ;  R : Akin c y z p u v
    --> ⊢ ∃ w_1, viewdigest f' s a n i' j' m' (fdigest u w) = w_1 + 1 ∧ Akin c y z (p ∧ m' = 0 ∧ 1 ≠ 1) w_1 (bindigest l' c (2 ^ l' - 1 - keymask l' c b) (if (2 ^ (l' + 1) - 1 - 2 * keymask l' c b) % 2 = 1 then fdigest v (binkey c l') else v))
    · rw [if_pos (by omega)]; /-> ⊢ ∃ w_1, … ∧ Akin c y z (p ∧ m' = 0 ∧ 1 ≠ 1) w_1 (bindigest l' c (2 ^ l' - 1 - keymask l' c b) (fdigest v (binkey c l'))) -/ simpa using ih _ _ _ (R.next (w := w) (by omega) hx (by omega) r)
    --> h : ¬t = 1;  p : Prop;  u v : ℕ;  R : Akin c y z p u v
    --> ⊢ ∃ w, viewdigest f' s a n i' j' m' u = w + 1 ∧ Akin c y z (p ∧ m' = 0 ∧ t ≠ 1) w (bindigest l' c (2 ^ l' - 1 - keymask l' c b) (if (2 ^ (l' + 1) - 1 - (2 * keymask l' c b + 1)) % 2 = 1 then fdigest v (binkey c l') else v))
    · rw [if_neg (by omega)]; /-> ⊢ ∃ w, … ∧ Akin c y z (p ∧ m' = 0 ∧ t ≠ 1) w (bindigest l' c (2 ^ l' - 1 - keymask l' c b) v) -/ simpa [h] using ih _ _ _ R

theorem frelief_spec (U W : ℕ → Prop) (hu : U u) (hv : W v) (H : ∀ x, Hits i (binkey c) x → ((InEntry a) x → U (x / 2568)) ∧ (¬ (InEntry a) x → W (x / 2568))) :
    ∃ x y, U x ∧ W y ∧ frelief i c (keymask i c a) u v =
      (if binkind c = 1 then min (max y (binend c / 2568)) 1600 + (y - max (binend c / 2568) 1600) else min y 1600) - x := by
  induction i generalizing u v with rw [frelief]
  --> H : ∀ (x : ℕ), Hits 0 (binkey c) x → …
  --> ⊢ ∃ x y, U x ∧ W y ∧ (if 0 = 0 then (if binkind c = 1 then min (max v (binend c / 2568)) 1600 + (v - max (binend c / 2568) 1600) else min v 1600) - u else frelief (0 - 1) c (keymask 0 c a / 2) (if keymask 0 c a % 2 = 1 then min u (binkey c (0 - 1) / 2568) else u) (if keymask 0 c a % 2 = 1 then v else max v (binkey c (0 - 1) / 2568))) = …
  | zero => exact ⟨u, v, hu, hv, if_pos rfl⟩
  | succ i ih =>
    --> ih : ∀ {u v : ℕ}, U u → W v → (∀ (x : ℕ), Hits i (binkey c) x → (Hits (card a) (fun i => nth i a) x → U (x / 2568)) ∧ (¬Hits (card a) (fun i => nth i a) x → W (x / 2568))) → ∃ x y, U x ∧ W y ∧ frelief i c (keymask i c a) u v = (if binkind c = 1 then min (max y (binend c / 2568)) 1600 + (y - max (binend c / 2568) 1600) else min y 1600) - x
    --> H : ∀ (x : ℕ), Hits (i + 1) (binkey c) x → …
    --> ⊢ ∃ x y, U x ∧ W y ∧ (if i + 1 = 0 then (if binkind c = 1 then min (max v (binend c / 2568)) 1600 + (v - max (binend c / 2568) 1600) else min v 1600) - u else frelief (i + 1 - 1) c (keymask (i + 1) c a / 2) (if keymask (i + 1) c a % 2 = 1 then min u (binkey c (i + 1 - 1) / 2568) else u) (if keymask (i + 1) c a % 2 = 1 then v else max v (binkey c (i + 1 - 1) / 2568))) = …
    have k : keymask (i + 1) c a / 2 = keymask i c a ∧ (keymask (i + 1) c a % 2 = 1 ↔ (InEntry a) (binkey c i)) := by
      rw [keymask, ← entryseat_pos]; clear * -; /-> ⊢ (if i + 1 = 0 then 0 else 2 * keymask (i + 1 - 1) c a + if entryseat (card a) a (binkey c (i + 1 - 1)) > 0 then 1 else 0) / 2 = keymask i c a ∧ ((if i + 1 = 0 then 0 else 2 * keymask (i + 1 - 1) c a + if entryseat (card a) a (binkey c (i + 1 - 1)) > 0 then 1 else 0) % 2 = 1 ↔ 0 < entryseat (card a) a (binkey c i)) -/ grind
    have := H _ ⟨i, i.lt_add_one, rfl⟩
    --> this : (Hits (card a) (fun i => nth i a) (binkey c i) → U (binkey c i / 2568)) ∧ (¬Hits (card a) (fun i => nth i a) (binkey c i) → W (binkey c i / 2568))
    rw [if_neg i.add_one_ne_zero, Nat.add_sub_cancel, k.1]
    --> ⊢ ∃ x y, U x ∧ W y ∧ frelief i c (keymask i c a) (if keymask (i + 1) c a % 2 = 1 then min u (binkey c i / 2568) else u) (if keymask (i + 1) c a % 2 = 1 then v else max v (binkey c i / 2568)) = …
    refine ih ?_ ?_ fun x ⟨j, h, e⟩ => H x ⟨j, by omega, e⟩ <;> clear ih H <;> grind

noncomputable def finish (g : ℕ → ℕ) (z : ℕ) : ℕ → ℕ → ℕ → ℕ
  | 0, w, h => arrive h * 8388608 + (12330252 - (w + z))
  | l + 1, w, h => finish g z l (g (l + 1)) (fstep h (w - g (l + 1)))

theorem fwalk_eq (hA : Sweep (abead s a y) A x i) (hM : Sweep (nbead s m y) M x j) (hN : Sweep (nbead 0 n z) N x k) (hB : Sweep g B x l)
    (E : ∀ x, (A x ↔ M x) ↔ (B x ↔ N x)) (hj : j < 16) (hk : k < 16) (hc : 256 * i + 16 * j + k = c) : fwalk c 1 s a m y n z w h = finish g z l w h := by
  induction x generalizing i j k l c w h with
  --> hA : Sweep (abead s a y) A 0 i;  hM : Sweep (nbead s m y) M 0 j;  hN : Sweep (nbead 0 n z) N 0 k
  --> hB : Sweep g B 0 l
  | zero => cases hA; cases hM; cases hN; cases hB; /-> hj hk : 0 < 16;  hc : 256 * 0 + 16 * 0 + 0 = c  ⊢ fwalk c 1 s a m y n z w h = finish g z 0 w h -/ rw [fwalk, if_pos (by omega), if_neg one_ne_zero, finish]
  | succ x ih =>
    --> ih : ∀ {c h i j k l w : ℕ}, Sweep (abead s a y) A x i → Sweep (nbead s m y) M x j → Sweep (nbead 0 n z) N x k → Sweep g B x l → j < 16 → k < 16 → 256 * i + 16 * j + k = c → fwalk c 1 s a m y n z w h = finish g z l w h
    --> hA : Sweep (abead s a y) A (x + 1) i;  hM : Sweep (nbead s m y) M (x + 1) j
    --> hN : Sweep (nbead 0 n z) N (x + 1) k;  hB : Sweep g B (x + 1) l
    generalize e : x + 1 = v at *
    --> v : ℕ;  e : x + 1 = v;  hA : Sweep (abead s a y) A v i;  hM : Sweep (nbead s m y) M v j
    --> hN : Sweep (nbead 0 n z) N v k;  hB : Sweep g B v l
    specialize E v
    --> E : (A v ↔ M v) ↔ (B v ↔ N v)
    have d : c / 256 = i ∧ c / 16 % 16 = j ∧ c % 16 = k := by omega
    obtain ⟨i, sA, ⟨rfl, p, p'⟩ | ⟨rfl, p, p'⟩⟩ := hA.pop e <;> obtain ⟨j, sM, ⟨rfl, q, q'⟩ | ⟨rfl, q, q'⟩⟩ := hM.pop e <;>
      obtain ⟨k, sN, ⟨rfl, r, r'⟩ | ⟨rfl, r, r'⟩⟩ := hN.pop e <;> obtain ⟨l, sB, ⟨rfl, t, t'⟩ | ⟨rfl, t, t'⟩⟩ := hB.pop e <;> simp [p, q, r, t] at E
    --> sA : Sweep (abead s a y) A x i;  hA : Sweep (abead s a y) A v (i + 1);  p : A v
    --> p' : abead s a y (i + 1) = v;  sM : Sweep (nbead s m y) M x j;  hj : j + 1 < 16
    --> hM : Sweep (nbead s m y) M v (j + 1);  q : M v;  q' : nbead s m y (j + 1) = v
    --> sN : Sweep (nbead 0 n z) N x k;  hk : k + 1 < 16;  hN : Sweep (nbead 0 n z) N v (k + 1)
    --> hc : 256 * (i + 1) + 16 * (j + 1) + (k + 1) = c
    --> d : c / 256 = i + 1 ∧ c / 16 % 16 = j + 1 ∧ c % 16 = k + 1;  r : N v;  r' : nbead 0 n z (k + 1) = v
    --> sB : Sweep g B x l;  hB : Sweep g B v (l + 1);  t : B v;  t' : g (l + 1) = v;  E : True
    --> ⊢ fwalk c 1 s a m y n z w h = finish g z (l + 1) w h
    all_goals first
      | with_reducible exact ih sA sM sN sB hj hk hc
      | rw [fwalk, if_neg (by omega)]; simp [d, p', q', r', t', finish]; exact ih sA sM sN sB (by omega) (by omega) (by omega)

noncomputable def unpack (x : ℕ) : ℕ :=
  fhop (fhop (fhop (fhop (fhop (fhop ROOT x 41943040000000000) x 104857600000000) x 262144000000) x 655360000) x 1638400) x 4096

theorem fwalk_resume (G : gapvalue 0 = 0) (hc : c < 4096) (H : fwalk c 1 s a m y n z 0 ROOT = b) (e : fwalk c 0 s a m y n z 0 c = x) :
    fwalk (x % 4096) 1 s a m y n z 0 (unpack x) = b := by
  have : unpack c = ROOT := by simp (disch := omega) only [unpack, fhop, Nat.div_eq_of_lt, Nat.zero_mod, G, fstep, ↓reduceIte]
  suffices I : ∀ w h, fwalk c 0 s a m y n z w h = x → fwalk c 1 s a m y n z w (unpack h) = b → fwalk (h % 4096) 1 s a m y n z 0 (unpack h) = b → _ from
    I 0 c e (by rwa [this]) (by rwa [this, Nat.mod_eq_of_lt hc])
  --> ⊢ ∀ (w h : ℕ), fwalk c 0 s a m y n z w h = x → fwalk c 1 s a m y n z w (unpack h) = b → fwalk (h % 4096) 1 s a m y n z 0 (unpack h) = b → …
  clear this e H
  induction c using Nat.strong_induction_on with | _ c ih =>
  --> ih : ∀ m_1 < c, m_1 < 4096 → ∀ (w h : ℕ), fwalk m_1 0 s a m y n z w h = x → fwalk m_1 1 s a m y n z w (unpack h) = b → fwalk (h % 4096) 1 s a m y n z 0 (unpack h) = b → fwalk (x % 4096) 1 s a m y n z 0 (unpack x) = b
  intro w h e H I
  --> w h : ℕ;  e : fwalk c 0 s a m y n z w h = x;  H : fwalk c 1 s a m y n z w (unpack h) = b
  --> I : fwalk (h % 4096) 1 s a m y n z 0 (unpack h) = b
  have step (g) (hg : g < 400) (hh : h < 41943040000000000) : unpack ((400 * (h / 4096) + g) * 4096 + c) = fstep (unpack h) (gapvalue g) := by
    have : fhop ROOT h 41943040000000000 = ROOT := by rw [fhop, Nat.div_eq_of_lt hh, fstep, if_pos G]
    simp only [unpack, this]; simp only [fhop]; clear * - hc hg hh
    iterate 6 refine congrArg₂ fstep ?_ (congrArg gapvalue (by omega))
    --> ⊢ ROOT = ROOT
    rfl
  have J := fwalk.eq_def c 1 s a m y n z 0
  rw [fwalk] at e H
  dsimp only at J
  generalize max (max (abead ..) _) _ = v at e H J
  --> v : ℕ
  generalize (_ + _) % 2 = r, (256 * _ + _ + _ : ℕ) = t at e H J
  --> r t : ℕ
  --> e : (if c = 0 then if 0 = 0 then h else arrive h * 8388608 + (12330252 - (w + z)) else if 0 = 0 ∧ (41943040000000000 ≤ h ∨ 400 ≤ gapcode (w - v) ∨ gapvalue (gapcode (w - v)) ≠ w - v) then h else fwalk (c - max t 1) 0 s a m y n z (if r = 0 then w else v) (if r = 0 then h else if 0 = 0 then (400 * (h / 4096) + gapcode (w - v)) * 4096 + c else fstep h (w - v))) = x
  --> H : (if c = 0 then if 1 = 0 then unpack h else arrive (unpack h) * 8388608 + (12330252 - (w + z)) else if 1 = 0 ∧ (41943040000000000 ≤ unpack h ∨ 400 ≤ gapcode (w - v) ∨ gapvalue (gapcode (w - v)) ≠ w - v) then unpack h else fwalk (c - max t 1) 1 s a m y n z (if r = 0 then w else v) (if r = 0 then unpack h else if 1 = 0 then (400 * (unpack h / 4096) + gapcode (w - v)) * 4096 + c else fstep (unpack h) (w - v))) = b
  --> J : ∀ (h : ℕ), fwalk c 1 s a m y n z 0 h = if c = 0 then if 1 = 0 then h else arrive h * 8388608 + (12330252 - (0 + z)) else if 1 = 0 ∧ (41943040000000000 ≤ h ∨ 400 ≤ gapcode (0 - v) ∨ gapvalue (gapcode (0 - v)) ≠ 0 - v) then h else fwalk (c - max t 1) 1 s a m y n z (if r = 0 then 0 else v) (if r = 0 then h else if 1 = 0 then (400 * (h / 4096) + gapcode (0 - v)) * 4096 + c else fstep h (0 - v))
  simp only [one_ne_zero, false_and, true_and, ↓reduceIte, Nat.zero_sub, show ∀ h, fstep h 0 = h from fun _ => if_pos rfl] at e H J
  --> e : (if c = 0 then h else if 41943040000000000 ≤ h ∨ … then h else fwalk (c - max t 1) 0 s a m y n z (if r = 0 then w else v) (if r = 0 then h else …)) = x
  --> H : (if c = 0 then … else fwalk (c - max t 1) 1 s a m y n z (if r = 0 then w else v) (if r = 0 then unpack h else fstep (unpack h) (w - v))) = b
  --> J : ∀ (h : ℕ), fwalk c 1 s a m y n z 0 h = if c = 0 then … else fwalk (c - max t 1) 1 s a m y n z (if r = 0 then 0 else v) (if r = 0 then h else h)
  split at e; /-> h✝ : c = 0;  e : h = x -/ rwa [← e]
  --> h✝ : ¬c = 0;  e : (if … then h else …) = x
  split at e; /-> h✝ : 41943040000000000 ≤ h ∨ 400 ≤ gapcode (w - v) ∨ gapvalue (gapcode (w - v)) ≠ w - v;  e : h = x -/ rwa [← e]
  --> h✝ : ¬(41943040000000000 ≤ h ∨ 400 ≤ gapcode (w - v) ∨ gapvalue (gapcode (w - v)) ≠ w - v)
  --> e : fwalk (c - max t 1) 0 s a m y n z (if r = 0 then w else v) (if r = 0 then h else (400 * (h / 4096) + gapcode (w - v)) * 4096 + c) = x
  rename_i p q
  --> p : ¬c = 0;  q : ¬(41943040000000000 ≤ h ∨ 400 ≤ gapcode (w - v) ∨ gapvalue (gapcode (w - v)) ≠ w - v)
  simp only [if_neg p] at H J
  --> H : fwalk (c - max t 1) 1 s a m y n z (if r = 0 then w else v) (if r = 0 then unpack h else fstep (unpack h) (w - v)) = b
  --> J : ∀ (h : ℕ), fwalk c 1 s a m y n z 0 h = …
  refine ih _ (by omega) (by omega) _ _ e ?_ ?_ <;> by_cases o : r = 0 <;> simp only [o, ↓reduceIte, I] at H J ⊢
  --> o : r = 0;  H : fwalk (c - max t 1) 1 s a m y n z w (unpack h) = b
  --> J : ∀ (h : ℕ), fwalk c 1 s a m y n z 0 h = fwalk (c - max t 1) 1 s a m y n z 0 h
  --> ⊢ fwalk (c - max t 1) 1 s a m y n z w (unpack h) = b
  · exact H
  --> o : ¬r = 0;  H : fwalk (c - max t 1) 1 s a m y n z v (fstep (unpack h) (w - v)) = b
  --> J : ∀ (h : ℕ), fwalk c 1 s a m y n z 0 h = fwalk (c - max t 1) 1 s a m y n z v h
  --> ⊢ fwalk (c - max t 1) 1 s a m y n z v (unpack ((400 * (h / 4096) + gapcode (w - v)) * 4096 + c)) = b
  all_goals rw [step _ (by omega) (by omega), show gapvalue (gapcode (w - v)) = w - v by omega]
  --> ⊢ fwalk (c - max t 1) 1 s a m y n z v (fstep (unpack h) (w - v)) = b
  exacts [H, by rw [Nat.mul_add_mod_of_lt hc, J, H]]

theorem fwalk_lost (c s a m y n z w) (H : ∀ g < 4194304, descend 0 g = 0) : arrive 0 * 8388608 ≤ fwalk c 1 s a m y n z w 0 := by
  have (g : ℕ) : fstep 0 g = 0 := by rw [fstep, H _ (by omega), ite_self]
  induction c using Nat.strong_induction_on generalizing w with | _ c ih =>
  --> ih : ∀ m_1 < c, ∀ (w : ℕ), arrive 0 * 8388608 ≤ fwalk m_1 1 s a m y n z w 0
  rw [fwalk]; simp only [this, one_ne_zero, false_and, ↓reduceIte, ite_self]
  split
  --> h✝ : c = 0  ⊢ arrive 0 * 8388608 ≤ arrive 0 * 8388608 + (12330252 - (w + z))
  · exact Nat.le_add_right ..
  --> h✝ : ¬c = 0  ⊢ (long)
  apply ih; /-> ⊢ c - max (((256 * if abead s a y (c / 256) = max (max (abead s a y (c / 256)) (nbead s m y (c / 16 % 16))) (nbead 0 n z (c % 16)) then 1 else 0) + 16 * if nbead s m y (c / 16 % 16) = max (max (abead s a y (c / 256)) (nbead s m y (c / 16 % 16))) (nbead 0 n z (c % 16)) then 1 else 0) + if nbead 0 n z (c % 16) = max (max (abead s a y (c / 256)) (nbead s m y (c / 16 % 16))) (nbead 0 n z (c % 16)) then 1 else 0) 1 < c -/ omega

end Floor
end

section -- Floor.Side
/-! The floor's assertions, and what they say about one side of a tuple: an entry and an object. -/

namespace Floor
open Numerics Tab Big

structure Sound : Prop where
  tab : Tab.Valid
  born : Born.Valid
  runs : runstart 0 = 0 ∧ runof 0 = 0 ∧ (∀ i < RUNS, isrun_ i = 1) ∧ ∀ q < runstart RUNS / 32 + 4096, (if q < 4096 then ispop q else isseam_ (q - 4096)) = 1
  stocked : isstocked_ 0 = 1 ∧ (∀ e < TENTRIES, isstocked_ (e * 8388608 + 1) = 1) ∧ ∀ n < TNODES, isstocked_ (n * 8388608 + 2) = 1
  units : ∀ t < 4, ∀ n < 11, ∀ e < 128, 0 < FWORTH t ∧ 0 < fsigma (min t 2) n ∧ funit t n e ^ 2 * fsigma (min t 2) n * 1.25 ^ e ≤ 1152921504606846976 * FWORTH t
  leaves : ∀ c < BINS, binsize c ≤ fkeys (binkind c) ∧ (∀ j < binsize c - 1, binkey c j < binkey c (j + 1)) ∧ ∀ p < 2 ^ binsize c, isleaf c p = 1
  forepicks : ∀ z < 15, ∀ k < 15, ∀ m < 16384, 2 ^ k * (if z ≤ k then 1 else 0) ≤ m ∨ ∀ s < 3, ∀ t < 3, fkeys s < fones m ∨ s + t = 0 ∨ s + t = 2 ∨ isforepick k z s t m = 1
  backpicks : ∀ i < 4096, ∀ t < 3, fkeys t < fones i ∨ ∀ j < 4096, fkeys t < fones (4096 * i + j) ∨ isbackpick t (4096 * i + j) (backrun t (4096 * i + j)) = 1
  strengths : 0 < FSUPPLY ∧ ∀ s < 3, ∀ t < 3, s + t = 0 ∨ s + t = 2 ∨
    0 < FSTRENGTH s t ∧ (FSUPPLY * if s + t = 4 then KMULT else 0.5) ^ 2 ≤ FSTRENGTH s t * FSTRENGTH t s
  stake : 0 < STAKE ∧ 0 < STRATUM ∧ STAKE * STRATUM ≤ 0.999 * FSUPPLY * (ONE * 67108864 : ℕ) ^ 2
  lucks : ∀ s < 128, fkeep s = ∑ r ∈ .range 1024, (if s ≤ fluck r then 1 else 0) ∧ 1024 ≤ fkeep s * (1.25 : ℝ) ^ s
  gaps : gapvalue 0 = 0 ∧ NODES ≤ arrive 0 ∧ ∀ g < 4194304, descend 0 g = 0

theorem peel {m n : ℕ} {P Q : ℕ → Prop} (H : ∀ i < max m n, (m ≤ i ∨ P i) ∧ Q i) : (∀ i < m, P i) ∧ ∀ i < n, Q i :=
  ⟨fun i h => (H i (lt_max_of_lt_left h)).1.resolve_left h.not_ge, fun i h => (H i (lt_max_of_lt_right h)).2⟩

theorem grid (m n : ℕ) {P : ℕ → ℕ → Prop} (H : ∀ i < m * n, P (i / n) (i % n)) : ∀ i < m, ∀ j < n, P i j := fun i a j b => by
  simpa [Nat.add_mul_div_right _ _ b.pos, Nat.div_eq_of_lt b, Nat.mod_eq_of_lt b] using H (j + i * n) (by nlinarith)

theorem sound (H : Facts) : Sound := by
  have T := Tab.valid H; have B := Born.valid H
  --> T : Valid;  B : Born.Valid
  unfold Facts at H; repeat (fail_if_success with_reducible have : runstart 0 = 0 := H.1.1); replace H := H.2
  obtain ⟨a, b, c, d, e, f, A, stake⟩ := H.1; clear H
  --> a : runstart 0 = 0;  b : runof 0 = 0;  c : isstocked_ 0 = 1;  d : 0 < FSUPPLY;  e : gapvalue 0 = 0
  --> f : NODES ≤ arrive 0
  --> stake : 0 < STAKE ∧ 0 < STRATUM ∧ STAKE * ↑STRATUM ≤ 0.999 * FSUPPLY * ↑(ONE * 67108864) ^ 2
  obtain ⟨runs, A⟩ := peel A; obtain ⟨seams, A⟩ := peel A; obtain ⟨entries, A⟩ := peel A; obtain ⟨nodes, A⟩ := peel A; obtain ⟨units, A⟩ := peel A
  --> runs : ∀ i < RUNS, isrun_ i = 1
  --> seams : ∀ i < runstart RUNS / 32 + 4096, (if i < 4096 then ispop i else isseam_ (i - 4096)) = 1
  --> entries : ∀ i < TENTRIES, isstocked_ (i * 8388608 + 1) = 1
  --> nodes : ∀ i < TNODES, isstocked_ (i * 8388608 + 2) = 1
  --> units : ∀ i < 5632, 0 < FWORTH (i / 128 / 11) ∧ 0 < fsigma (min (i / 128 / 11) 2) (i / 128 % 11) ∧ ↑(funit (i / 128 / 11) (i / 128 % 11) (i % 128)) ^ 2 * fsigma (min (i / 128 / 11) 2) (i / 128 % 11) * 1.25 ^ (i % 128) ≤ 1152921504606846976 * FWORTH (i / 128 / 11)
  obtain ⟨leaves, A⟩ := peel A; obtain ⟨fore, A⟩ := peel A; obtain ⟨back, A⟩ := peel A; obtain ⟨strengths, A⟩ := peel A; obtain ⟨lucks, A⟩ := peel A
  --> leaves : ∀ i < BINS, binsize i ≤ fkeys (binkind i) ∧ ∀ p < max (binsize i - 1) (2 ^ binsize i), (binsize i - 1 ≤ p ∨ binkey i p < binkey i (p + 1)) ∧ isleaf i p = 1
  --> fore : ∀ i < 3686400, (2 ^ (i / 16384 % 15) * if i / 16384 / 15 ≤ i / 16384 % 15 then 1 else 0) ≤ i % 16384 ∨ ∀ j < 9, fkeys (j / 3) < fones (i % 16384) ∨ j / 3 + j % 3 = 0 ∨ j / 3 + j % 3 = 2 ∨ isforepick (i / 16384 % 15) (i / 16384 / 15) (j / 3) (j % 3) (i % 16384) = 1
  --> back : ∀ i < 12288, fkeys (i % 3) < fones (i / 3) ∨ ∀ j < 4096, fkeys (i % 3) < fones (4096 * (i / 3) + j) ∨ isbackpick (i % 3) (4096 * (i / 3) + j) (backrun (i % 3) (4096 * (i / 3) + j)) = 1
  --> A✝¹ : ∀ i < max 9 (max 128 4194304), (9 ≤ i ∨ i / 3 + i % 3 = 0 ∨ i / 3 + i % 3 = 2 ∨ 0 < FSTRENGTH (i / 3) (i % 3) ∧ (FSUPPLY * if i / 3 + i % 3 = 4 then KMULT else 0.5) ^ 2 ≤ FSTRENGTH (i / 3) (i % 3) * FSTRENGTH (i % 3) (i / 3)) ∧ (128 ≤ i ∨ (fkeep i = ∑ r ∈ Finset.range 1024, if i ≤ fluck r then 1 else 0) ∧ 1024 ≤ ↑(fkeep i) * 1.25 ^ i) ∧ (4194304 ≤ i ∨ descend 0 i = 0)
  --> strengths : ∀ i < 9, i / 3 + i % 3 = 0 ∨ i / 3 + i % 3 = 2 ∨ 0 < FSTRENGTH (i / 3) (i % 3) ∧ (FSUPPLY * if i / 3 + i % 3 = 4 then KMULT else 0.5) ^ 2 ≤ FSTRENGTH (i / 3) (i % 3) * FSTRENGTH (i % 3) (i / 3)
  --> A✝ : ∀ i < max 128 4194304, (128 ≤ i ∨ (fkeep i = ∑ r ∈ Finset.range 1024, if i ≤ fluck r then 1 else 0) ∧ 1024 ≤ ↑(fkeep i) * 1.25 ^ i) ∧ (4194304 ≤ i ∨ descend 0 i = 0)
  --> lucks : ∀ i < 128, (fkeep i = ∑ r ∈ Finset.range 1024, if i ≤ fluck r then 1 else 0) ∧ 1024 ≤ ↑(fkeep i) * 1.25 ^ i
  --> A : ∀ i < 4194304, 4194304 ≤ i ∨ descend 0 i = 0
  refine ⟨T, B, ⟨a, b, runs, seams⟩, ⟨c, entries, nodes⟩, grid 4 11 (grid 44 128 units), fun c h => (leaves c h).imp id peel, grid 15 15 (grid 225 16384 fun i h => (fore i h).imp id (grid 3 3)),
    grid 4096 3 back, ⟨d, grid 3 3 strengths⟩, stake, lucks, e, f, fun g h => (A g h).resolve_left h.not_ge⟩

variable {g G : ℕ → ℕ} {a h n p q s x y z : ℕ}

def Fits (n : ℕ) (g : ℕ → ℕ) : Prop := Rising n g ∧ ∀ i < n, 2825000 < g i ∧ g i < 5395000

theorem site_mem : site x ∈ listed n g ↔ Hits n g x := by simp only [mem_listed, site_inj, Hits]

theorem fits (r : Rising n g) (w : Within 500 (listed n g)) : Fits n g := ⟨r, fun i h => by coords [w _ (site_mem.2 ⟨i, h, rfl⟩)]⟩

theorem Fits.sweep (H : Fits n g) (s p q) (z : G 0 = 0) (e : ∀ i, G (i + 1) = if s = 0 then g i + p - q else q + p - g (n - (i + 1)))
    (h : q < 2825000 + p ∧ p < 2825000 + q ∧ 5395000 < p + q ∧ p + q < 11200000) :
    Sweep G (fun x => Hits n g (if s = 0 then x + q - p else q + p - x)) 8388607 n := by
  obtain ⟨r, w⟩ := H
  --> r : Rising n g;  w : ∀ i < n, 2825000 < g i ∧ g i < 5395000
  refine Floor.sweep z (fun i _ => ?_) ?_ fun y _ _ => ⟨fun ⟨i, _, _⟩ => ⟨(if s = 0 then i else n - (i + 1)) + 1, ?_⟩, fun ⟨i, _, _⟩ => ?_⟩
  --> i : ℕ;  x✝ : i < n  ⊢ G i < G (i + 1)
  · have := r (i - 1) i; have := r (n - (i + 1)) (n - i); have := w i; have := w (n - (i + 1))
    --> this✝² : i - 1 < i → i < n → g (i - 1) < g i
    --> this✝¹ : n - (i + 1) < n - i → n - i < n → g (n - (i + 1)) < g (n - i)
    --> this✝ : i < n → 2825000 < g i ∧ g i < 5395000
    --> this : n - (i + 1) < n → 2825000 < g (n - (i + 1)) ∧ g (n - (i + 1)) < 5395000
    cases i <;> simp only [e, z, Nat.add_sub_cancel] at * <;> split <;> omega
  --> ⊢ G n ≤ 8388607
  · have := w (n - 1); have := w 0
    --> this✝ : n - 1 < n → 2825000 < g (n - 1) ∧ g (n - 1) < 5395000
    --> this : 0 < n → 2825000 < g 0 ∧ g 0 < 5395000
    cases n <;> grind
  --> y : ℕ;  x✝² : y ≤ 8388607;  x✝¹ : 0 < y;  x✝ : Hits n g (if s = 0 then y + q - p else q + p - y)
  --> i : ℕ;  left✝ : i < n;  right✝ : g i = if s = 0 then y + q - p else q + p - y
  --> ⊢ (if s = 0 then i else n - (i + 1)) + 1 ≤ n ∧ G ((if s = 0 then i else n - (i + 1)) + 1) = y
  · have := w i; /-> this : i < n → 2825000 < g i ∧ g i < 5395000 -/ grind
  --> y : ℕ;  x✝² : y ≤ 8388607;  x✝¹ : 0 < y;  x✝ : ∃ i ≤ n, G i = y;  i : ℕ;  left✝ : i ≤ n
  --> right✝ : G i = y  ⊢ Hits n g (if s = 0 then y + q - p else q + p - y)
  obtain _ | i := i; /-> left✝ : 0 ≤ n;  right✝ : G 0 = y -/ omega
  --> left✝ : i + 1 ≤ n;  right✝ : G (i + 1) = y
  exact ⟨if s = 0 then i else n - (i + 1), by have := e i; /-> this : G (i + 1) = if s = 0 then g i + p - q else q + p - g (n - (i + 1))  ⊢ (if s = 0 then i else n - (i + 1)) < n ∧ g (if s = 0 then i else n - (i + 1)) = if s = 0 then y + q - p else q + p - y -/ split_ifs at * <;> omega⟩

theorem Fits.plain (H : Fits n g) : Sweep (Nat.rec 0 fun i _ => g i) (Hits n g) 8388607 n := by
  simpa only [↓reduceIte, Nat.add_sub_cancel] using H.sweep (G := Nat.rec 0 fun i _ => g i) 0 4110084 4110084 rfl (fun _ => by simp) (by omega)

structure Side (a h : ℕ) : Prop extends Sound where
  entry : isentry a = 1
  object : isobject h = 1

scoped notation "Hidden" a:max h:max => keymask (binsize (obin h)) (obin h) a
scoped notation "Class" a:max h:max => leafclass (obin h) (Hidden a h)
scoped notation "Item" a:max h:max => fitem a h (obin h)

theorem okind_lt (h) : okind h < 3 := by rw [okind]; /-> ⊢ min (h % 8388608) 2 < 3 -/ omega

theorem iscut_iff : iscut a n = 1 ↔ card a < tsize n ∧ ∀ i < card a, (InNode n) (nth i a) := by
  rw [iscut, one_ne_zero.ite_eq_left_iff]; refine and_congr_right' ?_
  --> ⊢ isinside (card a) a n = 1 ↔ ∀ i < card a, Hits (tsize n) (tsite n) (nth i a)
  induction card a with rw [isinside]
  --> ⊢ (if 0 = 0 then 1 else if nodeseat (tsize n) n (nth (0 - 1) a) = 0 then 0 else isinside (0 - 1) a n) = 1 ↔ ∀ i < 0, Hits (tsize n) (tsite n) (nth i a)
  | zero => simp
  | succ i ih => 
    --> i : ℕ;  ih : isinside i a n = 1 ↔ ∀ i_1 < i, Hits (tsize n) (tsite n) (nth i_1 a)
    --> ⊢ (if i + 1 = 0 then 1 else if nodeseat (tsize n) n (nth (i + 1 - 1) a) = 0 then 0 else isinside (i + 1 - 1) a n) = 1 ↔ ∀ i_1 < i + 1, Hits (tsize n) (tsite n) (nth i_1 a)
    rw [Nat.forall_lt_succ_right, ← ih, ← nodeseat_pos, if_neg i.add_one_ne_zero, Nat.add_sub_cancel]
    --> ⊢ (if nodeseat (tsize n) n (nth i a) = 0 then 0 else isinside i a n) = 1 ↔ isinside i a n = 1 ∧ 0 < nodeseat (tsize n) n (nth i a)
    generalize nodeseat .. = x, isinside .. = y; clear ih; /-> x y : ℕ  ⊢ (if x = 0 then 0 else y) = 1 ↔ y = 1 ∧ 0 < x -/ grind

theorem fslack_lt : fslack a n p q < 128 := by simp only [fslack]; /-> ⊢ (if nth (card a - 1) a = if tsize n = 0 then 0 else tsite n (tsize n - 1) then 0 else min (picksurplus p (tsize n) + 2 * (min (1600 - nth 0 a / 2568) (tbehind n) + tahead n + max (nth (card a - 1) a) (if tsize n = 0 then 0 else tsite n (tsize n - 1)) / 2568) - 2 * (max (nth (card a - 1) a / 2568) 1600 + routerelief q)) 127) < 128 -/ exact (ite_le_sup ..).trans_lt (by simp)

namespace Side
variable (H : Side a h)
include H

theorem big : Entry Born.s0 a := H.born.source.entry H.entry

theorem node : Node (onode h) := H.tab.node (H.tab.rows.object H.object).1

theorem within : Within 500 (symmDiff (sites a) (S (onode h))) := fun _ e =>
  (Finset.mem_symmDiff.1 e).elim (H.big.within _ ·.1) (H.node.within.mono (by simp) _ ·.1)

theorem sizes : card a < 15 ∧ tsize (onode h) < 11 ∧ 2961000 < oend h ∧ oend h < 5259000 := by
  coords [(H.born.card_sites H.entry).2.2, H.node.size, Nat.le_of_lt_succ (H.tab.rows.object H.object).2]

theorem sweeps (s) (hy : 1300000 < y ∧ y < 6900000) : let back (x) := if s = 0 then x + y - 4110084 else y + 4110084 - x
    Sweep (abead s a y) (fun x => (InEntry a) (back x)) 8388607 (card a) ∧
    Sweep (nbead s (onode h) y) (fun x => (InNode (onode h)) (back x)) 8388607 (tsize (onode h)) := by
  refine ⟨(fits H.big.rising H.big.within).sweep _ _ _ ?_ ?_ (by omega), (fits H.node.rising (H.node.within.mono (by simp))).sweep _ _ _ ?_ ?_ (by omega)⟩ <;>
    simp +contextual [abead, nbead, oview]

theorem finish_eq (hz : 2961000 < z ∧ z < 5259000) : finish (abead 0 a z) z (card a) 0 ROOT = a := by
  obtain ⟨r, w⟩ := fits H.big.rising H.big.within
  --> r : Rising (card a) fun x => nth x a
  --> w : ∀ i < card a, 2825000 < (fun x => nth x a) i ∧ (fun x => nth x a) i < 5395000
  have e (i) (l : i < card a) : abead 0 a z (i + 1) + z = nth i a + 4110084 ∧ 2825000 < nth i a ∧ nth i a < 5395000 := by
    have := w i l; simp [abead, oview] at this ⊢; /-> this : 2825000 < nth i a ∧ nth i a < 5395000  ⊢ nth i a + 4110084 - z + z = nth i a + 4110084 ∧ 2825000 < nth i a ∧ nth i a < 5395000 -/ omega
  generalize abead 0 a z = g at e
  --> g : ℕ → ℕ
  --> e : ∀ i < card a, g (i + 1) + z = nth i a + 4110084 ∧ 2825000 < nth i a ∧ nth i a < 5395000
  --> ⊢ finish g z (card a) 0 ROOT = a
  have (i) (l : i < card a) (h) : finish g z i (g (i + 1)) h = arrive (spelt (nth · a) i h) * 8388608 + (8220168 - nth 0 a) := by
    induction i generalizing h with (rw [finish, spelt]; have := e _ l)
    --> l : 0 < card a;  this : g (0 + 1) + z = nth 0 a + 4110084 ∧ 2825000 < nth 0 a ∧ nth 0 a < 5395000
    --> ⊢ arrive h * 8388608 + (12330252 - (g (0 + 1) + z)) = arrive h * 8388608 + (8220168 - nth 0 a)
    | zero => omega
    | succ i ih =>
      --> ih : i < card a → ∀ (h : ℕ), finish g z i (g (i + 1)) h = arrive (spelt (fun x => nth x a) i h) * 8388608 + (8220168 - nth 0 a)
      --> l : i + 1 < card a
      --> this : g (i + 1 + 1) + z = nth (i + 1) a + 4110084 ∧ 2825000 < nth (i + 1) a ∧ nth (i + 1) a < 5395000
      --> ⊢ finish g z i (g (i + 1)) (fstep h (g (i + 1 + 1) - g (i + 1))) = arrive (spelt (fun x => nth x a) i (descend h (nth (i + 1) a - nth i a))) * 8388608 + (8220168 - nth 0 a)
      have := e i (by omega); have : nth i a < nth (i + 1) a := r i _ i.lt_add_one l
      rw [ih (by omega), fstep, if_neg (by omega), show _ % 4194304 = nth (i + 1) a - nth i a by omega]
  obtain ⟨i, e⟩ := Nat.exists_eq_add_one.2 H.big.pos
  --> i : ℕ;  e : card a = i + 1
  refine .trans ?_ H.big.found
  --> ⊢ finish g z (card a) 0 ROOT = candidate (card a) fun x => nth x a
  rw [e, finish, this i (by omega), fstep, if_pos (Nat.zero_sub _), candidate, Nat.add_sub_cancel]

theorem kinds : isstocked (oitem h) = 1 ∧ itemowner (oitem h) = onode h ∧ oitem h % 8388608 = okind h ∧ oitem h / 8388608 = h / 8388608 ∧
    (okind h < 2 → oitem h = h) ∧ (okind h = 1 → tend (h / 8388608) = oend h) ∧ (okind h = 2 → onode h * 8388608 + oend h = h) := by
  have s := isstocked_.eq ▸ H.stocked
  --> s : isstocked 0 = 1 ∧ (∀ e < TENTRIES, isstocked (e * 8388608 + 1) = 1) ∧ ∀ n < TNODES, isstocked (n * 8388608 + 2) = 1
  obtain ⟨l, e⟩ := isobject_iff.1 H.object
  --> l : h / 8388608 < TENTRIES
  --> e : h = 0 ∨ h % 8388608 = 1 ∨ h / 8388608 < TNODES ∧ len (site (h % 8388608)) < 448
  replace e := e.imp3 id id (And.imp id fun e => (end_range e).1)
  --> e : h = 0 ∨ h % 8388608 = 1 ∨ h / 8388608 < TNODES ∧ 2 ≤ h % 8388608
  clear H; simp only [itemowner, oitem, onode, okind, oend]
  simp only [show (h / 8388608 * 8388608 + min (h % 8388608) 2) / 8388608 = h / 8388608 by omega]
  obtain e | e | e := e
  --> e : h = 0  ⊢ (long)
  · simp [e, s.1]
  --> e : h % 8388608 = 1  ⊢ (long)
  · simp [e, s.2.1 _ l, show h ≠ 0 by omega]; /-> ⊢ h / 8388608 * 8388608 + 1 = h -/ omega
  --> e : h / 8388608 < TNODES ∧ 2 ≤ h % 8388608  ⊢ (long)
  · simp [e, s.2.2 _ e.1, show h ≠ 0 ∧ h % 8388608 ≠ 1 by omega]; /-> ⊢ h / 8388608 * 8388608 + h % 8388608 = h -/ omega

theorem bin : binkind (obin h) = okind h ∧ min (Class a h) 2 = okind h ∧ (Class a h) < 4 ∧ obin h < BINS ∧ FEXCESS (onode h) < 128 ∧
    isitem (Class a h) (oitem h) (onode h) (obin h) (Item a h) = 1 ∧ (okind h = 1 → binend (obin h) = oend h) ∧ ∀ x, (InBin (obin h)) x → (InNode (onode h)) x := by
  have := H.kinds.1
  --> this : isstocked (oitem h) = 1
  simp only [isstocked, one_ne_zero.ite_eq_left_iff, H.kinds.2.1, H.kinds.2.2.1, H.kinds.2.2.2.1, ← obin.eq_1, Finset.sum_eq_zero_iff] at this
  --> this : obin h < BINS ∧ binkind (obin h) = okind h ∧ FEXCESS (onode h) < 128 ∧ (okind h ≠ 1 ∨ binend (obin h) = tend (h / 8388608)) ∧ (∀ i ∈ Finset.range (binsize (obin h)), (if nodeseat (tsize (onode h)) (onode h) (binkey (obin h) i) = 0 then 1 else 0) = 0) ∧ isitem (okind h) (oitem h) (onode h) (obin h) (itemrun (okind h) (oitem h)) = 1 ∧ (okind h ≠ 2 ∨ isitem 3 (oitem h) (onode h) (obin h) (itemrun 3 (oitem h)) = 1)
  obtain ⟨l, k, x, e, s, i⟩ := this
  --> l : obin h < BINS;  k : binkind (obin h) = okind h;  x : FEXCESS (onode h) < 128
  --> e : okind h ≠ 1 ∨ binend (obin h) = tend (h / 8388608)
  --> s : ∀ i ∈ Finset.range (binsize (obin h)), (if nodeseat (tsize (onode h)) (onode h) (binkey (obin h) i) = 0 then 1 else 0) = 0
  --> i : isitem (okind h) (oitem h) (onode h) (obin h) (itemrun (okind h) (oitem h)) = 1 ∧ (okind h ≠ 2 ∨ isitem 3 (oitem h) (onode h) (obin h) (itemrun 3 (oitem h)) = 1)
  have t : (Class a h) = okind h ∨ (Class a h) = 3 ∧ okind h = 2 := by rw [leafclass, fclass, k]; /-> ⊢ (okind h + if okind h = 2 ∧ binsize (obin h) - fones … > 0 then 1 else 0) = okind h ∨ (okind h + if okind h = 2 ∧ binsize (obin h) - fones … > 0 then 1 else 0) = 3 ∧ okind h = 2 -/ split <;> omega
  have := okind_lt h
  --> this : okind h < 3
  refine ⟨k, by omega, by omega, l, x, ?_, by have := H.kinds; omega, fun x ⟨j, l, e⟩ => nodeseat_pos.1 (Nat.pos_of_ne_zero ?_)⟩
  --> ⊢ isitem (leafclass (obin h) (keymask (binsize (obin h)) (obin h) a)) (oitem h) (onode h) (obin h) (fitem a h (obin h)) = 1
  · obtain t | t := t
    --> t : leafclass (obin h) (keymask (binsize (obin h)) (obin h) a) = okind h
    exacts [by rw [fitem, t, i.1], by rw [fitem, t.1]; /-> t : leafclass (obin h) (keymask (binsize (obin h)) (obin h) a) = 3 ∧ okind h = 2  ⊢ isitem 3 (oitem h) (onode h) (obin h) (itemrun 3 (oitem h)) = 1 -/ omega]
  --> x : ℕ;  x✝ : Hits (binsize (obin h)) (binkey (obin h)) x;  j : ℕ;  l : j < binsize (obin h)
  --> e : binkey (obin h) j = x  ⊢ nodeseat (tsize (onode h)) (onode h) x ≠ 0
  · simpa [e] using s j (by simpa)

theorem key (e : (InBin (obin h)) x) : 3948000 < x ∧ x < 4272000 := by coords [H.node.within _ (site_mem.2 (H.bin.2.2.2.2.2.2.2 x e))]

theorem leaf : Fits (binsize (obin h)) (binkey (obin h)) ∧ binsize (obin h) ≤ fkeys (okind h) ∧ isleaf (obin h) (Hidden a h) = 1 :=
  have ⟨k, r, l⟩ := H.leaves _ H.bin.2.2.2.1
  ⟨⟨rising_of_succ fun i h => r i (by omega), fun i l => by have := H.key ⟨i, l, rfl⟩; omega⟩, H.bin.1 ▸ k, l _ (keymask_spec _ _ _ 0).1⟩

theorem routes : routelot (froute 0 a (obin h)) = binlot (obin h) (Class a h) ∧ routelot (froute 1 a (obin h)) = binlot (obin h) (Class a h) ∧
    ((Class a h) < 3 ∨ routeanchor (froute 1 a (obin h)) = leafshown (obin h) (Hidden a h) % 8388608) :=
  (of_bit H.leaf.2.2).imp id (.imp id (·.1))

theorem item : (Item a h) ≠ 0 ∧ itemclass (Item a h) = (Class a h) ∧ itemcode (Item a h) = oitem h ∧ itemnode (Item a h) = onode h :=
  (of_bit H.bin.2.2.2.2.2.1).imp (·.ne') (.imp id (.imp id (·.1)))

theorem mask : let m := entrymask (card a) a (obin h)
    fones m ≤ fkeys (okind h) ∧ fgrade (card a) (entryseat (card a) a 4110084) m = leafgrade (obin h) (Hidden a h) ∧
    entrydigest (card a) a m 0 = bindigest (binsize (obin h)) (obin h) (Hidden a h) 0 := by
  obtain ⟨o, e⟩ := fore_digest (fits H.big.rising H.big.within).plain H.leaf.1.plain (fun _ => rfl) fun _ => rfl
  --> o : fones (entrymask (card a) a (obin h)) = fones (keymask (binsize (obin h)) (obin h) a)
  --> e : ∀ (u : ℕ), entrydigest (card a) a (entrymask (card a) a (obin h)) u = bindigest (binsize (obin h)) (obin h) (keymask (binsize (obin h)) (obin h) a) u
  refine ⟨o.trans_le (le_trans ?_ H.leaf.2.1), ?_, e 0⟩
  --> ⊢ fones (keymask (binsize (obin h)) (obin h) a) ≤ binsize (obin h)
  · induction binsize (obin h) <;> rw [keymask] <;> split_ifs <;> simp <;> omega
  --> ⊢ fgrade (card a) (entryseat (card a) a 4110084) (entrymask (card a) a (obin h)) = …
  have := (entrymask_spec (card a) a (obin h) 4110084).2.2.trans (and_comm.trans (keymask_spec ..).2.2.symm)
  --> this : entrymask (card a) a (obin h) / 2 ^ (card a - entryseat (card a) a 4110084) % 2 = 1 ↔ keymask (binsize (obin h)) (obin h) a / 2 ^ (binsize (obin h) - binseat (binsize (obin h)) (obin h) 4110084) % 2 = 1
  simp only [leafgrade, fgrade]; /-> ⊢ 2 * fones (entrymask (card a) a (obin h)) + entrymask (card a) a (obin h) / 2 ^ (card a - entryseat (card a) a 4110084) % 2 = 2 * fones … + keymask (binsize (obin h)) (obin h) a / 2 ^ (binsize (obin h) - binseat (binsize (obin h)) (obin h) 4110084) % 2 -/ omega

end Side
end Floor
end

section -- Floor.Path
/-! The official path of a tuple leads to it. -/

namespace Floor
open Numerics Tab Big
open scoped Pointwise symmDiff

structure Live (a h k b : ℕ) : Prop extends Side a h where
  right : Side b k
  sites_eq : sites b = mate (sites a) h k
  ne : Term Born.s0 (sites a) h k ≠ 0

/-- `y` and `z` are the same site, as the two sides see it. -/
def Joint (h k y z : ℕ) : Prop := (oturn h k = 0 → y + oend k = z + oend h) ∧ (oturn h k ≠ 0 → y + z = oend h + oend k)

noncomputable def grace (a n i : ℕ) : ℕ := max (picksurplus i (tsize n)) (iscut a n * fgrace (frank a))

variable {a b h k u v y z : ℕ}

theorem Joint.symm (J : Joint h k y z) : Joint k h z y := by rw [Joint] at *; rw [oturn_comm]; /-> J : (oturn h k = 0 → y + oend k = z + oend h) ∧ (oturn h k ≠ 0 → y + z = oend h + oend k)  ⊢ (oturn h k = 0 → z + oend h = y + oend k) ∧ (oturn h k ≠ 0 → z + y = oend k + oend h) -/ omega

theorem oview_cases (s y x) : s = 0 ∧ oview s y x = x + 4110084 - y ∨ s ≠ 0 ∧ oview s y x = y + 4110084 - x := by rw [oview]; /-> ⊢ s = 0 ∧ (if s = 0 then x + 4110084 - y else y + 4110084 - x) = x + 4110084 - y ∨ s ≠ 0 ∧ (if s = 0 then x + 4110084 - y else y + 4110084 - x) = y + 4110084 - x -/ split <;> omega

theorem Fits.count_le {n g} (H : Fits n g) {P Q : ℕ → Prop} {_ : DecidablePred P} {_ : DecidablePred Q} (s)
    (e : ∀ i < n, P i → ∀ x, (if s = 0 then x + 1 else 8220168 - (x + 1)) = g i → Q x) : Nat.count P n ≤ Nat.count Q 8388607 := by
  obtain ⟨r, w⟩ := H
  --> r : Rising n g;  w : ∀ i < n, 2825000 < g i ∧ g i < 5395000
  let back (x) := if s = 0 then x + 1 else 8220168 - (x + 1)
  rw [Nat.count_eq_card_filter_range, Nat.count_eq_card_filter_range]
  --> ⊢ {x ∈ Finset.range n | P x}.card ≤ {x ∈ Finset.range 8388607 | Q x}.card
  refine Finset.card_le_card_of_forall_subsingleton (fun i x => back x = g i) (fun i m => ?_) fun x _ i p j q => ?_
  --> i : ℕ;  m : i ∈ {x ∈ Finset.range n | P x}  ⊢ ∃ b ∈ {x ∈ Finset.range 8388607 | Q x}, back b = g i
  · rw [Finset.mem_filter, Finset.mem_range] at m
    --> m : i < n ∧ P i
    obtain ⟨x, l⟩ : ∃ x < 8388607, back x = g i := ⟨if s = 0 then g i - 1 else 8220167 - g i, by have := w i m.1; simp only [back]; /-> this : 2825000 < g i ∧ g i < 5395000  ⊢ (if s = 0 then g i - 1 else 8220167 - g i) < 8388607 ∧ (if s = 0 then (if s = 0 then g i - 1 else 8220167 - g i) + 1 else 8220168 - ((if s = 0 then g i - 1 else 8220167 - g i) + 1)) = g i -/ split <;> omega⟩
    exact ⟨x, Finset.mem_filter.2 ⟨Finset.mem_range.2 l.1, e i m.1 m.2 x l.2⟩, l.2⟩
  --> x : ℕ;  x✝ : x ∈ {x ∈ Finset.range 8388607 | Q x};  i : ℕ
  --> p : i ∈ {a | a ∈ {x ∈ Finset.range n | P x} ∧ back x = g a};  j : ℕ
  --> q : j ∈ {a | a ∈ {x ∈ Finset.range n | P x} ∧ back x = g a}  ⊢ i = j
  simp only [Set.mem_ofPred, Finset.mem_filter, Finset.mem_range] at p q
  --> p : (i < n ∧ P i) ∧ back x = g i;  q : (j < n ∧ P j) ∧ back x = g j
  have := r i j; have := r j i; /-> this✝ : i < j → j < n → g i < g j;  this : j < i → i < n → g j < g i -/ omega

namespace Live
variable (L : Live a h k b)
include L

theorem symm : Live b k h a := ⟨L.right, L.toSide, by rw [L.sites_eq, mate_mate], by rw [L.sites_eq, Term_symm]; /-> ⊢ Term Born.s0 (sites a) h k ≠ 0 -/ exact L.ne⟩

theorem charged : okind h + okind k ≠ 0 ∧ okind h + okind k ≠ 2 ∧ sites a ∆ S (onode h) ≠ ∅ := by
  refine ⟨?_, ?_, ?_⟩ <;> refine fun e => L.ne ?_ <;> simp [Term_def, factor, charge, oturn, seen, ↓e]

theorem carry (e : site u ∈ sites a ∆ S (onode h)) : ∃ v, site v ∈ sites b ∆ S (onode k) ∧ 0 < u ∧ 0 < v ∧ Joint h k u v := by
  obtain ⟨w, m, r⟩ : ∃ w ∈ sites b ∆ S (onode k), -site (oend k) + w = if oturn h k = 0 then site u - site (oend h) else site (oend h) - site u := by
    refine Finset.mem_vadd_finset.1 (show _ ∈ seen k (sites b) from ?_)
    --> ⊢ (if oturn h k = 0 then site u - site (oend h) else site (oend h) - site u) ∈ (seen k) (sites b)
    rw [L.sites_eq, seen_mate, turn]; /-> ⊢ … ∈ if oturn h k = 0 then (seen h) (sites a) else -(seen h) (sites a) -/ split <;> simpa [seen, mem_shifted, ↓Finset.mem_neg']
  obtain ⟨v, rfl⟩ : ∃ v, site v = w := ⟨_, site_spot ((L.right.within _ m).trans (by simp))⟩
  refine ⟨v, m, by coords [L.within _ e], by coords [L.right.within _ m], fun s => ?_, fun s => ?_⟩
  --> s : oturn h k = 0  ⊢ u + oend k = v + oend h
  exacts [by coords [r.trans (if_pos s)], by coords [r.trans (if_neg s)]]

theorem parity (H : ∀ y z, 0 < y → 0 < z → Joint h k y z → (y = u ↔ z = v)) :
    ((InEntry a) u ↔ (InNode (onode h)) u) ↔ ((InEntry b) v ↔ (InNode (onode k)) v) := by
  have : site u ∈ sites a ∆ S (onode h) ↔ site v ∈ sites b ∆ S (onode k) :=
    ⟨fun e => have ⟨_, m, p, q, J⟩ := L.carry e; (H _ _ p q J).1 rfl ▸ m, fun e => have ⟨_, m, p, q, J⟩ := L.symm.carry e; (H _ _ q p J.symm).2 rfl ▸ m⟩
  simp only [Finset.mem_symmDiff, sites, S, site_mem] at this
  --> this : Hits (card a) (fun x => nth x a) u ∧ ¬Hits (tsize (onode h)) (tsite (onode h)) u ∨ Hits (tsize (onode h)) (tsite (onode h)) u ∧ ¬Hits (card a) (fun x => nth x a) u ↔ Hits (card b) (fun x => nth x b) v ∧ ¬Hits (tsize (onode k)) (tsite (onode k)) v ∨ Hits (tsize (onode k)) (tsite (onode k)) v ∧ ¬Hits (card b) (fun x => nth x b) v
  clear * - this; grind

theorem pick : let i := fforepick a h k
    (pickmate i = okind k ∧ pickturn i = oturn h k ∧ pickgrade i = leafgrade (obin h) (Hidden a h) ∧ picklabel a i = leaflabel 0 (obin h) (Hidden a h)) ∧
    FSTRENGTH (okind h) (okind k) * FOREGAIN (okind h) (leafgrade (obin h) (Hidden a h)) * 1.25 ^ grace a (onode h) i * (lotlast (viewlot a (onode h) i) + 1 : ℕ) ≤
      RATE (frank a) * lotodds (entrylot a) i * fsigma (okind h) (tsize (onode h)) := by
  obtain ⟨m, z, -⟩ := entrymask_spec (card a) a (obin h) 4110084
  --> m : entrymask (card a) a (obin h) < 2 ^ card a;  z : entryseat (card a) a 4110084 ≤ card a
  have := (L.forepicks _ (z.trans_lt L.sizes.1) _ L.sizes.1 _ (m.trans_le (Nat.pow_le_pow_right two_pos (Nat.le_of_lt_succ L.sizes.1)))).resolve_left
    (by rwa [if_pos z, mul_one, not_le]) _ (okind_lt h) _ (okind_lt k)
  --> this : fkeys (okind h) < fones (entrymask (card a) a (obin h)) ∨ okind h + okind k = 0 ∨ okind h + okind k = 2 ∨ isforepick (card a) (entryseat (card a) a 4110084) (okind h) (okind k) (entrymask (card a) a (obin h)) = 1
  simp only [L.mask.1.not_gt, L.charged, false_or, isforepick, one_ne_zero.ite_eq_left_iff, ← fforepick.eq_1, ← frank.eq_1, ← entrylot.eq_1, L.mask] at this
  obtain ⟨p, m, g, s, t, e⟩ := this
  --> p : 0 < fforepick a h k;  m : pickmask (fforepick a h k) = entrymask (card a) a (obin h)
  --> g : pickgrade (fforepick a h k) = leafgrade (obin h) (keymask (binsize (obin h)) (obin h) a)
  --> s : pickkind (fforepick a h k) = okind h;  t : pickmate (fforepick a h k) = okind k
  have c : iscut a (onode h) < 2 := by rw [iscut]; /-> ⊢ (if card a < tsize (onode h) ∧ isinside (card a) a (onode h) = 1 then 1 else 0) < 2 -/ split <;> decide
  specialize e (iscut a (onode h) + tsize (onode h) * 2) (by linarith only [c, L.sizes.2.1])
  rw [Nat.add_mul_div_right _ _ two_pos, Nat.add_mul_mod_self_right, Nat.div_eq_of_lt c, Nat.mod_eq_of_lt c, zero_add] at e
  replace e := e.resolve_left (by rw [iscut]; generalize isinside .. = x, card a = y, tsize _ = z; clear * -; /-> y z : ℕ  ⊢ ¬(if y < z then 1 else 0) < if y < z ∧ isinside y a (onode h) = 1 then 1 else 0 -/ grind)
  simp only [pickturn, oturn, picklabel, leaflabel, viewlot, grace, p.ne', m, g, s, t, L.mask, L.bin.1, ↓reduceIte, e, and_self]

theorem view : let m := viewmask 24 (oturn h k) a (onode h) (card a) (tsize (onode h)) (obin k) (oview (oturn h k) 4110084 (oend h)) (oend k)
    m < 2 ^ viewsize (card a) (tsize (onode h)) (leafgrade (obin h) (Hidden a h)) (iscut a (onode h)) ∧ fones m + fones (Hidden b k) = binsize (obin k) ∧
    ∃ w, viewdigest 24 (oturn h k) a (onode h) (card a) (tsize (onode h)) m 0 = w + 1 ∧
      Akin (obin k) (oview (oturn h k) 4110084 (oend h)) (oend k) (True ∧ m = 0) w (leafshown (obin k) (Hidden b k)) := by
  obtain ⟨A, N⟩ := L.sweeps (y := 4110084) (oturn h k) (by omega)
  --> A : Sweep (abead (oturn h k) a 4110084) (fun x => Hits (card a) (fun i => nth i a) ((fun x => if oturn h k = 0 then x + 4110084 - 4110084 else 4110084 + 4110084 - x) x)) 8388607 (card a)
  --> N : Sweep (nbead (oturn h k) (onode h) 4110084) (fun x => Hits (tsize (onode h)) (tsite (onode h)) ((fun x => if oturn h k = 0 then x + 4110084 - 4110084 else 4110084 + 4110084 - x) x)) 8388607 (tsize (onode h))
  have := L.sizes; have := L.right.sizes; have := oview_cases (oturn h k) 4110084 (oend h)
  --> this✝¹ : card a < 15 ∧ tsize (onode h) < 11 ∧ 2961000 < oend h ∧ oend h < 5259000
  --> this✝ : card b < 15 ∧ tsize (onode k) < 11 ∧ 2961000 < oend k ∧ oend k < 5259000
  --> this : oturn h k = 0 ∧ oview (oturn h k) 4110084 (oend h) = oend h + 4110084 - 4110084 ∨ oturn h k ≠ 0 ∧ oview (oturn h k) 4110084 (oend h) = 4110084 + 4110084 - oend h
  generalize oview _ _ _ = y at *
  --> y : ℕ
  --> this : oturn h k = 0 ∧ y = oend h + 4110084 - 4110084 ∨ oturn h k ≠ 0 ∧ y = 4110084 + 4110084 - oend h
  --> ⊢ let m := viewmask 24 (oturn h k) a (onode h) (card a) (tsize (onode h)) (obin k) y (oend k); … ∧ … ∧ ∃ w, … ∧ Akin (obin k) y (oend k) (True ∧ m = 0) w …
  constructor
  --> ⊢ viewmask 24 (oturn h k) a (onode h) (card a) (tsize (onode h)) (obin k) y (oend k) < 2 ^ viewsize (card a) (tsize (onode h)) (leafgrade (obin h) (keymask (binsize (obin h)) (obin h) a)) (iscut a (onode h))
  · obtain ⟨n, l, e⟩ := viewmask_lt (f := 24) (c := obin k) (y := y) (z := oend k) A N (by omega)
    --> n : ℕ;  l : viewmask 24 (oturn h k) a (onode h) (card a) (tsize (onode h)) (obin k) y (oend k) < 2 ^ n
    --> e : n + 2 * Nat.count (fun x => Hits (card a) (fun i => nth i a) ((fun x => if oturn h k = 0 then x + 4110084 - 4110084 else 4110084 + 4110084 - x) (x + 1)) ∧ Hits (tsize (onode h)) (tsite (onode h)) ((fun x => if oturn h k = 0 then x + 4110084 - 4110084 else 4110084 + 4110084 - x) (x + 1))) 8388607 = card a + tsize (onode h)
    refine l.trans_le (Nat.pow_le_pow_right two_pos (Nat.le_sub_of_add_le (le_trans ?_ e.le)))
    --> ⊢ (n + 2 * if iscut a (onode h) = 1 then card a else leafgrade (obin h) … / 2) ≤ n + 2 * Nat.count (fun x => Hits (card a) (fun i => nth i a) ((fun x => if oturn h k = 0 then x + 4110084 - 4110084 else 4110084 + 4110084 - x) (x + 1)) ∧ Hits (tsize (onode h)) (tsite (onode h)) ((fun x => if oturn h k = 0 then x + 4110084 - 4110084 else 4110084 + 4110084 - x) (x + 1))) 8388607
    rw [add_le_add_iff_left, mul_le_mul_iff_right₀ two_pos]; split <;> rename_i c
    --> c : iscut a (onode h) = 1  ⊢ card a ≤ …
    · refine (Nat.count_true _).ge.trans ((fits L.big.rising L.big.within).count_le (oturn h k) fun i l _ x e => ?_)
      --> i : ℕ;  l : i < card a;  x✝ : True;  x : ℕ
      --> e : (if oturn h k = 0 then x + 1 else 8220168 - (x + 1)) = nth i a
      --> ⊢ Hits (card a) (fun i => nth i a) ((fun x => if oturn h k = 0 then x + 4110084 - 4110084 else 4110084 + 4110084 - x) (x + 1)) ∧ Hits (tsize (onode h)) (tsite (onode h)) ((fun x => if oturn h k = 0 then x + 4110084 - 4110084 else 4110084 + 4110084 - x) (x + 1))
      simp only [Nat.add_sub_cancel, Nat.reduceAdd, e]; /-> ⊢ Hits (card a) (fun i => nth i a) (nth i a) ∧ Hits (tsize (onode h)) (tsite (onode h)) (nth i a) -/ exact ⟨⟨i, l, rfl⟩, (iscut_iff.1 c).2 i l⟩
    --> c : ¬iscut a (onode h) = 1
    --> ⊢ leafgrade (obin h) (keymask (binsize (obin h)) (obin h) a) / 2 ≤ Nat.count (fun x => Hits (card a) (fun i => nth i a) ((fun x => if oturn h k = 0 then x + 4110084 - 4110084 else 4110084 + 4110084 - x) (x + 1)) ∧ Hits (tsize (onode h)) (tsite (onode h)) ((fun x => if oturn h k = 0 then x + 4110084 - 4110084 else 4110084 + 4110084 - x) (x + 1))) 8388607
    rw [show _ / 2 = fones (Hidden a h) by rw [leafgrade, fgrade]; omega, fones_keymask]
    --> ⊢ Nat.count (fun i => Hits (card a) (fun i => nth i a) (binkey (obin h) i)) (binsize (obin h)) ≤ …
    refine L.leaf.1.count_le (oturn h k) fun i l m x e => ?_
    --> i : ℕ;  l : i < binsize (obin h);  m : Hits (card a) (fun i => nth i a) (binkey (obin h) i);  x : ℕ
    --> e : (if oturn h k = 0 then x + 1 else 8220168 - (x + 1)) = binkey (obin h) i
    --> ⊢ Hits (card a) (fun i => nth i a) ((fun x => if oturn h k = 0 then x + 4110084 - 4110084 else 4110084 + 4110084 - x) (x + 1)) ∧ Hits (tsize (onode h)) (tsite (onode h)) ((fun x => if oturn h k = 0 then x + 4110084 - 4110084 else 4110084 + 4110084 - x) (x + 1))
    simp only [Nat.add_sub_cancel, Nat.reduceAdd, e]; /-> ⊢ Hits (card a) (fun i => nth i a) (binkey (obin h) i) ∧ Hits (tsize (onode h)) (tsite (onode h)) (binkey (obin h) i) -/ exact ⟨m, L.bin.2.2.2.2.2.2.2 _ ⟨i, l, rfl⟩⟩
  --> ⊢ fones (viewmask 24 (oturn h k) a (onode h) (card a) (tsize (onode h)) (obin k) y (oend k)) + … = binsize (obin k) ∧ ∃ w, viewdigest 24 (oturn h k) a (onode h) (card a) (tsize (onode h)) (viewmask 24 (oturn h k) a (onode h) (card a) (tsize (onode h)) (obin k) y (oend k)) 0 = w + 1 ∧ Akin (obin k) y (oend k) (True ∧ viewmask 24 (oturn h k) a (onode h) (card a) (tsize (onode h)) (obin k) y (oend k) = 0) w …
  have C := L.right.leaf.1.sweep (G := Nat.rec 0 fun i _ => binkey (obin k) i + y - oend k) 0 y (oend k) rfl (fun _ => rfl) (by omega)
  --> C : Sweep (fun t => Nat.rec 0 (fun i x => binkey (obin k) i + y - oend k) t) (fun x => Hits (binsize (obin k)) (binkey (obin k)) (if 0 = 0 then x + oend k - y else oend k + y - x)) 8388607 (binsize (obin k))
  refine (back_digest A N C (fun _ => rfl) (fun x e => ?_) (by omega) (by omega) rfl).imp id (· _ _ _ (by simp [Akin]))
  --> x : ℕ;  e : Hits (binsize (obin k)) (binkey (obin k)) (x + oend k - y)
  --> ⊢ y < x + oend k ∧ x + oend k - y < 8388608 ∧ (Hits (card b) (fun i => nth i b) (x + oend k - y) ↔ (Hits (card a) (fun i => nth i a) ((fun x => if oturn h k = 0 then x + 4110084 - 4110084 else 4110084 + 4110084 - x) x) ↔ Hits (tsize (onode h)) (tsite (onode h)) ((fun x => if oturn h k = 0 then x + 4110084 - 4110084 else 4110084 + 4110084 - x) x)))
  have := L.right.key e
  --> this : 3948000 < x + oend k - y ∧ x + oend k - y < 4272000
  refine ⟨by omega, by omega, ((L.parity fun _ _ _ _ ⟨_, _⟩ => ?_).trans (iff_true_right (L.right.bin.2.2.2.2.2.2.2 _ e))).symm⟩
  --> x✝² : 0 < x✝⁴;  x✝¹ : 0 < x✝³;  x✝ : Joint h k x✝⁴ x✝³
  --> left✝ : oturn h k = 0 → x✝⁴ + oend k = x✝³ + oend h
  --> right✝ : oturn h k ≠ 0 → x✝⁴ + x✝³ = oend h + oend k  ⊢ x✝⁴ = … x ↔ x✝³ = x + oend k - y
  beta_reduce; /-> ⊢ (x✝⁴ = if oturn h k = 0 then x + 4110084 - 4110084 else 4110084 + 4110084 - x) ↔ x✝³ = x + oend k - y -/ split <;> omega

theorem back : let i := fforepick a h k; let j := fbackpick a h k
    BACKGAIN (okind k) (binsize (obin k) - fones (Hidden b k)) ≤ lotshare (viewlot a (onode h) i) j ∧ (ispinned i j = 1 ↔ (Class b k) = 3) ∧
    ∃ w p, pickdigest a (onode h) i j = w + 1 ∧ ((Class b k) = 3 → ¬ p) ∧ Akin (obin k) (oview (oturn h k) 4110084 (oend h)) (oend k) p w (leafshown (obin k) (Hidden b k)) := by
  obtain ⟨l, o, w, e, R⟩ := L.view
  --> l : viewmask 24 (oturn h k) a (onode h) (card a) (tsize (onode h)) (obin k) (oview (oturn h k) 4110084 (oend h)) (oend k) < 2 ^ viewsize (card a) (tsize (onode h)) (leafgrade (obin h) (keymask (binsize (obin h)) (obin h) a)) (iscut a (onode h))
  --> o : fones (viewmask 24 (oturn h k) a (onode h) (card a) (tsize (onode h)) (obin k) (oview (oturn h k) 4110084 (oend h)) (oend k)) + fones (keymask (binsize (obin k)) (obin k) b) = binsize (obin k)
  --> w : ℕ
  --> e : viewdigest 24 (oturn h k) a (onode h) (card a) (tsize (onode h)) (viewmask 24 (oturn h k) a (onode h) (card a) (tsize (onode h)) (obin k) (oview (oturn h k) 4110084 (oend h)) (oend k)) 0 = w + 1
  --> R : Akin (obin k) (oview (oturn h k) 4110084 (oend h)) (oend k) (True ∧ viewmask 24 (oturn h k) a (onode h) (card a) (tsize (onode h)) (obin k) (oview (oturn h k) 4110084 (oend h)) (oend k) = 0) w (leafshown (obin k) (keymask (binsize (obin k)) (obin k) b))
  rw [fbackpick]
  generalize viewmask 24 .. = m at *
  --> m : ℕ
  --> l : m < 2 ^ viewsize (card a) (tsize (onode h)) (leafgrade (obin h) (keymask (binsize (obin h)) (obin h) a)) (iscut a (onode h))
  --> o : fones m + fones (keymask (binsize (obin k)) (obin k) b) = binsize (obin k)
  --> e : viewdigest 24 (oturn h k) a (onode h) (card a) (tsize (onode h)) m 0 = w + 1
  --> R : Akin (obin k) … (oend k) (True ∧ m = 0) w …
  --> ⊢ let i := fforepick a h k; let j := backrun (okind k) m; …
  have := L.sizes; have := L.right.leaf.2.1; have : fones (m / 4096) ≤ _ := fones_div m 12
  --> this✝¹ : card a < 15 ∧ tsize (onode h) < 11 ∧ 2961000 < oend h ∧ oend h < 5259000
  --> this✝ : binsize (obin k) ≤ fkeys (okind k);  this : fones (m / 4096) ≤ fones m
  have v {g c} : viewsize (card a) (tsize (onode h)) g c ≤ 24 := by rw [viewsize]; /-> ⊢ (card a + tsize (onode h) - 2 * if c = 1 then card a else g / 2) ≤ 24 -/ omega
  have := l.trans_le (Nat.pow_le_pow_right two_pos v)
  --> this : m < 2 ^ 24
  have P := (L.backpicks (m / 4096) (by omega) _ (okind_lt k)).resolve_left (by omega) (m % 4096) (by omega)
  --> P : fkeys (okind k) < fones (4096 * (m / 4096) + m % 4096) ∨ isbackpick (okind k) (4096 * (m / 4096) + m % 4096) (backrun (okind k) (4096 * (m / 4096) + m % 4096)) = 1
  rw [Nat.div_add_mod] at P
  --> P : fkeys (okind k) < fones m ∨ isbackpick (okind k) m (backrun (okind k) m) = 1
  obtain ⟨p, q, r⟩ := of_bit (P.resolve_left (by omega))
  --> p : 0 < backrun (okind k) m;  q : pickmask (backrun (okind k) m) = m
  --> r : ∀ k_1 < 25, 2 ^ k_1 ≤ m ∨ BACKGAIN (okind k) (fones m) ≤ lotshare (backlot (okind k) k_1) (backrun (okind k) m)
  simp only [ispinned, leafclass, viewlot, pickdigest, L.pick.1, L.right.bin.1, p.ne', q, Nat.sub_eq_of_eq_add o.symm, ↓reduceIte]
  --> ⊢ BACKGAIN (okind k) (fones m) ≤ lotshare (backlot (okind k) (viewsize (card a) (tsize (onode h)) (leafgrade (obin h) (keymask (binsize (obin h)) (obin h) a)) (iscut a (onode h)))) (backrun (okind k) m) ∧ ((if fclass (okind k) m = 3 then 1 else 0) = 1 ↔ fclass (okind k) (fones m) = 3) ∧ ∃ w p, viewdigest 24 (oturn h k) a (onode h) (card a) (tsize (onode h)) m 0 = w + 1 ∧ (fclass (okind k) (fones m) = 3 → ¬p) ∧ …
  exact ⟨(r _ (Nat.lt_succ_of_le v)).resolve_left l.not_ge, by simp only [one_ne_zero.ite_eq_left_iff, fclass, gt_iff_lt, pos_iff_ne_zero, ne_eq, fones_eq_zero],
    w, _, e, fun t z => (okind_lt k).ne (by simpa [z, fclass] using t), R⟩

theorem pivots {i j x} (hi : fforepick a h k = i) (hj : fbackpick a h k = j) (hx : pickdigest a (onode h) i j = x)
    (hy : y = if ispinned i j = 1 then oview (oturn h k) 4110084 ((x - 1) % 8388608) else oend h)
    (hz : z = if ispinned i j = 1 then routeanchor (froute 1 b (obin k)) else oend k) :
    (x ≠ 0 ∧ viewlabel i x y = leaflabel 1 (obin k) (Hidden b k) ∧ viewlabel i x (oend h) = leaflabel 1 (obin k) (Hidden b k)) ∧
    Joint h k y z ∧ (1300000 < y ∧ y < 6900000) ∧ 2961000 < z ∧ z < 5259000 := by
  obtain ⟨-, P, w, p, e, t, r, R⟩ := hi ▸ hj ▸ L.back
  --> P : ispinned i j = 1 ↔ leafclass (obin k) (keymask (binsize (obin k)) (obin k) b) = 3;  w : ℕ
  --> p : Prop;  e : pickdigest a (onode h) i j = w + 1
  --> t : leafclass (obin k) (keymask (binsize (obin k)) (obin k) b) = 3 → ¬p
  --> r : w / 8388608 = leafshown (obin k) (keymask (binsize (obin k)) (obin k) b) / 8388608
  --> R : (p → w = 0 ∧ leafshown (obin k) (keymask (binsize (obin k)) (obin k) b) = 0) ∧ (¬p → w % 8388608 + oend k = leafshown (obin k) (keymask (binsize (obin k)) (obin k) b) % 8388608 + oview (oturn h k) 4110084 (oend h) ∧ Hits (binsize (obin k)) (binkey (obin k)) (leafshown (obin k) (keymask (binsize (obin k)) (obin k) b) % 8388608))
  obtain rfl := hx.symm.trans e
  --> hx : pickdigest a (onode h) i j = w + 1
  --> hy : y = if ispinned i j = 1 then oview (oturn h k) 4110084 ((w + 1 - 1) % 8388608) else oend h
  --> ⊢ (w + 1 ≠ 0 ∧ viewlabel i (w + 1) y = … ∧ viewlabel i (w + 1) (oend h) = …) ∧ …
  replace R := (em p).imp (fun p => And.intro (mt t (· p)) (R.1 p)) fun p => (R.2 p).imp id L.right.key
  --> R : ¬leafclass (obin k) … = 3 ∧ w = 0 ∧ … = 0 ∨ w % 8388608 + oend k = … % 8388608 + oview (oturn h k) 4110084 (oend h) ∧ 3948000 < leafshown (obin k) (keymask (binsize (obin k)) (obin k) b) % 8388608 ∧ leafshown (obin k) (keymask (binsize (obin k)) (obin k) b) % 8388608 < 4272000
  have := L.sizes; have := L.right.sizes; have := oview_cases (oturn h k) 4110084 (oend h); have := oview_cases (oturn h k) 4110084 (w % 8388608)
  --> this✝² : card a < 15 ∧ tsize (onode h) < 11 ∧ 2961000 < oend h ∧ oend h < 5259000
  --> this✝¹ : card b < 15 ∧ tsize (onode k) < 11 ∧ 2961000 < oend k ∧ oend k < 5259000
  --> this✝ : oturn h k = 0 ∧ oview (oturn h k) 4110084 (oend h) = oend h + 4110084 - 4110084 ∨ oturn h k ≠ 0 ∧ oview (oturn h k) 4110084 (oend h) = 4110084 + 4110084 - oend h
  --> this : oturn h k = 0 ∧ oview (oturn h k) 4110084 (w % 8388608) = w % 8388608 + 4110084 - 4110084 ∨ oturn h k ≠ 0 ∧ oview (oturn h k) 4110084 (w % 8388608) = 4110084 + 4110084 - w % 8388608
  have := L.right.routes.2.2
  --> this : leafclass (obin k) (keymask (binsize (obin k)) (obin k) b) < 3 ∨ routeanchor (froute 1 b (obin k)) = leafshown (obin k) (keymask (binsize (obin k)) (obin k) b) % 8388608
  obtain ⟨K, _, -, -, -, -, _, -⟩ := L.right.bin
  --> K : binkind (obin k) = okind k
  --> left✝¹ : min (leafclass (obin k) (keymask (binsize (obin k)) (obin k) b)) 2 = okind k
  --> left✝ : okind k = 1 → binend (obin k) = oend k
  simp only [P, Nat.add_sub_cancel] at hy hz
  --> hy : y = if leafclass (obin k) (keymask (binsize (obin k)) (obin k) b) = 3 then oview (oturn h k) 4110084 (w % 8388608) else oend h
  --> hz : z = if leafclass (obin k) (keymask (binsize (obin k)) (obin k) b) = 3 then routeanchor (froute 1 b (obin k)) else oend k
  simp only [viewlabel, leaflabel, backlabel, hi ▸ L.pick.1, K, Nat.add_sub_cancel, r, one_ne_zero, ↓reduceIte]
  clear P t hx e hi hj r
  have J : Joint h k y z ∧ (1300000 < y ∧ y < 6900000) ∧ 2961000 < z ∧ z < 5259000 := by rw [Joint]; /-> ⊢ ((oturn h k = 0 → y + oend k = z + oend h) ∧ (oturn h k ≠ 0 → y + z = oend h + oend k)) ∧ … -/ split_ifs at hy hz <;> omega
  refine ⟨⟨w.add_one_ne_zero, ?_⟩, J⟩
  rw [if_neg (c := y = 0) (by omega), if_neg (c := oend h = 0) (by omega)]
  by_cases T : okind k = 1
  swap; /-> T : ¬okind k = 1  ⊢ (long) -/ simp only [T, false_and, ↓reduceIte, and_self]
  --> T : okind k = 1  ⊢ (long)
  rw [hy.trans (if_neg (by omega)), and_self]
  --> ⊢ backbucket (okind k) (leafshown (obin k) … / 8388608) (if okind k = 1 ∧ w % 8388608 > 0 then oview (oturn h k) 4110084 (oend h) + 4110084 - w % 8388608 else 0) = backbucket (okind k) (leafshown (obin k) … / 8388608) (if okind k = 1 ∧ leafshown (obin k) (keymask (binsize (obin k)) (obin k) b) % 8388608 > 0 then binend (obin k) + 4110084 - leafshown (obin k) (keymask (binsize (obin k)) (obin k) b) % 8388608 else 0)
  exact congrArg _ (by split_ifs <;> omega)

theorem object_eq (J : Joint h k y z ∧ (1300000 < y ∧ y < 6900000) ∧ 2961000 < z ∧ z < 5259000) :
    (if ispinned (fforepick a h k) (fbackpick a h k) = 1 then onode k * 8388608 + (oview (oturn h k) y (oend h) + z - 4110084) else k) = k := by
  rw [ite_eq_right_iff, L.back.2.1]
  --> ⊢ leafclass (obin k) (keymask (binsize (obin k)) (obin k) b) = 3 → … = k
  coords [J.1.1, J.1.2, J.2, L.sizes, oview_cases (oturn h k) y (oend h), L.right.bin.2.1, L.right.kinds.2.2.2.2.2.2]

theorem mate_eq {i x} (hi : fforepick a h k = i) (J : Joint h k y z ∧ (1300000 < y ∧ y < 6900000) ∧ 2961000 < z ∧ z < 5259000)
    (hx : fspell i a (onode h) y (onode k) z = x) : fmate i a (onode h) y (onode k) z x (unpack x) = b := by
  obtain ⟨⟨_, _⟩, hy, hz⟩ := J
  --> left✝ : oturn h k = 0 → y + oend k = z + oend h;  right✝ : oturn h k ≠ 0 → y + z = oend h + oend k
  --> hy : 1300000 < y ∧ y < 6900000;  hz : 2961000 < z ∧ z < 5259000
  obtain ⟨A, M⟩ := L.sweeps (oturn h k) hy
  --> A : Sweep (abead (oturn h k) a y) (fun x => Hits (card a) (fun i => nth i a) ((fun x => if oturn h k = 0 then x + y - 4110084 else y + 4110084 - x) x)) 8388607 (card a)
  --> M : Sweep (nbead (oturn h k) (onode h) y) (fun x => Hits (tsize (onode h)) (tsite (onode h)) ((fun x => if oturn h k = 0 then x + y - 4110084 else y + 4110084 - x) x)) 8388607 (tsize (onode h))
  obtain ⟨B, N⟩ := L.right.sweeps 0 (y := z) (by omega)
  --> B : Sweep (abead 0 b z) (fun x => Hits (card b) (fun i => nth i b) ((fun x => if 0 = 0 then x + z - 4110084 else z + 4110084 - x) x)) 8388607 (card b)
  --> N : Sweep (nbead 0 (onode k) z) (fun x => Hits (tsize (onode k)) (tsite (onode k)) ((fun x => if 0 = 0 then x + z - 4110084 else z + 4110084 - x) x)) 8388607 (tsize (onode k))
  have := L.sizes; have := L.right.sizes
  --> this✝ : card a < 15 ∧ tsize (onode h) < 11 ∧ 2961000 < oend h ∧ oend h < 5259000
  --> this : card b < 15 ∧ tsize (onode k) < 11 ∧ 2961000 < oend k ∧ oend k < 5259000
  simp only [fspell, fmate, hi ▸ L.pick.1, show z ≠ 0 by omega, ↓reduceIte, false_or] at hx ⊢
  --> hx : fwalk (256 * card a + 16 * tsize (onode h) + tsize (onode k)) 0 (oturn h k) a (onode h) y (onode k) z 0 (256 * card a + 16 * tsize (onode h) + tsize (onode k)) = x
  --> ⊢ (if unpack x = 0 then 0 else fwalk (x % 4096) 1 (oturn h k) a (onode h) y (onode k) z 0 (unpack x)) = b
  have e := fwalk_resume L.gaps.1 (by omega) ((fwalk_eq A M N B (fun x => L.parity fun _ _ _ _ ⟨_, _⟩ => by
    --> hx : fwalk (256 * card a + 16 * tsize (onode h) + tsize (onode k)) 0 (oturn h k) a (onode h) y (onode k) z 0 (256 * card a + 16 * tsize (onode h) + tsize (onode k)) = x✝⁵
    --> x✝² : 0 < x✝⁴;  x✝¹ : 0 < x✝³;  x✝ : Joint h k x✝⁴ x✝³
    --> left✝ : oturn h k = 0 → x✝⁴ + oend k = x✝³ + oend h
    --> right✝ : oturn h k ≠ 0 → x✝⁴ + x✝³ = oend h + oend k
    --> ⊢ x✝⁴ = (fun x => if oturn h k = 0 then x + y - 4110084 else y + 4110084 - x) x ↔ x✝³ = (fun x => if 0 = 0 then x + z - 4110084 else z + 4110084 - x) x
    simp only [↓reduceIte]; split <;> omega) (by omega) (by omega) rfl).trans (L.right.finish_eq hz)) hx
  --> e : fwalk (x % 4096) 1 (oturn h k) a (onode h) y (onode k) z 0 (unpack x) = b
  refine (if_neg fun z => ?_).trans e
  --> left✝ : oturn h k = 0 → y + oend k = z✝ + oend h;  right✝ : oturn h k ≠ 0 → y + z✝ = oend h + oend k
  --> hz : 2961000 < z✝ ∧ z✝ < 5259000
  --> B : Sweep (abead 0 b z✝) (fun x => Hits (card b) (fun i => nth i b) ((fun x => if 0 = 0 then x + z✝ - 4110084 else z✝ + 4110084 - x) x)) 8388607 (card b)
  --> N : Sweep (nbead 0 (onode k) z✝) (fun x => Hits (tsize (onode k)) (tsite (onode k)) ((fun x => if 0 = 0 then x + z✝ - 4110084 else z✝ + 4110084 - x) x)) 8388607 (tsize (onode k))
  --> hx : fwalk … 0 (oturn h k) a (onode h) y (onode k) z✝ 0 … = x
  --> e : fwalk (x % 4096) 1 (oturn h k) a (onode h) y (onode k) z✝ 0 (unpack x) = b;  z : unpack x = 0
  --> ⊢ False
  rw [z] at e
  --> e : fwalk (x % 4096) 1 (oturn h k) a (onode h) y (onode k) z✝ 0 0 = b
  have := (fwalk_lost (H := L.gaps.2.2) ..).trans e.le; have := L.gaps.2.1; have := (Born.isentry_iff.1 L.right.entry).1
  --> this✝¹ : arrive 0 * 8388608 ≤ b;  this✝ : NODES ≤ arrive 0;  this : b / 8388608 < NODES
  omega

end Live
end Floor
end

section -- Floor.Tilt
/-! How much an object can raise the weight of an entry. -/

namespace Floor
open Problem Finset Numerics Walsh Tab Big Small
open scoped Pointwise symmDiff

variable {A B : Finset Site} {y : Site} {a h : ℕ}

theorem le_peak (h : y ∈ A) : lev y ≤ peak A := by have := le_hull (peak A) h; have := ahead_peak (peak A) (ne_empty_of_mem h); /-> this✝ : (peak A - lev y).toNat ≤ behind (peak A) A ∧ (lev y - peak A).toNat ≤ ahead (peak A) A;  this : ahead (peak A) A = (peak A - peak A).toNat -/ omega

theorem tilt_relief {u v : ℤ} {r : ℕ} (e : A ∆ B ≠ ∅) (hu : -u ≤ behind 0 A ∧ -u ≤ behind 0 B) (hv : v ≤ peak (A ∆ B) ∧ v ≤ ahead 0 B)
    (hr : 0 < r → r ≤ min (max v (lev y)) 0 + (v - max (lev y) 0).toNat - u) : tilt (-y +ᵥ A ∆ B) + r ≤ tilt A + bar B (lev y) + clearance A (A ∆ B) := by
  obtain rfl | p := r.eq_zero_or_pos
  --> hr : 0 < 0 → ↑0 ≤ min (max v (lev y)) 0 + ↑(v - max (lev y) 0).toNat - u
  --> ⊢ tilt (-y +ᵥ A ∆ B) + ↑0 ≤ tilt A + bar B (lev y) + ↑(clearance A (A ∆ B))
  · simpa using (tilt_le A B y).2 e
  --> p : r > 0
  simp only [tilt, behind_vadd, ahead_vadd, lev_neg, zero_sub, neg_neg, bar, wild, ahead_peak _ e]
  --> ⊢ ↑(behind (lev y) (A ∆ B)) - ↑(peak (A ∆ B) - lev y).toNat + ↑r ≤ ↑(behind 0 A) - ↑(ahead 0 A) + (lev y + max (↑(ahead 0 B)) (lev y) - min (-↑(behind 0 B)) (lev y) + min (lev y) 0) + ↑(clearance A (A ∆ B))
  have : behind (lev y) (A ∆ B) ≤ (lev y + max (behind 0 A) (behind 0 B)).toNat := Finset.sup_le fun z h => by
    --> z : Site;  h : z ∈ A ∆ B  ⊢ (lev y - lev z).toNat ≤ (lev y + ↑(max (behind 0 A) (behind 0 B))).toNat
    obtain h | h := mem_symmDiff.1 h <;> have := (le_hull 0 h.1).1 <;> omega
  have : ahead 0 A ≤ max (ahead 0 B) (peak (A ∆ B)).toNat := Finset.sup_le fun z h => by
    --> z : Site;  h : z ∈ A  ⊢ (lev z - 0).toNat ≤ max (ahead 0 B) (peak (A ∆ B)).toNat
    by_cases e : z ∈ B
    --> e : z ∈ B
    · exact le_max_of_le_left (le_hull 0 e).2
    --> e : z ∉ B
    · have := le_peak (mem_symmDiff.2 (.inl ⟨h, e⟩)); /-> this : lev z ≤ peak (A ∆ B) -/ omega
  specialize hr p; /-> hr : ↑r ≤ min (max v (lev y)) 0 + ↑(v - max (lev y) 0).toNat - u -/ omega

theorem le_fboost (k n z e) : e ≤ fboost k n z e ∧
    ∀ i < k, 2 * (min (tsite n (i + 1) / 2568) 1600 - tsite n i / 2568) - fgrace (2 * (tsize n - (i + 1)) + z) ≤ fboost k n z e := by
  induction k generalizing e with rw [fboost]
  --> ⊢ (e ≤ if 0 = 0 then e else fboost (0 - 1) n z (max e (2 * (min (tsite n 0 / 2568) 1600 - tsite n (0 - 1) / 2568) - fgrace (2 * (tsize n - 0) + z)))) ∧ ∀ i < 0, … ≤ if 0 = 0 then e else fboost (0 - 1) n z (max e (2 * (min (tsite n 0 / 2568) 1600 - tsite n (0 - 1) / 2568) - fgrace (2 * (tsize n - 0) + z)))
  | zero => simp
  | succ k ih =>
    --> ih : ∀ (e : ℕ), e ≤ fboost k n z e ∧ ∀ i < k, 2 * (min (tsite n (i + 1) / 2568) 1600 - tsite n i / 2568) - fgrace (2 * (tsize n - (i + 1)) + z) ≤ fboost k n z e
    --> ⊢ (e ≤ if k + 1 = 0 then e else fboost (k + 1 - 1) n z (max e (2 * (min (tsite n (k + 1) / 2568) 1600 - tsite n (k + 1 - 1) / 2568) - fgrace (2 * (tsize n - (k + 1)) + z)))) ∧ ∀ i < k + 1, … ≤ if k + 1 = 0 then e else fboost (k + 1 - 1) n z (max e (2 * (min (tsite n (k + 1) / 2568) 1600 - tsite n (k + 1 - 1) / 2568) - fgrace (2 * (tsize n - (k + 1)) + z)))
    rw [if_neg k.add_one_ne_zero, Nat.add_sub_cancel, Nat.forall_lt_succ_right]
    exact ⟨le_of_max_le_left (ih _).1, (ih _).2, le_of_max_le_right (ih _).1⟩

structure Spans (A : Finset Site) (u v : ℕ) : Prop where
  le : ∀ z ∈ A, ∃ x, site x = z ∧ u ≤ x ∧ x ≤ v
  top : v ≠ 0 → site v ∈ A

theorem spans {n g} (r : Rising n g) : Spans (listed n g) (g 0) (if n = 0 then 0 else g (n - 1)) := by
  refine ⟨fun z m => ?_, fun _ => site_mem.2 ⟨n - 1, by grind⟩⟩
  --> z : Site;  m : z ∈ listed n g  ⊢ ∃ x, site x = z ∧ g 0 ≤ x ∧ x ≤ if n = 0 then 0 else g (n - 1)
  obtain ⟨i, l, e⟩ := mem_listed.1 m
  --> i : ℕ;  l : i < n;  e : site (g i) = z
  exact ⟨_, e, by have := r 0 i; have := r i (n - 1); /-> this✝ : 0 < i → i < n → g 0 < g i;  this : i < n - 1 → n - 1 < n → g i < g (n - 1)  ⊢ g 0 ≤ g i ∧ g i ≤ if n = 0 then 0 else g (n - 1) -/ grind⟩

theorem tilt_slack {f t g u} (hA : Spans A f t) (hB : Spans B g u) (m : site f ∈ A) (e : t ≠ u) (y) :
    tilt (-site y +ᵥ A ∆ B) - tilt A + (min (1600 - f / 2568) (behind 0 B) + ahead 0 B + max t u / 2568 : ℕ) ≤
      bar B (lev (site y)) + max (t / 2568) 1600 + (min (y / 2568) (1600 + ahead 0 B) - max (min f g / 2568) 1600 : ℕ) := by
  have p : site (max t u) ∈ A ∆ B := by
    have {A B f t g u} (hA : Spans A f t) (hB : Spans B g u) (l : u < t) : site t ∈ A ∧ site t ∉ B :=
      ⟨hA.top (by omega), fun m => by obtain ⟨_, e, _⟩ := hB.le _ m; /-> hA✝ : Spans A✝ f✝ t✝;  hB✝ : Spans B✝ g✝ u✝;  m✝ : site f✝ ∈ A✝;  e✝ : t✝ ≠ u✝;  l : u < t;  m : site t ∈ B;  e : site w✝ = site t;  right✝ : g ≤ w✝ ∧ w✝ ≤ u  ⊢ False -/ coords [site_inj.1 e]⟩
    obtain l | l := e.lt_or_gt
    --> l : t < u
    exacts [by simp [mem_symmDiff, l.le, this hB hA l], by simp [mem_symmDiff, l.le, this hA hB l]]
  replace p := (le_hull (lev (site y)) p).2; replace m := (le_hull 0 m).1
  --> p : (lev (site (max t u)) - lev (site y)).toNat ≤ ahead (lev (site y)) (A ∆ B)
  --> m : (0 - lev (site f)).toNat ≤ behind 0 A
  have c : ahead 0 A ≤ t / 2568 - 1600 := Finset.sup_le fun z m => by
    --> z : Site;  m : z ∈ A  ⊢ (lev z - 0).toNat ≤ t / 2568 - 1600
    obtain ⟨x, rfl, -, l⟩ := hA.le z m; clear * - l; /-> x : ℕ;  l : x ≤ t  ⊢ (lev (site x) - 0).toNat ≤ t / 2568 - 1600 -/ coords
  have b : behind (lev (site y)) (A ∆ B) ≤ y / 2568 - max (min f g / 2568) 1600 + (max (behind 0 A) (behind 0 B) - (1600 - y / 2568)) := Finset.sup_le fun z m => by
    --> z : Site;  m : z ∈ A ∆ B
    --> ⊢ (lev (site y) - lev z).toNat ≤ y / 2568 - max (min f g / 2568) 1600 + (max (behind 0 A) (behind 0 B) - (1600 - y / 2568))
    obtain ⟨x, rfl, l, r⟩ : ∃ x, site x = z ∧ min f g ≤ x ∧ (0 - lev z).toNat ≤ max (behind 0 A) (behind 0 B) := (mem_symmDiff.1 m).elim
      (fun m => (hA.le z m.1).imp fun _ e => ⟨e.1, min_le_of_left_le e.2.1, le_max_of_le_left (le_hull 0 m.1).1⟩)
      fun m => (hB.le z m.1).imp fun _ e => ⟨e.1, min_le_of_right_le e.2.1, le_max_of_le_right (le_hull 0 m.1).1⟩
    --> ⊢ (lev (site y) - lev (site x)).toNat ≤ …
    clear * - l r; generalize min f g = k, max (behind 0 A) _ = β at *; /-> k β : ℕ;  l : k ≤ x;  r : (0 - lev (site x)).toNat ≤ β  ⊢ (lev (site y) - lev (site x)).toNat ≤ y / 2568 - max (k / 2568) 1600 + (β - (1600 - y / 2568)) -/ coords [r, Nat.div_le_div_right (c := 2568) l]
  simp only [tilt, behind_vadd, ahead_vadd, lev_neg, zero_sub, neg_neg, bar, wild, show ∀ x, lev (site x) = (x / 2568 : ℕ) - 1600 from fun _ => by coords] at p m b ⊢
  --> p : (↑(max t u / 2568) - 1600 - (↑(y / 2568) - 1600)).toNat ≤ ahead (↑(y / 2568) - 1600) (A ∆ B)
  --> m : (-(↑(f / 2568) - 1600)).toNat ≤ behind 0 A;  b : behind (↑(y / 2568) - 1600) (A ∆ B) ≤ …
  --> ⊢ ↑(behind (↑(y / 2568) - 1600) (A ∆ B)) - ↑(ahead (↑(y / 2568) - 1600) (A ∆ B)) - (↑(behind 0 A) - ↑(ahead 0 A)) + … ≤ ↑(y / 2568) - 1600 + max (↑(ahead 0 B)) (↑(y / 2568) - 1600) - min (-↑(behind 0 B)) (↑(y / 2568) - 1600) + min (↑(y / 2568) - 1600) 0 + ↑(max (t / 2568) 1600) + …
  clear hA hB e; generalize y / 2568 = l at *
  --> l : ℕ;  p : (↑(max t u / 2568) - 1600 - (↑l - 1600)).toNat ≤ ahead (↑l - 1600) (A ∆ B)
  --> b : behind (↑l - 1600) (A ∆ B) ≤ l - max (min f g / 2568) 1600 + (max (behind 0 A) (behind 0 B) - (1600 - l))
  --> ⊢ ↑(behind (↑l - 1600) (A ∆ B)) - ↑(ahead (↑l - 1600) (A ∆ B)) - (↑(behind 0 A) - ↑(ahead 0 A)) + … ≤ ↑l - 1600 + max (↑(ahead 0 B)) (↑l - 1600) - min (-↑(behind 0 B)) (↑l - 1600) + min (↑l - 1600) 0 + ↑(max (t / 2568) 1600) + ↑(min l (1600 + ahead 0 B) - max (min f g / 2568) 1600)
  generalize ahead (_ - _) _ = P, behind (_ - _) _ = Q, ahead 0 B = α, behind 0 B = β, max t u / 2568 = T, max (min f g / 2568) _ = G at *
  --> P Q α β T G : ℕ;  p : (↑T - 1600 - (↑l - 1600)).toNat ≤ P
  --> b : Q ≤ l - G + (max (behind 0 A) β - (1600 - l))
  --> ⊢ ↑Q - ↑P - (↑(behind 0 A) - ↑(ahead 0 A)) + ↑(min (1600 - f / 2568) β + α + T) ≤ ↑l - 1600 + max (↑α) (↑l - 1600) - min (-↑β) (↑l - 1600) + min (↑l - 1600) 0 + ↑(max (t / 2568) 1600) + ↑(min l (1600 + α) - G)
  have : P + max (α : ℤ) (l - 1600) + (l - 1600) ≥ α + (T - 1600) + (l - G : ℕ) - (min l (1600 + α) - G : ℕ) := by clear * - p; omega
  have : Q + min (1600 - f / 2568) β + min (-β : ℤ) (l - 1600) ≤ behind 0 A + (l - G : ℕ) + min (l - 1600 : ℤ) 0 := by clear * - b m; omega
  generalize min _ β = x, l - G = v, min l _ - G = w, max (α : ℤ) _ = r, min (-β : ℤ) _ = s, min (_ : ℤ) 0 = z at *
  --> x v w : ℕ;  r s z : ℤ;  b : Q ≤ v + (max (behind 0 A) β - (1600 - l))
  --> this✝ : ↑P + r + (↑l - 1600) ≥ ↑α + (↑T - 1600) + ↑v - ↑w
  --> this : ↑Q + ↑x + s ≤ ↑(behind 0 A) + ↑v + z
  --> ⊢ ↑Q - ↑P - (↑(behind 0 A) - ↑(ahead 0 A)) + ↑(x + α + T) ≤ ↑l - 1600 + r - s + z + ↑(max (t / 2568) 1600) + ↑w
  clear b m p; omega

namespace Side
variable (H : Side a h)
include H

theorem clearance_le : 2 * clearance (sites a) (sites a ∆ S (onode h)) ≤ iscut a (onode h) * fgrace (frank a) + FEXCESS (onode h) := by
  have C (l) (s : sites a ⊆ S (onode h)) := iscut_iff.2 ⟨l, fun i l => site_mem.1 (s (site_mem.2 ⟨i, l, rfl⟩))⟩
  --> C : Numerics.card a < tsize (onode h) → sites a ⊆ S (onode h) → iscut a (onode h) = 1
  have N := H.node.rising
  --> N : Rising (tsize (onode h)) (tsite (onode h))
  simp only [frank, FEXCESS, gt_iff_lt, entryseat_pos, nodeseat_pos, ← site_mem, ← sites.eq_1, ← S.eq_1, site_origin]
  --> ⊢ … ≤ iscut a (onode h) * fgrace (2 * Numerics.card a + if 0 ∈ sites a then 1 else 0) + fboost (tsize (onode h) - 1) (onode h) (if 0 ∈ S (onode h) then 1 else 0) 0
  rw [← (H.born.card_sites H.entry).1] at C ⊢
  --> C : #(sites a) < tsize (onode h) → sites a ⊆ S (onode h) → iscut a (onode h) = 1
  --> ⊢ … ≤ iscut a (onode h) * fgrace (2 * #(sites a) + if 0 ∈ sites a then 1 else 0) + …
  obtain ⟨y, hy⟩ : (sites a).Nonempty := ⟨_, site_mem.2 ⟨0, H.big.pos, rfl⟩⟩
  clear H; generalize sites a = A, onode h = n at *
  --> A : Finset Site;  n : ℕ;  C : #A < tsize n → A ⊆ S n → iscut a n = 1;  N : Rising (tsize n) (tsite n)
  --> hy : y ∈ A
  --> ⊢ 2 * clearance A (A ∆ S n) ≤ iscut a n * fgrace (2 * #A + if 0 ∈ A then 1 else 0) + fboost (tsize n - 1) n (if 0 ∈ S n then 1 else 0) 0
  by_cases c : clearance A (A ∆ S n) = 0; /-> c : clearance A (A ∆ S n) = 0 -/ omega
  --> c : ¬clearance A (A ∆ S n) = 0
  obtain ⟨⟨z, hz⟩, l⟩ := clearance_pos c
  --> l : ∀ a ∈ A, ∀ b ∈ A ∆ S n, lev b < lev a;  z : Site;  hz : z ∈ A ∆ S n
  have sub {y} (h : y ∈ A) : y ∈ S n := by_contra fun e => (l y h y (mem_symmDiff.2 (.inl ⟨h, e⟩))).false
  have out {j} (l : j < tsize n) (e : site (tsite n j) ∉ A) : _ ∈ A ∆ S n := mem_symmDiff.2 (.inr ⟨site_mem.2 ⟨j, l, rfl⟩, e⟩)
  --> out : ∀ {j : ℕ}, j < tsize n → site (tsite n j) ∉ A → site (tsite n j) ∈ A ∆ S n
  have lt {i j} (hj : j < tsize n) (p : site (tsite n i) ∈ A) (q : site (tsite n j) ∉ A) : j < i := by
    coords [l _ p _ (out hj q), N i j, show i ≠ j from fun e => q (e ▸ p)]
  obtain ⟨i, hi, p, q⟩ : ∃ i, i + 1 < tsize n ∧ site (tsite n (i + 1)) ∈ A ∧ site (tsite n i) ∉ A := by
    obtain ⟨i, hi, rfl⟩ := mem_listed.1 (sub hy)
    --> i : ℕ;  hi : i < tsize n;  hy : site (tsite n i) ∈ A
    obtain ⟨⟨j, hj, rfl⟩, q⟩ := ((mem_symmDiff.1 hz).resolve_left fun e => e.2 (sub e.1)).imp_left mem_listed.1
    --> j : ℕ;  hj : j < tsize n;  hz : site (tsite n j) ∈ A ∆ S n;  q : site (tsite n j) ∉ A
    induction i with
    --> hi : 0 < tsize n;  hy : site (tsite n 0) ∈ A
    | zero => cases lt hj hy q
    --> ih : i < tsize n → site (tsite n i) ∈ A → ∃ i, i + 1 < tsize n ∧ site (tsite n (i + 1)) ∈ A ∧ site (tsite n i) ∉ A
    --> hi : i + 1 < tsize n;  hy : site (tsite n (i + 1)) ∈ A
    | succ i ih => exact (em _).elim (ih (by omega)) fun e => ⟨i, hi, hy, e⟩
  have : #(Ico (i + 1) (tsize n)) = #A := by
    refine card_bij (fun j _ => site (tsite n j)) (fun j m => ?_) (fun j a k b e => ?_) fun y m => ?_
    --> j : ℕ;  m : j ∈ Ico (i + 1) (tsize n)  ⊢ site (tsite n j) ∈ A
    · rw [mem_Ico] at m; /-> m : i + 1 ≤ j ∧ j < tsize n -/ exact by_contra fun e => (lt m.2 p e).not_ge m.1
    --> C : #A < tsize n → A ⊆ S n → iscut a✝ n = 1;  j : ℕ;  a : j ∈ Ico (i + 1) (tsize n);  k : ℕ
    --> b : k ∈ Ico (i + 1) (tsize n);  e : site (tsite n j) = site (tsite n k)  ⊢ j = k
    · coords [mem_Ico.1 a, mem_Ico.1 b, site_inj.1 e, N j k, N k j]
    --> hy : y✝ ∈ A;  m : y ∈ A  ⊢ ∃ a, ∃ (_ : a ∈ Ico (i + 1) (tsize n)), site (tsite n a) = y
    obtain ⟨j, hj, rfl⟩ := mem_listed.1 (sub m)
    --> hy : y ∈ A;  j : ℕ;  hj : j < tsize n;  m : site (tsite n j) ∈ A
    --> ⊢ ∃ a, ∃ (_ : a ∈ Ico (i + 1) (tsize n)), site (tsite n a) = site (tsite n j)
    exact ⟨j, mem_Ico.2 ⟨lt (by omega) m q, hj⟩, rfl⟩
  rw [C (by rw [← this, Nat.card_Ico]; omega) @sub, one_mul]
  --> ⊢ 2 * clearance A (A ∆ S n) ≤ … + …
  rw [clearance] at c ⊢
  --> c : ¬(-↑(behind 0 A) - peak (A ∆ S n)).toNat = 0  ⊢ 2 * (-↑(behind 0 A) - peak (A ∆ S n)).toNat ≤ …
  simp only [← this, Nat.card_Ico, show 0 ∈ A ↔ 0 ∈ S n from ⟨sub, fun h => by_contra fun e => by coords [le_peak (mem_symmDiff.2 (.inr ⟨h, e⟩))]⟩]
  --> ⊢ … ≤ fgrace (2 * (tsize n - (i + 1)) + if 0 ∈ S n then 1 else 0) + …
  coords [(le_fboost (tsize n - 1) n (if 0 ∈ S n then 1 else 0) 0).2 i (by omega), le_peak (out (by omega) q), (le_hull 0 p).1]

theorem tilt_seen (e : sites a ∆ S (onode h) ≠ ∅) : 2 * (tilt (seen h (sites a)) - tilt (sites a) + leafrelief (obin h) (Hidden a h)) ≤
    2 * bar (S (onode h)) (lev (site (oend h))) + (iscut a (onode h) * fgrace (frank a) : ℕ) + FEXCESS (onode h) := by
  obtain ⟨u, v, hu, hv, r⟩ := frelief_spec (fun u => -(u - 1600 : ℤ) ≤ behind 0 (sites a) ∧ -(u - 1600 : ℤ) ≤ behind 0 (S (onode h)))
    (fun v => v - 1600 ≤ peak (sites a ∆ S (onode h)) ∧ (v - 1600 : ℤ) ≤ ahead 0 (S (onode h))) (u := 1600) (v := 0) (a := a) (by omega)
    (by coords [le_peak (apex_mem e), H.within _ (apex_mem e)]) fun x m => by
      --> x : ℕ;  m : Hits ?m.44 (binkey ?m.43) x
      --> ⊢ (Hits (Numerics.card a) (fun i => nth i a) x → -(↑(x / 2568) - 1600) ≤ ↑(behind 0 (sites a)) ∧ -(↑(x / 2568) - 1600) ≤ ↑(behind 0 (S (onode h)))) ∧ (¬Hits (Numerics.card a) (fun i => nth i a) x → ↑(x / 2568) - 1600 ≤ peak (sites a ∆ S (onode h)) ∧ ↑(x / 2568) - 1600 ≤ ↑(ahead 0 (S (onode h))))
      have m : _ ∈ S _ := site_mem.2 (H.bin.2.2.2.2.2.2.2 x m)
      --> m✝ : Hits (binsize (obin h)) (binkey (obin h)) x;  m : site x ∈ S (onode h)
      rw [← site_mem, ← sites]
      --> ⊢ (site x ∈ sites a → …) ∧ (site x ∉ sites a → …)
      exact ⟨fun e => by coords [le_hull 0 e, le_hull 0 m], fun e => by coords [le_peak (mem_symmDiff.2 (.inr ⟨m, e⟩)), le_hull 0 m]⟩
  --> u v : ℕ;  hu : -(↑u - 1600) ≤ ↑(behind 0 (sites a)) ∧ -(↑u - 1600) ≤ ↑(behind 0 (S (onode h)))
  --> hv : ↑v - 1600 ≤ peak (sites a ∆ S (onode h)) ∧ ↑v - 1600 ≤ ↑(ahead 0 (S (onode h)))
  --> r : frelief (binsize (obin h)) (obin h) (keymask (binsize (obin h)) (obin h) a) 1600 0 = (if binkind (obin h) = 1 then min (max v (binend (obin h) / 2568)) 1600 + (v - max (binend (obin h) / 2568) 1600) else min v 1600) - u
  have := tilt_relief (y := site (oend h)) (r := leafrelief (obin h) (Hidden a h)) e hu hv (by
    --> ⊢ 0 < leafrelief (obin h) … → ↑(leafrelief (obin h) (keymask (binsize (obin h)) (obin h) a)) ≤ min (max (↑v - 1600) (lev (site (oend h)))) 0 + ↑(↑v - 1600 - max (lev (site (oend h))) 0).toNat - (↑u - 1600)
    rw [leafrelief, r, H.bin.1]; clear * - H; split
    --> h✝ : okind h = 1
    --> ⊢ 0 < min (max v (binend (obin h) / 2568)) 1600 + (v - max (binend (obin h) / 2568) 1600) - u → ↑(min (max v (binend (obin h) / 2568)) 1600 + (v - max (binend (obin h) / 2568) 1600) - u) ≤ …
    exacts [by rw [H.bin.2.2.2.2.2.2.1 ‹_›]; coords, by omega])
  --> this : tilt (-site (oend h) +ᵥ sites a ∆ S (onode h)) + ↑(leafrelief (obin h) (keymask (binsize (obin h)) (obin h) a)) ≤ tilt (sites a) + bar (S (onode h)) (lev (site (oend h))) + ↑(clearance (sites a) (sites a ∆ S (onode h)))
  have := H.clearance_le
  --> this : 2 * clearance (sites a) (sites a ∆ S (onode h)) ≤ iscut a (onode h) * fgrace (frank a) + FEXCESS (onode h)
  rw [seen, view_apply]; /-> ⊢ 2 * (tilt (-site (oend h) +ᵥ sites a ∆ S (onode h)) - tilt (sites a) + …) ≤ … -/ omega

theorem fslack_le {i j} (p : fslack a (onode h) i j ≠ 0) : 2 * (tilt (seen h (sites a)) - tilt (sites a) + routerelief j) + fslack a (onode h) i j ≤
    2 * bar (S (onode h)) (lev (site (oend h))) + picksurplus i (tsize (onode h)) + fdeficit a (onode h) (oend h) := by
  have := tilt_slack (spans H.big.rising) (spans H.node.rising) (site_mem.2 ⟨0, H.big.pos, rfl⟩) (y := oend h)
  rw [← sites, ← S, if_neg H.big.pos.ne', ← H.node.behind, ← H.node.ahead] at this
  simp -implicitDefEqProofs only [fslack, fdeficit, fspread, seen, view_apply] at p ⊢
  obtain ⟨t, p⟩ := ite_ne_left_iff.1 p
  --> t : ¬nth (Numerics.card a - 1) a = if tsize (onode h) = 0 then 0 else tsite (onode h) (tsize (onode h) - 1)
  --> p : 0 ≠ min (picksurplus i (tsize (onode h)) + 2 * (min (1600 - nth 0 a / 2568) (tbehind (onode h)) + tahead (onode h) + max (nth (Numerics.card a - 1) a) (if tsize (onode h) = 0 then 0 else tsite (onode h) (tsize (onode h) - 1)) / 2568) - 2 * (max (nth (Numerics.card a - 1) a / 2568) 1600 + routerelief j)) 127
  --> ⊢ (long)
  rw [if_neg t]; specialize this t; clear * - p this
  generalize nth 0 a = f, nth .. = t, tsite _ 0 = g, oend h = e at *
  --> f t g e : ℕ
  --> this : tilt (-site e +ᵥ sites a ∆ S (onode h)) - tilt (sites a) + ↑(min (1600 - t / 2568) (tbehind (onode h)) + tahead (onode h) + max (nth (Numerics.card a - 1) a) (if tsize (onode h) = 0 then 0 else tsite (onode h) (tsize (onode h) - 1)) / 2568) ≤ bar (S (onode h)) (lev (site e)) + ↑(max (nth (Numerics.card a - 1) a / 2568) 1600) + ↑(min (e / 2568) (1600 + tahead (onode h)) - max (min t g / 2568) 1600)
  --> p : 0 ≠ min (picksurplus i (tsize (onode h)) + 2 * (min (1600 - t / 2568) (tbehind (onode h)) + tahead (onode h) + …) - …) 127
  --> ⊢ (long)
  generalize _ + tahead _ + _ = x, min (e / 2568) _ - _ = y, max _ 1600 = z, bar .. = v at *
  --> x y z : ℕ;  v : ℤ;  this : tilt (-site e +ᵥ sites a ∆ S (onode h)) - tilt (sites a) + ↑x ≤ v + ↑z + ↑y
  --> p : 0 ≠ min (picksurplus i (tsize (onode h)) + 2 * x - 2 * (z + routerelief j)) 127
  --> ⊢ 2 * (tilt (-site e +ᵥ sites a ∆ S (onode h)) - tilt (sites a) + ↑(routerelief j)) + ↑(min (picksurplus i (tsize (onode h)) + 2 * x - 2 * (z + routerelief j)) 127) ≤ 2 * v + ↑(picksurplus i (tsize (onode h))) + ↑(2 * y)
  omega

theorem le_ftilt : 2000 + tilt (seen h (sites a)) - tilt (sites a) ≤ ftilt a h + bar (S (onode h)) (lev (site (oend h))) := by
  have V := H.tab.rows
  --> V : Rows
  have p := (V.otop_spec H.big H.object).2.1
  --> p : ↑(otilt a h) = 1000 + tilt ((seen h) (sites a))
  have q := (V.otop_spec H.big V.object_I.1).2.1
  --> q : ↑(otilt a 0) = 1000 + tilt ((seen 0) (sites a))
  rw [show seen 0 (sites a) = sites a by simp [seen, V.object_I, V.empty]] at q
  --> q : ↑(otilt a 0) = 1000 + tilt (sites a)
  simp only [ftilt, bar, wild, H.node.behind, H.node.ahead]; /-> ⊢ … ≤ ↑(2000 + otilt a h + (1600 - oend h / 2568) - (otilt a 0 + 2 * (oend h / 2568 - 1600) + (behind 0 (S (onode h)) - (1600 - oend h / 2568)) + (ahead 0 (S (onode h)) - (oend h / 2568 - 1600)))) + (lev (site (oend h)) + max (↑(ahead 0 (S (onode h)))) (lev (site (oend h))) - min (-↑(behind 0 (S (onode h)))) (lev (site (oend h))) + min (lev (site (oend h))) 0) -/ coords

end Side
end Floor
end

section -- Floor.Range
/-! Every tuple is found often enough, from one side or the other, that its score is at most 0.999. -/

namespace Floor
open Finset Numerics Walsh Tab Big Small
noncomputable section

def heft (a h : ℕ) : ℝ := ovalue h * pw (tilt (seen h (sites a)) - tilt (sites a))

def outward (a h : ℕ) : ℝ := lotodds (binlot (obin h) (Class a h)) (Item a h) * endodds (Item a h) h

def inward (a h : ℕ) : ℝ := lotodds (binlot (obin h) (Class a h)) (Item a h) * if itemclass (Item a h) = 3 then 1 else endodds (Item a h) h

def routed (s a h : ℕ) : ℝ := lotodds (LABELLOT (leaflabel s (obin h) (Hidden a h))) (froute s a (obin h))

scoped notation "Slack" a:max h:max i:max j:max => fslack a (onode h) i j - fdeficit a (onode h) (oend h)

def kept (a h i j : ℕ) : ℝ := fkeep (Slack a h i j) / 1024

def fore (a h k : ℕ) : ℝ := 1.25 ^ grace a (onode h) (fforepick a h k) * FOREGAIN (okind h) (leafgrade (obin h) (Hidden a h)) / fsigma (okind h) (tsize (onode h)) *
  routed 0 a h * outward a h * kept a h (fforepick a h k) (froute 0 a (obin h))

def aft (a h : ℕ) : ℝ := BACKGAIN (okind h) (binsize (obin h) - fones (Hidden a h)) * routed 1 a h * inward a h

scoped notation "Official" f:max a:max h:max k:max b:max =>
  f (fforepick a h k) (froute 0 a (obin h)) (Item a h) (fbackpick a h k) (froute 1 b (obin k)) (Item b k)

variable {a b h k i0 i1 i2 j0 j1 j2 : ℕ}

theorem lotodds_nonneg (h i) : 0 ≤ lotodds h i := div_nonneg (Nat.cast_nonneg _) (Nat.cast_nonneg _)

theorem endodds_nonneg (i h) : 0 ≤ endodds i h := ite_nonneg zero_le_one (div_nonneg (Nat.cast_nonneg _) (Nat.cast_nonneg _))

theorem side_nonneg (a h) : 0 ≤ outward a h ∧ 0 ≤ inward a h ∧ 0 ≤ routed 0 a h ∧ 0 ≤ routed 1 a h := by
  simp only [outward, inward, routed, mul_nonneg, ite_nonneg, zero_le_one, lotodds_nonneg, endodds_nonneg, and_self]

theorem kept_nonneg (a h i j) : 0 ≤ kept a h i j := div_nonneg (Nat.cast_nonneg _) (by simp)

theorem fpath_eq : fpath a h i0 i1 j0 j1 = RATE (frank a) * lotodds (entrylot a) i0 * lotodds (LABELLOT (picklabel a i0)) i1 * kept a h i0 i1 *
    lotodds (viewlot a (onode h) i0) j0 * lotodds (LABELLOT (viewlabel i0 (pickdigest a (onode h) i0 j0) (oend h))) j1 := by
  simp only [fpath, lotodds, kept, Nat.cast_mul, div_eq_mul_inv, mul_inv, Nat.cast_ofNat]; ring

theorem fpath_nonneg : 0 ≤ fpath a h i0 i1 j0 j1 := by
  simp (maxDischargeDepth := 6) only [fpath_eq, mul_nonneg, lotodds_nonneg, kept_nonneg, Nat.cast_nonneg]

theorem fofficial_nonneg (a h k b) : 0 ≤ fofficial a h k b := by
  simp (maxDischargeDepth := 5) only [fofficial, fdensity, mul_nonneg, ite_nonneg, zero_le_one, lotodds_nonneg, endodds_nonneg, fpath_nonneg]

theorem fladder_spec (x : ℝ) : 0 < fladder x ∧ (fladder x = 1 ∨ fladder x ^ 2 ≤ x) := by rw [fladder]; split_ifs <;> norm_num <;> linarith

theorem Sound.scale_pos (V : Sound) : 0 < FSCALE := by obtain ⟨_, _, -⟩ := V.stake; rw [FSCALE]; /-> left✝¹ : 0 < STAKE;  left✝ : 0 < STRATUM  ⊢ 0 < STAKE * ↑STRATUM / 2048 -/ positivity

namespace Side
variable (H : Side a h)
include H

theorem line (e : ovalue h ≠ 0) (t : ¬ (Class a h) < 2) : let k := (Class a h) - 1
    itemline (Item a h) = rline k (onode h) ∧ 0 < rline k (onode h) ∧ #{p ∈ range (rline k (onode h)) | rend k (onode h) p = oend h} = rtickets k (onode h) (oend h) ∧
    2 ^ 24 * (2 ^ 26 * |ovalue h| * wbar (onode h) (oend h)) ^ k ≤ rtickets k (onode h) (oend h) := by
  obtain ⟨-, _, _, -⟩ := H.bin
  --> left✝¹ : min (leafclass (obin h) (keymask (binsize (obin h)) (obin h) a)) 2 = okind h
  --> left✝ : leafclass (obin h) (keymask (binsize (obin h)) (obin h) a) < 4
  obtain ⟨n, y⟩ := H.tab.rows.object H.object
  --> n : onode h < TNODES;  y : len (site (oend h)) < 448
  have v := H.kinds.2.2.2.2.2.2 (by omega) ▸ (H.tab.rows.object_R n y).2.2.2.2
  --> v : ovalue h = (R (onode h)) (site (oend h))
  obtain ⟨c, l⟩ := v ▸ H.tab.lines (k := (Class a h) - 1) (by omega) n (v ▸ e)
  --> c : #({p ∈ range (rline (leafclass (obin h) (keymask (binsize (obin h)) (obin h) a) - 1) (onode h)) | rend (leafclass (obin h) (keymask (binsize (obin h)) (obin h) a) - 1) (onode h) p = oend h}) = rtickets (leafclass (obin h) (keymask (binsize (obin h)) (obin h) a) - 1) (onode h) (oend h)
  --> l : 2 ^ 24 * (2 ^ 26 * |ovalue h| * wbar (onode h) (oend h)) ^ (leafclass (obin h) (keymask (binsize (obin h)) (obin h) a) - 1) ≤ ↑(rtickets (leafclass (obin h) (keymask (binsize (obin h)) (obin h) a) - 1) (onode h) (oend h))
  suffices 0 < _ from ⟨by rw [itemline, H.item.2.1, H.item.2.2.2, max_eq_left this], this, c, l⟩
  --> ⊢ 0 < rline (leafclass (obin h) (keymask (binsize (obin h)) (obin h) a) - 1) (onode h)
  refine Nat.pos_of_ne_zero fun z => l.not_gt ?_
  --> z : rline (leafclass (obin h) (keymask (binsize (obin h)) (obin h) a) - 1) (onode h) = 0
  --> ⊢ ↑(rtickets … (onode h) (oend h)) < 2 ^ 24 * (2 ^ 26 * |ovalue h| * wbar (onode h) (oend h)) ^ (leafclass (obin h) (keymask (binsize (obin h)) (obin h) a) - 1)
  rw [← c, z, range_zero, filter_empty, card_empty, Nat.cast_zero, wbar, pw]; /-> ⊢ 0 < 2 ^ 24 * (2 ^ 26 * |ovalue h| * 1.25 ^ bar (S (onode h)) (lev (site (oend h)))) ^ … -/ positivity

theorem worth (s) (hs : s = 0 ∨ s = 1) (e : ovalue h ≠ 0) :
    (2 ^ 50 * (ovalue h * wbar (onode h) (oend h))) ^ 2 ≤ fload (froute s a (obin h)) (Item a h) ^ 2 * outward a h * inward a h := by
  have I := H.kinds.2.2.2.1 ▸ (of_bit H.bin.2.2.2.2.2.1).2.2.2.2
  have L := H.line e
  --> L : ¬leafclass (obin h) (keymask (binsize (obin h)) (obin h) a) < 2 → have k := leafclass (obin h) (keymask (binsize (obin h)) (obin h) a) - 1; itemline (fitem a h (obin h)) = rline k (onode h) ∧ 0 < rline k (onode h) ∧ #({p ∈ range (rline k (onode h)) | rend k (onode h) p = oend h}) = rtickets k (onode h) (oend h) ∧ 2 ^ 24 * (2 ^ 26 * |ovalue h| * wbar (onode h) (oend h)) ^ k ≤ ↑(rtickets k (onode h) (oend h))
  obtain ⟨-, k, t, -⟩ := H.bin
  --> k : min (leafclass (obin h) (keymask (binsize (obin h)) (obin h) a)) 2 = okind h
  --> t : leafclass (obin h) (keymask (binsize (obin h)) (obin h) a) < 4
  have z (t : okind h = 0) : |ovalue h| * wbar (onode h) (oend h) = 1 := by
    obtain rfl : h = 0 := by have := (isobject_iff.1 H.object).2.imp3 id id (end_range ·.2); rw [okind] at t; /-> t : min (h % 8388608) 2 = 0;  this : h = 0 ∨ h % 8388608 = 1 ∨ 2 ≤ h % 8388608 ∧ h % 8388608 < 8388608 -/ omega
    --> ⊢ |ovalue 0| * wbar (onode 0) (oend 0) = 1
    simp [H.tab.rows.object_I, H.tab.rows.empty, wbar, bar, wild]
  have o (t : okind h = 1) : 2 ^ 31 * (|ovalue h| * wbar (onode h) (oend h)) ≤ tweight (h / 8388608) := by
    have l := (isobject_iff.1 H.object).1
    --> l : h / 8388608 < TENTRIES
    simpa only [(show h / 8388608 * 8388608 + 1 = h by rw [okind] at t; omega) ▸ (object_T l).2, mul_assoc] using H.tab.rows.le_tweight l
  have p : 0 ≤ |ovalue h| * wbar (onode h) (oend h) := mul_nonneg (abs_nonneg _) (pw_nonneg _)
  rw [mul_pow, mul_pow, ← sq_abs (ovalue h), ← mul_pow, ← mul_pow]
  --> ⊢ (2 ^ 50 * (|ovalue h| * wbar (onode h) (oend h))) ^ 2 ≤ …
  simp only [fload, outward, inward, endodds, lotodds, H.item, show routelot (froute s a (obin h)) = binlot (obin h) (Class a h) by
    obtain rfl | rfl := hs <;> simp only [H.routes], mul_assoc _ |ovalue h|, Nat.cast_mul] at L ⊢
  clear * - I L k t z o p
  generalize |ovalue h| * _ = w, lotshare .. = x, funit .. = u, rtickets .. = r, rline .. = n at *
  --> w : ℝ;  x u r n : ℕ
  --> I : (if leafclass (obin h) (keymask (binsize (obin h)) (obin h) a) = 0 then 1125899906842624 else if leafclass (obin h) (keymask (binsize (obin h)) (obin h) a) = 1 then tweight (h / 8388608) * 524288 else n + 1) ≤ if leafclass (obin h) (keymask (binsize (obin h)) (obin h) a) < 3 then x * u else x * u / 4096 * (x * u / 4096)
  --> z : okind h = 0 → w = 1;  o : okind h = 1 → 2 ^ 31 * w ≤ ↑(tweight (h / 8388608));  p : 0 ≤ w
  --> L : … → itemline (fitem a h (obin h)) = n ∧ 0 < n ∧ #({p ∈ range n | rend (… - 1) (onode h) p = oend h}) = r ∧ 2 ^ 24 * (2 ^ 26 * w) ^ (leafclass (obin h) (keymask (binsize (obin h)) (obin h) a) - 1) ≤ ↑r
  --> ⊢ (long)
  generalize (Class a h) = c at *
  --> c : ℕ;  k : min c 2 = okind h;  t : c < 4
  --> I : (if c = 0 then 1125899906842624 else if c = 1 then tweight (h / 8388608) * 524288 else n + 1) ≤ if c < 3 then x * u else x * u / 4096 * (x * u / 4096)
  --> L : ¬c < 2 → itemline (fitem a h (obin h)) = n ∧ 0 < n ∧ #({p ∈ range n | rend (c - 1) (onode h) p = oend h}) = r ∧ 2 ^ 24 * (2 ^ 26 * w) ^ (c - 1) ≤ ↑r
  --> ⊢ (2 ^ 50 * w) ^ 2 ≤ (↑(lotlast (binlot (obin h) c) + 1) * ↑u) ^ 2 * (↑x / ↑(lotlast (binlot (obin h) c) + 1) * if c < 2 then 1 else ↑r / ↑(itemline (fitem a h (obin h)))) * (↑x / ↑(lotlast (binlot (obin h) c) + 1) * if c = 3 then 1 else if c < 2 then 1 else ↑r / ↑(itemline (fitem a h (obin h))))
  trans (x * u : ℝ) ^ 2 * (if c < 2 then 1 else (r : ℝ) / itemline (Item a h)) * if c = 3 then 1 else if c < 2 then 1 else (r : ℝ) / itemline (Item a h)
  swap; /-> ⊢ (((↑x * ↑u) ^ 2 * …) * …) ≤ (↑(lotlast (binlot (obin h) c) + 1) * ↑u) ^ 2 * (↑x / ↑(lotlast (binlot (obin h) c) + 1) * if c < 2 then 1 else ↑r / ↑(itemline (fitem a h (obin h)))) * (↑x / ↑(lotlast (binlot (obin h) c) + 1) * if c = 3 then 1 else if c < 2 then 1 else ↑r / ↑(itemline (fitem a h (obin h)))) -/ exact le_of_eq (by field_simp)
  --> ⊢ (2 ^ 50 * w) ^ 2 ≤ ((↑x * ↑u) ^ 2 * …) * …
  interval_cases c <;> norm_num [← k] at I L z o ⊢
  --> k : min 0 2 = okind h;  t : 0 < 4;  I : 1125899906842624 ≤ x * u;  L : True;  z : w = 1;  o : True
  --> ⊢ (1125899906842624 * w) ^ 2 ≤ (↑x * ↑u) ^ 2
  · rw [z, mul_one]; gcongr; /-> ⊢ 1125899906842624 ≤ ↑x * ↑u -/ exact mod_cast I
  --> k : min 1 2 = okind h;  t : 1 < 4;  I : tweight (h / 8388608) * 524288 ≤ x * u;  L z : True
  --> o : 2147483648 * w ≤ ↑(tweight (h / 8388608))  ⊢ (1125899906842624 * w) ^ 2 ≤ (↑x * ↑u) ^ 2
  · rify at I; gcongr ?_ ^ 2; /-> I : ↑(tweight (h / 8388608)) * 524288 ≤ ↑x * ↑u  ⊢ 1125899906842624 * w ≤ ↑x * ↑u -/ linarith
  --> k : min 2 2 = okind h;  t : 2 < 4;  I : n < x * u
  --> L : itemline (fitem a h (obin h)) = n ∧ 0 < n ∧ #({x ∈ range n | rend 1 (onode h) x = oend h}) = r ∧ 16777216 * (67108864 * w) ≤ ↑r
  --> z o : True
  --> ⊢ (1125899906842624 * w) ^ 2 ≤ (↑x * ↑u) ^ 2 * (↑r / ↑(itemline (fitem a h (obin h)))) * (↑r / ↑(itemline (fitem a h (obin h))))
  all_goals obtain ⟨e, q, -, l⟩ := L; replace I := Nat.cast_le (α := ℝ).2 I.le; push_cast at I
  --> e : itemline (fitem a h (obin h)) = n;  q : 0 < n;  l : 16777216 * (67108864 * w) ≤ ↑r
  --> I : ↑n ≤ ↑x * ↑u
  · grw [e, ← I, ← l, ← l]; /-> ⊢ (1125899906842624 * w) ^ 2 ≤ ↑n ^ 2 * (16777216 * (67108864 * w) / ↑n) * (16777216 * (67108864 * w) / ↑n) -/ exact le_of_eq (by field_simp; /-> ⊢ 1125899906842624 ^ 2 * w ^ 2 = w ^ 2 * 16777216 ^ 2 * 67108864 ^ 2 -/ ring)
  --> k : min 3 2 = okind h;  t : 3 < 4;  e : itemline (fitem a h (obin h)) = n;  q : 0 < n
  --> l : 16777216 * (67108864 * w) ^ 2 ≤ ↑r;  I : ↑n ≤ ↑(x * u / 4096) * ↑(x * u / 4096)
  --> ⊢ (1125899906842624 * w) ^ 2 ≤ (↑x * ↑u) ^ 2 * (↑r / ↑(itemline (fitem a h (obin h))))
  grw [Nat.cast_div_le, Nat.cast_div_le] at I
  --> I : ↑n ≤ ↑(x * u) / ↑4096 * (↑(x * u) / ↑4096)
  grw [e, ← l, ← show (2 ^ 24 * n : ℝ) ≤ (x * u) ^ 2 by push_cast at I; linarith]; /-> ⊢ (1125899906842624 * w) ^ 2 ≤ 2 ^ 24 * ↑n * (16777216 * (67108864 * w) ^ 2 / ↑n) -/ exact le_of_eq (by field_simp; /-> ⊢ 1125899906842624 ^ 2 * w ^ 2 = w ^ 2 * 2 ^ 24 * 16777216 * 67108864 ^ 2 -/ ring)

theorem unit : 0 < fsigma (okind h) (tsize (onode h)) ∧
    funit (Class a h) (tsize (onode h)) (FEXCESS (onode h)) ^ 2 * fsigma (okind h) (tsize (onode h)) * 1.25 ^ FEXCESS (onode h) ≤ 1152921504606846976 * FWORTH (Class a h) :=
  H.bin.2.1 ▸ (H.units _ H.bin.2.2.1 _ H.sizes.2.1 _ H.bin.2.2.2.2.1).2

theorem tilt_kept (i) (e : symmDiff (sites a) (S (onode h)) ≠ ∅) : pw (2 * (tilt (seen h (sites a)) - tilt (sites a) + leafrelief (obin h) (Hidden a h))) ≤
    pw (2 * bar (S (onode h)) (lev (site (oend h))) + grace a (onode h) i + FEXCESS (onode h)) * kept a h i (froute 0 a (obin h)) := by
  have r := (of_bit H.leaf.2.2).2.2.2.1
  --> r : leafrelief (obin h) (keymask (binsize (obin h)) (obin h) a) ≤ routerelief (routerun 0 (obin h) (keymask (binsize (obin h)) (obin h) a) (leaflabel 0 (obin h) (keymask (binsize (obin h)) (obin h) a)))
  rw [← froute] at r; generalize froute .. = j at *
  --> j : ℕ;  r : leafrelief (obin h) (keymask (binsize (obin h)) (obin h) a) ≤ routerelief j
  --> ⊢ … ≤ … * kept a h i j
  have t := H.tilt_seen e; have s := H.fslack_le (i := i) (j := j)
  --> t : 2 * (tilt ((seen h) (sites a)) - tilt (sites a) + ↑(leafrelief (obin h) (keymask (binsize (obin h)) (obin h) a))) ≤ 2 * bar (S (onode h)) (lev (site (oend h))) + ↑(iscut a (onode h) * fgrace (frank a)) + ↑(FEXCESS (onode h))
  --> s : fslack a (onode h) i j ≠ 0 → 2 * (tilt ((seen h) (sites a)) - tilt (sites a) + ↑(routerelief j)) + ↑(fslack a (onode h) i j) ≤ 2 * bar (S (onode h)) (lev (site (oend h))) + ↑(picksurplus i (tsize (onode h))) + ↑(fdeficit a (onode h) (oend h))
  have k := (H.lucks (Slack a h i j) (tsub_lt_of_lt fslack_lt)).2
  --> k : 1024 ≤ ↑(fkeep (fslack a (onode h) i j - fdeficit a (onode h) (oend h))) * 1.25 ^ (fslack a (onode h) i j - fdeficit a (onode h) (oend h))
  rw [kept]; generalize ex : (2 * (_ + _) : ℤ) = x, fkeep _ = n at k ⊢
  --> x : ℤ;  n : ℕ
  --> ex : 2 * (tilt ((seen h) (sites a)) - tilt (sites a) + ↑(leafrelief (obin h) (keymask (binsize (obin h)) (obin h) a))) = x
  --> k : 1024 ≤ ↑n * 1.25 ^ (fslack a (onode h) i j - fdeficit a (onode h) (oend h))
  --> ⊢ pw x ≤ … * (↑n / 1024)
  grw [← (pw_le (x + (Slack a h i j : ℕ)) (_ + _)).2 (by rw [grace]; omega), ← pw_mul, ← pw_nat]
  --> ⊢ pw x ≤ pw x * 1.25 ^ (fslack a (onode h) i j - fdeficit a (onode h) (oend h)) * (↑n / 1024)
  linear_combination mul_le_mul_of_nonneg_left k (pw_nonneg x) / 1024

end Side

namespace Live
variable (L : Live a h k b)
include L

theorem value_ne : ovalue h ≠ 0 := left_ne_zero_of_mul (Term_def .. ▸ L.ne)

theorem heft_le : 2 ^ 40 * heft a h ^ 2 ≤ fore a h k * aft a h := by
  obtain ⟨p, u⟩ := L.unit
  --> p : 0 < fsigma (okind h) (tsize (onode h))
  --> u : ↑(funit (leafclass (obin h) (keymask (binsize (obin h)) (obin h) a)) (tsize (onode h)) (FEXCESS (onode h))) ^ 2 * fsigma (okind h) (tsize (onode h)) * 1.25 ^ FEXCESS (onode h) ≤ 1152921504606846976 * FWORTH (leafclass (obin h) (keymask (binsize (obin h)) (obin h) a))
  obtain ⟨_, _, -⟩ := side_nonneg a h
  --> left✝¹ : 0 ≤ outward a h;  left✝ : 0 ≤ inward a h
  have l := (of_bit L.leaf.2.2).2.2.2.2
  have := kept_nonneg a h (fforepick a h k) (froute 0 a (obin h))
  --> this : 0 ≤ kept a h (fforepick a h k) (froute 0 a (obin h))
  have w := L.worth 0 (.inl rfl) L.value_ne
  --> w : (2 ^ 50 * (ovalue h * wbar (onode h) (oend h))) ^ 2 ≤ ↑(fload (froute 0 a (obin h)) (fitem a h (obin h))) ^ 2 * outward a h * inward a h
  have t := L.tilt_kept (fforepick a h k) L.charged.2.2
  --> t : pw (2 * (tilt ((seen h) (sites a)) - tilt (sites a) + ↑(leafrelief (obin h) (keymask (binsize (obin h)) (obin h) a)))) ≤ pw (2 * bar (S (onode h)) (lev (site (oend h))) + ↑(grace a (onode h) (fforepick a h k)) + ↑(FEXCESS (onode h))) * kept a h (fforepick a h k) (froute 0 a (obin h))
  simp only [heft, fore, aft, routed, lotodds, ← froute.eq_1, L.bin.1, wbar, fload, L.routes, L.item, Nat.cast_mul, Nat.cast_pow, two_mul, ← pw_mul, ← pw_nat,
    show (1.5625 : ℝ) = 1.25 * 1.25 by norm_num] at l w t ⊢
  --> w : (2 ^ 50 * (ovalue h * pw (bar (S (onode h)) (lev (site (oend h)))))) ^ 2 ≤ (↑(lotlast (binlot (obin h) (leafclass (obin h) (keymask (binsize (obin h)) (obin h) a))) + 1) * ↑(funit (leafclass (obin h) (keymask (binsize (obin h)) (obin h) a)) (tsize (onode h)) (FEXCESS (onode h)))) ^ 2 * outward a h * inward a h
  --> t : pw (tilt ((seen h) (sites a)) - tilt (sites a)) * 1.25 ^ leafrelief (obin h) … * (pw (tilt ((seen h) (sites a)) - tilt (sites a)) * 1.25 ^ leafrelief (obin h) (keymask (binsize (obin h)) (obin h) a)) ≤ pw (bar (S (onode h)) (lev (site (oend h)))) * pw (bar (S (onode h)) (lev (site (oend h)))) * 1.25 ^ grace a (onode h) (fforepick a h k) * 1.25 ^ FEXCESS (onode h) * …
  --> ⊢ (long)
  have (n : ℕ) : ∃ x : ℝ, 0 < x ∧ 1.25 ^ n = x := ⟨_, by positivity, rfl⟩
  obtain ⟨⟨r, _, hr⟩, ⟨g, _, hg⟩, e, _, he⟩ := And.intro (this (leafrelief (obin h) (Hidden a h))) (And.intro (this (grace a (onode h) (fforepick a h k))) (this (FEXCESS (onode h))))
  --> r : ℝ;  left✝² : 0 < r;  hr : 1.25 ^ leafrelief (obin h) (keymask (binsize (obin h)) (obin h) a) = r
  --> g : ℝ;  left✝¹ : 0 < g;  hg : 1.25 ^ grace a (onode h) (fforepick a h k) = g;  e : ℝ;  left✝ : 0 < e
  --> he : 1.25 ^ FEXCESS (onode h) = e  ⊢ (long)
  rw [mul_pow, hr] at l; rw [he] at u t; rw [hg] at t ⊢; rw [hr] at t
  --> t : … * r * (… * r) ≤ … * g * e * …
  --> u : ↑(funit (leafclass (obin h) (keymask (binsize (obin h)) (obin h) a)) (tsize (onode h)) (FEXCESS (onode h))) ^ 2 * fsigma (okind h) (tsize (onode h)) * e ≤ 1152921504606846976 * FWORTH (leafclass (obin h) (keymask (binsize (obin h)) (obin h) a))
  --> ⊢ (long)
  clear hr hg he this
  --> this : 0 ≤ kept a h (fforepick a h k) (froute 0 a (obin h))  ⊢ (long)
  generalize pw (bar ..) = β, pw (_ - _) = τ, fsigma .. = σ, outward a h = o, inward a h = i, ovalue h = v, FWORTH _ = W, funit .. = U, lotlast (binlot ..) = n,
    lotlast (LABELLOT (leaflabel 0 ..)) = x, lotlast (LABELLOT (leaflabel 1 ..)) = y, kept .. = κ at *
  --> β τ σ o i v W : ℝ;  U n x y : ℕ;  κ : ℝ;  p : 0 < σ;  left✝¹ : 0 ≤ o;  left✝ : 0 ≤ i;  this : 0 ≤ κ
  --> w : (2 ^ 50 * (v * β)) ^ 2 ≤ (↑(n + 1) * ↑U) ^ 2 * o * i;  t : τ * r * (τ * r) ≤ β * β * g * e * κ
  --> u : ↑U ^ 2 * σ * e ≤ 1152921504606846976 * W  ⊢ (long)
  calc _ = τ * r * (τ * r) * (2 ^ 40 * v ^ 2 / r ^ 2) := by field_simp
    _ ≤ (2 ^ 50 * (v * β)) ^ 2 * (g * κ * e / 2 ^ 60 / r ^ 2) := by grw [t]; /-> ⊢ β * β * g * e * κ * (2 ^ 40 * v ^ 2 / r ^ 2) ≤ (2 ^ 50 * (v * β)) ^ 2 * (g * κ * e / 2 ^ 60 / r ^ 2) -/ exact le_of_eq (by ring)
    _ ≤ U ^ 2 * σ * e * ((n + 1 : ℕ) ^ 2 * o * i * g * κ / 2 ^ 60 / r ^ 2 / σ) := by grw [w]; /-> ⊢ (↑(n + 1) * ↑U) ^ 2 * o * i * (g * κ * e / 2 ^ 60 / r ^ 2) ≤ … -/ exact le_of_eq (by field_simp)
    _ ≤ W * (n + 1 : ℕ) ^ 2 * ((x + 1 : ℕ) * (y + 1 : ℕ)) * (o * i * g * κ / r ^ 2 / σ / (x + 1 : ℕ) / (y + 1 : ℕ)) := by grw [u]; /-> ⊢ 1152921504606846976 * W * … ≤ … -/ exact le_of_eq (by field_simp; /-> ⊢ 1152921504606846976 * W * o * i * κ = W * o * i * κ * 2 ^ 60 -/ ring)
    _ ≤ _ := by grw [l]; exact le_of_eq (by field_simp)

theorem fofficial_eq : fofficial a h k b = fpath a h (fforepick a h k) (froute 0 a (obin h)) (fbackpick a h k) (froute 1 b (obin k)) * outward a h * inward b k := by
  simp only [fofficial, fdensity, outward, inward, L.routes, L.right.routes]

theorem le_fofficial : 0 ≤ FSTRENGTH (okind h) (okind k) * fore a h k * aft b k ∧ FSTRENGTH (okind h) (okind k) * fore a h k * aft b k ≤ fofficial a h k b := by
  have := kept_nonneg a h (fforepick a h k) (froute 0 a (obin h))
  --> this : 0 ≤ kept a h (fforepick a h k) (froute 0 a (obin h))
  have p := L.unit.1
  --> p : 0 < fsigma (okind h) (tsize (onode h))
  obtain ⟨⟨_, -, _, -⟩, -, _, -, _⟩ := And.intro (side_nonneg a h) (side_nonneg b k)
  --> left✝² : 0 ≤ outward a h;  left✝¹ : 0 ≤ routed 0 a h;  left✝ : 0 ≤ inward b k
  --> right✝ : 0 ≤ routed 1 b k
  have := (((L.strengths.2 _ (okind_lt h) _ (okind_lt k)).resolve_left L.charged.1).resolve_left L.charged.2.1).1
  --> this : 0 < FSTRENGTH (okind h) (okind k)
  simp only [L.fofficial_eq, fpath_eq, L.pick.1, (L.pivots rfl rfl rfl rfl rfl).1, ← routed.eq_1, fore, aft]
  obtain ⟨f, g⟩ := And.intro ((div_le_iff₀ p).2 L.pick.2) L.back.1
  --> f : FSTRENGTH (okind h) (okind k) * ↑(FOREGAIN (okind h) (leafgrade (obin h) (keymask (binsize (obin h)) (obin h) a))) * 1.25 ^ grace a (onode h) (fforepick a h k) * ↑(lotlast (viewlot a (onode h) (fforepick a h k)) + 1) / fsigma (okind h) (tsize (onode h)) ≤ ↑(RATE (frank a)) * lotodds (entrylot a) (fforepick a h k)
  --> g : BACKGAIN (okind k) (binsize (obin k) - fones (keymask (binsize (obin k)) (obin k) b)) ≤ lotshare (viewlot a (onode h) (fforepick a h k)) (fbackpick a h k)
  --> ⊢ (long)
  rw [lotodds.eq_1 (viewlot ..)]
  generalize (RATE _ * _ : ℝ) = x, lotshare .. = y, lotlast _ = n, routed 0 .. = r, routed 1 .. = s, outward .. = o, inward .. = i, grace .. = e, kept .. = κ, fsigma .. = σ at *
  --> x : ℝ;  y n : ℕ;  r s o i : ℝ;  e : ℕ;  κ σ : ℝ;  this : 0 ≤ κ;  p : 0 < σ;  left✝² : 0 ≤ o
  --> left✝¹ : 0 ≤ r;  left✝ : 0 ≤ i;  right✝ : 0 ≤ s;  f : … * 1.25 ^ e * ↑(n + 1) / σ ≤ x
  --> g : BACKGAIN (okind k) (binsize (obin k) - fones (keymask (binsize (obin k)) (obin k) b)) ≤ y
  --> ⊢ (long)
  refine ⟨by positivity, ?_⟩
  --> ⊢ FSTRENGTH (okind h) (okind k) * (1.25 ^ e * ↑(FOREGAIN (okind h) (leafgrade (obin h) (keymask (binsize (obin h)) (obin h) a))) / σ * r * o * κ) * (↑(BACKGAIN (okind k) (binsize (obin k) - fones (keymask (binsize (obin k)) (obin k) b))) * s * i) ≤ x * r * κ * (↑y / ↑(n + 1)) * s * o * i
  grw [← f, ← g]; /-> ⊢ … ≤ FSTRENGTH (okind h) (okind k) * ↑(FOREGAIN (okind h) (leafgrade (obin h) (keymask (binsize (obin h)) (obin h) a))) * 1.25 ^ e * ↑(n + 1) / σ * r * κ * (↑(BACKGAIN (okind k) (binsize (obin k) - fones (keymask (binsize (obin k)) (obin k) b))) / ↑(n + 1)) * s * o * i -/ exact le_of_eq (by field_simp)

theorem term_eq : Term Born.s0 (sites a) h k = charge (oturn h k) * (rho a * rho b) * (heft a h * heft b k) / ONE ^ 2 := by
  have := L.born.one_pos
  --> this : 0 < ONE
  rw [Term_def, factor, if_neg (by simpa [seen] using L.charged.2.2), L.big.rho_eq, L.right.big.rho_eq, heft, heft, sqrt_weight, sqrt_weight, L.sites_eq, seen_mate, turn]
  split <;> simp only [tilt_neg, neg_eq_zero_sub (tilt _), ← pw_div, weight_eq, pw_zero] <;> field_simp [pw_ne]

theorem sq_le : (FSCALE * Term Born.s0 (sites a) h k) ^ 2 ≤ 1.998 ^ 2 * (rho a ^ 2 * fofficial a h k b) * (rho b ^ 2 * fofficial b k h a) := by
  have s : (FSUPPLY * charge (oturn h k)) ^ 2 ≤ FSTRENGTH (okind h) (okind k) * FSTRENGTH (okind k) (okind h) := by
    obtain ⟨p, q, -⟩ := L.charged
    --> p : okind h + okind k ≠ 0;  q : okind h + okind k ≠ 2
    refine le_of_eq_of_le ?_ (((L.strengths.2 _ (okind_lt h) _ (okind_lt k)).resolve_left p).resolve_left q).2
    --> ⊢ (FSUPPLY * charge (oturn h k)) ^ 2 = (FSUPPLY * if okind h + okind k = 4 then KMULT else 0.5) ^ 2
    rw [mul_pow, mul_pow, ← sq_abs (charge _), abs_charge, oturn]
    --> ⊢ FSUPPLY ^ 2 * (if 4 - (okind h + okind k) = 0 then KMULT else if (4 - (okind h + okind k)) % 2 = 1 then 0.5 else 0) ^ 2 = FSUPPLY ^ 2 * (if okind h + okind k = 4 then KMULT else 0.5) ^ 2
    have := okind_lt h; have := okind_lt k; /-> this✝ : okind h < 3;  this : okind k < 3 -/ split_ifs <;> first | omega | rfl
  obtain ⟨_, _, t⟩ := L.stake
  --> left✝¹ : 0 < STAKE;  left✝ : 0 < STRATUM
  --> t : STAKE * ↑STRATUM ≤ 0.999 * FSUPPLY * ↑(ONE * 67108864) ^ 2
  have := L.born.one_pos
  --> this : 0 < ONE
  have p := le_trans (by positivity) L.heft_le
  --> p : 0 ≤ fore a h k * aft a h
  calc _ = (STAKE * STRATUM) ^ 2 * (Term Born.s0 (sites a) h k / 2048) ^ 2 := by rw [FSCALE]; /-> ⊢ (STAKE * ↑STRATUM / 2048 * Term Born.s0 (sites a) h k) ^ 2 = … -/ ring
    _ ≤ (1.998 * rho a * rho b) ^ 2 * ((FSUPPLY * charge (oturn h k)) ^ 2 * (2 ^ 40 * heft a h ^ 2 * (2 ^ 40 * heft b k ^ 2))) := by
      grw [t, L.term_eq]; /-> ⊢ (0.999 * FSUPPLY * ↑(ONE * 67108864) ^ 2) ^ 2 * (charge (oturn h k) * (rho a * rho b) * (heft a h * heft b k) / ↑ONE ^ 2 / 2048) ^ 2 ≤ … -/ exact le_of_eq (by push_cast; field_simp; /-> ⊢ 0.999 ^ 2 * FSUPPLY ^ 2 * 67108864 ^ 4 * charge (oturn h k) ^ 2 * rho a ^ 2 * rho b ^ 2 * heft a h ^ 2 * heft b k ^ 2 = FSUPPLY ^ 2 * charge (oturn h k) ^ 2 * rho a ^ 2 * rho b ^ 2 * heft a h ^ 2 * heft b k ^ 2 * 2048 ^ 2 * 1.998 ^ 2 * 2 ^ 80 -/ ring)
    _ ≤ (1.998 * rho a * rho b) ^ 2 * (FSTRENGTH (okind h) (okind k) * fore a h k * aft b k * (FSTRENGTH (okind k) (okind h) * fore b k h * aft a h)) := by
      grw [mul_le_mul s (mul_le_mul L.heft_le L.symm.heft_le (by positivity) p) (by positivity) ((sq_nonneg _).trans s)]; /-> ⊢ (1.998 * rho a * rho b) ^ 2 * (FSTRENGTH (okind h) (okind k) * FSTRENGTH (okind k) (okind h) * (fore a h k * aft a h * (fore b k h * aft b k))) ≤ … -/ exact le_of_eq (by ring)
    _ ≤ _ := by grw [mul_le_mul L.le_fofficial.2 L.symm.le_fofficial.2 L.symm.le_fofficial.1 (fofficial_nonneg ..)]; /-> ⊢ (1.998 * rho a * rho b) ^ 2 * (fofficial a h k b * fofficial b k h a) ≤ … -/ exact le_of_eq (by ring)

theorem fofficial_ne : fofficial a h k b ≠ 0 := fun e => by simpa [e, L.ne, L.scale_pos.ne'] using L.sq_le

theorem route_ne : froute 0 a (obin h) ≠ 0 := fun e => L.fofficial_ne (by rw [L.fofficial_eq, fpath_eq, e, lotodds.eq_1 _ 0, lotshare]; simp)

theorem term_le : Term Born.s0 (sites a) h k ^ 2 ≤
    (rho a * rho b * OFACTOR (oturn h k) (ftilt a h + ftilt b k) * (ovalue h * wbar (onode h) (oend h)) * (ovalue k * wbar (onode k) (oend k))) ^ 2 := by
  have p := L.le_ftilt; have q := L.right.le_ftilt
  --> p : 2000 + tilt ((seen h) (sites a)) - tilt (sites a) ≤ ↑(ftilt a h) + bar (S (onode h)) (lev (site (oend h)))
  --> q : 2000 + tilt ((seen k) (sites b)) - tilt (sites b) ≤ ↑(ftilt b k) + bar (S (onode k)) (lev (site (oend k)))
  simp only [L.term_eq, heft, wbar, OFACTOR, ← charge.eq_1, ↓pw_nat, pw_div, add_sub_assoc] at p q ⊢
  --> p : 2000 + (tilt ((seen h) (sites a)) - tilt (sites a)) ≤ ↑(ftilt a h) + bar (S (onode h)) (lev (site (oend h)))
  --> q : 2000 + (tilt ((seen k) (sites b)) - tilt (sites b)) ≤ ↑(ftilt b k) + bar (S (onode k)) (lev (site (oend k)))
  --> ⊢ (charge (oturn h k) * (rho a * rho b) * (ovalue h * pw (tilt ((seen h) (sites a)) - tilt (sites a)) * (ovalue k * pw (tilt ((seen k) (sites b)) - tilt (sites b)))) / ↑ONE ^ 2) ^ 2 ≤ (rho a * rho b * (charge (oturn h k) * pw (↑(ftilt a h + ftilt b k) - ↑4000) / ↑ONE / ↑ONE) * (ovalue h * pw (bar (S (onode h)) (lev (site (oend h))))) * (ovalue k * pw (bar (S (onode k)) (lev (site (oend k)))))) ^ 2
  generalize tilt _ - tilt (sites a) = x, tilt _ - tilt (sites b) = y, bar _ (lev (site (oend h))) = u, bar _ (lev (site (oend k))) = v at *
  --> x y u v : ℤ;  p : 2000 + x ≤ ↑(ftilt a h) + u;  q : 2000 + y ≤ ↑(ftilt b k) + v
  --> ⊢ (… * (ovalue h * pw x * (ovalue k * pw y)) / ↑ONE ^ 2) ^ 2 ≤ (… * (ovalue h * pw u) * (ovalue k * pw v)) ^ 2
  generalize e : (_ - _ : ℤ) = w
  --> w : ℤ;  e : ↑(ftilt a h + ftilt b k) - ↑4000 = w
  --> ⊢ … ≤ (rho a * rho b * (charge (oturn h k) * pw w / ↑ONE / ↑ONE) * (ovalue h * pw u) * (ovalue k * pw v)) ^ 2
  have := mul_le_mul_of_nonneg_left (pow_le_pow_left₀ (pw_nonneg _) ((pw_le (x + y) (w + u + v)).2 (by omega)) 2)
    (sq_nonneg (charge (oturn h k) * rho a * rho b * ovalue h * ovalue k / ONE ^ 2))
  --> this : (charge (oturn h k) * rho a * rho b * ovalue h * ovalue k / ↑ONE ^ 2) ^ 2 * pw (x + y) ^ 2 ≤ (charge (oturn h k) * rho a * rho b * ovalue h * ovalue k / ↑ONE ^ 2) ^ 2 * pw (w + u + v) ^ 2
  simp only [← pw_mul] at this
  --> this : … * (pw x * pw y) ^ 2 ≤ … * (pw w * pw u * pw v) ^ 2
  linear_combination this

theorem range : (Official (fthin a h k b) a h k b) * (FSCALE * Term Born.s0 (sites a) h k) ≤ 0.999 * (rho a ^ 2 * fofficial a h k b + rho b ^ 2 * fofficial b k h a) := by
  have := fofficial_nonneg a h k b; have := fofficial_nonneg b k h a
  --> this✝ : 0 ≤ fofficial a h k b;  this : 0 ≤ fofficial b k h a
  refine le_of_sq_le_sq ?_ (by positivity)
  --> ⊢ (… * …) ^ 2 ≤ (0.999 * …) ^ 2
  generalize e : fthin .. = n
  --> n : ℕ
  --> e : fthin a h k b (fforepick a h k) (froute 0 a (obin h)) (fitem a h (obin h)) (fbackpick a h k) (froute 1 b (obin k)) (fitem b k (obin k)) = n
  --> ⊢ (↑n * …) ^ 2 ≤ …
  by_cases o : n = 1
  --> o : n = 1
  · rw [o]; push_cast; /-> ⊢ (1 * (FSCALE * Term Born.s0 (sites a) h k)) ^ 2 ≤ (0.999 * (rho a ^ 2 * fofficial a h k b + rho b ^ 2 * fofficial b k h a)) ^ 2 -/ linarith [L.sq_le, sq_nonneg (rho a ^ 2 * fofficial a h k b - rho b ^ 2 * fofficial b k h a)]
  --> o : ¬n = 1
  grw [← show 0 ≤ rho b ^ 2 * fofficial b k h a by positivity, L.fofficial_eq]
  --> ⊢ … ≤ (0.999 * (rho a ^ 2 * (fpath a h (fforepick a h k) (froute 0 a (obin h)) (fbackpick a h k) (froute 1 b (obin k)) * outward a h * inward b k) + 0)) ^ 2
  simp only [fthin, bound_.eq, least_.eq] at e
  generalize hs : (if itemclass (Item a h) = 3 then _ else 1 : ℝ) = s at e
  --> s : ℝ;  hs : (if itemclass (fitem a h (obin h)) = 3 then endodds (fitem a h (obin h)) h else 1) = s
  generalize ht : (if itemclass (Item b k) = 3 then _ else 1 : ℝ) = t at e
  --> t : ℝ
  --> ht : (if itemclass (fitem b k (obin k)) = 3 then ↑(itemline (fitem b k (obin k))) / ↑(rtickets 2 (itemnode (fitem b k (obin k))) (oend k) + 1) else 1) = t
  generalize hx : (_ / _ : ℝ) = x at e
  --> x : ℝ
  --> hx : ↑(least a) * fpath a h (fforepick a h k) (froute 0 a (obin h)) (fbackpick a h k) (froute 1 b (obin k)) / (FMARGIN * OFACTOR (oturn h k) (ftilt a h + ftilt b k) * ↑(bound b) * ↑(fload (froute 0 a (obin h)) (fitem a h (obin h))) * ↑(fload (froute 1 b (obin k)) (fitem b k (obin k)))) = x
  --> e : (if bound b < 65536 ∧ (oturn h k < 2 ∨ oturn h k = 3) then fladder (x * x * s * t) else 1) = n
  obtain ⟨⟨B, -⟩, N⟩ := (ite_eq_iff.1 e).resolve_right (o ·.2.symm)
  --> N : fladder (x * x * s * t) = n;  B : bound b < 65536
  replace N := (N ▸ fladder_spec _).2.resolve_left o
  --> N : ↑n ^ 2 ≤ x * x * s * t
  obtain ⟨_, es⟩ : 0 ≤ s ∧ inward a h * s = outward a h := by rw [← hs, inward, outward]; split <;> simp [endodds_nonneg]
  obtain ⟨_, et⟩ : 0 ≤ t ∧ outward b k * t ≤ inward b k := by
    rw [← ht, inward, outward, mul_assoc]
    refine ⟨ite_nonneg (div_nonneg (Nat.cast_nonneg _) (Nat.cast_nonneg _)) zero_le_one, mul_le_mul_of_nonneg_left ?_ (lotodds_nonneg ..)⟩
    --> ⊢ (endodds (fitem b k (obin k)) k * if itemclass (fitem b k (obin k)) = 3 then ↑(itemline (fitem b k (obin k))) / ↑(rtickets 2 (itemnode (fitem b k (obin k))) (oend k) + 1) else 1) ≤ if itemclass (fitem b k (obin k)) = 3 then 1 else endodds (fitem b k (obin k)) k
    split_ifs with c
    swap; /-> c : ¬itemclass (fitem b k (obin k)) = 3  ⊢ endodds (fitem b k (obin k)) k * 1 ≤ endodds (fitem b k (obin k)) k -/ simp
    --> c : itemclass (fitem b k (obin k)) = 3
    --> ⊢ endodds (fitem b k (obin k)) k * (↑(itemline (fitem b k (obin k))) / …) ≤ 1
    rw [endodds, c, if_neg (by simp), div_mul_div_comm, mul_comm]
    --> ⊢ ↑(itemline (fitem b k (obin k))) * ↑(rtickets (3 - 1) (itemnode (fitem b k (obin k))) (oend k)) / (↑(itemline (fitem b k (obin k))) * …) ≤ 1
    exact div_le_one_of_le₀ (by gcongr; simp) (by positivity)
  obtain ⟨⟨_, -⟩, -, _, -⟩ := And.intro (side_nonneg a h) (side_nonneg b k)
  --> left✝¹ : 0 ≤ outward a h;  left✝ : 0 ≤ inward b k
  have p := L.worth 0 (.inl rfl) L.value_ne; have q := L.right.worth 1 (.inr rfl) L.symm.value_ne; have T := L.term_le
  --> p : (2 ^ 50 * (ovalue h * wbar (onode h) (oend h))) ^ 2 ≤ ↑(fload (froute 0 a (obin h)) (fitem a h (obin h))) ^ 2 * outward a h * inward a h
  --> q : (2 ^ 50 * (ovalue k * wbar (onode k) (oend k))) ^ 2 ≤ ↑(fload (froute 1 b (obin k)) (fitem b k (obin k))) ^ 2 * outward b k * inward b k
  --> T : Term Born.s0 (sites a) h k ^ 2 ≤ (rho a * rho b * OFACTOR (oturn h k) (ftilt a h + ftilt b k) * (ovalue h * wbar (onode h) (oend h)) * (ovalue k * wbar (onode k) (oend k))) ^ 2
  have P := @fpath_nonneg a h (fforepick a h k) (froute 0 a (obin h)) (fbackpick a h k) (froute 1 b (obin k))
  --> P : 0 ≤ fpath a h (fforepick a h k) (froute 0 a (obin h)) (fbackpick a h k) (froute 1 b (obin k))
  generalize ovalue h * _ = u, ovalue k * _ = v, OFACTOR .. = F, fload _ (Item a h) = l, fload _ (Item b k) = m, fpath .. = d at *
  --> u v F : ℝ;  l m : ℕ;  d : ℝ;  hx : ↑(least a) * d / (FMARGIN * F * ↑(bound b) * ↑l * ↑m) = x
  --> p : (2 ^ 50 * u) ^ 2 ≤ ↑l ^ 2 * outward a h * inward a h
  --> q : (2 ^ 50 * v) ^ 2 ≤ ↑m ^ 2 * outward b k * inward b k
  --> T : Term Born.s0 (sites a) h k ^ 2 ≤ (rho a * rho b * F * u * v) ^ 2;  P : 0 ≤ d
  --> ⊢ … ≤ (0.999 * (rho a ^ 2 * (d * outward a h * inward b k) + 0)) ^ 2
  replace B := L.right.big.rho_le B; have A := L.born.least_le L.entry
  --> B : 64 * |rho b| ≤ ↑(bound b);  A : ↑(least a) ≤ 64 * |rho a|
  rw [show FSCALE = 0.999 * 2 ^ 100 * FMARGIN by rw [FMARGIN]; /-> ⊢ FSCALE = 0.999 * 2 ^ 100 * (FSCALE / 0.999 / 1125899906842624 / 1125899906842624) -/ ring]
  --> ⊢ (↑n * (0.999 * 2 ^ 100 * FMARGIN * Term Born.s0 (sites a) h k)) ^ 2 ≤ …
  generalize rho a = α, rho b = β, bound b = y, least a = z, FMARGIN = c, outward a h = o, inward a h = i, outward b k = O, inward b k = I, Term .. = τ at *
  --> α β : ℝ;  y z : ℕ;  c o i O I τ : ℝ
  --> e : (if y < 65536 ∧ (oturn h k < 2 ∨ oturn h k = 3) then fladder (x * x * s * t) else 1) = n
  --> es : i * s = o;  et : O * t ≤ I;  left✝¹ : 0 ≤ o;  left✝ : 0 ≤ I
  --> hx : ↑z * d / (c * F * ↑y * ↑l * ↑m) = x;  p : (2 ^ 50 * u) ^ 2 ≤ ↑l ^ 2 * o * i
  --> q : (2 ^ 50 * v) ^ 2 ≤ ↑m ^ 2 * O * I;  T : τ ^ 2 ≤ (α * β * F * u * v) ^ 2;  B : 64 * |β| ≤ ↑y
  --> A : ↑z ≤ 64 * |α|  ⊢ (↑n * (0.999 * 2 ^ 100 * c * τ)) ^ 2 ≤ (0.999 * (α ^ 2 * (d * o * I) + 0)) ^ 2
  have X : (x * (c * F * y * l * m)) ^ 2 ≤ (z * d) ^ 2 := by
    rw [← hx]; by_cases z : c * F * y * l * m = 0
    --> hx : ↑z✝ * d / (c * F * ↑y * ↑l * ↑m) = x;  A : ↑z✝ ≤ 64 * |α|;  z : c * F * ↑y * ↑l * ↑m = 0
    --> ⊢ (↑z✝ * d / (c * F * ↑y * ↑l * ↑m) * (c * F * ↑y * ↑l * ↑m)) ^ 2 ≤ (↑z✝ * d) ^ 2
    exacts [by simp [z, sq_nonneg], by rw [div_mul_cancel₀ _ z]]
  calc _ ≤ (0.999 * x * c * F * α / 64) ^ 2 * s * t * (64 * |β|) ^ 2 * (2 ^ 50 * u) ^ 2 * (2 ^ 50 * v) ^ 2 := by
        grw [mul_pow, mul_pow, T, N]; rw [mul_pow 64, sq_abs]; /-> ⊢ x * x * s * t * ((0.999 * 2 ^ 100 * c) ^ 2 * (α * β * F * u * v) ^ 2) ≤ … * (64 ^ 2 * β ^ 2) * (2 ^ 50 * u) ^ 2 * (2 ^ 50 * v) ^ 2 -/ exact le_of_eq (by ring)
    _ ≤ (0.999 * x * c * F * α / 64) ^ 2 * t * y ^ 2 * l ^ 2 * o * (i * s) * (2 ^ 50 * v) ^ 2 := by grw [B, p]; /-> ⊢ … * ↑y ^ 2 * (↑l ^ 2 * o * i) * (2 ^ 50 * v) ^ 2 ≤ … -/ exact le_of_eq (by ring)
    _ ≤ (x * (c * F * y * l * m)) ^ 2 * (0.999 * α / 64 * o) ^ 2 * I * (O * t) := by grw [es, q]; /-> ⊢ … * o * (↑m ^ 2 * O * I) ≤ … -/ exact le_of_eq (by ring)
    _ ≤ _ := by grw [et, X, A]; rw [mul_pow, mul_pow 64, sq_abs]; /-> ⊢ 64 ^ 2 * α ^ 2 * d ^ 2 * (0.999 * α / 64 * o) ^ 2 * I * I ≤ (0.999 * (α ^ 2 * (d * o * I) + 0)) ^ 2 -/ exact le_of_eq (by ring)

end Live
end
end Floor
end

section -- Floor.Lot
/-! A random choice multiplies the mean score of each pair of objects by the probability that it takes its official value. -/

namespace Floor
open Chance Finset Numerics TT Tab
open scoped Classical
noncomputable section

def lossOf (n : ℕ) : ℝ := n / 268435456 - 8

def Finds (j e : ℕ) (P : ℕ → ℕ → Prop) (f : Draw → ℕ) (Y : ℕ → ℕ → ℝ) : Prop :=
  Bet (Set.Ico (2 * j) e) (fun d => lossOf (f d)) (∑ h ∈ objects, ∑ k ∈ objects, if P h k then Y h k else 0)

irreducible_def andThen (x : Draw → ℕ) (F : ℕ → Draw → ℕ) (d : Draw) : ℕ := F (x d) d

variable {a e h i j l n p : ℕ} {P : ℕ → ℕ → Prop} {F : ℕ → Draw → ℕ} {q Y : ℕ → ℕ → ℝ}

theorem Finds.randint (v : ℕ → ℕ) (O : ℕ → ℕ → ℕ → Prop) [∀ h k i, Decidable (O h k i)] (hn : 0 < n) (hj : 2 * j < e)
    (hq : ∀ h k, P h k → #{r ∈ range n | O h k (v r)} / n = q h k) (H : ∀ i, Finds (j + 1) e (fun h k => O h k i ∧ P h k) (F i) Y) :
    Finds j e P (andThen (fun d => v (randint d j n)) F) fun h k => q h k * Y h k := by
  simp only [Finds, andThen_def]
  --> ⊢ Bet (Set.Ico (2 * j) e) (fun d => lossOf (F (v (Chance.randint d j n)) d)) (∑ x ∈ objects, ∑ x_1 ∈ objects, if P x x_1 then q x x_1 * Y x x_1 else 0)
  refine (Bet.randint (j := j) (fun r _ => Bet.mono (H (v r)) (by clear * -; grind) (fun _ => le_rfl) le_rfl) (Set.left_mem_Ico.2 hj) hn).mono le_rfl (fun _ => le_rfl) ?_
  --> ⊢ … ≤ (∑ k ∈ range n, ∑ h ∈ objects, ∑ k_1 ∈ objects, if (fun h k_2 => O h k_2 (v k) ∧ P h k_2) h k_1 then Y h k_1 else 0) / ↑n
  simp only [sum_comm (s := range n), sum_div objects]
  --> ⊢ … ≤ ∑ x ∈ objects, ∑ i ∈ objects, (∑ x_1 ∈ range n, if O x i (v x_1) ∧ P x i then Y x i else 0) / ↑n
  gcongr with h _ k
  --> h : ℕ;  a✝¹ : h ∈ objects;  k : ℕ;  a✝ : k ∈ objects
  --> ⊢ (if P h k then q h k * Y h k else 0) ≤ (∑ x ∈ range n, if O h k (v x) ∧ P h k then Y h k else 0) / ↑n
  by_cases p : P h k <;> simp [p, ← hq h k, sum_ite, div_mul_eq_mul_div]

theorem Sound.runof_succ (V : Sound) (hp : p < runstart RUNS) : runof p ≤ runof (p + 1) := by
  obtain ⟨-, -, -, H⟩ := V.runs
  --> H : ∀ q < runstart RUNS / 32 + 4096, (if q < 4096 then ispop q else isseam_ (q - 4096)) = 1
  by_cases e : p % 32 = 31
  --> e : p % 32 = 31
  · have := H (p / 32 + 4096) (by omega)
    --> this : (if p / 32 + 4096 < 4096 then ispop (p / 32 + 4096) else isseam_ (p / 32 + 4096 - 4096)) = 1
    rw [if_neg (by omega), isseam_.eq] at this
    --> this : isseam (p / 32 + 4096 - 4096) = 1
    convert of_bit this using 2 <;> omega
  --> e : ¬p % 32 = 31
  have P (x) (h : x < 4096) := of_bit ((if_pos h).symm.trans (H x (by omega)))
  --> P : ∀ x < 4096, fpop (x / 2) % 16 + x % 2 = fpop (x % 2048) % 16 + x / 2048 ∧ fpower (x % 32) % 4294967296 = 2 ^ (x % 32)
  have pop (x) : fpop (x / 2 % 2048) % 16 + x % 2 = fpop (x % 2048) % 16 + x / 2048 % 2 := by
    simpa [Nat.mod_mul_right_div_self x 2 2048, Nat.mod_mul_right_div_self x 2048 2] using (P (x % 4096) (by omega)).1
  have pow (x) : fpower (x % 32) % 4294967296 = 2 ^ (x % 32) := Nat.mod_mod x 32 ▸ (P _ (by omega)).2
  rw [runof, runof, pow, pow, show (p + 1) / 32 = p / 32 by omega, show (p + 1) % 32 = p % 32 + 1 by omega]
  --> ⊢ FBITS (p / 32) / 4294967296 + fpopcount (FBITS (p / 32) % 4294967296 * 2 ^ (p % 32) / 2147483648) - 1 ≤ FBITS (p / 32) / 4294967296 + fpopcount (FBITS (p / 32) % 4294967296 * 2 ^ (p % 32 + 1) / 2147483648) - 1
  have := Nat.mul_le_mul (Nat.le_of_lt_succ ((FBITS (p / 32)).mod_lt (Nat.succ_pos 4294967295))) (Nat.pow_le_pow_right two_pos (show p % 32 ≤ 30 by omega))
  --> this : FBITS (p / 32) % Nat.succ 4294967295 * 2 ^ (p % 32) ≤ 4294967295 * 2 ^ 30
  rw [pow_succ, ← mul_assoc]; generalize _ * 2 ^ (p % 32) = y at *
  --> y : ℕ;  this : y ≤ 4294967295 * 2 ^ 30
  --> ⊢ FBITS (p / 32) / 4294967296 + fpopcount (y / 2147483648) - 1 ≤ FBITS (p / 32) / 4294967296 + fpopcount (y * 2 / 2147483648) - 1
  obtain ⟨x, a, b, _⟩ : ∃ x, y * 2 / 2147483648 = x ∧ y / 2147483648 = x / 2 ∧ x < 4294967296 := ⟨_, rfl, by omega⟩
  have := And.intro (pop x) (And.intro (pop (x / 2048)) (pop (x / 4194304)))
  --> this : fpop (x / 2 % 2048) % 16 + x % 2 = fpop (x % 2048) % 16 + x / 2048 % 2 ∧ fpop (x / 2048 / 2 % 2048) % 16 + x / 2048 % 2 = fpop (x / 2048 % 2048) % 16 + x / 2048 / 2048 % 2 ∧ fpop (x / 4194304 / 2 % 2048) % 16 + x / 4194304 % 2 = fpop (x / 4194304 % 2048) % 16 + x / 4194304 / 2048 % 2
  simp only [a, b, fpopcount, Nat.div_div_eq_div_mul, Nat.reduceMul, show x / 8589934592 % 2 = 0 by omega] at this ⊢
  --> this : … ∧ fpop (x / 4096 % 2048) % 16 + x / 2048 % 2 = fpop (x / 2048 % 2048) % 16 + x / 4194304 % 2 ∧ fpop (x / 8388608 % 2048) % 16 + x / 4194304 % 2 = fpop (x / 4194304 % 2048) % 16 + 0
  --> ⊢ FBITS (p / 32) / 4294967296 + (fpop (x / 2 % 2048) % 16 + fpop (x / 4096 % 2048) % 16 + fpop (x / 8388608 % 2048) % 16) - 1 ≤ FBITS (p / 32) / 4294967296 + (fpop (x % 2048) % 16 + fpop (x / 2048 % 2048) % 16 + fpop (x / 4194304 % 2048) % 16) - 1
  exact Nat.sub_le_sub_right (by linarith [this.1, this.2.1, this.2.2, (x % 2).zero_le]) 1

theorem Sound.runof_mono (V : Sound) (h : n ≤ p) (hp : p ≤ runstart RUNS) : runof n ≤ runof p := by
  induction h with
  --> hp : n ≤ runstart RUNS  ⊢ runof n ≤ runof n
  | refl => rfl
  --> a✝ : n.le m✝;  ih : m✝ ≤ runstart RUNS → runof n ≤ runof m✝;  hp : m✝.succ ≤ runstart RUNS
  --> ⊢ runof n ≤ runof m✝.succ
  | step _ ih => exact (ih (by omega)).trans (V.runof_succ hp)

theorem Sound.runof_iff (V : Sound) (hi : i < RUNS) (hp : p < runstart RUNS) : runof p = i ↔ runstart i ≤ p ∧ p < runstart (i + 1) := by
  have H {i} (h : i < RUNS) (e : runstart i ≤ p ∧ p < runstart (i + 1)) : runof p = i := by
    obtain ⟨_, _, _⟩ := of_bit (isrun_.eq ▸ V.runs.2.2.1 i h)
    --> left✝¹ : runof (runstart i) = i;  left✝ : runof (runstart (i + 1) - 1) = i
    --> right✝ : runstart (i + 1) ≤ runstart RUNS
    have := V.runof_mono e.1 (by omega); have := V.runof_mono (Nat.le_sub_one_of_lt e.2) (by omega); /-> this✝ : runof (runstart i) ≤ runof p;  this : runof p ≤ runof (runstart (i + 1) - 1) -/ omega
  have (n) (h : n ≤ RUNS) (l : p < runstart n) : runstart (runof p) ≤ p ∧ p < runstart (runof p + 1) := by
    induction n with
    --> h : 0 ≤ RUNS;  l : p < runstart 0
    | zero => simp [V.runs.1] at l
    --> ih : n ≤ RUNS → p < runstart n → runstart (runof p) ≤ p ∧ p < runstart (runof p + 1)
    --> h : n + 1 ≤ RUNS;  l : p < runstart (n + 1)
    | succ n ih => exact (lt_or_ge ..).elim (ih (by omega)) fun e => by rw [H h ⟨e, l⟩]; /-> e : runstart n ≤ p  ⊢ runstart n ≤ p ∧ p < runstart (n + 1) -/ exact ⟨e, l⟩
  exact ⟨(· ▸ this _ le_rfl hp), H hi⟩

theorem Sound.count (V : Sound) (H : lotshare l i ≠ 0) : #{r ∈ range (lotlast l + 1) | runof (lotticket l r) = i} = lotshare l i := by
  have c := (ite_ne_right_iff.1 H).1
  --> c : 0 < i ∧ i < RUNS ∧ lotbase l ≤ runstart i ∧ runstart (i + 1) ≤ lotbase l + min (lotlen l) (lotlast l + 1) ∧ lotbase l + lotlen l ≤ runstart RUNS
  rw [lotshare, if_pos c, runsize, ← Nat.sub_sub_sub_cancel_right c.2.2.1, ← Nat.card_Ico]
  --> ⊢ … = #(Ico (runstart i - lotbase l) (runstart (i + 1) - lotbase l))
  refine congrArg _ (ext fun r => ?_)
  --> r : ℕ
  --> ⊢ r ∈ {r ∈ range (lotlast l + 1) | runof (lotticket l r) = i} ↔ r ∈ Ico (runstart i - lotbase l) (runstart (i + 1) - lotbase l)
  rw [mem_filter, mem_range, mem_Ico, lotticket]; split
  --> h✝ : r < lotlen l
  --> ⊢ r < lotlast l + 1 ∧ runof (lotbase l + r) = i ↔ runstart i - lotbase l ≤ r ∧ r < runstart (i + 1) - lotbase l
  · rw [V.runof_iff] <;> omega
  --> h✝ : ¬r < lotlen l
  --> ⊢ r < lotlast l + 1 ∧ runof 0 = i ↔ runstart i - lotbase l ≤ r ∧ r < runstart (i + 1) - lotbase l
  · rw [V.runs.2.1]; /-> ⊢ r < lotlast l + 1 ∧ 0 = i ↔ runstart i - lotbase l ≤ r ∧ r < runstart (i + 1) - lotbase l -/ omega

theorem Sound.lot (V : Sound) {L o : ℕ → ℕ → ℕ} (hj : 2 * j < e) (hq : ∀ h k, P h k → l = L h k ∧ lotodds (L h k) (o h k) ≠ 0)
    (H : ∀ i, Finds (j + 1) e (fun h k => i = o h k ∧ P h k) (F i) Y) :
    Finds j e P (andThen (fun d => runof (lottery d j l)) F) fun h k => lotodds (L h k) (o h k) * Y h k := by
  have (d : Draw) : lottery d j l = lotticket l (randint d j (lotlast l + 1)) := by simp +contextual [lottery, lotticket]
  simp only [this]
  --> ⊢ Finds j e P (andThen (fun d => runof (lotticket l (randint d j (lotlast l + 1)))) F) …
  refine .randint (fun r => runof (lotticket l r)) (fun h k i => i = o h k) (Nat.succ_pos _) hj (fun h k p => ?_) H
  --> h k : ℕ;  p : P h k
  --> ⊢ ↑(#({r ∈ range (lotlast l + 1) | runof (lotticket l r) = o h k})) / ↑(lotlast l + 1) = lotodds (L h k) (o h k)
  obtain ⟨rfl, z⟩ := hq h k p
  --> z : lotodds (L h k) (o h k) ≠ 0
  --> hq : ∀ (h_1 k_1 : ℕ), P h_1 k_1 → L h k = L h_1 k_1 ∧ lotodds (L h_1 k_1) (o h_1 k_1) ≠ 0
  --> this : ∀ (d : Draw), lottery d j (L h k) = lotticket (L h k) (randint d j (lotlast (L h k) + 1))
  --> ⊢ ↑(#({r ∈ range (lotlast (L h k) + 1) | runof (lotticket (L h k) r) = o h k})) / ↑(lotlast (L h k) + 1) = lotodds (L h k) (o h k)
  rw [V.count fun e => z (by simp [lotodds, e]), lotodds]

def spared (v y i : ℕ) : ℕ := if v ≤ y then i else 0

theorem fspared_eq {d i0 i1} : fspared d j a n i1 i (fhurdle d l a n i0 i1) =
    spared (fslack a n i0 i1 - fluck (randint d l 1024)) (fdeficit a n (oend (itemobject d j i))) i1 := by
  delta fspared fhurdle spared; generalize itemobject .. = h
  --> h : ℕ  ⊢ (long)
  have : fdeficit a n (oend h) ≤ fspread a n (1600 + tahead n) := by simp -implicitDefEqProofs only [fdeficit, fspread]; /-> ⊢ 2 * (min (oend h / 2568) (1600 + tahead n) - max (min (nth 0 a) (tsite n 0) / 2568) 1600) ≤ 2 * (1600 + tahead n - max (min (nth 0 a) (tsite n 0) / 2568) 1600) -/ omega
  have := @fslack_lt a n i0 i1
  --> this : fslack a n i0 i1 < 128  ⊢ (long)
  generalize fslack .. = s, fspread .. = x, fdeficit .. = y, fluck _ = g at *
  --> s x y g : ℕ;  this✝ : y ≤ x;  this : s < 128
  --> ⊢ (if (have s := if i1 = 0 then 0 else s; have v := if s = 0 then 0 else s - g; if v = 0 ∨ v ≤ x then v else 128) = 0 ∨ (have s := if i1 = 0 then 0 else s; have v := if s = 0 then 0 else s - g; if v = 0 ∨ v ≤ x then v else 128) < 128 ∧ (have s := if i1 = 0 then 0 else s; have v := if s = 0 then 0 else s - g; if v = 0 ∨ v ≤ x then v else 128) ≤ y then i1 else 0) = if s - g ≤ y then i1 else 0
  grind

theorem Sound.spare (V : Sound) {s y} {S : ℕ → ℕ → ℕ} (hj : 2 * j < e) (hs : s < 128) (hq : ∀ h k, P h k → s - y = S h k ∧ i ≠ 0)
    (H : ∀ v, Finds (j + 1) e (fun h k => v = i ∧ P h k) (F (if v = i then i else 0)) Y) :
    Finds j e P (andThen (fun d => spared (s - fluck (randint d j 1024)) y i) F) fun h k => fkeep (S h k) / 1024 * Y h k := by
  have := Finds.randint (n := 1024) (q := fun h k => fkeep (S h k) / 1024) (fun r => spared (s - fluck r) y i) (fun _ _ v => v = i) (by simp) hj (fun h k p => ?_) H
  --> this : Finds j e P (andThen (fun d => spared (s - fluck (randint d j 1024)) y i) fun i_1 => F (if i_1 = i then i else 0)) fun h k => ↑(fkeep (S h k)) / 1024 * Y h k
  · refine Bet.mono this le_rfl (fun d => ?_) le_rfl
    --> d : Draw
    --> ⊢ lossOf (andThen … (fun i_1 => F (if i_1 = i then i else 0)) d) ≤ lossOf (andThen (fun d => spared (s - fluck (randint d j 1024)) y i) F d)
    rw [andThen_def, andThen_def, spared]; /-> ⊢ lossOf (F (if (if s - fluck (randint d j 1024) ≤ y then i else 0) = i then i else 0) d) ≤ lossOf (F (if s - fluck (randint d j 1024) ≤ y then i else 0) d) -/ split <;> simp +contextual [eq_comm (b := i)]
  --> h k : ℕ;  p : P h k
  --> ⊢ ↑(#({r ∈ range 1024 | spared (s - fluck r) y i = i})) / ↑1024 = ↑(fkeep (S h k)) / 1024
  obtain ⟨e, z⟩ := hq h k p
  --> hj : 2 * j < e✝
  --> H : ∀ (v : ℕ), Finds (j + 1) e✝ (fun h k => v = i ∧ P h k) (F (if v = i then i else 0)) Y
  --> e : s - y = S h k;  z : i ≠ 0
  rw [← e, (V.lucks _ (by omega)).1, card_filter, Nat.cast_ofNat]
  --> ⊢ ↑(∑ i_1 ∈ range 1024, if spared (s - fluck i_1) y i = i then 1 else 0) / 1024 = ↑(∑ r ∈ range 1024, if s - y ≤ fluck r then 1 else 0) / 1024
  simp only [spared, z.ite_eq_left_iff, tsub_le_iff_tsub_le (c := y)]

theorem Finds.object (o : ℕ → ℕ → ℕ) (free : Prop) (hj : 2 * j < e)
    (hq : ∀ h k, P h k → (free → q h k = 1) ∧ (¬ free → q h k = endodds i (o h k)) ∧ ovalue (o h k) ≠ 0 ∧ ∃ a, Side a (o h k) ∧ i = Item a (o h k))
    (H : ∀ i, Finds (j + 1) e (fun h k => (free ∨ i = o h k) ∧ P h k) (F i) Y) : Finds j e P (andThen (itemobject · j i) F) fun h k => q h k * Y h k := by
  unfold itemobject
  --> ⊢ Finds j e P (andThen (fun x => if itemclass i < 2 then itemcode i else itemnode i * 8388608 + min (rend (itemclass i - 1) (itemnode i) (Chance.randint x j (itemline i))) 8388607) F) fun h k => q h k * Y h k
  refine .randint (fun r => if itemclass i < 2 then itemcode i else itemnode i * 8388608 + min (rend (itemclass i - 1) (itemnode i) r) 8388607)
    (fun h k i => free ∨ i = o h k) (by simp [itemline]) hj (fun h k p => ?_) H
  --> h k : ℕ;  p : P h k
  --> ⊢ ↑(#({r ∈ range (itemline i) | free ∨ (if itemclass i < 2 then itemcode i else itemnode i * 8388608 + min (rend (itemclass i - 1) (itemnode i) r) 8388607) = o h k})) / ↑(itemline i) = q h k
  obtain ⟨u, v, z, a, S, e⟩ := hq h k p
  --> hj : 2 * j < e✝;  H : ∀ (i : ℕ), Finds (j + 1) e✝ (fun h k => (free ∨ i = o h k) ∧ P h k) (F i) Y
  --> u : free → q h k = 1;  v : ¬free → q h k = endodds i (o h k);  z : ovalue (o h k) ≠ 0;  a : ℕ
  --> S : Side a (o h k);  e : i = fitem a (o h k) (obin (o h k))
  have : itemline i ≠ 0 := by simp [itemline]
  by_cases f : free
  --> f : free
  · simp [f, u f, this]
  --> f : ¬free
  simp only [f, false_or, v f, endodds, e ▸ S.item]
  obtain ⟨-, _, -⟩ := S.bin
  --> left✝ : min (leafclass (obin (o h k)) (keymask (binsize (obin (o h k))) (obin (o h k)) a)) 2 = okind (o h k)
  --> ⊢ (long)
  split <;> rename_i t
  --> t : leafclass (obin (o h k)) (keymask (binsize (obin (o h k))) (obin (o h k)) a) < 2
  --> ⊢ ↑(#({x ∈ range (itemline i) | oitem (o h k) = o h k})) / ↑(itemline i) = 1
  · simp [S.kinds.2.2.2.2.1 (by omega), this]
  --> t : ¬leafclass (obin (o h k)) (keymask (binsize (obin (o h k))) (obin (o h k)) a) < 2
  --> ⊢ ↑(#({x ∈ range (itemline i) | onode (o h k) * 8388608 + min (rend (leafclass (obin (o h k)) (keymask (binsize (obin (o h k))) (obin (o h k)) a) - 1) (onode (o h k)) x) 8388607 = o h k})) / ↑(itemline i) = ↑(rtickets (leafclass (obin (o h k)) (keymask (binsize (obin (o h k))) (obin (o h k)) a) - 1) (onode (o h k)) (oend (o h k))) / ↑(itemline i)
  have := S.sizes; have := S.kinds.2.2.2.2.2.2
  --> this✝ : Numerics.card a < 15 ∧ tsize (onode (o h k)) < 11 ∧ 2961000 < oend (o h k) ∧ oend (o h k) < 5259000
  --> this : okind (o h k) = 2 → onode (o h k) * 8388608 + oend (o h k) = o h k
  rw [← (S.line z t).2.2.1]
  --> ⊢ … = ↑(#({p ∈ range (rline … (onode (o h k))) | rend (leafclass (obin (o h k)) (keymask (binsize (obin (o h k))) (obin (o h k)) a) - 1) (onode (o h k)) p = oend (o h k)})) / ↑(itemline i)
  refine congrArg (#· / _ : Finset ℕ → ℝ) (ext fun r => ?_)
  --> r : ℕ  ⊢ r ∈ {x ∈ range (itemline i) | …} ↔ r ∈ {p ∈ … | …}
  simp only [mem_filter, mem_range, e, (S.line z t).1]; /-> ⊢ r < rline … (onode (o h k)) ∧ onode (o h k) * 8388608 + min (rend … (onode (o h k)) r) 8388607 = o h k ↔ r < rline … (onode (o h k)) ∧ rend (leafclass (obin (o h k)) (keymask (binsize (obin (o h k))) (obin (o h k)) a) - 1) (onode (o h k)) r = oend (o h k) -/ omega

end
end Floor
end

section -- Floor.Slot
/-! The mean score of one slot. -/

namespace Floor
open Problem Chance Finset Numerics TT Tab Audit
noncomputable section

def rate (A : Finset Site) (h k : ℕ) : ℝ := rho (code A) ^ 2 * fofficial (code A) h k (code (mate A h k))

def uncovered (A : Finset Site) (h k : ℕ) : ℝ := Term Born.s0 A h k * (1 - coverage A h k)

def payoff (A : Finset Site) (h k : ℕ) : ℝ := FSCALE * uncovered A h k / (rate A h k + rate (mate A h k) k h)

def yield (A : Finset Site) : ℝ := ∑ h ∈ objects, ∑ k ∈ objects, fofficial (code A) h k (code (mate A h k)) / RATE (frank (code A)) * payoff A h k

/-- One lane of `flanes`. -/
def lane (d : Draw) (s a j : ℕ) : ℕ :=
  let i0 := forepick d (j + 2) a; let i1 := runof (routeticket d (j + 3) (picklabel a i0)); let i2 := runof (itemticket d (j + 4) i1)
  let v := fspared d (j + 5) a (itemnode i2) i1 i2 (fhurdle d (j + 6) a (itemnode i2) i0 i1)
  let j0 := backpick d (j + 7) a (itemnode i2) i0 v; let x := pickdigest a (itemnode i2) i0 j0; let y := forepivot d (j + 5) i0 i2 j0 x
  let j1 := runof (routeticket d (j + 8) (viewlabel i0 x y)); let j2 := runof (itemticket d (j + 9) j1); let z := backpivot d (j + 10) i0 j0 j1 j2
  let w := fspell i0 a (itemnode i2) y (itemnode j2) z
  fresult d s j a (fmate i0 a (itemnode i2) y (itemnode j2) z w (unpack w)) y z i0 v i2 j0 j1 j2

def choices (a j p q : ℕ) : Draw → ℕ :=
  andThen (fun d => runof (lottery d (j + 2) (if a = 0 then 0 else entrylot a))) fun i0 =>
  andThen (fun d => runof (lottery d (j + 3) (LABELLOT (picklabel a i0)))) fun i1 =>
  andThen (fun d => runof (lottery d (j + 4) (routelot i1))) fun i2 =>
  andThen (itemobject · (j + 5) i2) fun h =>
  andThen (fun d => spared (fslack a (itemnode i2) i0 i1 - fluck (randint d (j + 6) 1024)) (fdeficit a (itemnode i2) (oend h)) i1) fun v =>
  andThen (fun d => runof (lottery d (j + 7) (if v = 0 then 0 else viewlot a (itemnode i2) i0))) fun j0 =>
  let x := pickdigest a (itemnode i2) i0 j0
  let y := if x = 0 then 0 else if ispinned i0 j0 = 1 then oview (pickturn i0) 4110084 ((x - 1) % 8388608) else oend h
  andThen (fun d => runof (lottery d (j + 8) (LABELLOT (viewlabel i0 x y)))) fun j1 =>
  andThen (fun d => runof (lottery d (j + 9) (routelot j1))) fun j2 =>
  andThen (itemobject · (j + 10) j2) fun k d =>
  let z := if j2 = 0 then 0 else if ispinned i0 j0 = 1 then routeanchor j1 else oend k
  let k := if ispinned i0 j0 = 1 then itemnode j2 * 8388608 + (oview (pickturn i0) y (oend h) + z - 4110084) else k
  let w := fspell i0 a (itemnode i2) y (itemnode j2) z
  let b := fmate i0 a (itemnode i2) y (itemnode j2) z w (unpack w)
  if a > 0 ∧ isentry b = 1 then ffound d (j + 11) p q a h k b i0 v i2 j0 j1 j2 else 2147483648

variable {a b e h i j k p q s i0 i1 i2 j0 j1 j2 : ℕ} {x : ℝ} {K : Set ℕ} {d : Draw}

theorem lane_eq : lane d s a j = choices a j (fticket d s (j / 16)) (randint d (j + 1) 9223372036854775808) d := by
  rw [choices]; repeat rw [andThen_def]
  delta lane fresult fhit forepick routeticket itemticket backpick forepivot backpivot
  simp -implicitDefEqProofs only [fspared_eq]

@[simp] theorem lossOf_blank : lossOf 2147483648 = 0 := by norm_num [lossOf]

theorem bet_blank : Bet K (fun _ => lossOf 2147483648) 0 := .zero le_rfl fun _ => lossOf_blank.ge

theorem bet_floss (h : x ≤ 0.999) : Bet K (fun _ => lossOf (floss x)) x := by
  refine .of_le ?_ fun _ => le_rfl
  --> ⊢ Real.exp (-lossOf (floss x)) ≤ 1 - x
  simp only [floss, lossOf]; split
  --> h✝ : 2147483648 - 268435456 * Real.log (1 - x) ≤ ↑(roundup (2147483648 - 268435456 * Real.log (1 - x)))
  --> ⊢ Real.exp (-(↑(roundup (2147483648 - 268435456 * Real.log (1 - x))) / 268435456 - 8)) ≤ 1 - x
  · rw [← Real.le_log_iff_exp_le] <;> linarith
  --> h✝ : ¬2147483648 - 268435456 * Real.log (1 - x) ≤ ↑(roundup (2147483648 - 268435456 * Real.log (1 - x)))
  --> ⊢ Real.exp (-(↑4294967296 / 268435456 - 8)) ≤ 1 - x
  have := pow_le_pow_left₀ (Real.exp_nonneg _) Real.exp_neg_one_lt_d9.le 8
  --> this : Real.exp (-1) ^ 8 ≤ 0.3678794412 ^ 8
  norm_num [← Real.exp_nat_mul] at this ⊢
  linarith

theorem bet_thinned {f : Draw → ℕ} {n : ℕ} (hn : 0 < n) (hj : 2 * j ∈ K) (H : Bet (K \ {2 * j}) (fun d => lossOf (f d)) (n * x)) :
    Bet K (fun d => lossOf (if randint d j n < 1 then f d else 2147483648)) x := by
  simpa [apply_ite lossOf, hn.ne'] using H.roulette (i := 1) hj hn hn

namespace Sound
variable (V : Sound)
include V

theorem live (ha : isentry a = 1) (e : Term Born.s0 (sites a) h k ≠ 0) : Live a h k (code (mate (sites a) h k)) := by
  obtain ⟨hh, hk, z⟩ : isobject h = 1 ∧ isobject k = 1 ∧ Born.s0 (mate (sites a) h k) ≠ 0 := by
    refine ⟨?_, ?_, ?_⟩ <;> by_contra z <;> simp [Term_def, ovalue, z] at e
  obtain ⟨b, hb, r⟩ := V.born.source.support z
  --> b : ℕ;  hb : isentry b = 1;  r : sites b = mate (sites a) h k
  rw [← r, code_sites V.born.source hb]
  --> ⊢ Live a h k b
  exact ⟨⟨V, ha, hh⟩, ⟨V, hb, hk⟩, r, e⟩

theorem bet_fgamble (T : istuple a h k b = 1) (hx : x ≤ 0.999) (hj : 2 * j ∈ K ∧ 2 * j + 1 ∈ K) :
    Bet K (fun d => lossOf (fgamble d j p q x a h k b)) (x * (Numerics.omega p q * (1 - coverage (sites a) h k))) := by
  obtain ⟨ha, hb, -, -, e⟩ := (V.tab.rows.istuple_iff V.born.source).1 T
  --> ha : isentry a = 1;  hb : isentry b = 1;  e : sites b = mate (sites a) h k
  simp only [fgamble]
  --> ⊢ Bet K (fun d => lossOf (if randint d j (if ↑(fodds x a h k b + 1) * x < 0.9989 then fodds x a h k b + 1 else 1) < 1 then floss (↑(if ↑(fodds x a h k b + 1) * x < 0.9989 then fodds x a h k b + 1 else 1) * x * omega p q * (1 - cover (part d j) a h k b)) else 2147483648)) …
  generalize hn : (if _ * x < 0.9989 then _ else 1) = n
  --> n : ℕ;  hn : (if ↑(fodds x a h k b + 1) * x < 0.9989 then fodds x a h k b + 1 else 1) = n
  --> ⊢ Bet K (fun d => lossOf (if randint d j n < 1 then floss (↑n * x * omega p q * (1 - cover (part d j) a h k b)) else 2147483648)) …
  obtain ⟨z, l⟩ : 0 < n ∧ n * x ≤ 0.999 := by rw [← hn]; split; /-> h✝ : ↑(fodds x a h k b + 1) * x < 0.9989  ⊢ 0 < fodds x a h k b + 1 ∧ ↑(fodds x a h k b + 1) * x ≤ 0.999 -/ exacts [⟨by simp, by linarith⟩, by simpa]
  refine bet_thinned z hj.1 ((MeanLe.cover (x := 1 - n * x * Numerics.omega p q) (y := n * x * Numerics.omega p q) V.born.source ha hb e
    (fun c ⟨_, _⟩ => MeanLe.mono (bet_floss (x := n * x * Numerics.omega p q * (1 - c)) ?_) le_rfl (fun _ => le_rfl) (by linarith))
    (Set.mem_sdiff_singleton.2 ⟨hj.2, by simp⟩)).mono le_rfl (fun _ => le_rfl) (by linarith))
  --> c : ℝ;  x✝ : c ∈ Set.Icc 0 1;  left✝ : 0 ≤ c;  right✝ : c ≤ 1  ⊢ ↑n * x * omega p q * (1 - c) ≤ 0.999
  obtain ⟨_, o⟩ := Born.omega_mem p q
  --> left✝ : 0 ≤ omega p q;  o : omega p q ≤ 1
  grw [l, o]; /-> ⊢ 0.999 * 1 * (1 - c) ≤ 0.999 -/ linarith

theorem bet_ffound (hj : 2 * j + 3 < e) : Bet (Set.Ico (2 * j) e) (fun d => lossOf (ffound d j p q a h k b i0 i1 i2 j0 j1 j2))
    (if istuple a h k b = 1 ∧ isofficial a h k b i0 i1 i2 j0 j1 j2 = 1 then Numerics.omega p q * payoff (sites a) h k else 0) := by
  split <;> rename_i T <;> simp only [ffound, T, and_true, and_false, ↓reduceIte, bet_blank]
  --> T : istuple a h k b = 1 ∧ isofficial a h k b i0 i1 i2 j0 j1 j2 = 1
  --> ⊢ Bet (Set.Ico (2 * j) e) (fun d => lossOf (if randint d j (if isobject h = 1 ∧ isobject k = 1 then fthin a h k b i0 i1 i2 j0 j1 j2 else 1) < 1 then fgamble d (j + 1) p q (fscore (if isobject h = 1 ∧ isobject k = 1 then fthin a h k b i0 i1 i2 j0 j1 j2 else 1) (fdensity a h k i0 i1 i2 j0 j1 j2) a h k b) a h k b else 2147483648)) (omega p q * payoff (sites a) h k)
  have U := V.born.source
  --> U : Source Born.s0
  obtain ⟨ha, hb, hh, hk, m⟩ := (V.tab.rows.istuple_iff U).1 T.1
  --> ha : isentry a = 1;  hb : isentry b = 1;  hh : isobject h = 1;  hk : isobject k = 1
  --> m : sites b = mate (sites a) h k
  have c := m ▸ code_sites U hb
  --> c : code (mate (sites a) h k) = b
  have t : rho a * rho b * ffactor a h k b = Term Born.s0 (sites a) h k := by
    rw [← V.tab.rows.tupleterm_eq U T.1, tupleterm, ffactor, mul_ite, mul_zero, ← mul_assoc]
  have r (z) := (c ▸ V.live ha z).range
  --> r : Term Born.s0 (sites a) h k ≠ 0 → ↑(fthin a h k b (fforepick a h k) (froute 0 a (obin h)) (fitem a h (obin h)) (fbackpick a h k) (froute 1 b (obin k)) (fitem b k (obin k))) * (FSCALE * Term Born.s0 (sites a) h k) ≤ 0.999 * (rho a ^ 2 * fofficial a h k b + rho b ^ 2 * fofficial b k h a)
  have z : 0 < Official (fthin a h k b) a h k b := ite_pos (fladder_spec _).1 one_pos
  simp only [hh, hk, and_self, ↓reduceIte, of_bit T.2, ← fofficial.eq_1, fscore, t, ← sq, payoff, rate, mate_mate, c, code_sites U ha, uncovered, fratio]
  have y : 0 ≤ rho a ^ 2 * fofficial a h k b + rho b ^ 2 * fofficial b k h a := by simp only [add_nonneg, mul_nonneg, sq_nonneg, fofficial_nonneg]
  generalize fthin .. = n, rho a ^ 2 * _ + _ = u at *
  --> n : ℕ;  u : ℝ
  --> r : Term Born.s0 (sites a) h k ≠ 0 → ↑n * (FSCALE * Term Born.s0 (sites a) h k) ≤ 0.999 * u
  --> z : 0 < n;  y : 0 ≤ u
  --> ⊢ Bet (Set.Ico (2 * j) e) (fun d => lossOf (if randint d j n < 1 then fgamble d (j + 1) p q (if u < 1e-40 then 0.999 else ↑n * (FSCALE * Term Born.s0 (sites a) h k) / u) a h k b else 2147483648)) (omega p q * (FSCALE * (Term Born.s0 (sites a) h k * (1 - coverage (sites a) h k)) / u))
  have l : n * (FSCALE * Term Born.s0 (sites a) h k) / u ≤ 0.999 :=
    div_le_of_le_mul₀ y (by norm_num) ((em _).elim (fun e : _ = _ => by norm_num [e, y]) r)
  refine bet_thinned z ⟨le_rfl, by omega⟩ ((V.bet_fgamble T.1 (ite_le_sup .. |>.trans (max_le le_rfl l)) (by clear * - hj; grind)).mono le_rfl (fun _ => le_rfl) ?_)
  --> ⊢ ↑n * … ≤ (if u < 1e-40 then 0.999 else ↑n * (FSCALE * Term Born.s0 (sites a) h k) / u) * (omega p q * (1 - coverage (sites a) h k))
  grw [← inf_le_ite, min_eq_right l]
  --> ⊢ ↑n * (omega p q * (FSCALE * (Term Born.s0 (sites a) h k * (1 - coverage (sites a) h k)) / u)) ≤ ↑n * (FSCALE * Term Born.s0 (sites a) h k) / u * (omega p q * (1 - coverage (sites a) h k))
  exacts [le_of_eq (by ring), mul_nonneg (Born.omega_mem ..).1 (sub_nonneg.2 coverage_mem.2)]

theorem finds_hit {P} (hj : 2 * j + 3 < e) (ha : isentry a = 1) (H : ∀ x y, P x y → h = x ∧ k = y ∧ Live a h k b ∧ isofficial a h k b i0 i1 i2 j0 j1 j2 = 1)
    (I : Live a h k b → code (mate (sites a) h k) = b → isofficial a h k b i0 i1 i2 j0 j1 j2 = 1 → P h k) :
    Finds j e P (fun d => if a > 0 ∧ isentry b = 1 then ffound d j p q a h k b i0 i1 i2 j0 j1 j2 else 2147483648) fun h k => Numerics.omega p q * payoff (sites a) h k := by
  have T := V.tab.rows.istuple_iff V.born.source (a := a) (h := h) (k := k) (b := b)
  --> T : istuple a h k b = 1 ↔ isentry a = 1 ∧ isentry b = 1 ∧ isobject h = 1 ∧ isobject k = 1 ∧ sites b = mate (sites a) h k
  refine (V.bet_ffound hj).mono le_rfl (fun d => (congrArg _ (ite_eq_left_iff.2 fun z => (if_neg fun t => z ?_).symm)).ge) (le_of_eq ?_)
  --> d : Draw;  z : ¬(a > 0 ∧ isentry b = 1)
  --> t : randint d j (if isobject h = 1 ∧ isobject k = 1 then fthin a h k b i0 i1 i2 j0 j1 j2 else 1) < 1 ∧ istuple a h k b = 1 ∧ isofficial a h k b i0 i1 i2 j0 j1 j2 = 1
  --> ⊢ a > 0 ∧ isentry b = 1
  · exact ⟨Nat.pos_of_ne_zero fun z => Born.isentry_zero (z ▸ ha), (T.1 t.2.1).2.1⟩
  --> ⊢ (∑ h ∈ objects, ∑ k ∈ objects, if P h k then (fun h k => omega p q * payoff (sites a) h k) h k else 0) = if istuple a h k b = 1 ∧ isofficial a h k b i0 i1 i2 j0 j1 j2 = 1 then omega p q * payoff (sites a) h k else 0
  by_cases! z : ∃ x y, P x y
  --> z : ∃ x y, P x y
  · obtain ⟨x, y, z⟩ := z
    --> x y : ℕ;  z : P x y
    obtain ⟨rfl, rfl, L, o⟩ := H x y z
    --> z : P h k;  L : Live a h k b;  o : isofficial a h k b i0 i1 i2 j0 j1 j2 = 1
    rw [← sum_product', sum_eq_single_of_mem (h, k) (by simp [mem_objects, L.object, L.right.object]) fun t _ e => if_neg fun z => e (by simp only [H _ _ z]),
      if_pos z, if_pos ⟨T.2 ⟨ha, L.right.entry, L.object, L.right.object, L.sites_eq⟩, o⟩]
  --> z : ∀ (x y : ℕ), ¬P x y
  simp only [z, ↓reduceIte, sum_const_zero, right_eq_ite_iff, T]
  --> ⊢ (isentry a = 1 ∧ isentry b = 1 ∧ isobject h = 1 ∧ isobject k = 1 ∧ sites b = mate (sites a) h k) ∧ … → 0 = omega p q * payoff (sites a) h k
  rintro ⟨⟨-, hb, -, -, m⟩, o⟩
  --> o : isofficial a h k b i0 i1 i2 j0 j1 j2 = 1;  hb : isentry b = 1;  m : sites b = mate (sites a) h k
  have c := m ▸ code_sites V.born.source hb
  --> c : code (mate (sites a) h k) = b
  simp [payoff, uncovered, by_contra fun t => z h k (I (c ▸ V.live ha t) c o)]

theorem bet_choices (hj : 2 * j + 25 < e) (ha : isentry a = 1) :
    Bet (Set.Ico (2 * (j + 2)) e) (fun d => lossOf (choices a j p q d)) (Numerics.omega p q * yield (sites a)) := by
  obtain ⟨B, hB⟩ : ∃ B : ℕ → ℕ → ℕ, ∀ h k, code (mate (sites a) h k) = B h k := ⟨_, fun _ _ => rfl⟩
  suffices H : Finds (j + 2) e (fun h k => Live a h k (B h k)) (choices a j p q) fun h k => lotodds (entrylot a) (fforepick a h k) * (routed 0 a h *
      (outward a h * (kept a h (fforepick a h k) (froute 0 a (obin h)) * (lotodds (viewlot a (onode h) (fforepick a h k)) (fbackpick a h k) * (routed 1 (B h k) k * (inward (B h k) k * (Numerics.omega p q * payoff (sites a) h k))))))) by
    --> H : Finds (j + 2) e (fun h k => Live a h k (B h k)) (choices a j p q) fun h k => lotodds (entrylot a) (fforepick a h k) * (routed 0 a h * (outward a h * (kept a h (fforepick a h k) (froute 0 a (obin h)) * (lotodds (viewlot a (onode h) (fforepick a h k)) (fbackpick a h k) * (routed 1 (B h k) k * (inward (B h k) k * (omega p q * payoff (sites a) h k)))))))
    refine Bet.mono H le_rfl (fun _ => le_rfl) ?_
    --> ⊢ omega p q * yield (sites a) ≤ ∑ h ∈ objects, ∑ k ∈ objects, if (fun h k => Live a h k (B h k)) h k then (fun h k => lotodds (entrylot a) (fforepick a h k) * (routed 0 a h * (outward a h * (kept a h (fforepick a h k) (froute 0 a (obin h)) * (lotodds (viewlot a (onode h) (fforepick a h k)) (fbackpick a h k) * (routed 1 (B h k) k * (inward (B h k) k * (omega p q * payoff (sites a) h k)))))))) h k else 0
    simp only [yield, mul_sum, hB, code_sites V.born.source ha]
    gcongr with h _ k
    --> h : ℕ;  a✝¹ : h ∈ objects;  k : ℕ;  a✝ : k ∈ objects
    --> ⊢ omega p q * (fofficial a h k (B h k) / ↑(RATE (frank a)) * payoff (sites a) h k) ≤ if Live a h k (B h k) then … else 0
    by_cases z : Term Born.s0 (sites a) h k = 0
    --> z : Term Born.s0 (sites a) h k = 0
    · simp [payoff, uncovered, z]
    --> z : ¬Term Born.s0 (sites a) h k = 0
    have L := hB .. ▸ V.live ha z
    --> L : Live a h k (B h k)
    have : 0 < RATE (frank a) := V.born.RATE_pos (by have := L.sizes; rw [frank]; /-> this : Numerics.card a < 15 ∧ tsize (onode h) < 11 ∧ 2961000 < oend h ∧ oend h < 5259000  ⊢ (2 * Numerics.card a + if entryseat (Numerics.card a) a 4110084 > 0 then 1 else 0) < 30 -/ split <;> omega)
    simp only [if_pos L, L.fofficial_eq, fpath_eq, L.pick.1, (L.pivots rfl rfl rfl rfl rfl).1, routed]
    exact le_of_eq (by field_simp)
  simp -implicitDefEqProofs only [choices, routed, kept, outward, inward, mul_assoc]
  refine V.lot (by omega) ?_ fun i0 => V.lot (by omega) ?_ fun i1 => V.lot (by omega) ?_ fun i2 => .object (fun h _ => h) False (by omega) ?h fun h' => V.spare (by omega) fslack_lt ?v fun v =>
    V.lot (by omega) ?_ fun j0 => V.lot (by omega) ?_ fun j1 => V.lot (by omega) ?_ fun j2 => .object (fun _ k => k) (ispinned i0 j0 = 1) (by omega) ?k fun k' =>
    V.finds_hit (by omega) ha ?hit fun L c o => ?only
  case h => rintro h k ⟨rfl, -, -, L⟩; /-> i0 i1 h k : ℕ;  L : Live a h k (B h k)  ⊢ (False → endodds (fitem a h (obin h)) h = 1) ∧ (¬False → endodds (fitem a h (obin h)) h = endodds (fitem a h (obin h)) h) ∧ ovalue h ≠ 0 ∧ ∃ a_1, Side a_1 h ∧ fitem a h (obin h) = fitem a_1 h (obin h) -/ exact ⟨nofun, fun _ => rfl, L.value_ne, a, L.toSide, rfl⟩
  case v => rintro h k ⟨⟨⟨⟩⟩ | rfl, rfl, rfl, rfl, L⟩; /-> h' k : ℕ;  L : Live a h' k (B h' k)  ⊢ fslack a (itemnode (fitem a h' (obin h'))) (fforepick a h' k) (froute 0 a (obin h')) - fdeficit a (itemnode (fitem a h' (obin h'))) (oend h') = fslack a (onode h') (fforepick a h' k) (froute 0 a (obin h')) - fdeficit a (onode h') (oend h') ∧ froute 0 a (obin h') ≠ 0 -/ exact ⟨by rw [L.item.2.2.2], L.route_ne⟩
  case k =>
    --> i0 i1 i2 h' v j0 j1 j2 : ℕ  ⊢ (long)
    rintro h k ⟨rfl, -, rfl, -, -, -, -, rfl, L⟩
    --> h k : ℕ;  L : Live a h k (B h k)
    --> ⊢ (ispinned (fforepick a h k) (fbackpick a h k) = 1 → (if itemclass (fitem (B h k) k (obin k)) = 3 then 1 else endodds (fitem (B h k) k (obin k)) k) = 1) ∧ (¬ispinned (fforepick a h k) (fbackpick a h k) = 1 → (if itemclass (fitem (B h k) k (obin k)) = 3 then 1 else endodds (fitem (B h k) k (obin k)) k) = endodds (fitem (B h k) k (obin k)) k) ∧ ovalue k ≠ 0 ∧ ∃ a, Side a k ∧ fitem (B h k) k (obin k) = fitem a k (obin k)
    rw [L.back.2.1, L.right.item.2.1]; /-> ⊢ (leafclass (obin k) (keymask (binsize (obin k)) (obin k) (B h k)) = 3 → (if leafclass (obin k) (keymask (binsize (obin k)) (obin k) (B h k)) = 3 then 1 else …) = 1) ∧ (¬leafclass (obin k) (keymask (binsize (obin k)) (obin k) (B h k)) = 3 → (if leafclass (obin k) (keymask (binsize (obin k)) (obin k) (B h k)) = 3 then 1 else …) = …) ∧ … -/ exact ⟨(if_pos ·), (if_neg ·), L.symm.value_ne, _, L.right, rfl⟩
  case only =>
    --> i0 i1 i2 h' v j0 j1 j2 k' : ℕ  ⊢ (long)
    rw [← hB, c]
    obtain ⟨_, e, _, _, _, _⟩ := of_bit o
    --> hj : 2 * j + 25 < e✝
    --> left✝³ : i0 = fforepick a h' (if ispinned i0 j0 = 1 then itemnode j2 * 8388608 + ((oview (pickturn i0) (if pickdigest a (itemnode i2) i0 j0 = 0 then 0 else if ispinned i0 j0 = 1 then oview (pickturn i0) 4110084 ((pickdigest a (itemnode i2) i0 j0 - 1) % 8388608) else oend h') (oend h') + if j2 = 0 then 0 else if ispinned i0 j0 = 1 then routeanchor j1 else oend k') - 4110084) else k')
    --> e : (if v = i1 then i1 else 0) = froute 0 a (obin h');  left✝² : i2 = fitem a h' (obin h')
    --> left✝¹ : j0 = fbackpick a h' (if ispinned i0 j0 = 1 then itemnode j2 * 8388608 + ((oview (pickturn i0) (if pickdigest a (itemnode i2) i0 j0 = 0 then 0 else if ispinned i0 j0 = 1 then oview (pickturn i0) 4110084 ((pickdigest a (itemnode i2) i0 j0 - 1) % 8388608) else oend h') (oend h') + if j2 = 0 then 0 else if ispinned i0 j0 = 1 then routeanchor j1 else oend k') - 4110084) else k')
    --> ⊢ (long)
    obtain ⟨_, _⟩ := (ite_eq_iff.1 e).resolve_right (L.route_ne ·.2.symm)
    --> left✝ : v = i1;  right✝ : i1 = froute 0 a (obin h')  ⊢ (long)
    refine ⟨(em _).imp_right (if_neg · |>.symm), ?_, ?_, ?_, ?_, .inr rfl, ?_, ?_, ?_, L⟩ <;> with_reducible assumption
  case hit =>
    --> i0 i1 i2 h' v j0 j1 j2 k' : ℕ  ⊢ (long)
    rintro h k ⟨o, rfl, rfl, rfl, rfl, ⟨⟨⟩⟩ | rfl, rfl, rfl, rfl, L⟩
    --> k : ℕ;  L : Live a h' k (B h' k);  o : ispinned (fforepick a h' k) (fbackpick a h' k) = 1 ∨ k' = k
    --> ⊢ (long)
    obtain ⟨x, J⟩ := L.pivots rfl rfl rfl rfl rfl
    have e (f : ℕ → ℕ) (u) := ite_congr (s := inferInstance) (x := u) rfl (fun _ => rfl) fun z => congrArg f (o.resolve_left z)
    --> hj : 2 * j + 25 < e✝
    --> e : ∀ (f : ℕ → ℕ) (u : ℕ), (if ispinned (fforepick a h' k) (fbackpick a h' k) = 1 then u else f k') = if ispinned (fforepick a h' k) (fbackpick a h' k) = 1 then u else f k
    --> ⊢ (long)
    simp -implicitDefEqProofs only [e oend, e (·), x.1, L.item, L.right.item, L.pick.1, ↓reduceIte, L.mate_eq rfl J rfl, L.object_eq J, L, isofficial, and_self]
  --> ⊢ ∀ (h k : ℕ), Live a h k (B h k) → (if a = 0 then 0 else entrylot a) = entrylot a ∧ … ≠ 0
  all_goals
    simp -failIfUnchanged only [and_imp, false_or]; intro h k; intros; rename_i L; subst_vars
    have z := L.fofficial_ne
    simp only [L.fofficial_eq, fpath_eq, L.pick.1, (L.pivots rfl rfl rfl rfl rfl).1, outward, inward, mul_ne_zero_iff] at z
    simp -implicitDefEqProofs only [z, ne_eq, not_false_eq_true, L.pick.1, (L.pivots rfl rfl rfl rfl rfl).1, L.item, L.routes, L.right.routes, L.route_ne, ↓reduceIte, and_self,
      show a ≠ 0 from fun z => Born.isentry_zero (z ▸ ha)]

end Sound
end
end Floor
end

section -- Floor.Batch
/-! The floor is a fair estimate of what the guide leaves uncovered. -/

namespace Floor
open Chance Finset Numerics TT Tab Audit
noncomputable section

variable (d : Draw) (s n : ℕ)

def slot (i : ℕ) : ℝ := lossOf (lane d s (fentry d (16 * i) (fticket d s i)) (16 * i))

def queue : ℕ → ℕ
  | 0 => fnext n d s
  | k + 1 => fnext (queue k % 4096) d s

def lanes : ℕ → ℕ
  | 0 => lane d s (queue d s n 0 / 4096) (16 * (queue d s n 0 % 4096))
  | k + 1 => lanes k + lane d s (queue d s n (k + 1) / 4096) (16 * (queue d s n (k + 1) % 4096))

theorem flanes_eq : flanes n d s = lanes d s n 15 * 4096 + queue d s n 15 % 4096 := by
  rw [flanes.eq_def]; simp -implicitDefEqProofs only [lanes, queue, lane, unpack]

theorem lane_blank : lossOf (lane d s 0 n) = 0 := by rw [lane, fresult, if_neg (·.1.false), lossOf_blank]

theorem fnext_spec {e} (hn : n ≤ 4096) (h : fnext n d s = e) :
    e % 4096 ≤ n - 1 ∧ (range n).sum (slot d s) = (range (e % 4096)).sum (slot d s) + lossOf (lane d s (e / 4096) (16 * (e % 4096))) := by
  induction n with rw [fnext] at h
  --> hn : 0 ≤ 4096
  --> h : (if 0 = 0 ∨ (if 0 = 0 then 0 else fentry d (16 * (0 - 1)) (fticket d s (0 - 1))) > 0 then (if 0 = 0 then 0 else fentry d (16 * (0 - 1)) (fticket d s (0 - 1))) * 4096 + (0 - 1) else fnext (0 - 1) d s) = e
  --> ⊢ e % 4096 ≤ 0 - 1 ∧ (range 0).sum (slot d s) = …
  | zero => simp [← h, lane_blank]
  | succ n ih =>
    --> ih : n ≤ 4096 → fnext n d s = e → e % 4096 ≤ n - 1 ∧ (range n).sum (slot d s) = (range (e % 4096)).sum (slot d s) + lossOf (lane d s (e / 4096) (16 * (e % 4096)))
    --> hn : n + 1 ≤ 4096
    --> h : (if n + 1 = 0 ∨ (if n + 1 = 0 then 0 else fentry d (16 * (n + 1 - 1)) (fticket d s (n + 1 - 1))) > 0 then (if n + 1 = 0 then 0 else fentry d (16 * (n + 1 - 1)) (fticket d s (n + 1 - 1))) * 4096 + (n + 1 - 1) else fnext (n + 1 - 1) d s) = e
    --> ⊢ e % 4096 ≤ n + 1 - 1 ∧ (range (n + 1)).sum (slot d s) = …
    simp only [n.add_one_ne_zero, ↓reduceIte, Nat.add_sub_cancel, false_or, sum_range_succ, slot.eq_1 d s n] at h ⊢
    --> h : (if fentry d (16 * n) (fticket d s n) > 0 then fentry d (16 * n) (fticket d s n) * 4096 + n else fnext n d s) = e
    --> ⊢ e % 4096 ≤ n ∧ ∑ x ∈ range n, slot d s x + lossOf (lane d s (fentry d (16 * n) (fticket d s n)) (16 * n)) = …
    generalize fentry .. = a at *
    --> a : ℕ;  h : (if a > 0 then a * 4096 + n else fnext n d s) = e
    --> ⊢ e % 4096 ≤ n ∧ ∑ x ∈ range n, slot d s x + lossOf (lane d s a (16 * n)) = …
    split at h
    --> h✝ : a > 0;  h : a * 4096 + n = e
    · simp only [show e % 4096 = n ∧ e / 4096 = a by omega, le_refl, and_self]
    --> h✝ : ¬a > 0;  h : fnext n d s = e
    rw [show a = 0 by omega, lane_blank, add_zero]
    --> ⊢ e % 4096 ≤ n ∧ ∑ x ∈ range n, slot d s x = …
    exact (ih (by omega) h).imp_left (by omega)

theorem sum_lanes (hn : n ≤ 4096) (k) : queue d s n k % 4096 ≤ n - 1 ∧
    (range n).sum (slot d s) = (range (queue d s n k % 4096)).sum (slot d s) + lossOf (lanes d s n k) - 8 * k := by
  induction k with rw [lanes]
  --> ⊢ queue d s n 0 % 4096 ≤ n - 1 ∧ (range n).sum (slot d s) = (range (queue d s n 0 % 4096)).sum (slot d s) + lossOf (lane d s (queue d s n 0 / 4096) (16 * (queue d s n 0 % 4096))) - 8 * ↑0
  | zero => simpa using fnext_spec d s n hn (queue.eq_1 ..).symm
  | succ k ih =>
    --> ih : queue d s n k % 4096 ≤ n - 1 ∧ (range n).sum (slot d s) = (range (queue d s n k % 4096)).sum (slot d s) + lossOf (lanes d s n k) - 8 * ↑k
    --> ⊢ queue d s n (k + 1) % 4096 ≤ n - 1 ∧ (range n).sum (slot d s) = (range (queue d s n (k + 1) % 4096)).sum (slot d s) + lossOf (lanes d s n k + lane d s (queue d s n (k + 1) / 4096) (16 * (queue d s n (k + 1) % 4096))) - 8 * ↑(k + 1)
    refine (fnext_spec (e := queue d s n (k + 1)) d s _ (by omega) (queue.eq_2 d s n k).symm).imp (by omega) fun e => ?_
    --> e : (range (queue d s n k % 4096)).sum (slot d s) = (range (queue d s n (k + 1) % 4096)).sum (slot d s) + lossOf (lane d s (queue d s n (k + 1) / 4096) (16 * (queue d s n (k + 1) % 4096)))
    --> ⊢ (range n).sum (slot d s) = (range (queue d s n (k + 1) % 4096)).sum (slot d s) + lossOf (lanes d s n k + lane d s (queue d s n (k + 1) / 4096) (16 * (queue d s n (k + 1) % 4096))) - 8 * ↑(k + 1)
    rw [ih.2, e]; push_cast [lossOf]; /-> ⊢ … + (↑(lane d s (queue d s n (k + 1) / 4096) (16 * (queue d s n (k + 1) % 4096))) / 268435456 - 8) + (↑(lanes d s n k) / 268435456 - 8) - 8 * ↑k = (range (queue d s n (k + 1) % 4096)).sum (slot d s) + ((↑(lanes d s n k) + ↑(lane d s (queue d s n (k + 1) / 4096) (16 * (queue d s n (k + 1) % 4096)))) / 268435456 - 8) - 8 * (↑k + 1) -/ ring

theorem le_fbatch (hn : n ≤ 4096) (w : ℕ) : (range n).sum (slot d s) + w / 268435456 ≤ fbatch n d s w / 268435456 := by
  induction n using Nat.strong_induction_on generalizing w with | _ n ih =>
  --> ih : ∀ m < n, m ≤ 4096 → ∀ (w : ℕ), (range m).sum (slot d s) + ↑w / 268435456 ≤ ↑(fbatch m d s w) / 268435456
  rw [fbatch]; by_cases z : n = 0
  --> z : n = 0
  --> ⊢ … ≤ ↑(if n = 0 then w else fbatch (min ((if n = 0 then 0 else flanes n d s) % 4096) (n - 1)) d s (w + (if n = 0 then 0 else flanes n d s) / 4096 - 34359738368)) / 268435456
  · simp [z]
  --> z : ¬n = 0
  --> ⊢ … ≤ ↑(if n = 0 then w else fbatch (min ((if n = 0 then 0 else flanes n d s) % 4096) (n - 1)) d s (w + (if n = 0 then 0 else flanes n d s) / 4096 - 34359738368)) / 268435456
  obtain ⟨l, e⟩ := sum_lanes d s n hn 15
  --> l : queue d s n 15 % 4096 ≤ n - 1
  --> e : (range n).sum (slot d s) = (range (queue d s n 15 % 4096)).sum (slot d s) + lossOf (lanes d s n 15) - 8 * ↑15
  simp only [if_neg z, flanes_eq, e, lossOf]
  --> ⊢ (range (queue d s n 15 % 4096)).sum (slot d s) + (↑(lanes d s n 15) / 268435456 - 8) - 8 * ↑15 + ↑w / 268435456 ≤ ↑(fbatch (min ((lanes d s n 15 * 4096 + queue d s n 15 % 4096) % 4096) (n - 1)) d s (w + (lanes d s n 15 * 4096 + queue d s n 15 % 4096) / 4096 - 34359738368)) / 268435456
  generalize lanes .. = x, queue .. = y at *
  --> x y : ℕ;  l : y % 4096 ≤ n - 1
  --> e : (range n).sum (slot d s) = (range (y % 4096)).sum (slot d s) + lossOf x - 8 * ↑15
  --> ⊢ (range (y % 4096)).sum (slot d s) + (↑x / 268435456 - 8) - 8 * ↑15 + ↑w / 268435456 ≤ ↑(fbatch (min ((x * 4096 + y % 4096) % 4096) (n - 1)) d s (w + (x * 4096 + y % 4096) / 4096 - 34359738368)) / 268435456
  grw [← ih _ (by omega) (by omega), show min _ _ = y % 4096 by omega, show _ / 4096 = x by omega]
  --> ⊢ … ≤ (range (y % 4096)).sum (slot d s) + ↑(w + x - 34359738368) / 268435456
  have := Nat.cast_le (α := ℝ).2 (le_tsub_add (b := w + x) (a := 34359738368))
  --> this : ↑(w + x) ≤ ↑(w + x - 34359738368 + 34359738368)
  push_cast at this; /-> this : ↑w + ↑x ≤ ↑(w + x - 34359738368) + 34359738368 -/ linarith

theorem sum_balance {ι : Type} (s : Finset ι) (σ : ι → ι) (f W : ι → ℝ) (h : ∀ τ ∈ s, f τ ≠ 0 → σ τ ∈ s ∧ σ (σ τ) = τ ∧ f (σ τ) = f τ ∧ W τ + W (σ τ) ≠ 0) :
    ∑ τ ∈ s, W τ * (2 * f τ / (W τ + W (σ τ))) = ∑ τ ∈ s, f τ := by
  rw [← sub_eq_zero, ← sum_sub_distrib]
  --> ⊢ ∑ x ∈ s, (W x * (2 * f x / (W x + W (σ x))) - f x) = 0
  refine sum_involution (fun τ _ => if f τ = 0 then τ else σ τ) ?_ ?_ ?_ ?_ <;> intro τ hτ <;> specialize h τ hτ <;> by_cases e : f τ = 0 <;> grind

def prize (p : ℕ) : ℝ := if p < LINE then (∑ r ∈ range 9223372036854775808, Numerics.omega p r * yield (sites (drawn p r))) / 9223372036854775808 else 0

namespace Sound
variable (V : Sound)
include V

theorem bet_slot (i) : Bet (Set.Ico (32 * i) (32 * i + 32)) (slot · s i) ((∑ t ∈ range STRATUM, prize ((s + i) * STRATUM + t)) / STRATUM) := by
  simp only [slot, lane_eq, fticket, fentry, Nat.mul_div_cancel_left i (show 0 < 16 by simp)]
  --> ⊢ Bet (Set.Ico (32 * i) (32 * i + 32)) (fun x => lossOf (choices (if (s + i) * STRATUM + randint x (16 * i) STRATUM < LINE then drawn ((s + i) * STRATUM + randint x (16 * i) STRATUM) (randint x (16 * i + 1) 9223372036854775808) else 0) (16 * i) ((s + i) * STRATUM + randint x (16 * i) STRATUM) (randint x (16 * i + 1) 9223372036854775808) x)) …
  suffices H : ∀ p, Bet _ (fun d => lossOf (choices (if p < LINE then drawn p (randint d (16 * i + 1) 9223372036854775808) else 0) (16 * i) p
    (randint d (16 * i + 1) 9223372036854775808) d)) (prize p) from Bet.randint (j := 16 * i) (fun t _ => H ((s + i) * STRATUM + t)) ⟨by omega, by omega⟩ V.stake.2.1
  --> ⊢ ∀ (p : ℕ), Bet (Set.Ico (32 * i) (32 * i + 32) \ {2 * (16 * i)}) (fun d => lossOf (choices (if p < LINE then drawn p (randint d (16 * i + 1) 9223372036854775808) else 0) (16 * i) p (randint d (16 * i + 1) 9223372036854775808) d)) (prize p)
  intro p
  --> p : ℕ
  have (q) (hq : q < 9223372036854775808) : Bet ((Set.Ico (32 * i) (32 * i + 32) \ {2 * (16 * i)}) \ {2 * (16 * i + 1)})
      (fun d => lossOf (choices (if p < LINE then drawn p q else 0) (16 * i) p q d)) (if p < LINE then Numerics.omega p q * yield (sites (drawn p q)) else 0) := by
    by_cases e : isentry (if p < LINE then drawn p q else 0) = 1
    --> e : isentry (if p < LINE then drawn p q else 0) = 1
    · have l : p < LINE := by_contra fun h => Born.isentry_zero (by rwa [if_neg h] at e)
      simp only [if_pos l] at e ⊢
      --> e : isentry (drawn p q) = 1
      --> ⊢ Bet … (fun d => lossOf (choices (drawn p q) (16 * i) p q d)) (omega p q * yield (sites (drawn p q)))
      exact (V.bet_choices (e := 32 * i + 32) (by omega) e).mono (by clear * -; grind) (fun _ => le_rfl) le_rfl
    --> e : ¬isentry (if p < LINE then drawn p q else 0) = 1
    refine .zero (ite_eq_right_iff.2 fun l => mul_eq_zero_of_left (not_imp_comm.1 (V.born.isentry_drawn l hq) (by rwa [if_pos l] at e)) _).le fun d => ?_
    --> d : Draw  ⊢ 0 ≤ lossOf (choices (if p < LINE then drawn p q else 0) (16 * i) p q d)
    simp only [choices, andThen_def, ffound, istuple, e, false_and, and_false, ↓reduceIte, zero_ne_one, ite_self, lossOf_blank, le_refl]
  refine (Bet.randint this (by clear * -; grind) (by simp)).mono le_rfl (fun _ => le_rfl) ?_
  --> ⊢ prize p ≤ (∑ k ∈ range 9223372036854775808, if p < LINE then omega p k * yield (sites (drawn p k)) else 0) / ↑9223372036854775808
  rw [prize, sum_ite_irrel, sum_const_zero, ite_div, zero_div, Nat.cast_ofNat]

theorem sum_yield : ∑ A ∈ Born.s0.support, Born.demand A * yield A = STAKE * STRATUM * ∑ A ∈ Born.s0.support, ∑ h ∈ objects, ∑ k ∈ objects, uncovered A h k := by
  have U := V.born.source
  --> U : Source Born.s0
  have := sum_balance (Born.s0.support ×ˢ objects ×ˢ objects) (fun (A, h, k) => (mate A h k, k, h)) (fun (A, h, k) => uncovered A h k) (fun (A, h, k) => rate A h k) ?_
  --> this : ∑ τ ∈ Born.s0.support ×ˢ objects ×ˢ objects, (match τ with | (A, h, k) => rate A h k) * ((2 * match τ with | (A, h, k) => uncovered A h k) / ((match τ with | (A, h, k) => rate A h k) + match match τ with | (A, h, k) => (mate A h k, k, h) with | (A, h, k) => rate A h k)) = ∑ τ ∈ Born.s0.support ×ˢ objects ×ˢ objects, match τ with | (A, h, k) => uncovered A h k
  · simp only [sum_product] at this
    --> this : ∑ x ∈ Born.s0.support, ∑ x_1 ∈ objects, ∑ x_2 ∈ objects, rate x x_1 x_2 * (2 * uncovered x x_1 x_2 / (rate x x_1 x_2 + rate (mate x x_1 x_2) x_2 x_1)) = ∑ x ∈ Born.s0.support, ∑ x_1 ∈ objects, ∑ x_2 ∈ objects, uncovered x x_1 x_2
    simp only [← this, yield, mul_sum]
    --> ⊢ ∑ A ∈ Born.s0.support, ∑ x ∈ objects, ∑ i ∈ objects, Born.demand A * (fofficial (code A) x i (code (mate A x i)) / ↑(RATE (frank (code A))) * payoff A x i) = ∑ x ∈ Born.s0.support, ∑ x_1 ∈ objects, ∑ i ∈ objects, STAKE * ↑STRATUM * (rate x x_1 i * (2 * uncovered x x_1 i / (rate x x_1 i + rate (mate x x_1 i) i x_1)))
    refine sum_congr rfl fun A m => sum_congr rfl fun h _ => sum_congr rfl fun k _ => ?_
    --> A : Finset Problem.Site;  m : A ∈ Born.s0.support;  h : ℕ;  x✝¹ : h ∈ objects;  k : ℕ
    --> x✝ : k ∈ objects
    --> ⊢ Born.demand A * (fofficial (code A) h k (code (mate A h k)) / ↑(RATE (frank (code A))) * payoff A h k) = STAKE * ↑STRATUM * (rate A h k * (2 * uncovered A h k / (rate A h k + rate (mate A h k) k h)))
    obtain ⟨a, ha, rfl⟩ := U.support (Finsupp.mem_support_iff.1 m)
    --> a : ℕ;  ha : isentry a = 1;  m : sites a ∈ Born.s0.support
    --> ⊢ Born.demand (sites a) * (fofficial (code (sites a)) h k (code (mate (sites a) h k)) / ↑(RATE (frank (code (sites a)))) * payoff (sites a) h k) = STAKE * ↑STRATUM * (rate (sites a) h k * (2 * uncovered (sites a) h k / (rate (sites a) h k + rate (mate (sites a) h k) k h)))
    obtain ⟨c, -, _⟩ := V.born.card_sites ha
    --> c : #(sites a) = Numerics.card a;  right✝ : Numerics.card a ≤ 12
    have : 0 < RATE (frank a) := V.born.RATE_pos (by rw [frank]; /-> ⊢ (2 * Numerics.card a + if entryseat (Numerics.card a) a 4110084 > 0 then 1 else 0) < 30 -/ split <;> omega)
    rw [Born.demand, payoff, FSCALE, ← V.born.rho_eq ha, rate, code_sites U ha, show _ + ite .. = frank a by rw [c]; simp [frank, ← site_mem, sites]; /-> ⊢ (if 0 ∈ listed (Numerics.card a) fun x => nth x a then 1 else 0) = if 0 ∈ listed (Numerics.card a) fun x => nth x a then 1 else 0 -/ congr]
    generalize (_ + _ : ℝ) = x
    --> x : ℝ
    --> ⊢ ↑(RATE (frank a)) * (64 * rho a) ^ 2 * (fofficial a h k (code (mate (sites a) h k)) / ↑(RATE (frank a)) * (STAKE * ↑STRATUM / 2048 * uncovered (sites a) h k / x)) = STAKE * ↑STRATUM * (rho a ^ 2 * fofficial a h k (code (mate (sites a) h k)) * (2 * uncovered (sites a) h k / x))
    field_simp; /-> ⊢ 64 ^ 2 * rho a ^ 2 * … * STAKE * ↑STRATUM * uncovered (sites a) h k / x = … * STAKE * ↑STRATUM * 2048 * uncovered (sites a) h k * 2 / x -/ ring
  simp only [mem_product, Finsupp.mem_support_iff, Prod.forall]
  --> ⊢ ∀ (a : Finset Problem.Site) (a_1 b : ℕ), Born.s0 a ≠ 0 ∧ a_1 ∈ objects ∧ b ∈ objects → uncovered a a_1 b ≠ 0 → (Born.s0 (mate a a_1 b) ≠ 0 ∧ b ∈ objects ∧ a_1 ∈ objects) ∧ (mate (mate a a_1 b) b a_1, a_1, b) = (a, a_1, b) ∧ uncovered (mate a a_1 b) b a_1 = uncovered a a_1 b ∧ rate a a_1 b + rate (mate a a_1 b) b a_1 ≠ 0
  rintro A h k ⟨m, hh, hk⟩ e
  --> A : Finset Problem.Site;  h k : ℕ;  m : Born.s0 A ≠ 0;  hh : h ∈ objects;  hk : k ∈ objects
  --> e : uncovered A h k ≠ 0
  --> ⊢ (Born.s0 (mate A h k) ≠ 0 ∧ k ∈ objects ∧ h ∈ objects) ∧ (mate (mate A h k) k h, h, k) = (A, h, k) ∧ uncovered (mate A h k) k h = uncovered A h k ∧ rate A h k + rate (mate A h k) k h ≠ 0
  obtain ⟨a, ha, rfl⟩ := U.support m
  --> a : ℕ;  ha : isentry a = 1;  m : Born.s0 (sites a) ≠ 0;  e : uncovered (sites a) h k ≠ 0
  --> ⊢ (Born.s0 (mate (sites a) h k) ≠ 0 ∧ k ∈ objects ∧ h ∈ objects) ∧ (mate (mate (sites a) h k) k h, h, k) = (sites a, h, k) ∧ uncovered (mate (sites a) h k) k h = uncovered (sites a) h k ∧ rate (sites a) h k + rate (mate (sites a) h k) k h ≠ 0
  have L := V.live ha (left_ne_zero_of_mul e)
  --> L : Live a h k (code (mate (sites a) h k))
  refine ⟨⟨fun z => L.ne (by simp [Term_def, z]), hk, hh⟩, by rw [mate_mate], by rw [uncovered, uncovered, Term_symm, coverage_symm], fun z => ?_⟩
  --> z : rate (sites a) h k + rate (mate (sites a) h k) k h = 0  ⊢ False
  rw [rate, rate, code_sites U ha, add_eq_zero_iff_of_nonneg] at z
  --> z : rho a ^ 2 * fofficial a h k (code (mate (sites a) h k)) = 0 ∧ rho (code (mate (sites a) h k)) ^ 2 * fofficial (code (mate (sites a) h k)) k h (code (mate (mate (sites a) h k) k h)) = 0
  · simpa [↓z.1, L.ne, V.scale_pos.ne'] using L.sq_le
  --> z : rho a ^ 2 * fofficial a h k (code (mate (sites a) h k)) + rho (code (mate (sites a) h k)) ^ 2 * fofficial (code (mate (sites a) h k)) k h (code (mate (mate (sites a) h k) k h)) = 0
  --> ⊢ 0 ≤ rho a ^ 2 * fofficial a h k (code (mate (sites a) h k))
  all_goals exact mul_nonneg (sq_nonneg _) (fofficial_nonneg ..)

theorem fair_floor : Fair .univ Numerics.floor (STAKE * ∑ A ∈ Born.s0.support, ∑ h ∈ objects, ∑ k ∈ objects, uncovered A h k) := by
  have chunk (s) := Fair.sum (K := .univ) (M := 4096) (· / 32) fun i _ => (V.bet_slot s i).fair.mono (by clear * -; grind) (fun _ => le_rfl) le_rfl
  --> chunk : ∀ (s : ℕ), Fair Set.univ (fun d => ∑ k ∈ range 4096, slot d s k) (∑ k ∈ range 4096, (∑ t ∈ range STRATUM, prize ((s + k) * STRATUM + t)) / ↑STRATUM)
  refine (Fair.sum (K := .univ) (M := FCHUNKS) (· / 2) fun g _ => (chunk (g * 4096)).part (i := g) ⟨trivial, by omega⟩).mono le_rfl (fun d => sum_le_sum fun g _ => ?_) ?_
  --> d : Draw;  g : ℕ;  x✝ : g ∈ range FCHUNKS
  --> ⊢ ∑ k ∈ range 4096, slot (part d g) (g * 4096) k ≤ ↑((fun g => fbatch 4096 (part d g) (g * 4096) 8796093022208) g) / 268435456 - 32768
  · have := le_fbatch (part d g) (g * 4096) _ le_rfl 8796093022208; push_cast at this ⊢; /-> this : (range 4096).sum (slot (part d g) (g * 4096)) + 8796093022208 / 268435456 ≤ ↑(fbatch 4096 (part d g) (g * 4096) 8796093022208) / 268435456  ⊢ … ≤ ↑(fbatch 4096 (part d g) (g * 4096) 8796093022208) / 268435456 - 32768 -/ linarith
  --> ⊢ STAKE * … ≤ ∑ k ∈ range FCHUNKS, ∑ k_1 ∈ range 4096, (∑ t ∈ range STRATUM, prize ((k * 4096 + k_1) * STRATUM + t)) / ↑STRATUM
  have join (n m) (f : ℕ → ℝ) : ∑ i ∈ range n, ∑ j ∈ range m, f (i * m + j) = ∑ i ∈ range (n * m), f i := by
    induction n <;> simp [sum_range_succ, add_mul, sum_range_add _ _ m, *]
  have p := V.stake.2.1
  --> p : 0 < STRATUM
  simp only [← sum_div, join _ _ fun i => ∑ t ∈ range STRATUM, prize (i * STRATUM + t), join _ _ prize]
  --> ⊢ … ≤ (∑ i ∈ range (FCHUNKS * 4096 * STRATUM), prize i) / ↑STRATUM
  simp only [prize]
  --> ⊢ … ≤ (∑ i ∈ range (FCHUNKS * 4096 * STRATUM), if i < LINE then (∑ r ∈ range 9223372036854775808, omega i r * yield (sites (drawn i r))) / 9223372036854775808 else 0) / ↑STRATUM
  rw [Born.sum_below, V.born.law_drawn, V.sum_yield]
  --> ⊢ … ≤ (STAKE * ↑STRATUM * ∑ A ∈ Born.s0.support, ∑ h ∈ objects, ∑ k ∈ objects, uncovered A h k) / ↑STRATUM
  · exact le_of_eq (by field_simp)
  --> ⊢ LINE ≤ FCHUNKS * 4096 * STRATUM
  exact ((Nat.div_lt_iff_lt_mul p).1 (by rw [FCHUNKS]; omega)).le

end Sound
end
end Floor
end

section -- Floor.Main
/-! If the bound is false, the stopped wealth is a supermartingale. -/

namespace Floor
open Chance MeasureTheory Numerics TT Real

variable {K L : Set ℕ} {f g : Draw → ℝ} {c : ℝ}

theorem fair_stopped (hf : Fair K (fun d => -min (f d) c) 0) (hg : Fair L (-g ·) 0) (h : Disjoint K L) :
    Fair (K ∪ L) (fun d => -min (if c < f d then f d else f d + g d) c) 0 := by
  simp only [Fair, neg_neg, neg_zero, exp_zero] at *
  --> hf : MeanLe K (fun d => rexp (min (f d) c)) 1;  hg : MeanLe L (fun d => rexp (g d)) 1
  --> ⊢ MeanLe (K ∪ L) (fun d => rexp (min (if c < f d then f d else f d + g d) c)) 1
  obtain ⟨G, u, i, p, m⟩ := hf
  --> G : Draw → ℝ;  u : Uses K G;  i : Integrable G law
  --> p : ∀ (d : Draw), 0 ≤ G d ∧ (fun d => rexp (min (f d) c)) d ≤ G d;  m : ∫ (d : Draw), G d ∂law ≤ 1
  have s := measurableSet_le (f := fun _ => exp c) measurable_const u
  --> s : MeasurableSet {a | rexp c ≤ G a}
  have t := cylinderEvents_le_pi _ s
  --> t : MeasurableSet {a | rexp c ≤ G a}
  have n (s) := Set.indicator_nonneg (s := s) fun d _ => (p d).1
  --> n : ∀ (s : Set Draw) (a : Draw), 0 ≤ s.indicator G a
  obtain ⟨H, v, j, q, l⟩ := MeanLe.mul ⟨_, Measurable.indicator u s.compl, i.indicator t.compl, fun _ => ⟨n .., le_rfl⟩, le_rfl⟩ hg h fun _ => exp_nonneg _
  --> H : Draw → ℝ;  v : Uses (K ∪ L) H;  j : Integrable H law
  --> q : ∀ (d : Draw), 0 ≤ H d ∧ (fun d => {a | rexp c ≤ G a}ᶜ.indicator G d * rexp (g d)) d ≤ H d
  --> l : ∫ (d : Draw), H d ∂law ≤ (∫ (d : Draw), {a | rexp c ≤ G a}ᶜ.indicator G d ∂law) * 1
  refine ⟨_, Measurable.add (Uses.mono (Measurable.indicator u s) Set.subset_union_left) v, (i.indicator t).add j, fun d => ⟨add_nonneg (n ..) (q d).1, ?_⟩, ?_⟩
  --> d : Draw
  --> ⊢ (fun d => rexp (min (if c < f d then f d else f d + g d) c)) d ≤ ({a | rexp c ≤ G a}.indicator G + H) d
  · have b : exp _ ≤ _ := (p d).2
    --> b : rexp (min (f d) c) ≤ G d
    grw [Pi.add_apply, ← (q d).2]
    --> ⊢ … ≤ {a | rexp c ≤ G a}.indicator G d + (fun d => {a | rexp c ≤ G a}ᶜ.indicator G d * rexp (g d)) d
    by_cases e : exp c ≤ G d <;> simp [e]
    --> e : rexp c ≤ G d  ⊢ rexp (min (if c < f d then f d else f d + g d) c) ≤ G d
    · grw [min_le_right, e]
    --> e : ¬rexp c ≤ G d  ⊢ rexp (min (if c < f d then f d else f d + g d) c) ≤ G d * rexp (g d)
    have : f d ≤ c := by contrapose! e; /-> e : c < f d  ⊢ rexp c ≤ G d -/ rwa [min_eq_right e.le] at b
    grw [min_le_left, if_neg this.not_gt, ← b, min_eq_left this, exp_add]
  --> ⊢ ∫ (d : Draw), ({a | rexp c ≤ G a}.indicator G + H) d ∂law ≤ 1
  grw [integral_add' (i.indicator t) j, l, mul_one, integral_indicator t, integral_indicator t.compl, integral_add_compl t i, m]

theorem fair_wealth (H : Fair K (-fgain ·) 0) (n) : Fair (.Iio (2 * n)) (fun d => -min (wealth n d) 20.73) 0 := by
  induction n with
  --> ⊢ Fair (Set.Iio (2 * 0)) (fun d => -min (wealth 0 d) 20.73) 0
  | zero => exact .const fun d => by rw [wealth]; /-> d : Draw  ⊢ 0 ≤ -min (if 0 = 0 then 0 else fplay (part d (0 - 1)) (wealth (0 - 1) d)) 20.73 -/ simp
  | succ n ih =>
    --> ih : Fair (Set.Iio (2 * n)) (fun d => -min (wealth n d) 20.73) 0
    --> ⊢ Fair (Set.Iio (2 * (n + 1))) (fun d => -min (wealth (n + 1) d) 20.73) 0
    refine (fair_stopped ih (H.part (i := n) (Set.mem_singleton _)) (by simp)).mono (by clear * -; grind) (fun d => ?_) le_rfl
    --> d : Draw
    --> ⊢ -min (if 20.73 < wealth n d then wealth n d else wealth n d + fgain (part d n)) 20.73 ≤ -min (wealth (n + 1) d) 20.73
    rw [wealth.eq_def (n + 1), if_neg n.add_one_ne_zero, fplay, Nat.add_sub_cancel]

theorem le_limit (H : Facts) : SIGMA * value ≤ LIMIT := by
  have V := sound H
  --> V : Sound
  have P : 1 / 10 ^ 9 < law.real {d | Passes d} := by unfold Facts at H; repeat first | with_reducible exact H.1 | replace H := H.2
  by_contra! e
  --> e : LIMIT < SIGMA * value  ⊢ False
  have := (V.fair_floor.part (i := 0) (Set.mem_singleton _)).add ((Audit.fair_guide V.tab.rows V.born.source).part (i := 1) (Set.mem_singleton _)) (by simp)
  --> this : Fair ({2 * 0 + 1} ∪ {2 * 1 + 1}) (fun d => floor (part d 0) + guide (part d 1)) (STAKE * ∑ A ∈ Born.s0.support, ∑ h ∈ Tab.objects, ∑ k ∈ Tab.objects, uncovered A h k + STAKE * ∑ A ∈ Born.s0.support, ∑ h ∈ Tab.objects, ∑ k ∈ Tab.objects, Tab.Term Born.s0 A h k * Audit.coverage A h k)
  refine (((fair_wealth ((this.add (.const (K := ∅) (a := -FPAR) fun _ => le_rfl) (by simp)).mono le_rfl (fun d => ?_) ?_) 400).part (i := 1)
    (Set.mem_univ _)).test (b := -20.73) P fun d h => ?_).ne (by simp)
  --> d : Draw  ⊢ floor (part d 0) + guide (part d 1) + -FPAR ≤ -fgain d
  · rw [fgain]; /-> ⊢ floor (part d 0) + guide (part d 1) + -FPAR ≤ -(FPAR - (floor (part d 0) + guide (part d 1))) -/ linarith
  --> ⊢ 0 ≤ STAKE * ∑ A ∈ Born.s0.support, ∑ h ∈ Tab.objects, ∑ k ∈ Tab.objects, uncovered A h k + STAKE * ∑ A ∈ Born.s0.support, ∑ h ∈ Tab.objects, ∑ k ∈ Tab.objects, Tab.Term Born.s0 A h k * Audit.coverage A h k + -FPAR
  · have b := V.tab.bound V.born.source
    --> b : SIGMA * (value - 0.2 - 0.4 * Walsh.action Walsh.Γ Born.t0) ≤ 0.4 * (Q0 + ∑ A ∈ (Walsh.resid Walsh.Γ Born.t0).support, ∑ h ∈ Tab.objects, ∑ k ∈ Tab.objects, Tab.Term (Walsh.resid Walsh.Γ Born.t0) A h k) + 1e-15
    have a := V.born.action_le (by simp [SIDE])
    --> a : (↑SIDE - 1) * Walsh.action Walsh.Γ Born.t0 ≤ (↑SIDE - 1) * ACTION
    rw [← Born.s0] at b; rw [← SIGMA] at a
    --> b : … ≤ 0.4 * (Q0 + ∑ A ∈ Born.s0.support, ∑ h ∈ Tab.objects, ∑ k ∈ Tab.objects, Tab.Term Born.s0 A h k) + 1e-15
    --> a : SIGMA * Walsh.action Walsh.Γ Born.t0 ≤ SIGMA * ACTION
    simp only [FPAR, uncovered, mul_one_sub, Finset.sum_sub_distrib, ← mul_add, ← mul_neg]
    --> ⊢ 0 ≤ STAKE * (∑ x ∈ Born.s0.support, ∑ x_1 ∈ Tab.objects, ∑ x_2 ∈ Tab.objects, Tab.Term Born.s0 x x_1 x_2 - ∑ x ∈ Born.s0.support, ∑ x_1 ∈ Tab.objects, ∑ x_2 ∈ Tab.objects, Tab.Term Born.s0 x x_1 x_2 * Audit.coverage x x_1 x_2 + … + -((LIMIT - 1e-15 - SIGMA * (0.2 + 0.4 * ACTION)) * 2.5 - Q0))
    exact mul_nonneg V.stake.1.le (by linarith)
  --> d : Draw;  h : d ∈ {d | Passes d}  ⊢ -min (wealth 400 (part d 1)) 20.73 ≤ -20.73
  · rw [min_eq_right (le_of_lt _)]
    --> ⊢ 20.73 < wealth 400 (part d 1)
    rw [Set.mem_ofPred, Passes] at h; /-> h : fingerprint_ (part d 0) = 0 ∧ 20.73 < wealth 400 (part d 1) ∧ True -/ repeat first | with_reducible exact h.1 | replace h := h.2

end Floor
end
```
